# Entropy of spanning forests of the kagome lattice: bounds proved in Lean

## Problem

The sites of the kagome lattice are the points of Z² with at least one odd coordinate, and two sites are joined by a bond if they differ by ±(1,0), ±(0,1) or ±(1,1). Take the 3L² sites whose coordinates are from 0 to 2L − 1, and let N(L) be the number of sets of bonds between them that contain no cycle. The number is the entropy per site: the limit of log N(L) / (3L²), with the natural logarithm.

## Result

The exact value is between 1.2842489242094416944809416302838435860130605285040825 and 1.2842489242094416944809416302838435860130605291723569. The gap is 5.2e-46 of its size. This result is probabilistic: some of the numerical facts use random numbers, and the proof shows that the chance of a false bound passing is at most 10⁻⁹.

## The claim in Lean 4

```lean
import Mathlib

namespace Problem

noncomputable section

abbrev Site := ℤ × ℤ

def patch (L : ℕ) : Finset Site :=
  (Finset.Ico (0 : ℤ) (2 * L) ×ˢ Finset.Ico (0 : ℤ) (2 * L)).filter fun x => Odd x.1 ∨ Odd x.2

def steps : Finset Site := {(1, 0), (0, 1), (1, 1)}

/-- `fromRel` makes the relation symmetric. -/
def grid (L : ℕ) : SimpleGraph (patch L) := SimpleGraph.fromRel fun x y => y.val - x.val ∈ steps

def count (L : ℕ) : ℕ := Nat.card {G : SimpleGraph (patch L) // G ≤ grid L ∧ G.IsAcyclic}

end

end Problem

noncomputable def value : ℝ :=
  Filter.limsup (fun L : ℕ => Real.log (Problem.count L) / (3 * (L : ℝ) ^ 2)) Filter.atTop

def Lower (b : ℝ) : Prop := b ≤ value

def Upper (b : ℝ) : Prop := value ≤ b
```

## Numerical facts for the lower bound

The proof assumes some finite numerical facts, as the proposition `Facts`, with their definitions in the namespace `Numerics`. They were checked in ball arithmetic by a generated program, which isn't shown.

Some assertions are random. `Passes d` says that those hold for a draw `d` of independent uniform numbers, whose law is `Chance.law`. Of them, `Facts` says only that they hold with probability above 10⁻⁹.

## Proof for the lower bound

Comments that start with `-->` or `/->` are Lean's own output: what is new in the first goal and its hypotheses before the next tactic, apart from very long entries. In them, … is a subterm that hasn't changed since that goal or hypothesis was last shown.

```lean
section -- K.Fac


namespace Kag
class Fac : Prop where h : Facts
def a_pos [h : Fac] := h.h.1
def a_sg [h : Fac] := h.h.2.1
def a_par [h : Fac] := h.h.2.2.1
def a_rot [h : Fac] := h.h.2.2.2.1
def a_fe [h : Fac] := h.h.2.2.2.2.1
def a_p0 [h : Fac] := h.h.2.2.2.2.2.1
def a_pT [h : Fac] := h.h.2.2.2.2.2.2.1
def a_pR [h : Fac] := h.h.2.2.2.2.2.2.2.1

-- Left out here: 25 repetitive declarations (a_p1, a_p2, a_pk, …, a_th).
def p_first {d} (h : Passes d) := h.1
def a_side [h : Fac] := h.h.2.2.2.2.2.2.2.2.2.2.2.2.2.2.2.2.2.2.2.2.2.2.2.2.2.2.2.2.2.2.2.2.2.1
def a_T [h : Fac] := h.h.2.2.2.2.2.2.2.2.2.2.2.2.2.2.2.2.2.2.2.2.2.2.2.2.2.2.2.2.2.2.2.2.2.2.1
def p_main {d} (h : Passes d) := h.2.1
def a_eta [h : Fac] := h.h.2.2.2.2.2.2.2.2.2.2.2.2.2.2.2.2.2.2.2.2.2.2.2.2.2.2.2.2.2.2.2.2.2.2.2.1
def p_perc {d} (h : Passes d) := h.2.2.1
def a_upper [h : Fac] := h.h.2.2.2.2.2.2.2.2.2.2.2.2.2.2.2.2.2.2.2.2.2.2.2.2.2.2.2.2.2.2.2.2.2.2.2.2.1
def a_lower [h : Fac] := h.h.2.2.2.2.2.2.2.2.2.2.2.2.2.2.2.2.2.2.2.2.2.2.2.2.2.2.2.2.2.2.2.2.2.2.2.2.2.1
def a_law [h : Fac] := h.h.2.2.2.2.2.2.2.2.2.2.2.2.2.2.2.2.2.2.2.2.2.2.2.2.2.2.2.2.2.2.2.2.2.2.2.2.2.2.1
end Kag

end

section -- K.Tac


/-! Tactics for identities between nested finite sums (tensor networks). -/
namespace SumTac
open Lean Meta Elab Tactic

structure Bnd where
  hd : Expr
  x : Expr
  deriving Inhabited

def isSum (e : Expr) : Bool := e.isAppOfArity ``Finset.sum 5

def uses (bs : List Bnd) (e : Expr) : Bool := e.hasAnyFVar fun v => bs.any (·.x.fvarId! == v)

def withNest {α} (e : Expr) (k : List Bnd → Expr → MetaM α) (bs : List Bnd := []) (fuel := 99) : MetaM α :=
  match fuel with
  | 0 => k bs.reverse e
  | n + 1 =>
    let e := e.consumeMData
    if isSum e then
      withLocalDeclD (if e.appArg!.isLambda then e.appArg!.bindingName! else `i) (e.getArg! 0) fun x =>
        withNest (e.appArg!.beta #[x]) k (⟨e.appFn!, x⟩ :: bs) n
    else k bs.reverse e

def mkNest (bs : List Bnd) (e : Expr) : MetaM Expr :=
  bs.foldrM (fun b e => return .app b.hd (← mkLambdaFVars #[b.x] e)) e

def nestCongr (bs : List Bnd) (p : Expr) : MetaM Expr :=
  bs.foldrM (fun b p => do mkCongrArg b.hd (← mkFunExt (← mkLambdaFVars #[b.x] p))) p

def toFront (t : Bnd) (e : Expr) : List Bnd → MetaM (Option Expr)
  | [] => return none
  | b :: bs => do
    if b.x == t.x then return none
    let f ← mkLambdaFVars #[b.x, t.x] (← mkNest (bs.filter (·.x != t.x)) e)
    let q ← mkAppOptM ``Finset.sum_comm #[t.hd.getArg! 0, b.hd.getArg! 1, b.hd.getArg! 0, b.hd.getArg! 2,
      b.hd.appArg!, t.hd.appArg!, f]
    mkEqTrans? (← (← toFront t e bs).mapM (nestCongr [b])) q

def permute (e : Expr) (bs : List Bnd) : List Bnd → MetaM (Option Expr)
  | [] => return none
  | t :: ts => do
    mkEqTrans? (← toFront t e bs) (← (← permute e (bs.filter (·.x != t.x)) ts).mapM (nestCongr [t]))

def isBin (e : Expr) : Bool :=
  [``HAdd.hAdd, ``HMul.hMul, ``HSub.hSub, ``HDiv.hDiv, ``HPow.hPow].any (e.isAppOfArity · 6)

def isUn (e : Expr) : Bool := [``Neg.neg, ``Inv.inv].any (e.isAppOfArity · 3)

def factors : Expr → List Expr
  | e@(.app (.app _ a) b) => if e.isAppOfArity ``HMul.hMul 6 then factors a ++ factors b else [e]
  | .mdata _ e => factors e
  | e => [e]

def atoms : Expr → List Expr
  | e@(.app (.app _ a) b) =>
    if isBin e then atoms a ++ atoms b
    else if isUn e || isSum e || e.isAppOf ``Norm.norm || e.isAppOf ``abs || (b.find? isSum).isSome then atoms b
    else [e]
  | .lam _ _ b _ => atoms b
  | .mdata _ e => atoms e
  | e@(.app f a) => if f.isConst then atoms a else [e]
  | e => [e]

def same (a b : Expr) : MetaM Bool := pure (a == b) <||> withReducible (isDefEq a b)

def fit (xs ys : List Bnd) (σ : List (Bnd × Bnd)) (a b : Expr) (fuel := 99) : OptionT MetaM (List (Bnd × Bnd)) := do
  let n + 1 := fuel | failure
  let a := a.consumeMData
  if let some y := ys.find? (·.x == b) then
    let some x := xs.find? (·.x == a) | failure
    if let some p := σ.find? (·.2.x == b) then guard (p.1.x == a); return σ
    guard (σ.all (·.1.x != a)); guard (← pure (uses ys y.hd) <||> same x.hd y.hd)
    return ← fit xs ys ((x, y) :: σ) x.hd y.hd n
  if !uses ys b then
    guard (!uses xs a)
    return σ
  match a, b with
  | .app f a, .app g b =>
    guard (f.getAppFn.isFVar == g.getAppFn.isFVar && f.getAppFn.constName == g.getAppFn.constName)
    guard (!g.isFVar || f == g || uses ys g)
    fit xs ys (← fit xs ys σ f g n) a b n
  | .lam _ _ a _, .lam _ _ b _ | .proj _ _ a, .proj _ _ b | a, .mdata _ b => fit xs ys σ a b n
  | _, _ => failure

def search (xs ys : List Bnd) (as : List Expr) (k : List Bnd → OptionT MetaM Expr) (σ : List (Bnd × Bnd)) :
    List Expr → OptionT MetaM Expr
  | b :: bs => do
    let mut tried := false
    for a in if b.isFVar then xs.map (·.x) else as do
      if let some τ ← OptionT.lift (fit xs ys σ a b).run then
        if τ.length == σ.length then
          if tried then continue
          tried := true
        if let some p ← OptionT.lift (search xs ys as k τ bs).run then return p
    failure
  | [] => k (ys.map fun y => (σ.find? (·.2.x == y.x)).get!.1)

def byRing (a b : Expr) : OptionT MetaM Expr := do
  let g ← mkFreshExprMVar (← mkEq a b)
  OptionT.mk <| observing? do
    Mathlib.Tactic.AtomM.run .reducible (Mathlib.Tactic.Ring.proveEq g.mvarId!)
    mkExpectedTypeHint (← instantiateMVars g) (← mkEq a b)

def product (l : List Expr) : MetaM Expr := l.tail.foldlM mkMul l.head!

theorem pull {ι R} [CommSemiring R] (s : Finset ι) (f : ι → R) (c : R) : ∑ i ∈ s, c * f i = c * s.sum f :=
  (Finset.mul_sum s f c).symm

/-- `∑ bs, c * e = c * ∑ bs, e` -/
def pullOut (c e : Expr) : List Bnd → MetaM Expr
  | [] => do mkEqRefl (← mkMul c e)
  | b :: bs => do
    mkEqTrans (← nestCongr [b] (← pullOut c e bs))
      (← mkAppM ``pull #[b.hd.appArg!, ← mkLambdaFVars #[b.x] (← mkNest bs e), c])

def classify (pr : Expr → Expr → OptionT MetaM Expr) (e : Expr) : StateRefT (List Expr) MetaM Simp.Result := do
  for r in ← get do
    if r == e then return { expr := e }
    if r.getAppFn.constName == e.getAppFn.constName then
      if let some p ← (pr e r).run then return { expr := r, proof? := p }
  modify (· ++ [e])
  return { expr := e }

def cluster (pr : Expr → Expr → OptionT MetaM Expr) : Expr → StateRefT (List Expr) MetaM Simp.Result
  | .mdata _ e => cluster pr e
  | e@(.app (.app f a) b) => do
    if isBin e then Simp.mkCongr (← Simp.mkCongr { expr := f } (← cluster pr a)) (← cluster pr b)
    else if isUn e then Simp.mkCongr { expr := e.appFn! } (← cluster pr b)
    else
      let some (c, s, p) ← withNest e fun bs t => do
          let (v, c) := (factors t).partition (uses bs)
          if c.isEmpty || v.isEmpty then return none
          let c ← product c; let v ← product v
          let some p ← (byRing t (← mkMul c v)).run | return none
          return some (c, ← mkNest bs v, ← mkEqTrans (← nestCongr bs p) (← pullOut c v bs))
        | classify pr e
      let m ← mkMul c s
      Simp.Result.mkEqTrans { expr := m, proof? := p } (← Simp.mkCongr { expr := m.appFn! } (← classify pr s))
  | e => classify pr e

def prove : Nat → Expr → Expr → OptionT MetaM Expr
  | 0, _, _ => failure
  | n + 1, a, b => do
    let a := a.consumeMData; let b := b.consumeMData
    if ← same a b then return ← mkExpectedTypeHint (← mkEqRefl a) (← mkEq a b)
    let p : Expr ← if isSum a && isSum b && n < 30 then
      OptionT.mk <| withNest a fun xs s => withNest b fun ys t => OptionT.run do
        guard (xs.length == ys.length)
        search xs ys ((atoms s).filter (uses xs)).eraseDups (fun zs => do
          let p ← prove n s (t.replaceFVars (ys.map (·.x)).toArray (zs.map (·.x)).toArray)
          OptionT.mk <| mkEqTrans? (← OptionT.lift (permute s xs zs)) (← nestCongr zs p)) []
          ((atoms t).filter (uses ys) ++ ys.map (·.x))
    else if isBin a || isUn a || isBin b || isUn b || n == 30 then
      let (r, s) ← (do return (← cluster (prove n) a, ← cluster (prove n) b) : StateRefT (List Expr) MetaM (Simp.Result × Simp.Result)).run' []
      let p ← if r.expr == s.expr then mkEqRefl r.expr else byRing r.expr s.expr
      mkEqTrans (← r.getProof) (← mkEqTrans p (← mkEqSymm (← s.getProof)))
    else match a, b with
      | .app f x, .app g y =>
        let p ← prove n f g
        if ← same x y then mkCongrFun p x else mkCongr p (← prove n x y)
      | .lam v t .., .lam .. => OptionT.mk <| withLocalDeclD v t fun x => OptionT.run do
        mkFunExt (← mkLambdaFVars #[x] (← prove n (a.beta #[x]) (b.beta #[x])))
      | _, _ => failure
    mkExpectedTypeHint p (← mkEq a b)

elab "sumeq1" : tactic => liftMetaTactic fun g => do
  let some (_, a, b) := (← Core.betaReduce (← instantiateMVars (← g.getType))).consumeMData.eq?
    | throwError "sumeq: not an equation"
  let some p ← (prove 31 a b).run | throwError "sumeq failed: {a} = {b}"
  g.assign p; return []

def unify : Expr → Expr → MetaM Bool
  | a@(.app f x), b@(.app g y) => if a.hasExprMVar then unify f g <&&> unify x y else same a b
  | .mdata _ a, b | a, b => same a b

def choose (k : List Expr → MetaM (Option Simp.Result)) (fs : List Expr) : List Expr → MetaM (Option Simp.Result)
  | [] => k fs
  | p :: ps => do
    for f in fs do
      let s ← getMCtx
      if ← unify p f then
        if let some r ← choose k (fs.erase f) ps then return r
      setMCtx s
    return none

def contract (h e : Expr) : MetaM (Option Simp.Result) := withNest e fun bs t => do
  let (ms, _, ty) ← forallMetaTelescope (← inferType h)
  let some (_, l, r) := ty.consumeMData.eq? | throwError "sumrw: not an equation"
  let mut vs : List Bnd := []
  let mut q := l.consumeMData
  for _ in List.range 30 do
    if isSum q then
      let m ← mkFreshExprMVar (q.getArg! 0)
      vs := vs ++ [⟨q.appFn!, m⟩]; q := (q.appArg!.beta #[m]).consumeMData
  choose (fun rest => OptionT.run do
    let inner ← vs.mapM fun v => do
      let x ← instantiateMVars v.x
      let some b := bs.find? (·.x == x) | failure
      guard (← same v.hd b.hd); return b
    let outer := bs.filter (!uses inner ·.x)
    let p ← instantiateMVars (mkAppN h ms); let q ← instantiateMVars q; let r ← instantiateMVars r
    guard (outer.length + inner.length == bs.length && !(p :: rest ++ outer.map (·.hd)).any (uses inner))
    let (q, r, p) ← if rest.isEmpty then pure (q, r, p) else do
      let c ← product rest; let m ← mkMul c r
      pure (← mkMul c q, m, ← mkEqTrans (← pullOut c q inner) (← mkCongrArg m.appFn! p))
    let p ← nestCongr outer (← mkEqTrans (← nestCongr inner (← byRing t q)) p)
    return { expr := ← mkNest outer r, proof? := ← mkEqTrans? (← OptionT.lift (permute t bs (outer ++ inner))) p })
    (factors t) (factors q)

elab "sumrw1" h:ident : tactic => withMainContext do
  let h := Expr.fvar (← getFVarId h); let g ← getMainGoal; let t ← getMainTarget
  let done ← IO.mkRef false
  let ctx ← Simp.mkContext { singlePass := true, zeta := false } #[] (← getSimpCongrTheorems)
  let (r, _) ← Simp.main t ctx (methods := { pre := fun e => do
    if ← done.get then return .done { expr := e }
    if isSum e || e.isAppOfArity ``HMul.hMul 6 then
      if let some r ← withDefault <| withNewMCtxDepth <| contract h e then done.set true; return .done r
    return .continue })
  unless ← done.get do throwError "sumrw: no match for {← inferType h} in {t}"
  replaceMainGoal [← applySimpResultToTarget g t r]

/-- `simp` without `Finset.sum_congr`, which takes exponential time on nested sums. -/
elab "fast " t:tactic : tactic => withMainContext do
  let r ← mkSimpContext t false
  let c := r.ctx.congrTheorems
  let ctx ← Simp.mkContext r.ctx.config r.ctx.simpTheorems ⟨c.lemmas.insert ``Finset.sum []⟩
  discard <| r.dischargeWrapper.with fun d => simpLocation ctx r.simprocs d (expandOptLocation t.raw[5])

def kind (e : Expr) : Option (Fin 4) :=
  if e.isAppOfArity ``HAdd.hAdd 6 then some 0
  else if e.isAppOfArity ``HSub.hSub 6 && !(e.getArg! 0).isConstOf ``Nat then some 1
  else if e.isAppOfArity ``Neg.neg 3 then some 2 else if isSum e then some 3 else none

def rule (e : Expr) : Option Name :=
  if e.isAppOfArity ``HMul.hMul 6 then
    let a := kind (e.getArg! 4); let b := kind e.appArg!
    if a.isSome && (a != some 3 || b.isNone) then a.map ![``add_mul, ``sub_mul, ``neg_mul, ``Finset.sum_mul]
    else b.map ![``mul_add, ``mul_sub, ``mul_neg, ``Finset.mul_sum]
  else if isSum e && e.appArg!.isLambda then
    (kind e.appArg!.bindingBody!).bind ![``Finset.sum_add_distrib, ``Finset.sum_sub_distrib, ``Finset.sum_neg_distrib, none]
  else none

def children (k : Expr → MetaM Simp.Result) (e : Expr) : MetaM Simp.Result := do
  if isSum e then
    withLocalDeclD (if e.appArg!.isLambda then e.appArg!.bindingName! else `i) (e.getArg! 0) fun x => do
      Simp.mkCongr { expr := e.appFn! } (← (← k (e.appArg!.beta #[x])).addLambdas #[x])
  else if isBin e then Simp.mkCongr (← Simp.mkCongr { expr := e.appFn!.appFn! } (← k (e.getArg! 4))) (← k e.appArg!)
  else if isUn e then Simp.mkCongr { expr := e.appFn! } (← k e.appArg!)
  else return { expr := e }

def push (down : Bool) : Nat → Expr → MetaM Simp.Result
  | 0, e => return { expr := e }
  | n + 1, e => do
    let r ← if down then children (push true n) e.consumeMData else pure { expr := e }
    let some l := rule r.expr | return r
    let h ← mkConstWithFreshMVarLevels l
    let (ms, bi, ty) ← forallMetaTelescope (← inferType h)
    if (← inferType ty.appArg!).isMVar then discard <| isDefEq (ty.getArg! 0) (← inferType r.expr)
    let some s ← observing? do
        let a := ty.getArg! 1
        unless isSum a do guard (← isDefEq (a.getArg! 3) (r.expr.getArg! 3))
        for (m, b) in ms.zip bi do
          if b.isInstImplicit && !(← m.mvarId!.isAssigned) then m.mvarId!.assign (← synthInstance (← inferType m))
        guard (← withReducibleAndInstances (isDefEq a r.expr))
        Core.betaReduce (← instantiateMVars ty.appArg!)
      | return r
    let r ← r.mkEqTrans { expr := s, proof? := ← instantiateMVars (mkAppN h ms) }
    r.mkEqTrans (← children (push false n) s)

simproc_decl pushAll (_) := fun e => do
  unless (isSum e || isBin e) && (e.find? fun x => (rule x).isSome).isSome do return .continue
  let r ← push true 999 e
  return if r.proof?.isNone then .continue else .visit r

/-- Moves all products inside the sums. -/
syntax "spush" (" [" Parser.Tactic.simpLemma,* "]")? (Parser.Tactic.location)? : tactic
macro_rules
  | `(tactic| spush $[[$ls,*]]? $[$loc]?) => do
    let ls := (ls.map (·.getElems)).getD #[]
    let f (x : Array (TSyntax ``Parser.Tactic.simpLemma)) := `(tactic| fast simp -failIfUnchanged only [div_eq_mul_inv,
      Fintype.sum_prod_type, Fintype.sum_sigma, one_mul, mul_one, zero_mul, mul_zero, Finset.sum_const_zero, add_zero, zero_add, sub_zero,
      $x,*] $[$loc]?)
    `(tactic| $(← f ls):tactic <;> $(← f (ls.push (← `(Parser.Tactic.simpLemma| ↓pushAll)))))

/-- Equality up to the order of sums and `ring`. -/
syntax "sumeq" (" [" Parser.Tactic.simpLemma,* "]")? : tactic
macro_rules
  | `(tactic| sumeq $[[$ls,*]]?) => `(tactic| spush $[[$ls,*]]? <;> sumeq1)

/-- Rewrites a part of a network. -/
syntax "sumrw" " [" term,* "]" : tactic
macro_rules
  | `(tactic| sumrw [$h]) => `(tactic| (have hh := $h; spush at hh ⊢; sumrw1 hh; clear hh; spush))
  | `(tactic| sumrw [$h, $hs,*]) => `(tactic| (sumrw [$h]; sumrw [$hs,*]))

/-- Also sums out Kronecker deltas. -/
syntax "sdelta" (" [" Parser.Tactic.simpLemma,* "]")? (Parser.Tactic.location)? : tactic
macro_rules
  | `(tactic| sdelta $[[$ls,*]]? $[$loc]?) => do
    let ls := (ls.map (·.getElems)).getD #[]
    `(tactic| spush [ite_mul, mul_ite, Finset.sum_ite_irrel, Finset.sum_ite_eq, Finset.sum_ite_eq',
      Finset.mem_univ, if_true, ite_and, Prod.mk.injEq, $ls,*] $[$loc]?)

syntax "sumle" (" [" Parser.Tactic.simpLemma,* "]")? term : tactic
macro_rules
  | `(tactic| sumle $[[$ls,*]]? $h) =>
    `(tactic| (have hh := $h; refine le_of_eq_of_le ?_ (le_of_le_of_eq hh ?_) <;> sumeq $[[$ls,*]]?))

macro "∑≤ " x:ident " ∈ " s:term ", " h:term : term => `(Finset.sum_le_sum (s := $s) fun $x _ => $h)
macro "∑≤ " x:ident " : " t:term ", " h:term : term =>
  `(Finset.sum_le_sum (s := (Finset.univ : Finset $t)) fun $x _ => $h)

end SumTac

end

section -- K.Basic


/-! Words, pointed seminorms, the Schwarz lemma in many variables. -/
noncomputable section
namespace Kag
open Finset

abbrev Ltr := Fin 4
abbrev Word := List Ltr

def words : ℕ → Finset Word
  | 0 => {[]}
  | n + 1 => (univ ×ˢ words n).map ⟨fun p => p.1 :: p.2, fun a b h => by simpa [Prod.ext_iff] using h⟩

theorem sum_words_zero {R} [AddCommMonoid R] (f : Word → R) : ∑ L ∈ words 0, f L = f [] := by simp [words]

theorem sum_words_succ {R} [AddCommMonoid R] (f : Word → R) (n : ℕ) :
    ∑ L ∈ words (n + 1), f L = ∑ A, ∑ L ∈ words n, f (A :: L) := by
  rw [words, sum_map, sum_product]; /-> ⊢ ∑ x, ∑ y ∈ words n, f ({ toFun := fun p => p.1 :: p.2, inj' := words._proof_1 } (x, y)) = ∑ A, ∑ L ∈ words n, f (A :: L) -/ rfl

@[simp] theorem mem_words {L : Word} {n : ℕ} : L ∈ words n ↔ L.length = n := by
  induction n generalizing L with
  --> ⊢ L ∈ words 0 ↔ List.length L = 0
  | zero => simp [words]
  | succ n ih =>
    --> ih : ∀ {L : Word}, L ∈ words n ↔ List.length L = n  ⊢ L ∈ words (n + 1) ↔ List.length L = n + 1
    rw [words, mem_map]
    --> ⊢ (∃ a ∈ univ ×ˢ words n, { toFun := fun p => p.1 :: p.2, inj' := words._proof_1 } a = L) ↔ List.length L = n + 1
    change (∃ p ∈ _, Prod.fst p :: p.2 = L) ↔ _
    --> ⊢ (∃ p ∈ univ ×ˢ words n, p.1 :: p.2 = L) ↔ List.length L = n + 1
    cases L <;> simp [ih]

abbrev zs (n : ℕ) : Word := List.replicate n 0

theorem le_sum_words {f : Word → Word → ℝ} (h : ∀ L R, 0 ≤ f L R) (i j : ℕ) :
    f (zs i) (zs j) ≤ ∑ L ∈ words i, ∑ R ∈ words j, f L R :=
  (single_le_sum (fun R _ => h _ R) (by simp)).trans
    (single_le_sum (f := fun L => ∑ R ∈ words j, f L R) (fun L _ => sum_nonneg fun R _ => h L R) (by simp))

theorem nsq (z : ℂ) : ‖z‖ ^ 2 = z.re ^ 2 + z.im ^ 2 := by
  rw [Complex.sq_norm, Complex.normSq_apply]; ring

/-- Adds an inequality for the real parts to one for the imaginary parts. -/
macro "cplx" " [" ls:Lean.Parser.Tactic.simpLemma,* "] " a:term ", " b:term : tactic =>
  `(tactic| (have hc := add_le_add $a $b
             simp only [nsq, Complex.re_sum, Complex.im_sum, Complex.re_ofReal_mul, Complex.im_ofReal_mul,
               Complex.sub_re, Complex.sub_im, Complex.add_re, Complex.add_im, $ls,*] at hc ⊢
             sumle hc))

theorem nsq_add (x y : ℂ) {p q : ℝ} (hp : 1 < p) (h : 1 ≤ (p - 1) * (q - 1)) :
    ‖x + y‖ ^ 2 ≤ p * ‖x‖ ^ 2 + q * ‖y‖ ^ 2 := by
  grw [norm_add_le]
  --> ⊢ (‖x‖ + ‖y‖) ^ 2 ≤ p * ‖x‖ ^ 2 + q * ‖y‖ ^ 2
  refine le_of_mul_le_mul_left ?_ (sub_pos.2 hp)
  --> ⊢ (p - 1) * (‖x‖ + ‖y‖) ^ 2 ≤ (p - 1) * (p * ‖x‖ ^ 2 + q * ‖y‖ ^ 2)
  nlinarith [sq_nonneg ((p - 1) * ‖x‖ - ‖y‖), sq_nonneg ‖y‖]

section
variable {C I : Type} [Fintype C] [Fintype I]

def dotc (e : C → ℝ) (y : C → ℂ) : ℂ := ∑ c, e c * y c
def dotr (e y : C → ℝ) : ℝ := ∑ c, e c * y c
def sqc (L : I → C → ℝ) (y : C → ℂ) : ℝ := ∑ i, ‖dotc (L i) y‖ ^ 2
def sqr (L : I → C → ℝ) (y : C → ℝ) : ℝ := ∑ i, dotr (L i) y ^ 2

theorem sqc_nonneg (L : I → C → ℝ) (y) : 0 ≤ sqc L y := by unfold sqc; /-> ⊢ 0 ≤ ∑ i, ‖dotc (L i) y‖ ^ 2 -/ positivity
theorem sqr_nonneg (L : I → C → ℝ) (y) : 0 ≤ sqr L y := by unfold sqr; /-> ⊢ 0 ≤ ∑ i, dotr (L i) y ^ 2 -/ positivity

@[simp] theorem dotc_add (e : C → ℝ) (x y) : dotc e (x + y) = dotc e x + dotc e y := by
  sumeq [dotc, Pi.add_apply]
@[simp] theorem dotc_sub (e : C → ℝ) (x y) : dotc e (x - y) = dotc e x - dotc e y := by
  sumeq [dotc, Pi.sub_apply]
@[simp] theorem dotc_smul (e : C → ℝ) (z : ℂ) (y) : dotc e (z • y) = z * dotc e y := by
  sumeq [dotc, Pi.smul_apply, smul_eq_mul]

def cv (y : C → ℝ) : C → ℂ := fun c => y c

@[simp] theorem dotc_cv (e y : C → ℝ) : dotc e (cv y) = dotr e y := by simp [dotc, dotr, cv]
@[simp] theorem sqc_cv (L : I → C → ℝ) (y) : sqc L (cv y) = sqr L y := by simp [sqc, sqr]
@[simp] theorem sqc_smul (L : I → C → ℝ) (z : ℂ) (y) : sqc L (z • y) = ‖z‖ ^ 2 * sqc L y := by
  simp [sqc, mul_pow, mul_sum]

theorem sqc_add (L : I → C → ℝ) (x y) {p q : ℝ} (hp : 1 < p) (h : 1 ≤ (p - 1) * (q - 1)) :
    sqc L (x + y) ≤ p * sqc L x + q * sqc L y := by
  sumle [sqc, dotc_add] ∑≤ i : I, nsq_add (dotc (L i) x) (dotc (L i) y) hp h

/-- A vacuum vector, a vacuum functional, and a seminorm that kills the vacuum. -/
structure Pt (C : Type) [Fintype C] where
  e : C → ℝ
  f : C → ℝ
  L : C → C → ℝ
  hf : dotr f e = 1
  hL : ∀ i, dotr (L i) e = 0

namespace Pt
variable (P : Pt C)

def n (y : C → ℂ) : ℝ := ‖dotc P.f y‖ ^ 2 + sqc P.L y

/-- Multiplies the excited part by `z`. -/
def fug (z : ℂ) (y : C → ℂ) : C → ℂ := z • y + ((1 - z) * dotc P.f y) • cv P.e

@[simp] theorem fug_one (y) : P.fug 1 y = y := by simp [fug]
@[simp] theorem dotc_fug (z y) : dotc P.f (P.fug z y) = dotc P.f y := by simp [fug, P.hf]; /-> ⊢ z * dotc P.f y + (1 - z) * dotc P.f y = dotc P.f y -/ ring
@[simp] theorem sqc_fug (z y) : sqc P.L (P.fug z y) = ‖z‖ ^ 2 * sqc P.L y := by
  simp [fug, sqc, P.hL, mul_pow, mul_sum]

theorem n_nonneg (y) : 0 ≤ P.n y := add_nonneg (sq_nonneg _) (sqc_nonneg _ _)

theorem n_fug {z : ℂ} (h : ‖z‖ ≤ 1.017) (y) : P.n (P.fug z y) ≤ ‖dotc P.f y‖ ^ 2 + 1.0343 * sqc P.L y := by
  simp only [n, dotc_fug, sqc_fug]
  --> ⊢ ‖dotc P.f y‖ ^ 2 + ‖z‖ ^ 2 * sqc P.L y ≤ ‖dotc P.f y‖ ^ 2 + 1.0343 * sqc P.L y
  gcongr
  --> ⊢ 0 ≤ sqc P.L y
  exacts [sqc_nonneg _ _, by nlinarith [norm_nonneg z]]

theorem n_add (x y) (z : ℂ) {p q : ℝ} (hp : 1 < p) (h : 1 ≤ (p - 1) * (q - 1)) :
    P.n (x + z • y) ≤ p * P.n x + q * ‖z‖ ^ 2 * P.n y := by
  have := add_le_add (sqc_add P.L x (z • y) hp h) (nsq_add (dotc P.f x) (z * dotc P.f y) hp h)
  --> this : sqc P.L (x + z • y) + ‖dotc P.f x + z * dotc P.f y‖ ^ 2 ≤ p * sqc P.L x + q * sqc P.L (z • y) + (p * ‖dotc P.f x‖ ^ 2 + q * ‖z * dotc P.f y‖ ^ 2)
  simp [n] at this ⊢; /-> this : … ≤ p * sqc P.L x + q * (‖z‖ ^ 2 * sqc P.L y) + (p * ‖dotc P.f x‖ ^ 2 + q * (‖z‖ * ‖dotc P.f y‖) ^ 2)  ⊢ ‖dotc P.f x + z * dotc P.f y‖ ^ 2 + sqc P.L (x + z • y) ≤ p * (‖dotc P.f x‖ ^ 2 + sqc P.L x) + q * ‖z‖ ^ 2 * (‖dotc P.f y‖ ^ 2 + sqc P.L y) -/ linarith

end Pt
end

/-- Fugacities that are 1 outside `S`. -/
def Adm (S : Finset ℕ) (z : ℕ → ℂ) : Prop := (∀ k, ‖z k‖ ≤ 1.017) ∧ ∀ k ∉ S, z k = 1

theorem Adm.update {S : Finset ℕ} {z} (h : Adm S z) {k} (hk : k ∈ S) {x : ℂ} (hx : ‖x‖ ≤ 1.017) :
    Adm S (Function.update z k x) := by
  unfold Adm at *; /-> h : (∀ (k : ℕ), ‖z k‖ ≤ 1.017) ∧ ∀ k ∉ S, z k = 1  ⊢ (∀ (k_1 : ℕ), ‖Function.update z k x k_1‖ ≤ 1.017) ∧ ∀ k_1 ∉ S, Function.update z k x k_1 = 1 -/ grind

theorem schwarz (S : Finset ℕ) (f g : (ℕ → ℂ) → ℂ) (M : ℝ)
    (hd : ∀ z : ℂ → ℕ → ℂ, (∀ k, Differentiable ℂ (z · k)) →
      Differentiable ℂ (fun x => f (z x)) ∧ Differentiable ℂ fun x => g (z x))
    (hb : ∀ z, Adm S z → g z ≠ 0 ∧ ‖f z‖ ≤ M * ‖g z‖)
    (h0 : ∀ z, Adm S z → ∀ k ∈ S, z k = 0 → f z = 0) : ‖f 1‖ ≤ M / 1.017 ^ #S * ‖g 1‖ := by
  have h1 : Adm S 1 := by norm_num [Adm]
  suffices ∀ T ⊆ S, ∀ z, Adm S z → (∀ k ∈ T, z k = 1) → ‖f z / g z‖ ≤ M / 1.017 ^ #T by
    --> this : ∀ T ⊆ S, ∀ (z : ℕ → ℂ), Adm S z → (∀ k ∈ T, z k = 1) → ‖f z / g z‖ ≤ M / 1.017 ^ #T
    have := this S le_rfl 1 h1 (by simp)
    --> this : ‖f 1 / g 1‖ ≤ M / 1.017 ^ #S
    rwa [norm_div, div_le_iff₀ (norm_pos_iff.2 (hb 1 h1).1)] at this
  intro T
  --> T : Finset ℕ  ⊢ T ⊆ S → ∀ (z : ℕ → ℂ), Adm S z → (∀ k ∈ T, z k = 1) → ‖f z / g z‖ ≤ M / 1.017 ^ #T
  induction T using Finset.induction with
  --> ⊢ ∅ ⊆ S → ∀ (z : ℕ → ℂ), Adm S z → (∀ k ∈ ∅, z k = 1) → ‖f z / g z‖ ≤ M / 1.017 ^ #∅
  | empty => intro _ z hz _; /-> a✝¹ : ∅ ⊆ S;  z : ℕ → ℂ;  hz : Adm S z;  a✝ : ∀ k ∈ ∅, z k = 1 -/ simpa [div_le_iff₀ (norm_pos_iff.2 (hb z hz).1)] using (hb z hz).2
  | insert k T hk ih =>
    --> k : ℕ;  hk : k ∉ T
    --> ih : T ⊆ S → ∀ (z : ℕ → ℂ), Adm S z → (∀ k ∈ T, z k = 1) → ‖f z / g z‖ ≤ M / 1.017 ^ #T
    --> ⊢ insert k T ⊆ S → ∀ (z : ℕ → ℂ), Adm S z → (∀ k_1 ∈ insert k T, z k_1 = 1) → ‖f z / g z‖ ≤ M / 1.017 ^ #(insert k T)
    intro hT z hz hz1
    --> hT : insert k T ⊆ S;  z : ℕ → ℂ;  hz : Adm S z;  hz1 : ∀ k_1 ∈ insert k T, z k_1 = 1
    rw [insert_subset_iff] at hT
    --> hT : k ∈ S ∧ T ⊆ S
    obtain ⟨d1, d2⟩ := hd (Function.update z k) fun j => by by_cases h : j = k <;> simp [h]
    --> d1 : Differentiable ℂ fun x => f (Function.update z k x)
    --> d2 : Differentiable ℂ fun x => g (Function.update z k x)
    have ha (x) (hx : x ∈ Metric.ball 0 1.017) := hz.update hT.1 (mem_ball_zero_iff.1 hx).le
    --> ha : ∀ x ∈ Metric.ball 0 1.017, Adm S (Function.update z k x)
    have e := h0 _ (ha 0 (by norm_num)) k hT.1 (by simp)
    --> e : f (Function.update z k 0) = 0
    have := Complex.dist_le_div_mul_dist_of_mapsTo_ball (c := 0) (R₂ := M / 1.017 ^ #T) (z := z k)
      (d1.differentiableOn.div d2.differentiableOn fun x hx => (hb _ (ha x hx)).1)
      (fun x hx => by simpa [e] using ih hT.2 _ (ha x hx) (by grind)) (by norm_num [hz1])
    --> this : dist (((fun x => f (Function.update z k x)) / fun x => g (Function.update z k x)) (z k)) (((fun x => f (Function.update z k x)) / fun x => g (Function.update z k x)) 0) ≤ M / 1.017 ^ #T / 1.017 * dist (z k) 0
    simp [e] at this
    --> this : ‖f z‖ / ‖g z‖ ≤ M / 1.017 ^ #T / 1.017 * ‖z k‖
    simpa [hz1, hk, pow_succ, div_div] using this

end Kag

end
end

section -- K.Cone


/-! Consequences of a dominance inequality between quadratic cones. -/
noncomputable section
namespace Kag

variable {M : Type} [AddCommGroup M] [Module ℂ M]

def Lin (v : M → ℂ) : Prop := ∀ x y (z : ℂ), v (x + z • y) = v x + z * v y

/-- `v`, `X` are the vacuum amplitude and excited weight before, `w`, `Y` after some evolution. -/
structure Dom (v w : M → ℂ) (X Y : M → ℝ) (q θ : ℝ) : Prop where
  lv : Lin v
  lw : Lin w
  cv : ∀ x y (z : ℂ) {p r : ℝ}, 1 < p → 1 ≤ (p - 1) * (r - 1) →
    X (x + z • y) ≤ p * X x + r * ‖z‖ ^ 2 * X y ∧ Y (x + z • y) ≤ p * Y x + r * ‖z‖ ^ 2 * Y y
  pos : ∀ x, 0 ≤ X x ∧ 0 ≤ Y x
  q0 : 0 < q
  θ0 : 0 < θ
  hi : ∀ x, q * (‖v x‖ ^ 2 - X x) ≤ 1.073 * ‖w x‖ ^ 2 - 0.936 * Y x
  lo : ∀ x, q * θ ^ 2 * (‖v x‖ ^ 2 - X x) ≤ 1.073 * ‖w x‖ ^ 2 - 0.936 * Y x
  nar : ∀ x, X x ≤ 0.223 * ‖v x‖ ^ 2 → Y x ≤ (0.524 * ‖w x‖) ^ 2

def InCone (v : ℂ) (X : ℝ) : Prop := ‖v - 1‖ ≤ 0.005 ∧ X ≤ 0.22

def Sml (v : ℂ) (X D : ℝ) : Prop := 0 ≤ D ∧ ‖v‖ ^ 2 + X ≤ D ^ 2

theorem Sml.le {v X D} (h : Sml v X D) (h0 : 0 ≤ X) : ‖v‖ ≤ D ∧ X ≤ D ^ 2 :=
  ⟨le_of_sq_le_sq (by linarith [h.2]) h.1, by linarith [h.2, sq_nonneg ‖v‖]⟩

theorem InCone.le {v X} (h : InCone v X) : 0.995 ≤ ‖v‖ ∧ ‖v‖ ≤ 1.005 := by
  have := abs_le.1 ((abs_norm_sub_norm_le _ _).trans h.1)
  --> this : -5e-3 ≤ ‖v‖ - ‖1‖ ∧ ‖v‖ - ‖1‖ ≤ 5e-3
  rw [norm_one] at this; /-> this : -5e-3 ≤ ‖v‖ - 1 ∧ ‖v‖ - 1 ≤ 5e-3 -/ constructor <;> linarith

theorem InCone.sml {v X} (h : InCone v X) : Sml v X 1.2 := ⟨by norm_num, by grw [h.le.2, h.2]; /-> ⊢ 1.005 ^ 2 + 0.22 ≤ 1.2 ^ 2 -/ norm_num⟩

def BraCone (w u : M → ℂ) (Y : M → ℝ) : Prop :=
  Lin u ∧ ∀ x p, 0 ≤ p → Y x ≤ p ^ 2 → ‖u x - w x‖ ≤ 0.05 * ‖w x‖ + 0.49 * p

def BraSml (w u : M → ℂ) (Y : M → ℝ) (D : ℝ) : Prop :=
  0 ≤ D ∧ ∀ x p, Sml (w x) (Y x) p → ‖u x‖ ≤ 1.03 * D * p

theorem BraCone.sml {w u u' : M → ℂ} {Y} (h : BraCone w u Y) (h' : BraCone w u' Y) (h0 : ∀ x, 0 ≤ Y x) :
    BraSml w (u' - u) Y 2 := by
  refine ⟨by norm_num, fun x p s => ?_⟩
  --> x : M;  p : ℝ;  s : Sml (w x) (Y x) p  ⊢ ‖(u' - u) x‖ ≤ 1.03 * 2 * p
  obtain ⟨a, b⟩ := s.le (h0 x)
  --> a : ‖w x‖ ≤ p;  b : Y x ≤ p ^ 2
  grw [Pi.sub_apply, ← sub_sub_sub_cancel_right _ _ (w x), norm_sub_le, h.2 x p s.1 b, h'.2 x p s.1 b]
  --> ⊢ 5e-2 * ‖w x‖ + 0.49 * p + (5e-2 * ‖w x‖ + 0.49 * p) ≤ 1.03 * 2 * p
  linarith [s.1]

namespace Dom
variable {v w u u' : M → ℂ} {X Y : M → ℝ} {q θ D D' : ℝ} {g g' x : M} (h : Dom v w X Y q θ)
include h

theorem cvx (x y) (z : ℂ) : X (x + z • y) ≤ 17 / 9 * X x + 17 / 8 * ‖z‖ ^ 2 * X y := (h.cv x y z (by norm_num) (by norm_num)).1

theorem weak (hg : X g ≤ (0.6 * ‖v g‖) ^ 2) (h0 : w g ≠ 0) (hx : Sml (v x) (X x) D) :
    ‖w x‖ * ‖v g‖ ≤ 9 * D * ‖w g‖ := by
  obtain ⟨z, e⟩ : ∃ z : ℂ, w x = -z * w g := ⟨-w x / w g, by field_simp⟩
  have D0 := hx.1; have hx := hx.le (h.pos x).1
  --> D0 : 0 ≤ D;  hx : ‖v x‖ ≤ D ∧ X x ≤ D ^ 2
  have hi := h.hi (x + z • g)
  --> hi : q * (‖v (x + z • g)‖ ^ 2 - X (x + z • g)) ≤ 1.073 * ‖w (x + z • g)‖ ^ 2 - 0.936 * Y (x + z • g)
  rw [h.lw, e, neg_mul, neg_add_cancel, norm_zero] at hi
  --> hi : q * (‖v (x + z • g)‖ ^ 2 - X (x + z • g)) ≤ 1.073 * 0 ^ 2 - 0.936 * Y (x + z • g)
  have a : ‖v (x + z • g)‖ ^ 2 ≤ X (x + z • g) := by nlinarith [h.q0, (h.pos (x + z • g)).2]
  have b : ‖z‖ * ‖v g‖ ≤ ‖v (x + z • g)‖ + D := by grw [← hx.1, ← norm_sub_le, h.lv _ _ _]; /-> ⊢ ‖z‖ * ‖v g‖ ≤ ‖v x + z * v g - v x‖ -/ simp
  grw [h.cvx, hx.2, hg] at a
  --> a : ‖v (x + z • g)‖ ^ 2 ≤ 17 / 9 * D ^ 2 + 17 / 8 * ‖z‖ ^ 2 * (0.6 * ‖v g‖) ^ 2
  have : ‖v (x + z • g)‖ ≤ 8 * D := le_of_sq_le_sq (by
    --> ⊢ ‖v (x + z • g)‖ ^ 2 ≤ (8 * D) ^ 2
    linarith [pow_le_pow_left₀ (by positivity) b 2, sq_nonneg (‖v (x + z • g)‖ - 8 * D), sq_nonneg D]) (by positivity)
  grw [e, norm_mul, norm_neg, mul_right_comm, b, this]; /-> ⊢ (8 * D + D) * ‖w g‖ ≤ 9 * D * ‖w g‖ -/ linarith

variable (hg : InCone (v g) (X g))
include hg

theorem grow : q ≤ 1.394 * ‖w g‖ ^ 2 ∧ Y g ≤ (0.6 * ‖w g‖) ^ 2 ∧ w g ≠ 0 := by
  have h1 : 0.77 ≤ ‖v g‖ ^ 2 - X g := by nlinarith [hg.le.1, hg.2]
  have h2 := (mul_le_mul_of_nonneg_left h1 h.q0.le).trans (h.hi g)
  --> h2 : q * 0.77 ≤ 1.073 * ‖w g‖ ^ 2 - 0.936 * Y g
  have := (h.pos g).2; have := h.q0
  --> this✝ : 0 ≤ Y g;  this : 0 < q
  refine ⟨by linarith, (h.nar g (by linarith [hg.2])).trans (by linarith [sq_nonneg ‖w g‖]), fun e => ?_⟩
  --> e : w g = 0  ⊢ False
  rw [e, norm_zero] at h2; /-> h2 : q * 0.77 ≤ 1.073 * 0 ^ 2 - 0.936 * Y g -/ linarith

theorem split (hx : Sml (v x) (X x) D) :
    ∃ z : ℂ, w (x + z • g) = 0 ∧ Y (x + z • g) ≤ (2.04 * θ * D * ‖w g‖) ^ 2 := by
  obtain ⟨h1, -, h3⟩ := h.grow hg
  --> h1 : q ≤ 1.394 * ‖w g‖ ^ 2;  h3 : w g ≠ 0
  obtain ⟨z, e⟩ : ∃ z : ℂ, w (x + z • g) = 0 := ⟨-w x / w g, by rw [h.lw]; field_simp; /-> ⊢ w x * (1 + -1) = 0 -/ ring⟩
  have D0 := hx.1; have hx := hx.le (h.pos x).1
  --> D0 : 0 ≤ D;  hx : ‖v x‖ ≤ D ∧ X x ≤ D ^ 2
  have lo := h.lo (x + z • g); have p := (h.pos (x + z • g)).2
  --> lo : q * θ ^ 2 * (‖v (x + z • g)‖ ^ 2 - X (x + z • g)) ≤ 1.073 * ‖w (x + z • g)‖ ^ 2 - 0.936 * Y (x + z • g)
  --> p : 0 ≤ Y (x + z • g)
  have q0 := h.q0
  --> q0 : 0 < q
  rw [e, norm_zero] at lo
  --> lo : q * θ ^ 2 * (‖v (x + z • g)‖ ^ 2 - X (x + z • g)) ≤ 1.073 * 0 ^ 2 - 0.936 * Y (x + z • g)
  have c : X (x + z • g) ≤ 17 / 9 * D ^ 2 + 17 / 8 * ‖z‖ ^ 2 * 0.22 := by grw [h.cvx, hx.2, hg.2]
  have b : ‖z‖ * 0.995 ≤ ‖v (x + z • g)‖ + D := by
    grw [hg.le.1, ← hx.1, ← norm_sub_le, h.lv _ _ _]; simp
  have b2 := pow_le_pow_left₀ (by positivity) b 2
  --> b2 : (‖z‖ * 0.995) ^ 2 ≤ (‖v (x + z • g)‖ + D) ^ 2
  refine ⟨z, e, ?_⟩
  --> ⊢ Y (x + z • g) ≤ (2.04 * θ * D * ‖w g‖) ^ 2
  have : -2.785 * D ^ 2 ≤ ‖v (x + z • g)‖ ^ 2 - X (x + z • g) := by
    linarith [sq_nonneg (0.5277 * ‖v (x + z • g)‖ - 0.4723 * D), sq_nonneg D, sq_nonneg ‖z‖]
  grw [← this] at lo
  --> lo : q * θ ^ 2 * (-2.785 * D ^ 2) ≤ 1.073 * 0 ^ 2 - 0.936 * Y (x + z • g)
  linarith [mul_le_mul_of_nonneg_left h1 (sq_nonneg (θ * D)), sq_nonneg (θ * D * ‖w g‖)]

def Bra2 (w u : M → ℂ) (Y : M → ℝ) : Prop := Lin u ∧ ∀ x p, 0 ≤ p → Y x ≤ p ^ 2 → ‖u x - w x‖ ≤ 0.01 * ‖w x‖ + 0.485 * p

theorem width : ∃ y, 0 < y ∧ y < 1 ∧ Y g ≤ (y * ‖w g‖) ^ 2 ∧ 1.68 * q ≤ 6.1 * (0.99 - 0.485 * y) ^ 4 * ‖w g‖ ^ 2 := by
  obtain ⟨a, -, c⟩ := h.grow hg
  --> a : q ≤ 1.394 * ‖w g‖ ^ 2;  c : w g ≠ 0
  obtain l | l := le_total (Y g) ((0.4 * ‖w g‖) ^ 2)
  --> l : Y g ≤ (0.4 * ‖w g‖) ^ 2
  · exact ⟨0.4, by norm_num, by norm_num, l, by linarith [sq_nonneg ‖w g‖]⟩
  --> l : (0.4 * ‖w g‖) ^ 2 ≤ Y g
  have W := norm_pos_iff.2 c
  --> W : 0 < ‖w g‖
  have n := h.nar g (by nlinarith [hg.le.1, hg.2])
  --> n : Y g ≤ (0.524 * ‖w g‖) ^ 2
  have b := (mul_le_mul_of_nonneg_left (show 0.77 ≤ ‖v g‖ ^ 2 - X g by nlinarith [hg.le.1, hg.2]) h.q0.le).trans (h.hi g)
  --> b : q * 0.77 ≤ 1.073 * ‖w g‖ ^ 2 - 0.936 * Y g
  obtain ⟨y, y0, e⟩ : ∃ y, 0 ≤ y ∧ Y g = (y * ‖w g‖) ^ 2 := ⟨√(Y g) / ‖w g‖, by positivity, by simp [c, h.pos g]⟩
  rw [e, sq_le_sq₀ (by positivity) (by positivity), mul_le_mul_iff_left₀ W] at n l
  --> l : 0.4 ≤ y;  n : y ≤ 0.524
  refine ⟨y, by linarith, by linarith, e.le, ?_⟩
  --> ⊢ 1.68 * q ≤ 6.1 * (0.99 - 0.485 * y) ^ 4 * ‖w g‖ ^ 2
  have : 2.182 * (1.073 - 0.936 * y ^ 2) ≤ 6.1 * (0.99 - 0.485 * y) ^ 4 := by
    have n := sub_nonneg.2 n; /-> n : 0 ≤ 0.524 - y -/ linarith only [n, pow_nonneg n 2, pow_nonneg n 3, pow_nonneg n 4]
  grw [← this]; /-> ⊢ 1.68 * q ≤ 2.182 * (1.073 - 0.936 * y ^ 2) * ‖w g‖ ^ 2 -/ linarith [h.q0]

theorem minor2 (hu : Bra2 w u Y) (hu' : Bra2 w u' Y) (hx : Sml (v (g' - g)) (X (g' - g)) D) (hs : BraSml w (u' - u) Y D') :
    ‖u' g' * u g - u' g * u g'‖ ≤ 2.805 * θ * D * D' * ‖u' g * u g‖ := by
  obtain ⟨y, y0, y1, hy, hq⟩ := h.width hg
  --> y : ℝ;  y0 : 0 < y;  y1 : y < 1;  hy : Y g ≤ (y * ‖w g‖) ^ 2
  --> hq : 1.68 * q ≤ 6.1 * (0.99 - 0.485 * y) ^ 4 * ‖w g‖ ^ 2
  have W := (h.grow hg).2.2
  --> W : w g ≠ 0
  have D0 := hx.1; have D1 := hs.1; have θ0 := h.θ0; have q0 := h.q0
  --> D0 : 0 ≤ D;  D1 : 0 ≤ D';  θ0 : 0 < θ;  q0 : 0 < q
  generalize em : 0.99 - 0.485 * y = m at hq
  --> m : ℝ;  em : 0.99 - 0.485 * y = m;  hq : 1.68 * q ≤ 6.1 * m ^ 4 * ‖w g‖ ^ 2
  have m0 : 0 < m := by linarith
  have low {u} (hu : Bra2 w u Y) : m * ‖w g‖ ≤ ‖u g‖ := by
    rw [← em]; /-> ⊢ (0.99 - 0.485 * y) * ‖w g‖ ≤ ‖u g‖ -/ linarith [(abs_le.1 ((abs_norm_sub_norm_le _ _).trans (hu.2 g _ (by positivity) hy))).1]
  obtain ⟨z, e⟩ : ∃ z : ℂ, w (g' - g + z • g) = 0 := ⟨-w (g' - g) / w g, by rw [h.lw]; /-> ⊢ w (g' - g) + -w (g' - g) / w g * w g = 0 -/ field⟩
  obtain ⟨r, er⟩ : ∃ r, r = 2.47 * θ * D * (m * ‖w g‖) := ⟨_, rfl⟩
  have r0 : 0 ≤ r := by rw [er]; /-> ⊢ 0 ≤ 2.47 * θ * D * (m * ‖w g‖) -/ positivity
  have hY : Y (g' - g + z • g) ≤ (m * r) ^ 2 := by
    generalize g' - g = x at *
    --> x : M;  hx : Sml (v x) (X x) D;  e : w (x + z • g) = 0  ⊢ Y (x + z • g) ≤ (m * r) ^ 2
    have lo := h.lo (x + z • g)
    --> lo : q * θ ^ 2 * (‖v (x + z • g)‖ ^ 2 - X (x + z • g)) ≤ 1.073 * ‖w (x + z • g)‖ ^ 2 - 0.936 * Y (x + z • g)
    have c := (h.cv x g z (p := 1.572) (r := 2.749) (by norm_num) (by norm_num)).1
    --> c : X (x + z • g) ≤ 1.572 * X x + 2.749 * ‖z‖ ^ 2 * X g
    grw [hg.2] at c
    --> c : X (x + z • g) ≤ 1.572 * X x + 2.749 * ‖z‖ ^ 2 * 0.22
    have b : ‖z‖ * 0.995 ≤ ‖v (x + z • g)‖ + ‖v x‖ := by grw [hg.le.1, ← norm_sub_le, h.lv _ _ _]; simp
    have b := pow_le_pow_left₀ (by positivity) b 2
    --> b : (‖z‖ * 0.995) ^ 2 ≤ (‖v (x + z • g)‖ + ‖v x‖) ^ 2
    have : -1.572 * D ^ 2 ≤ ‖v (x + z • g)‖ ^ 2 - X (x + z • g) := by
      linarith only [sq_nonneg (0.389 * ‖v (x + z • g)‖ - 0.611 * ‖v x‖), sq_nonneg ‖v x‖, sq_nonneg ‖z‖, hx.2, b, c]
    grw [← this, e, norm_zero] at lo
    --> lo : q * θ ^ 2 * (-1.572 * D ^ 2) ≤ 1.073 * 0 ^ 2 - 0.936 * Y (x + z • g)
    rw [er]; /-> ⊢ Y (x + z • g) ≤ (m * (2.47 * θ * D * (m * ‖w g‖))) ^ 2 -/ linarith only [lo, mul_le_mul_of_nonneg_left hq (sq_nonneg (θ * D)), sq_nonneg (θ * D * m ^ 2 * ‖w g‖)]
  generalize ex : g' - g + z • g = x at e hY
  --> x : M;  ex : g' - g + z • g = x;  e : w x = 0;  hY : Y x ≤ (m * r) ^ 2
  have U : 0 < ‖u g‖ := (low hu).trans_lt' (by positivity)
  obtain ⟨s, es⟩ : ∃ s, u x = -s * u g := ⟨-u x / u g, by field_simp [norm_pos_iff.1 U]⟩
  have a := hu.2 _ _ (by positivity) hY
  --> a : ‖u x - w x‖ ≤ 1e-2 * ‖w x‖ + 0.485 * (m * r)
  grw [e, sub_zero, es, norm_mul, norm_neg, norm_zero, ← low hu] at a
  --> a : ‖s‖ * (m * ‖w g‖) ≤ 1e-2 * 0 + 0.485 * (m * r)
  have a : ‖s‖ * ‖w g‖ ≤ 0.485 * r := le_of_mul_le_mul_left (by linarith only [a]) m0
  have S : Sml (w (x + s • g)) (Y (x + s • g)) (1.1025 * r) := ⟨by positivity, by
    --> ⊢ ‖w (x + s • g)‖ ^ 2 + Y (x + s • g) ≤ (1.1025 * r) ^ 2
    grw [(h.cv x g s (p := 1 + 0.485 * y / m) (r := 1 + m / (0.485 * y)) (by simp; positivity) (le_of_eq (by field))).2, hY, hy, h.lw _ _ _, e, zero_add,
      norm_mul, mul_assoc _ (_ ^ 2), ← mul_pow, mul_left_comm ‖s‖, a]
    --> ⊢ (0.485 * r) ^ 2 + ((1 + 0.485 * y / m) * (m * r) ^ 2 + (1 + m / (0.485 * y)) * (y * (0.485 * r)) ^ 2) ≤ (1.1025 * r) ^ 2
    trans (0.485 ^ 2 + (m + 0.485 * y) ^ 2) * r ^ 2
    --> ⊢ … ≤ (0.485 ^ 2 + (m + 0.485 * y) ^ 2) * r ^ 2
    · apply le_of_eq; /-> ⊢ (0.485 * r) ^ 2 + ((1 + 0.485 * y / m) * (m * r) ^ 2 + (1 + m / (0.485 * y)) * (y * (0.485 * r)) ^ 2) = (0.485 ^ 2 + (m + 0.485 * y) ^ 2) * r ^ 2 -/ field
    --> ⊢ (0.485 ^ 2 + (m + 0.485 * y) ^ 2) * r ^ 2 ≤ (1.1025 * r) ^ 2
    rw [← em]; /-> ⊢ (0.485 ^ 2 + (0.99 - 0.485 * y + 0.485 * y) ^ 2) * r ^ 2 ≤ (1.1025 * r) ^ 2 -/ linarith only [sq_nonneg r]⟩
  have : u' g' * u g - u' g * u g' = (u' - u) (x + s • g) * u g := by
    rw [show g' = x + (1 - z) • g by rw [← ex]; module, Pi.sub_apply, hu.1, hu'.1, hu.1, hu'.1, es]; /-> ⊢ (u' x + (1 - z) * u' g) * u g - u' g * (-s * u g + (1 - z) * u g) = (u' x + s * u' g - (-s * u g + s * u g)) * u g -/ ring
  grw [this, norm_mul, norm_mul, hs.2 _ _ S, er, low hu']
  --> ⊢ 1.03 * D' * (1.1025 * (2.47 * θ * D * ‖u' g‖)) * ‖u g‖ ≤ 2.805 * θ * D * D' * (‖u' g‖ * ‖u g‖)
  linarith only [(by positivity : 0 ≤ θ * D * D' * ‖u g‖ * ‖u' g‖)]

theorem sml (hx : Sml (v x) (X x) D) : Sml (w x) (Y x) (14 * D * ‖w g‖) := by
  have D0 := hx.1; have q0 := h.q0
  --> D0 : 0 ≤ D;  q0 : 0 < q
  have a := h.weak (by grw [hg.2, ← hg.le.1]; norm_num) (h.grow hg).2.2 hx
  --> a : ‖w x‖ * ‖v g‖ ≤ 9 * D * ‖w g‖
  grw [← hg.le.1] at a
  --> a : ‖w x‖ * 0.995 ≤ 9 * D * ‖w g‖
  have a := pow_le_pow_left₀ (by positivity) a 2
  --> a : (‖w x‖ * 0.995) ^ 2 ≤ (9 * D * ‖w g‖) ^ 2
  have : 0.936 * Y x ≤ 1.073 * ‖w x‖ ^ 2 + q * D ^ 2 := by nlinarith [h.hi x, hx.2, sq_nonneg ‖v x‖]
  grw [(h.grow hg).1] at this
  --> this : 0.936 * Y x ≤ 1.073 * ‖w x‖ ^ 2 + 1.394 * ‖w g‖ ^ 2 * D ^ 2
  exact ⟨by positivity, by linarith [(h.pos x).2]⟩

variable (hu : BraCone w u Y)
include hu

theorem low : ‖w g‖ ≤ 1.525 * ‖u g‖ ∧ ‖u g‖ ≤ 2 * ‖w g‖ := by
  have := abs_le.1 ((abs_norm_sub_norm_le _ _).trans (hu.2 g _ (by positivity) (h.grow hg).2.1))
  --> this : -(5e-2 * ‖w g‖ + 0.49 * (0.6 * ‖w g‖)) ≤ ‖u g‖ - ‖w g‖ ∧ ‖u g‖ - ‖w g‖ ≤ 5e-2 * ‖w g‖ + 0.49 * (0.6 * ‖w g‖)
  constructor <;> linarith [norm_nonneg (w g)]

theorem ne_zero : u g ≠ 0 := fun e => (h.grow hg).2.2 (by simpa [e] using (h.low hg hu).1)

theorem ratio (hx : Sml (v x) (X x) D) : ‖u x‖ ≤ 33 * D * ‖u g‖ := by
  have s := h.sml hg hx
  --> s : Sml (w x) (Y x) (14 * D * ‖w g‖)
  have := s.le (h.pos x).2
  --> this : ‖w x‖ ≤ 14 * D * ‖w g‖ ∧ Y x ≤ (14 * D * ‖w g‖) ^ 2
  linarith [(norm_sub_norm_le _ _).trans (hu.2 x _ s.1 this.2), this.1, s.1,
    mul_le_mul_of_nonneg_left (h.low hg hu).1 hx.1]

theorem minor (hu' : BraCone w u' Y) (hx : Sml (v (g' - g)) (X (g' - g)) D) (hs : BraSml w (u' - u) Y D') :
    ‖u' g' * u g - u' g * u g'‖ ≤ 6 * θ * D * D' * ‖u' g * u g‖ := by
  obtain ⟨z, e, hy⟩ := h.split hg hx
  --> z : ℂ;  e : w (g' - g + z • g) = 0;  hy : Y (g' - g + z • g) ≤ (2.04 * θ * D * ‖w g‖) ^ 2
  have D0 := hx.1; have D1 := hs.1; have θ0 := h.θ0
  --> D0 : 0 ≤ D;  D1 : 0 ≤ D';  θ0 : 0 < θ
  generalize ex : g' - g + z • g = x at e hy
  --> x : M;  ex : g' - g + z • g = x;  e : w x = 0;  hy : Y x ≤ (2.04 * θ * D * ‖w g‖) ^ 2
  have : u' g' * u g - u' g * u g' = (u' - u) x * u g - (u' - u) g * u x := by
    rw [show g' = x + (1 - z) • g by rw [← ex]; module, hu.1, hu'.1]; simp; /-> ⊢ (u' x + (1 - z) * u' g) * u g - u' g * (u x + (1 - z) * u g) = (u' x - u x) * u g - (u' g - u g) * u x -/ ring
  have a := hu.2 _ _ (by positivity) hy
  --> a : ‖u x - w x‖ ≤ 5e-2 * ‖w x‖ + 0.49 * (2.04 * θ * D * ‖w g‖)
  rw [e, sub_zero] at a
  --> a : ‖u x‖ ≤ 5e-2 * ‖0‖ + 0.49 * (2.04 * θ * D * ‖w g‖)
  grw [this, norm_sub_le, norm_mul, norm_mul, norm_mul, a, norm_zero,
    hs.2 x (2.04 * θ * D * ‖w g‖) ⟨by positivity, by simpa [e]⟩, (h.low hg hu').1,
    hs.2 g (1.7785 * ‖u g‖) ⟨by positivity, by grw [(h.grow hg).2.1, (h.low hg hu).1]; /-> ⊢ (1.525 * ‖u g‖) ^ 2 + (0.6 * (1.525 * ‖u g‖)) ^ 2 ≤ (1.7785 * ‖u g‖) ^ 2 -/ linarith [sq_nonneg ‖u g‖]⟩]
  --> ⊢ 1.03 * D' * (2.04 * θ * D * (1.525 * ‖u' g‖)) * ‖u g‖ + 1.03 * D' * (1.7785 * ‖u g‖) * (5e-2 * 0 + 0.49 * (2.04 * θ * D * (1.525 * ‖u' g‖))) ≤ 6 * θ * D * D' * (‖u' g‖ * ‖u g‖)
  have : 0 ≤ θ * D * D' * ‖u g‖ * ‖u' g‖ := by positivity
  linarith

end Dom
end Kag

end
end

section -- K.Machine


/-! A machine with two stacks, and its spectral gap. -/
noncomputable section
namespace Kag
open Finset

def om (A : Ltr) : ℝ := if A = 0 then 1 else 1.16
def wp (s : Ltr → ℝ) (L : Word) : ℝ := (L.map s).prod

@[simp] theorem wp_nil (s) : wp s [] = 1 := rfl
@[simp] theorem wp_cons (s A L) : wp s (A :: L) = s A * wp s L := rfl
@[simp] theorem om_zero : om 0 = 1 := rfl
@[simp] theorem wp_zs (n) : wp om (zs n) = 1 := by simp [wp]
theorem one_le_om (A) : 1 ≤ om A := by unfold om; /-> ⊢ 1 ≤ if A = 0 then 1 else 1.16 -/ split <;> norm_num
theorem om_pos (A) : 0 < om A := one_pos.trans_le (one_le_om A)
theorem one_le_wp (L) : 1 ≤ wp om L := by
  induction L with
  --> ⊢ 1 ≤ wp om []
  | nil => simp
  --> A : Ltr;  L : List Ltr;  ih : 1 ≤ wp om L  ⊢ 1 ≤ wp om (A :: L)
  | cons A L ih => exact one_le_mul_of_one_le_of_one_le (one_le_om A) ih
theorem wp_pos (L) : 0 < wp om L := one_pos.trans_le (one_le_wp L)
theorem wp_big (L : Word) : L = zs L.length ∨ 1.16 ≤ wp om L := by
  induction L with
  --> ⊢ [] = zs [].length ∨ 1.16 ≤ wp om []
  | nil => simp
  | cons A L ih =>
    --> A : Ltr;  L : List Ltr;  ih : L = zs L.length ∨ 1.16 ≤ wp om L
    --> ⊢ A :: L = zs (A :: L).length ∨ 1.16 ≤ wp om (A :: L)
    by_cases h : A = 0
    --> h : A = 0
    · simpa [h, List.replicate_succ]
    --> h : ¬A = 0
    · right; simp only [wp_cons, om, h, if_false]; /-> ⊢ 1.16 ≤ 1.16 * wp om L -/ linarith [one_le_wp L]

def wsum (i j : ℕ) (F : Word → Word → ℝ) : ℝ := ∑ L ∈ words i, ∑ R ∈ words j, wp om L / wp om R * F L R

theorem le_wsum {F : Word → Word → ℝ} (i j) (h : ∀ L R, 0 ≤ F L R) : F (zs i) (zs j) ≤ wsum i j F := by
  simpa [wsum] using le_sum_words (fun L R => mul_nonneg (div_pos (wp_pos L) (wp_pos R)).le (h L R)) i j

theorem wsum_sub {F G : Word → Word → ℝ} (i j) (h : ∀ L R, F L R ≤ G L R) :
    wsum i j F - F (zs i) (zs j) ≤ wsum i j G - G (zs i) (zs j) := by
  have := le_wsum i j fun L R => sub_nonneg.2 (h L R)
  --> this : G (zs i) (zs j) - F (zs i) (zs j) ≤ wsum i j fun L R => G L R - F L R
  spush [wsum] at this ⊢; /-> this : G (zs i) (zs j) - F (zs i) (zs j) ≤ ∑ x ∈ words i, ∑ x_1 ∈ words j, wp om x * (wp om x_1)⁻¹ * G x x_1 - ∑ x ∈ words i, ∑ x_1 ∈ words j, wp om x * (wp om x_1)⁻¹ * F x x_1  ⊢ ∑ L ∈ words i, ∑ R ∈ words j, wp om L * (wp om R)⁻¹ * F L R - F (zs i) (zs j) ≤ ∑ L ∈ words i, ∑ R ∈ words j, wp om L * (wp om R)⁻¹ * G L R - G (zs i) (zs j) -/ linarith

abbrev St (C : Type) := Word → Word → C → ℂ
abbrev En (V : Type) [AddCommGroup V] [Module ℂ V] := Module.End ℂ V
abbrev Bil (C V : Type) [AddCommGroup V] [Module ℂ V] := (C → ℂ) →ₗ[ℂ] (C → ℂ) →ₗ[ℂ] V

def mkLin {R V W : Type} [CommRing R] [AddCommGroup V] [Module R V] [AddCommGroup W] [Module R W] (f : V → W)
    (h : ∀ x y (z : R), f (x + z • y) = f x + z • f y) : V →ₗ[R] W where
  toFun := f
  map_add' x y := by simpa using h x y 1
  map_smul' z y := by simpa [show f 0 = 0 by simpa using h 0 0 1] using h 0 y z

@[simp] theorem mkLin_apply {R V W : Type} [CommRing R] [AddCommGroup V] [Module R V] [AddCommGroup W] [Module R W]
    (f : V → W) (h x) : mkLin (R := R) f h x = f x := rfl

variable {C : Type}

def turn (T : En (C → ℂ)) : En (St C) := mkLin (fun G L R => T (G R L)) fun x y z => by ext; /-> x✝² x✝¹ : Word;  x✝ : C  ⊢ T ((x + z • y) x✝¹ x✝²) x✝ = ((fun L R => T (x R L)) + z • fun L R => T (y R L)) x✝² x✝¹ x✝ -/ simp

@[simp] theorem turn_apply (T : En (C → ℂ)) (G L R) : turn T G L R = T (G R L) := rfl

variable [Fintype C]

structure Mach (C : Type) [Fintype C] extends Pt C where
  Ω : En (Ltr → C → ℂ)
  T : En (C → ℂ)
  gate : ∀ y, ∑ A, om A * (‖dotc f (Ω y A)‖ ^ 2 + 1.0343 * sqc L (Ω y A)) - ‖dotc f (Ω y 0)‖ ^ 2
    + 444444 * ‖dotc f (Ω y 0) - dotc f (y 0)‖ ^ 2 ≤ ∑ A, toPt.n (y A) / om A - 0.99999775 * ‖dotc f (y 0)‖ ^ 2
  trn : ∀ y, sqc L (T y) + 160 * ‖dotc f (T y) - dotc f y‖ ^ 2 ≤ 0.75 * sqc L y + 0.0048 * ‖dotc f y‖ ^ 2

theorem nsq_sub (x y : ℂ) {p q : ℝ} (hp : 1 < p) (h : 1 ≤ (p - 1) * (q - 1)) :
    ‖x‖ ^ 2 ≤ p * ‖y‖ ^ 2 + q * ‖x - y‖ ^ 2 ∧ ‖y‖ ^ 2 ≤ p * ‖x‖ ^ 2 + q * ‖x - y‖ ^ 2 :=
  ⟨by simpa using nsq_add y (x - y) hp h, by simpa [norm_sub_rev] using nsq_add x (y - x) hp h⟩

namespace Mach
variable (M : Mach C) {i j n : ℕ} {z z' : ℕ → ℂ}

def step (z : ℂ) : En (St C) :=
  mkLin (fun G L R => match L with | [] => 0 | A :: L => M.fug z (M.Ω (fun B => G L (B :: R)) A)) fun x y c => by
    --> ⊢ (fun L R => match (motive := Word → C → ℂ) L with | [] => 0 | A :: L => M.fug z (M.Ω (fun B => (x + c • y) L (B :: R)) A)) = (fun L R => match (motive := Word → C → ℂ) L with | [] => 0 | A :: L => M.fug z (M.Ω (fun B => x L (B :: R)) A)) + c • fun L R => match (motive := Word → C → ℂ) L with | [] => 0 | A :: L => M.fug z (M.Ω (fun B => y L (B :: R)) A)
    funext L R
    --> L R : Word  ⊢ (match (motive := Word → C → ℂ) L with | [] => 0 | A :: L => …) = (… + …) L R
    rcases L with _ | ⟨A, L⟩
    --> ⊢ (match (motive := Word → C → ℂ) [] with | [] => 0 | A :: L => …) = … [] R
    · simp
    --> A : Ltr;  L : List Ltr
    --> ⊢ (match (motive := Word → C → ℂ) A :: L with | [] => 0 | A :: L => …) = … (A :: L) R
    change M.fug z (M.Ω ((fun B => x L (B :: R)) + c • fun B => y L (B :: R)) A) = _
    --> ⊢ M.fug z (M.Ω ((fun B => x L (B :: R)) + c • fun B => y L (B :: R)) A) = …
    simp [Pt.fug]; /-> ⊢ z • M.Ω (fun B => x L (B :: R)) A + z • c • M.Ω (fun B => y L (B :: R)) A + ((1 - z) * (dotc M.f (M.Ω (fun B => x L (B :: R)) A) + c * dotc M.f (M.Ω (fun B => y L (B :: R)) A))) • cv M.e = z • M.Ω (fun B => x L (B :: R)) A + ((1 - z) * dotc M.f (M.Ω (fun B => x L (B :: R)) A)) • cv M.e + (c • z • M.Ω (fun B => y L (B :: R)) A + c • ((1 - z) * dotc M.f (M.Ω (fun B => y L (B :: R)) A)) • cv M.e) -/ module

@[simp] theorem step_cons (z G A L R) : M.step z G (A :: L) R = M.fug z (M.Ω (fun B => G L (B :: R)) A) := rfl

def row (z : ℕ → ℂ) (i : ℕ) : ℕ → En (St C)
  | 0 => 1
  | j + 1 => if i ≤ j then M.step (z (j + 1)) * row z i j else 1

@[simp] theorem row_self (G) : M.row z i i G = G := by cases i <;> simp [row]
theorem row_succ (h : i ≤ j) (G) : M.row z i (j + 1) G = M.step (z (j + 1)) (M.row z i j G) := by simp [row, h]
theorem row_row (h : i ≤ j) (h' : j ≤ n) (G) : M.row z j n (M.row z i j G) = M.row z i n G := by
  induction n, h' using Nat.le_induction with
  --> ⊢ (M.row z j j) ((M.row z i j) G) = (M.row z i j) G
  | base => simp
  --> ih : (M.row z j n) ((M.row z i j) G) = (M.row z i n) G
  --> ⊢ (M.row z j (n + 1)) ((M.row z i j) G) = (M.row z i (n + 1)) G
  | succ n h' ih => rw [M.row_succ h', ih, M.row_succ (h.trans h')]

def ev (n j : ℕ) : ℕ → (ℕ → ℂ) → (ℕ → ℂ) → En (C → ℂ) → En (C → ℂ) → ℕ → En (St C)
  | 0, z, _, _, _, i => M.row z i j
  | t + 1, z, z', T, T', i => ev n j t z' z T' T 0 * turn T * M.row z i n

def v (i j : ℕ) (G : St C) : ℂ := dotc M.f (G (zs i) (zs j))
def tot (i j : ℕ) (G : St C) : ℝ := wsum i j fun L R => M.n (G L R)
def X (i j : ℕ) (G : St C) : ℝ := M.tot i j G - ‖M.v i j G‖ ^ 2

theorem X_nonneg (i j G) : 0 ≤ M.X i j G :=
  sub_nonneg.2 ((le_add_of_nonneg_right (sqc_nonneg _ _)).trans (le_wsum i j fun L R => M.n_nonneg (G L R)))

theorem X_cvx (i j) (x y : St C) (z : ℂ) {p q : ℝ} (hp : 1 < p) (h : 1 ≤ (p - 1) * (q - 1)) :
    M.X i j (x + z • y) ≤ p * M.X i j x + q * ‖z‖ ^ 2 * M.X i j y := by
  have a := wsum_sub i j fun L R => M.n_add (x L R) (y L R) z hp h
  --> a : (wsum i j fun L R => M.n (x L R + z • y L R)) - M.n (x (zs i) (zs j) + z • y (zs i) (zs j)) ≤ (wsum i j fun L R => p * M.n (x L R) + q * ‖z‖ ^ 2 * M.n (y L R)) - (p * M.n (x (zs i) (zs j)) + q * ‖z‖ ^ 2 * M.n (y (zs i) (zs j)))
  have b := sqc_add M.L (x (zs i) (zs j)) (z • y (zs i) (zs j)) hp h
  --> b : sqc M.L (x (zs i) (zs j) + z • y (zs i) (zs j)) ≤ p * sqc M.L (x (zs i) (zs j)) + q * sqc M.L (z • y (zs i) (zs j))
  sumle [X, tot, v, wsum, Pt.n, sqc_smul, Pi.add_apply, Pi.smul_apply] add_le_add a b

theorem X_step {z : ℂ} (hz : ‖z‖ ≤ 1.017) (i j G) :
    M.X (i + 1) j (M.step z G) + 444444 * ‖M.v (i + 1) j (M.step z G) - M.v i (j + 1) G‖ ^ 2
      ≤ 1.00000451 * M.X i (j + 1) G + 0.00000225 * ‖M.v i (j + 1) G‖ ^ 2 := by
  have g (y) := add_le_add (∑≤ A : Ltr, mul_le_mul_of_nonneg_left (M.n_fug hz (M.Ω y A)) (om_pos A).le) (M.gate y)
  --> g : ∀ (y : Ltr → C → ℂ), ∑ i, om i * M.n (M.fug z (M.Ω y i)) + (∑ A, om A * (‖dotc M.f (M.Ω y A)‖ ^ 2 + 1.0343 * sqc M.L (M.Ω y A)) - ‖dotc M.f (M.Ω y 0)‖ ^ 2 + 444444 * ‖dotc M.f (M.Ω y 0) - dotc M.f (y 0)‖ ^ 2) ≤ ∑ i, om i * (‖dotc M.f (M.Ω y i)‖ ^ 2 + 1.0343 * sqc M.L (M.Ω y i)) + (∑ A, M.n (y A) / om A - 0.99999775 * ‖dotc M.f (y 0)‖ ^ 2)
  have l (y : Ltr → C → ℂ) : ‖dotc M.f (y 0)‖ ^ 2 ≤ ∑ A, M.n (y A) / om A :=
    le_trans (by simp [Pt.n, sqc_nonneg]) (single_le_sum (fun A _ => div_nonneg (M.n_nonneg (y A)) (om_pos A).le) (mem_univ 0))
  have h (y) : ∑ A, om A * M.n (M.fug z (M.Ω y A)) ≤ 1.00000451 * ∑ A, M.n (y A) / om A := by
    linarith [g y, l y, sq_nonneg ‖dotc M.f (y 0)‖,
      (nsq_sub (dotc M.f (M.Ω y 0)) (dotc M.f (y 0)) (p := 1.00000226) (q := 444444) (by norm_num) (by norm_num)).1]
  have a := wsum_sub i j fun L R => h fun B => G L (B :: R)
  --> a : (wsum i j fun L R => ∑ A, om A * M.n (M.fug z (M.Ω (fun B => G L (B :: R)) A))) - ∑ A, om A * M.n (M.fug z (M.Ω (fun B => G (zs i) (B :: zs j)) A)) ≤ (wsum i j fun L R => 1.00000451 * ∑ A, M.n (G L (A :: R)) / om A) - 1.00000451 * ∑ A, M.n (G (zs i) (A :: zs j)) / om A
  rw [show wsum i j _ = M.tot (i + 1) j (M.step z G) by sumeq [tot, wsum, sum_words_succ, step_cons, wp_cons],
    show wsum i j _ = 1.00000451 * M.tot i (j + 1) G by sumeq [tot, wsum, sum_words_succ, wp_cons, mul_inv]] at a
  --> a : M.tot (i + 1) j ((M.step z) G) - … ≤ 1.00000451 * M.tot i (j + 1) G - …
  simp only [X, v, zs, List.replicate_succ, step_cons, Pt.dotc_fug]
  linarith [g fun B => G (zs i) (B :: zs j), l fun B => G (zs i) (B :: zs j)]

theorem X_turn (n G) : M.X 0 n (turn M.T G) + 160 * ‖M.v 0 n (turn M.T G) - M.v n 0 G‖ ^ 2
    ≤ 0.752 * M.X n 0 G + 0.0048 * ‖M.v n 0 G‖ ^ 2 := by
  have h (y) : M.n (M.T y) ≤ 1.0115 * M.n y := by
    unfold Pt.n
    --> ⊢ ‖dotc M.f (M.T y)‖ ^ 2 + sqc M.L (M.T y) ≤ 1.0115 * (‖dotc M.f y‖ ^ 2 + sqc M.L y)
    linarith [M.trn y, sqc_nonneg M.L y, sq_nonneg ‖dotc M.f y‖,
      (nsq_sub (dotc M.f (M.T y)) (dotc M.f y) (p := 1.0063) (q := 160) (by norm_num) (by norm_num)).1]
  have a : ∑ L ∈ (words n).erase (zs n), 1 / wp om L * M.n (M.T (G L [])) ≤
      0.752 * ∑ L ∈ (words n).erase (zs n), wp om L / 1 * M.n (G L []) := by
    rw [mul_sum]; refine sum_le_sum fun L hL => ?_
    --> L : Word;  hL : L ∈ (words n).erase (zs n)
    --> ⊢ 1 / wp om L * M.n (M.T (G L [])) ≤ 0.752 * (wp om L / 1 * M.n (G L []))
    simp only [mem_erase, mem_words] at hL
    --> hL : L ≠ zs n ∧ List.length L = n
    have w := (wp_big L).resolve_left (hL.2 ▸ hL.1)
    --> w : 1.16 ≤ wp om L
    have := M.n_nonneg (G L [])
    --> this : 0 ≤ M.n (G L [])
    grw [h, ← w]; /-> ⊢ 1 / 1.16 * (1.0115 * M.n (G L [])) ≤ 0.752 * (1.16 / 1 * M.n (G L [])) -/ linarith
  simp only [X, tot, wsum, sum_words_zero, turn_apply, wp_nil, v, show zs 0 = [] from rfl,
    ← add_sum_erase (words n) _ (a := zs n) (by simp), wp_zs]
  --> ⊢ 1 / 1 * M.n (M.T (G (zs n) [])) + ∑ R ∈ (words n).erase (zs n), 1 / wp om R * M.n (M.T (G R [])) - ‖dotc M.f (M.T (G (zs n) []))‖ ^ 2 + 160 * ‖dotc M.f (M.T (G (zs n) [])) - dotc M.f (G (zs n) [])‖ ^ 2 ≤ 0.752 * (1 / 1 * M.n (G (zs n) []) + ∑ L ∈ (words n).erase (zs n), wp om L / 1 * M.n (G L []) - ‖dotc M.f (G (zs n) [])‖ ^ 2) + 48e-4 * ‖dotc M.f (G (zs n) [])‖ ^ 2
  rw [Pt.n, Pt.n]
  --> ⊢ 1 / 1 * (‖dotc M.f (M.T (G (zs n) []))‖ ^ 2 + sqc M.L (M.T (G (zs n) []))) + … - ‖dotc M.f (M.T (G (zs n) []))‖ ^ 2 + … ≤ 0.752 * (1 / 1 * (‖dotc M.f (G (zs n) [])‖ ^ 2 + sqc M.L (G (zs n) [])) + … - ‖dotc M.f (G (zs n) [])‖ ^ 2) + …
  linarith [M.trn (G (zs n) []), sqc_nonneg M.L (G (zs n) [])]

def J (p : ℝ) (n i : ℕ) (G : St C) : ℝ :=
  (p + (0.00000169 + 0.00000317 * p) * i) * ‖M.v i (n - i) G‖ ^ 2 - (1 - 0.00000452 * i) * M.X i (n - i) G

def Fug (z : ℕ → ℂ) : Prop := ∀ k, ‖z k‖ ≤ 1.017

variable {p q : ℝ}

theorem J_row (hp : p = 1 ∨ p = 0.223) (hz : Fug z) (hn : n ≤ 14001) (h : i ≤ j) (hj : j ≤ n) (G) :
    M.J p n i G ≤ M.J p n j (M.row z i j G) := by
  induction j, h using Nat.le_induction with
  --> hj : i ≤ n  ⊢ M.J p n i G ≤ M.J p n i ((M.row z i i) G)
  | base => simp
  | succ j h ih =>
    --> ih : j ≤ n → M.J p n i G ≤ M.J p n j ((M.row z i j) G);  hj : j + 1 ≤ n
    --> ⊢ M.J p n i G ≤ M.J p n (j + 1) ((M.row z i (j + 1)) G)
    grw [ih (by omega), M.row_succ h]
    --> ⊢ M.J p n j ((M.row z i j) G) ≤ M.J p n (j + 1) ((M.step (z (j + 1))) ((M.row z i j) G))
    generalize M.row z i j G = G
    --> ih : j ≤ n → M.J p n i G✝ ≤ M.J p n j ((M.row z i j) G✝)
    --> ⊢ M.J p n j G ≤ M.J p n (j + 1) ((M.step (z (j + 1))) G)
    have a := M.X_step (hz (j + 1)) j (n - (j + 1)) G
    --> a : M.X (j + 1) (n - (j + 1)) ((M.step (z (j + 1))) G) + 444444 * ‖M.v (j + 1) (n - (j + 1)) ((M.step (z (j + 1))) G) - M.v j (n - (j + 1) + 1) G‖ ^ 2 ≤ 1.00000451 * M.X j (n - (j + 1) + 1) G + 225e-8 * ‖M.v j (n - (j + 1) + 1) G‖ ^ 2
    rw [show n - (j + 1) + 1 = n - j by omega] at a
    --> a : … + 444444 * ‖… - M.v j (n - j) G‖ ^ 2 ≤ 1.00000451 * M.X j (n - j) G + 225e-8 * ‖M.v j (n - j) G‖ ^ 2
    have j0 : (0 : ℝ) ≤ j := j.cast_nonneg
    have j1 : (0 : ℝ) ≤ 14000 - j := sub_nonneg.2 (mod_cast (by omega))
    have x0 := M.X_nonneg j (n - j) G
    --> x0 : 0 ≤ M.X j (n - j) G
    unfold J; push_cast
    --> ⊢ (p + (169e-8 + 317e-8 * p) * ↑j) * ‖M.v j (n - j) G‖ ^ 2 - (1 - 452e-8 * ↑j) * M.X j (n - j) G ≤ (p + (169e-8 + 317e-8 * p) * (↑j + 1)) * ‖M.v (j + 1) (n - (j + 1)) ((M.step (z (j + 1))) G)‖ ^ 2 - (1 - 452e-8 * (↑j + 1)) * M.X (j + 1) (n - (j + 1)) ((M.step (z (j + 1))) G)
    generalize M.v (j + 1) _ _ = w at *; generalize M.v j _ G = v at *
    --> w v : ℂ;  a : … + 444444 * ‖w - v‖ ^ 2 ≤ 1.00000451 * M.X j (n - j) G + 225e-8 * ‖v‖ ^ 2
    --> ⊢ (p + (169e-8 + 317e-8 * p) * ↑j) * ‖v‖ ^ 2 - (1 - 452e-8 * ↑j) * M.X j (n - j) G ≤ … * ‖w‖ ^ 2 - …
    have a := mul_le_mul_of_nonneg_left a (show 0 ≤ 1 - 0.00000452 * (j + 1 : ℝ) by linarith)
    --> a : (1 - 452e-8 * (↑j + 1)) * (… + 444444 * ‖w - v‖ ^ 2) ≤ (1 - 452e-8 * (↑j + 1)) * (1.00000451 * M.X j (n - j) G + 225e-8 * ‖v‖ ^ 2)
    have b := mul_le_mul_of_nonneg_left (nsq_sub w v (p := 1 + (1.0444 * p + 0.0237) / 416300) (q := 1 + 416300 / (1.0444 * p + 0.0237))
      (by rcases hp with rfl | rfl <;> norm_num) (by rcases hp with rfl | rfl <;> norm_num)).2
      (show 0 ≤ p + (0.00000169 + 0.00000317 * p) * (j + 1) by rcases hp with rfl | rfl <;> positivity)
    --> b : (p + (169e-8 + 317e-8 * p) * (↑j + 1)) * ‖v‖ ^ 2 ≤ (p + (169e-8 + 317e-8 * p) * (↑j + 1)) * ((1 + (1.0444 * p + 237e-4) / 416300) * ‖w‖ ^ 2 + (1 + 416300 / (1.0444 * p + 237e-4)) * ‖w - v‖ ^ 2)
    have s := sq_nonneg ‖v‖; have s' := sq_nonneg ‖w - v‖
    --> s : 0 ≤ ‖v‖ ^ 2;  s' : 0 ≤ ‖w - v‖ ^ 2
    rcases hp with rfl | rfl <;>
      linarith [mul_nonneg j0 x0, mul_nonneg j0 s, mul_nonneg j1 s, mul_nonneg j1 s']

theorem J_bd (hp : 0 ≤ p) (hi : i ≤ 14001) (G) : p * ‖M.v i (n - i) G‖ ^ 2 - M.X i (n - i) G ≤ M.J p n i G ∧
    M.J p n i G ≤ (1.0444 * p + 0.0237) * ‖M.v i (n - i) G‖ ^ 2 - 0.9367 * M.X i (n - i) G := by
  have : (0 : ℝ) ≤ i := i.cast_nonneg
  have : (i : ℝ) ≤ 14001 := mod_cast hi
  have := M.X_nonneg i (n - i) G
  --> this : 0 ≤ M.X i (n - i) G
  unfold J
  --> ⊢ … ≤ (p + (169e-8 + 317e-8 * p) * ↑i) * ‖M.v i (n - i) G‖ ^ 2 - (1 - 452e-8 * ↑i) * M.X i (n - i) G ∧ (p + (169e-8 + 317e-8 * p) * ↑i) * ‖M.v i (n - i) G‖ ^ 2 - (1 - 452e-8 * ↑i) * M.X i (n - i) G ≤ …
  constructor <;> gcongr ?_ * _ - ?_ <;> nlinarith

theorem J_ev (hp : p = 1 ∨ p = 0.223) (hq : 0.80285 ≤ q) (hq' : q ≤ 0.8059 + 0.12 * p) (hn : n ≤ 14001) (hj : j ≤ n) (t)
    (hz : Fug z) (hz' : Fug z') (hi : i ≤ n) (h : t = 0 → i ≤ j) (G) :
    q ^ t * M.J p n i G ≤ M.J p n j (M.ev n j t z z' M.T M.T i G) := by
  induction t generalizing z z' i G with
  --> h : 0 = 0 → i ≤ j  ⊢ q ^ 0 * M.J p n i G ≤ M.J p n j ((M.ev n j 0 z z' M.T M.T i) G)
  | zero => simpa [ev] using M.J_row hp hz hn (h rfl) hj G
  | succ t ih =>
    --> ih : ∀ {i : ℕ} {z z' : ℕ → ℂ}, Fug z → Fug z' → i ≤ n → (t = 0 → i ≤ j) → ∀ (G : St C), q ^ t * M.J p n i G ≤ M.J p n j ((M.ev n j t z z' M.T M.T i) G)
    --> h : t + 1 = 0 → i ≤ j  ⊢ q ^ (t + 1) * M.J p n i G ≤ M.J p n j ((M.ev n j (t + 1) z z' M.T M.T i) G)
    refine le_trans ?_ (ih hz' hz n.zero_le (by simp) _)
    --> ⊢ q ^ (t + 1) * M.J p n i G ≤ q ^ t * M.J p n 0 ((turn M.T) ((M.row z i n) G))
    grw [pow_succ, mul_assoc, M.J_row hp hz hn hi le_rfl]
    --> ⊢ q ^ t * (q * M.J p n n ((M.row z i n) G)) ≤ q ^ t * M.J p n 0 ((turn M.T) ((M.row z i n) G))
    generalize M.row z i n G = G
    --> ⊢ q ^ t * (q * M.J p n n G) ≤ q ^ t * M.J p n 0 ((turn M.T) G)
    gcongr
    --> ⊢ q * M.J p n n G ≤ M.J p n 0 ((turn M.T) G)
    have p0 : 0 ≤ p := by rcases hp with rfl | rfl <;> norm_num
    grw [(M.J_bd p0 hn _).2, ← (M.J_bd p0 (by omega) _).1, n.sub_self, n.sub_zero]
    --> ⊢ q * ((1.0444 * p + 237e-4) * ‖M.v n 0 G‖ ^ 2 - 0.9367 * M.X n 0 G) ≤ p * ‖M.v 0 n ((turn M.T) G)‖ ^ 2 - M.X 0 n ((turn M.T) G)
    have := (nsq_sub (M.v 0 n (turn M.T G)) (M.v n 0 G) (p := 161 / 160) (q := 161) (by norm_num) (by norm_num)).2
    --> this : ‖M.v n 0 G‖ ^ 2 ≤ 161 / 160 * ‖M.v 0 n ((turn M.T) G)‖ ^ 2 + 161 * ‖M.v 0 n ((turn M.T) G) - M.v n 0 G‖ ^ 2
    have s := sq_nonneg ‖M.v n 0 G‖; have x := M.X_nonneg n 0 G
    --> s : 0 ≤ ‖M.v n 0 G‖ ^ 2;  x : 0 ≤ M.X n 0 G
    rcases hp with rfl | rfl <;>
      linarith [M.X_turn n G, mul_le_mul_of_nonneg_left hq x, mul_le_mul_of_nonneg_left hq' s,
        sq_nonneg ‖M.v 0 n (turn M.T G) - M.v n 0 G‖]

theorem dom (t) (hz : Fug z) (hz' : Fug z') (h : n ≤ 14001 ∧ i ≤ n ∧ j ≤ n ∧ (t = 0 → i ≤ j)) :
    Dom (M.v i (n - i)) (M.v j (n - j) ∘ M.ev n j t z z' M.T M.T i) (M.X i (n - i))
      (M.X j (n - j) ∘ M.ev n j t z z' M.T M.T i) (0.9259 ^ t) (0.9312 ^ t) := by
  obtain ⟨hn, hi, hj, h⟩ := h
  --> hn : n ≤ 14001;  hi : i ≤ n;  hj : j ≤ n;  h : t = 0 → i ≤ j
  have key (p q : ℝ) (a : (p = 1 ∨ p = 0.223) ∧ 0 ≤ p ∧ 0.80285 ≤ q ∧ q ≤ 0.8059 + 0.12 * p) (G) :=
    (mul_le_mul_of_nonneg_left (M.J_bd a.2.1 (hi.trans hn) G).1 (pow_nonneg (by linarith : 0 ≤ q) t)).trans
      ((M.J_ev a.1 a.2.2.1 a.2.2.2 hn hj t hz hz' hi h G).trans (M.J_bd a.2.1 (hj.trans hn) _).2)
  --> key : ∀ (p q : ℝ), (p = 1 ∨ p = 0.223) ∧ 0 ≤ p ∧ 0.80285 ≤ q ∧ q ≤ 0.8059 + 0.12 * p → ∀ (G : St C), q ^ t * (p * ‖M.v i (n - i) G‖ ^ 2 - M.X i (n - i) G) ≤ (1.0444 * p + 237e-4) * ‖M.v j (n - j) ((M.ev n j t z z' M.T M.T i) G)‖ ^ 2 - 0.9367 * M.X j (n - j) ((M.ev n j t z z' M.T M.T i) G)
  refine ⟨by simp [Lin, v], by simp [Lin, v], fun x y z _ _ a b => ⟨M.X_cvx _ _ x y z a b, by simpa using M.X_cvx _ _ _ _ z a b⟩, by simp [X_nonneg], by positivity, by positivity,
    fun G => ?_, fun G => ?_, fun G a => ?_⟩ <;> dsimp <;>
    have := M.X_nonneg j (n - j) (M.ev n j t z z' M.T M.T i G) <;> have := sq_nonneg ‖M.v j (n - j) (M.ev n j t z z' M.T M.T i G)‖
  --> G : St C;  this✝ : 0 ≤ M.X j (n - j) ((M.ev n j t z z' M.T M.T i) G)
  --> this : 0 ≤ ‖M.v j (n - j) ((M.ev n j t z z' M.T M.T i) G)‖ ^ 2
  --> ⊢ 0.9259 ^ t * (‖M.v i (n - i) G‖ ^ 2 - M.X i (n - i) G) ≤ 1.073 * ‖M.v j (n - j) ((M.ev n j t z z' M.T M.T i) G)‖ ^ 2 - 0.936 * M.X j (n - j) ((M.ev n j t z z' M.T M.T i) G)
  · linarith [key 1 0.9259 (by norm_num) G]
  --> G : St C;  this✝ : 0 ≤ M.X j (n - j) ((M.ev n j t z z' M.T M.T i) G)
  --> this : 0 ≤ ‖M.v j (n - j) ((M.ev n j t z z' M.T M.T i) G)‖ ^ 2
  --> ⊢ 0.9259 ^ t * (0.9312 ^ t) ^ 2 * (‖M.v i (n - i) G‖ ^ 2 - M.X i (n - i) G) ≤ 1.073 * ‖M.v j (n - j) ((M.ev n j t z z' M.T M.T i) G)‖ ^ 2 - 0.936 * M.X j (n - j) ((M.ev n j t z z' M.T M.T i) G)
  · rw [pow_right_comm, ← mul_pow]; /-> ⊢ (0.9259 * 0.9312 ^ 2) ^ t * … ≤ … -/ linarith [key 1 (0.9259 * 0.9312 ^ 2) (by norm_num) G]
  --> G : St C;  a : M.X i (n - i) G ≤ 0.223 * ‖M.v i (n - i) G‖ ^ 2
  --> this✝ : 0 ≤ M.X j (n - j) ((M.ev n j t z z' M.T M.T i) G)
  --> this : 0 ≤ ‖M.v j (n - j) ((M.ev n j t z z' M.T M.T i) G)‖ ^ 2
  --> ⊢ M.X j (n - j) ((M.ev n j t z z' M.T M.T i) G) ≤ (0.524 * ‖M.v j (n - j) ((M.ev n j t z z' M.T M.T i) G)‖) ^ 2
  · linarith [key 0.223 0.81 (by norm_num) G, mul_le_mul_of_nonneg_left a (by positivity : 0 ≤ (0.81 : ℝ) ^ t),
      sq_nonneg ‖M.v j (n - j) (M.ev n j t z z' M.T M.T i G)‖]

end Mach
end Kag

end
end

section -- K.Quad


/-! Sums of squares of linear forms. -/
noncomputable section
namespace Kag
open Finset

variable {I J ι κ : Type} [Fintype I] [Fintype J] [Fintype ι] [Fintype κ] {Q Q' h : (I → ℝ) → ℝ}

def mv {J : Type} (K : J → I → ℝ) (x : I → ℝ) (j : J) : ℝ := dotr (K j) x
def mvc {J : Type} (K : J → I → ℝ) : (I → ℂ) →ₗ[ℂ] J → ℂ := mkLin (fun x j => dotc (K j) x) fun _ _ _ => by ext; /-> x✝ : J  ⊢ dotc (K x✝) (x✝³ + x✝¹ • x✝²) = ((fun j => dotc (K j) x✝³) + x✝¹ • fun j => dotc (K j) x✝²) x✝ -/ simp
def tp {I J : Type} (K : J → I → ℝ) (i : I) (j : J) : ℝ := K j i
def nn (x : I → ℝ) : ℝ := ∑ i, x i ^ 2

theorem mvc_apply {J : Type} (K : J → I → ℝ) (x j) : mvc K x j = dotc (K j) x := rfl
theorem nn_nonneg (x : I → ℝ) : 0 ≤ nn x := by unfold nn; positivity

@[simp] theorem dotr_add (e x y : I → ℝ) : dotr e (x + y) = dotr e x + dotr e y := by sumeq [dotr, Pi.add_apply]
@[simp] theorem dotr_sub (e x y : I → ℝ) : dotr e (x - y) = dotr e x - dotr e y := by sumeq [dotr, Pi.sub_apply]
@[simp] theorem dotr_smul (e y : I → ℝ) (z : ℝ) : dotr e (z • y) = z * dotr e y := by
  sumeq [dotr, Pi.smul_apply, smul_eq_mul]
theorem dotr_sq (v x : I → ℝ) : dotr v x ^ 2 ≤ nn v * nn x := sum_mul_sq_le_sq_mul_sq _ _ _
theorem dotr_comm (x y : I → ℝ) : dotr x y = dotr y x := by sumeq [dotr]
theorem dotr_mv (K : J → I → ℝ) (x y) : dotr y (mv K x) = dotr (mv (tp K) y) x := by sumeq [dotr, mv, tp]

def IsL {I J : Type} (f : (I → ℝ) → J → ℝ) : Prop := ∀ x y (c : ℝ), f (x + c • y) = f x + c • f y

theorem isL_mv {J : Type} (K : J → I → ℝ) : IsL (mv K) := fun _ _ _ => by ext; /-> x✝ : J  ⊢ mv K (x✝³ + x✝¹ • x✝²) x✝ = (mv K x✝³ + x✝¹ • mv K x✝²) x✝ -/ simp [mv]

theorem IsL.mat {J : Type} {f : (I → ℝ) → J → ℝ} (h : IsL f) : ∃ K, f = mv K := by
  classical
  exact ⟨(mkLin f h).toMatrix', funext fun x => (LinearMap.toMatrix'_mulVec (mkLin f h) x).symm⟩

theorem IsL.comp {I J K : Type} {f : (I → ℝ) → J → ℝ} {g : (K → ℝ) → I → ℝ} (h : IsL f) (h' : IsL g) :
    IsL fun x => f (g x) := fun x y c => by simp only [h' x, h (g x)]

def Quad (Q : (I → ℝ) → ℝ) : Prop := ∃ p : Σ n, Fin n → I → ℝ, sqr p.2 = Q

def famS (Q : (I → ℝ) → ℝ) : Σ n, Fin n → I → ℝ := Classical.epsilon (sqr ·.2 = Q)
def fam (Q : (I → ℝ) → ℝ) := (famS Q).2

theorem quad_sqr (L : ι → I → ℝ) : Quad (sqr L) :=
  ⟨⟨_, L ∘ (Fintype.equivFin ι).symm⟩, funext fun x => (Fintype.equivFin ι).symm.sum_comp fun i => dotr (L i) x ^ 2⟩

theorem quad_dot (v : I → ℝ) : Quad (dotr v · ^ 2) := by convert quad_sqr fun _ : Unit => v; /-> ⊢ dotr v x✝ ^ 2 = sqr (fun x => v) x✝ -/ simp [sqr]

theorem sqr_swap (A : ι → I → ℝ) (B : κ → I → ℝ) : ∑ r, sqr B (A r) = ∑ s, sqr A (B s) := by
  simp only [sqr, dotr_comm (A _)]; /-> ⊢ ∑ r, ∑ i, dotr (B i) (A r) ^ 2 = ∑ s, ∑ x, dotr (B s) (A x) ^ 2 -/ exact sum_comm

namespace Quad

theorem eq (H : Quad Q) : sqr (fam Q) = Q := Classical.epsilon_spec H
theorem pos (H : Quad Q) (x) : 0 ≤ Q x := H.eq ▸ sqr_nonneg _ _
theorem zero : Quad fun _ : I → ℝ => 0 := quad_sqr (ι := Fin 0) 0

theorem add (H : Quad Q) (H' : Quad Q') : Quad fun x => Q x + Q' x := by
  obtain ⟨a, rfl⟩ := H; obtain ⟨b, rfl⟩ := H'
  --> a b : (n : ℕ) × (Fin n → I → ℝ)  ⊢ Quad fun x => sqr a.snd x + sqr b.snd x
  convert quad_sqr (Sum.elim a.2 b.2); /-> x✝ : I → ℝ  ⊢ sqr a.snd x✝ + sqr b.snd x✝ = sqr (Sum.elim a.snd b.snd) x✝ -/ simp [sqr]

theorem sum {ι} {s : Finset ι} {Q : ι → (I → ℝ) → ℝ} (H : ∀ i, Quad (Q i)) : Quad fun x => ∑ i ∈ s, Q i x := by
  rw [← sum_fn]; /-> ⊢ Quad (∑ c ∈ s, Q c) -/ exact sum_induction _ Quad (fun _ _ => add) zero fun i _ => H i

theorem comp (H : Quad Q) {f : (J → ℝ) → I → ℝ} (hf : IsL f) : Quad fun x => Q (f x) := by
  obtain ⟨a, rfl⟩ := H; obtain ⟨K, rfl⟩ := hf.mat
  --> a : (n : ℕ) × (Fin n → I → ℝ);  K : I → J → ℝ;  hf : IsL (mv K)  ⊢ Quad fun x => sqr a.snd (mv K x)
  simp only [sqr, dotr_mv]; /-> ⊢ Quad fun x => ∑ x_1, dotr (mv (tp K) (a.snd x_1)) x ^ 2 -/ exact quad_sqr _

theorem smul (H : Quad Q) (c : ℝ) (x) : Q (c • x) = c ^ 2 * Q x := by
  obtain ⟨a, rfl⟩ := H; /-> a : (n : ℕ) × (Fin n → I → ℝ)  ⊢ sqr a.snd (c • x) = c ^ 2 * sqr a.snd x -/ simp [sqr, mul_pow, mul_sum]

theorem mul (H : Quad Q) {c : ℝ} (hc : 0 ≤ c) : Quad fun x => c * Q x := by
  simpa [H.smul, hc] using H.comp (f := (√c • ·)) fun _ _ _ => by module

theorem cvx (H : Quad Q) (x y) {p q : ℝ} (hp : 1 < p) (h : 1 ≤ (p - 1) * (q - 1)) : Q (x + y) ≤ p * Q x + q * Q y := by
  obtain ⟨a, rfl⟩ := H
  --> a : (n : ℕ) × (Fin n → I → ℝ)  ⊢ sqr a.snd (x + y) ≤ p * sqr a.snd x + q * sqr a.snd y
  simpa [show cv x + cv y = cv (x + y) by ext; simp [cv]] using sqc_add a.2 (cv x) (cv y) hp h

theorem swap (H : Quad Q) (A : ι → I → ℝ) : ∑ r, sqr A (fam Q r) = ∑ s, Q (A s) := by rw [sqr_swap, H.eq]

/-- The basic majorisation principle. -/
theorem maj {ι} {s : Finset ι} {w : ι → ℝ} {A : ι → I → ℝ} {B : κ → I → ℝ} (H : Quad h)
    (le : ∀ x, ∑ i ∈ s, w i * dotr (A i) x ^ 2 ≤ sqr B x) : ∑ i ∈ s, w i * h (A i) ≤ ∑ r, h (B r) := by
  obtain ⟨a, rfl⟩ := H
  --> a : (n : ℕ) × (Fin n → I → ℝ)  ⊢ ∑ i ∈ s, w i * sqr a.snd (A i) ≤ ∑ r, sqr a.snd (B r)
  rw [sqr_swap]
  --> ⊢ ∑ i ∈ s, w i * sqr a.snd (A i) ≤ ∑ s, sqr B (a.snd s)
  sumle [sqr, dotr_comm (A _)] ∑≤ r : _, le (a.2 r)

end Quad

theorem quad_diag {w : I → ℝ} (h : ∀ i, 0 ≤ w i) : Quad fun x : I → ℝ => ∑ i, w i * x i ^ 2 := by
  classical
  exact .sum fun i => .mul (by simpa [dotr, Pi.single_apply] using quad_dot (Pi.single i 1)) (h i)

theorem quad_nn : Quad (nn (I := I)) := by simpa using! quad_diag (I := I) fun _ => zero_le_one

def rp {I : Type} (x : I → ℂ) (i : I) : ℝ := (x i).re
def ip {I : Type} (x : I → ℂ) (i : I) : ℝ := (x i).im
def cx {I : Type} (Q : (I → ℝ) → ℝ) (x : I → ℂ) : ℝ := Q (rp x) + Q (ip x)

theorem dotc_re (v : I → ℝ) (x) : (dotc v x).re = dotr v (rp x) := by simp [dotc, dotr, rp]
theorem dotc_im (v : I → ℝ) (x) : (dotc v x).im = dotr v (ip x) := by simp [dotc, dotr, ip]
theorem rp_mvc {J : Type} (K : J → I → ℝ) (x) : rp (mvc K x) = mv K (rp x) := funext fun _ => dotc_re _ _
theorem ip_mvc {J : Type} (K : J → I → ℝ) (x) : ip (mvc K x) = mv K (ip x) := funext fun _ => dotc_im _ _
theorem cx_mvc (K : I → J → ℝ) (x) : cx Q (mvc K x) = cx (fun x => Q (mv K x)) x := by simp [cx, rp_mvc, ip_mvc]
theorem cx_sqr (L : ι → I → ℝ) (x) : cx (sqr L) x = sqc L x := by
  simp [cx, sqr, sqc, nsq, dotc_re, dotc_im, sum_add_distrib]
theorem cx_le {I} {Q Q' : (I → ℝ) → ℝ} (h : ∀ x, Q x ≤ Q' x) (x) : cx Q x ≤ cx Q' x := add_le_add (h _) (h _)
theorem Quad.cpos (H : Quad Q) (x) : 0 ≤ cx Q x := add_nonneg (H.pos _) (H.pos _)

def cp (K : κ → I → J → ℝ) (Q : (I → ℝ) → ℝ) (x : J → ℝ) : ℝ := ∑ c, Q (mv (K c) x)

theorem Quad.cp (H : Quad Q) (K : κ → I → J → ℝ) : Quad (cp K Q) := .sum fun _ => H.comp (isL_mv _)
theorem cx_cp (K : κ → I → J → ℝ) (x) : cx (cp K Q) x = ∑ c, cx Q (mvc (K c) x) := by
  simp [cx, cp, rp_mvc, ip_mvc, sum_add_distrib]

/-- The Hilbert–Schmidt norm of the bilinear form `dotr y (mv M x)`. -/
def hs (Q : (I → ℝ) → ℝ) (Q' : (J → ℝ) → ℝ) (M : J → I → ℝ) : ℝ := ∑ r, Q' (mv M (fam Q r))

theorem Quad.sum_cp (H : Quad Q) (K : κ → I → J → ℝ) {h} (hh : Quad h) :
    ∑ r, h (fam (Kag.cp K Q) r) = ∑ c, ∑ r, h (mv (tp (K c)) (fam Q r)) := by
  obtain ⟨a, rfl⟩ := hh
  --> a : (n : ℕ) × (Fin n → J → ℝ)
  --> ⊢ ∑ r, sqr a.snd (fam (Kag.cp K Q) r) = ∑ c, ∑ r, sqr a.snd (mv (tp (K c)) (fam Q r))
  rw [(H.cp K).swap]; conv_lhs => rw [← H.eq]
  --> ⊢ ∑ s, Kag.cp K (sqr (fam Q)) (a.snd s) = ∑ c, ∑ r, sqr a.snd (mv (tp (K c)) (fam Q r))
  sumeq [Kag.cp, sqr, dotr_comm (a.2 _), ↓dotr_comm (a.2 _) (mv _ _), dotr_mv (K _)]

def Maj {ι} (s : Finset ι) (w : ι → ℝ) (φ : ι → I → ℂ) (K : ℝ) (Q : (I → ℝ) → ℝ) : Prop :=
  0 ≤ K ∧ (∀ i, 0 ≤ w i) ∧ ∀ x, ∑ i ∈ s, w i * ‖φ i ⬝ᵥ x‖ ^ 2 ≤ K * cx Q x

namespace Maj
variable {α β : Type} {s : Finset α} {t : Finset β} {w : α → ℝ} {w' : β → ℝ} {φ : α → I → ℂ} {ψ : β → J → ℂ} {K K' : ℝ}

theorem quad (H : Maj s w φ K Q) (hQ : Quad Q) (hh : Quad h) : ∑ i ∈ s, w i * cx h (φ i) ≤ K * ∑ r, h (fam Q r) := by
  obtain ⟨a, rfl⟩ := hh
  --> a : (n : ℕ) × (Fin n → I → ℝ)  ⊢ ∑ i ∈ s, w i * cx (sqr a.snd) (φ i) ≤ K * ∑ r, sqr a.snd (fam Q r)
  rw [hQ.swap]
  --> ⊢ ∑ i ∈ s, w i * cx (sqr a.snd) (φ i) ≤ K * ∑ s, Q (a.snd s)
  obtain ⟨b, rfl⟩ := hQ
  --> b : (n : ℕ) × (Fin n → I → ℝ);  H : Maj s w φ K (sqr b.snd)
  --> ⊢ ∑ i ∈ s, w i * cx (sqr a.snd) (φ i) ≤ K * ∑ s, sqr b.snd (a.snd s)
  have e (y) (v : I → ℝ) : y ⬝ᵥ cv v = dotc v y := dotProduct_comm _ _
  have := ∑≤ r : _, H.2.2 (cv (a.2 r))
  --> this : ∑ i, ∑ i_1 ∈ s, w i_1 * ‖φ i_1 ⬝ᵥ cv (a.snd i)‖ ^ 2 ≤ ∑ i, K * cx (sqr b.snd) (cv (a.snd i))
  simp only [cx_sqr, sqc_cv, e] at this ⊢
  --> this : ∑ x, ∑ x_1 ∈ s, w x_1 * ‖dotc (a.snd x) (φ x_1)‖ ^ 2 ≤ ∑ x, K * sqr b.snd (a.snd x)
  --> ⊢ ∑ x ∈ s, w x * sqc a.snd (φ x) ≤ K * ∑ s, sqr b.snd (a.snd s)
  sumle [sqc] this

theorem two {Q'} (H : Maj s w φ K Q) (H' : Maj t w' ψ K' Q') (hQ : Quad Q) (hQ' : Quad Q') (M : J → I → ℝ) :
    ∑ i ∈ s, w i * ∑ j ∈ t, w' j * ‖ψ j ⬝ᵥ mvc M (φ i)‖ ^ 2 ≤ K' * (K * hs Q Q' M) := by
  have := H'.1
  --> this : 0 ≤ K'
  grw [hs, ← H.quad hQ (hQ'.comp (isL_mv M)), mul_sum]
  --> ⊢ … ≤ ∑ i ∈ s, K' * (w i * cx (fun x => Q' (mv M x)) (φ i))
  refine sum_le_sum fun i _ => ?_
  --> i : α;  x✝ : i ∈ s
  --> ⊢ w i * ∑ j ∈ t, w' j * ‖ψ j ⬝ᵥ (mvc M) (φ i)‖ ^ 2 ≤ K' * (w i * cx (fun x => Q' (mv M x)) (φ i))
  have := H.2.1 i
  --> this : 0 ≤ w i
  grw [H'.2.2, cx_mvc, mul_left_comm]

theorem mono {s' w'} (H : Maj s w φ K Q) (hs : s' ⊆ s) (h0 : ∀ i, 0 ≤ w' i) (hw : ∀ i, w' i ≤ w i)
    (h : ∀ x, Q x ≤ Q' x) : Maj s' w' φ K Q' := by
  obtain ⟨a, b, c⟩ := H
  --> a : 0 ≤ K;  b : ∀ (i : α), 0 ≤ w i;  c : ∀ (x : I → ℂ), ∑ i ∈ s, w i * ‖φ i ⬝ᵥ x‖ ^ 2 ≤ K * cx Q x
  refine ⟨a, h0, fun x => ?_⟩
  --> x : I → ℂ  ⊢ ∑ i ∈ s', w' i * ‖φ i ⬝ᵥ x‖ ^ 2 ≤ K * cx Q' x
  grw [← cx_le h, ← c, hw]
  --> ⊢ ∑ i ∈ s', w i * ‖φ i ⬝ᵥ x‖ ^ 2 ≤ ∑ i ∈ s, w i * ‖φ i ⬝ᵥ x‖ ^ 2
  exact sum_le_sum_of_subset_of_nonneg hs fun i _ _ => mul_nonneg (b i) (sq_nonneg _)

end Maj
end Kag

end
end

section -- K.Cut


/-! Matrix product states. Amplitudes factorise where a fugacity vanishes. -/
noncomputable section
namespace Kag
open Finset

theorem sum_words_add {R} [AddCommMonoid R] (f : Word → R) (a b : ℕ) :
    ∑ L ∈ words (a + b), f L = ∑ W ∈ words b, ∑ L ∈ words a, f (L ++ W) := by
  induction a generalizing f with
  --> ⊢ ∑ L ∈ words (0 + b), f L = ∑ W ∈ words b, ∑ L ∈ words 0, f (L ++ W)
  | zero => simp [sum_words_zero]
  --> ih : ∀ (f : Word → R), ∑ L ∈ words (a + b), f L = ∑ W ∈ words b, ∑ L ∈ words a, f (L ++ W)
  --> ⊢ ∑ L ∈ words (a + 1 + b), f L = ∑ W ∈ words b, ∑ L ∈ words (a + 1), f (L ++ W)
  | succ a ih => rw [add_right_comm]; /-> ⊢ ∑ L ∈ words (a + b + 1), f L = ∑ W ∈ words b, ∑ L ∈ words (a + 1), f (L ++ W) -/ sumeq [sum_words_succ, ih, List.cons_append]

@[simp] theorem wp_append (s L W) : wp s (L ++ W) = wp s L * wp s W := by simp [wp]

def sh (k : ℕ) (z : ℕ → ℂ) (j : ℕ) : ℂ := z (j + k)

variable {C I : Type} [Fintype C] [Fintype I] {i j n k k' : ℕ} {z z' : ℕ → ℂ}

def rk1 {V : Type} [AddCommGroup V] [Module ℂ V] (f : C → ℝ) (e : V) : Bil C V :=
  mkLin (fun x => mkLin (fun y => (dotc f x * dotc f y) • e) fun _ _ _ => by simp; /-> ⊢ (dotc f x * (dotc f x✝² + x✝ * dotc f x✝¹)) • e = (dotc f x * dotc f x✝²) • e + x✝ • (dotc f x * dotc f x✝¹) • e -/ module)
    fun _ _ _ => LinearMap.ext fun _ => by simp; /-> ⊢ ((dotc f x✝³ + x✝¹ * dotc f x✝²) * dotc f x✝) • e = (dotc f x✝³ * dotc f x✝) • e + x✝¹ • (dotc f x✝² * dotc f x✝) • e -/ module

def Pt.du (P : Pt I) : Pt I := ⟨P.f, P.e, 0, by rw [← P.hf]; sumeq [dotr], by simp [dotr]⟩

structure Chain (I : Type) [Fintype I] extends Pt I where
  E : Ltr → En (I → ℂ)

namespace Chain
variable (K : Chain I)

def phi (y : I → ℂ) (z : ℕ → ℂ) : Word → I → ℂ
  | [] => y
  | A :: L => K.du.fug (z (L.length + 1)) (K.E A (phi y z L))

theorem phi_cut {W : Word} (h : z k = 0) (h0 : 0 < k) (hW : W.length = k) (y L) :
    K.phi y z (L ++ W) = dotc K.e (K.phi y z W) • K.phi (cv K.f) (sh k z) L := by
  subst hW
  --> h : z (List.length W) = 0;  h0 : 0 < List.length W
  --> ⊢ K.phi y z (L ++ W) = dotc K.e (K.phi y z W) • K.phi (cv K.f) (sh (List.length W) z) L
  induction L with
  | nil =>
    --> ⊢ K.phi y z ([] ++ W) = dotc K.e (K.phi y z W) • K.phi (cv K.f) (sh (List.length W) z) []
    rcases W with _ | ⟨A, W⟩
    --> h : z [].length = 0;  h0 : 0 < [].length
    --> ⊢ K.phi y z ([] ++ []) = dotc K.e (K.phi y z []) • K.phi (cv K.f) (sh [].length z) []
    · cases h0
    --> A : Ltr;  W : List Ltr;  h : z (A :: W).length = 0;  h0 : 0 < (A :: W).length
    --> ⊢ K.phi y z ([] ++ A :: W) = dotc K.e (K.phi y z (A :: W)) • K.phi (cv K.f) (sh (A :: W).length z) []
    rw [List.nil_append, phi, phi]; erw [K.du.dotc_fug, h]; /-> ⊢ K.du.fug 0 ((K.E A) (K.phi y z W)) = dotc K.du.f ((K.E A) (K.phi y z W)) • cv K.f -/ simp [Pt.fug, Pt.du]
  --> A : Ltr;  L : List Ltr
  --> ih : K.phi y z (L ++ W) = dotc K.e (K.phi y z W) • K.phi (cv K.f) (sh (List.length W) z) L
  --> ⊢ K.phi y z (A :: L ++ W) = dotc K.e (K.phi y z W) • K.phi (cv K.f) (sh (List.length W) z) (A :: L)
  | cons A L ih => simp [phi, ih, sh, Pt.fug, add_right_comm]; module

def ket (Z : Bil I (C → ℂ)) (z z' : ℕ → ℂ) : St C := fun L R => Z (K.phi (cv K.f) z L) (K.phi (cv K.f) z' R)

end Chain

def fin (s s' : Ltr → ℝ) (ρ : Bil C ℂ) (i j : ℕ) (B G : St C) : ℂ :=
  ∑ L ∈ words i, ∑ R ∈ words j, wp s L * wp s' R * ρ (B L R) (G L R)

namespace Mach
variable (M : Mach C) (K : Chain I) {G g h : St C}

def Cut (k k' i : ℕ) (G g h : St C) : Prop :=
  if i < k then ∀ W : Word, W.length = k' → ∃ c : ℂ, h [] W = c • cv M.e ∧
    ∀ L R : Word, L.length = i → R.length + i = k → G L (R ++ W) = c • g L R
  else ∀ W : Word, W.length = k → ∃ c : ℂ, g W [] = c • cv M.e ∧
    ∀ L R : Word, L.length + k = i → R.length + i = k + k' → G (L ++ W) R = c • h L R

def Zer (k k' : ℕ) (z z' : ℕ → ℂ) : Prop := (z k = 0 ∧ 0 < k) ∧ z' k' = 0 ∧ 0 < k'

theorem ket_cut (H : Zer k k' z z') (Z i) : M.Cut k k' i (K.ket Z z z')
    (K.ket (if i < k then Z else rk1 K.e (cv M.e)) z (sh k' z'))
    (K.ket (if i < k then rk1 K.e (cv M.e) else Z) (sh k z) z') := by
  have e : dotr K.e K.f = 1 := K.du.hf
  unfold Cut; split <;> intro W hW
  --> h✝ : i < k;  W : Word;  hW : List.length W = k'
  --> ⊢ ∃ c, K.ket (rk1 K.e (cv M.e)) (sh k z) z' [] W = c • cv M.e ∧ ∀ (L R : Word), List.length L = i → List.length R + i = k → K.ket Z z z' L (R ++ W) = c • K.ket Z z (sh k' z') L R
  · exact ⟨dotc K.e (K.phi (cv K.f) z' W), by simp [Chain.ket, rk1, Chain.phi, e, K.phi_cut H.2.1 H.2.2 hW]⟩
  --> h✝ : ¬i < k;  W : Word;  hW : List.length W = k
  --> ⊢ ∃ c, K.ket (rk1 K.e (cv M.e)) z (sh k' z') W [] = c • cv M.e ∧ ∀ (L R : Word), List.length L + k = i → List.length R + i = k + k' → K.ket Z z z' (L ++ W) R = c • K.ket Z (sh k z) z' L R
  · exact ⟨dotc K.e (K.phi (cv K.f) z W), by simp [Chain.ket, rk1, Chain.phi, e, K.phi_cut H.1.1 H.1.2 hW]⟩

theorem step_smul {L R L' R' A z} {c : ℂ} (H : ∀ B, G L (B :: R) = c • g L' (B :: R')) :
    M.step z G (A :: L) R = c • M.step z g (A :: L') R' := by
  rw [step_cons, funext H]; /-> ⊢ M.fug z (M.Ω (fun x => c • g L' (x :: R')) A) = c • (M.step z) g (A :: L') R' -/ exact congrFun₂ ((M.step z).map_smul c g) (A :: L') R'

theorem row_cut (hz : z k = 0) (H : M.Cut k k' i G g h) (hi : i ≤ j) : M.Cut k k' j (M.row z i j G)
    (M.row z (min i k) (min j k) g) (M.row (sh k z) (i - k) (j - k) h) := by
  induction j, hi using Nat.le_induction with
  --> ⊢ M.Cut k k' i ((M.row z i i) G) ((M.row z (min i k) (min i k)) g) ((M.row (sh k z) (i - k) (i - k)) h)
  | base => simpa
  | succ j hi ih =>
    --> ih : M.Cut k k' j ((M.row z i j) G) ((M.row z (min i k) (min j k)) g) ((M.row (sh k z) (i - k) (j - k)) h)
    --> ⊢ M.Cut k k' (j + 1) ((M.row z i (j + 1)) G) ((M.row z (min i k) (min (j + 1) k)) g) ((M.row (sh k z) (i - k) (j + 1 - k)) h)
    clear H
    by_cases hk : j < k
    --> hk : j < k
    · simp (disch := omega) only [Cut, if_pos, min_eq_left, Nat.sub_eq_zero_of_le, row_succ, row_self] at ih ⊢
      --> ih : ∀ (W : Word), List.length W = k' → ∃ c, h [] W = c • cv M.e ∧ ∀ (L R : Word), List.length L = j → List.length R + j = k → (M.row z i j) G L (R ++ W) = c • (M.row z i j) g L R
      --> ⊢ (long)
      choose! c e ih using ih
      --> c : Word → ℂ;  e : ∀ (W : Word), List.length W = k' → h [] W = c W • cv M.e
      --> ih : ∀ (W : Word), List.length W = k' → ∀ (L R : Word), List.length L = j → List.length R + j = k → (M.row z i j) G L (R ++ W) = c W • (M.row z i j) g L R
      --> ⊢ (long)
      have key (W L R : Word) (hW : W.length = k') (hL : L.length = j + 1) (hR : R.length + (j + 1) = k) :
          M.step (z (j + 1)) (M.row z i j G) L (R ++ W) = c W • M.step (z (j + 1)) (M.row z i j g) L R := by
        rcases L with _ | ⟨A, L⟩
        --> hL : [].length = j + 1
        --> ⊢ (M.step (z (j + 1))) ((M.row z i j) G) [] (R ++ W) = c W • (M.step (z (j + 1))) ((M.row z i j) g) [] R
        · cases hL
        --> A : Ltr;  L : List Ltr;  hL : (A :: L).length = j + 1
        --> ⊢ (M.step (z (j + 1))) ((M.row z i j) G) (A :: L) (R ++ W) = c W • (M.step (z (j + 1))) ((M.row z i j) g) (A :: L) R
        exact M.step_smul fun B => ih W hW L (B :: R) (by grind) (by grind)
      split <;> intro W hW
      --> h✝ : j + 1 < k;  W : Word;  hW : List.length W = k'
      --> ⊢ ∃ c, h [] W = c • cv M.e ∧ ∀ (L R : Word), List.length L = j + 1 → List.length R + (j + 1) = k → (M.step (z (j + 1))) ((M.row z i j) G) L (R ++ W) = c • (M.step (z (j + 1))) ((M.row z i j) g) L R
      · exact ⟨c W, e W hW, fun L R => key W L R hW⟩
      --> h✝ : ¬j + 1 < k;  W : Word;  hW : List.length W = k
      --> ⊢ ∃ c, (M.step (z (j + 1))) ((M.row z i j) g) W [] = c • cv M.e ∧ ∀ (L R : Word), List.length L + k = j + 1 → List.length R + (j + 1) = k + k' → (M.step (z (j + 1))) ((M.row z i j) G) (L ++ W) R = c • h L R
      obtain rfl : j + 1 = k := by omega
      --> ⊢ ∃ c, … ∧ ∀ (L R : Word), List.length L + (j + 1) = j + 1 → List.length R + (j + 1) = j + 1 + k' → …
      obtain ⟨d, hd⟩ : ∃ d : ℂ, M.step (z (j + 1)) (M.row z i j g) W [] = d • cv M.e := by
        cases W <;> simp [hz, Pt.fug] at hW ⊢; /-> head✝ : Ltr;  tail✝ : List Ltr;  hW : tail✝.length = j  ⊢ ∃ d, dotc M.f (M.Ω (fun B => (M.row z i j) g tail✝ [B]) head✝) • cv M.e = d • cv M.e -/ exact ⟨_, rfl⟩
      refine ⟨d, hd, fun L R hL hR => ?_⟩
      --> L R : Word;  hL : List.length L + (j + 1) = j + 1;  hR : List.length R + (j + 1) = j + 1 + k'
      --> ⊢ (M.step (z (j + 1))) ((M.row z i j) G) (L ++ W) R = d • h L R
      obtain rfl : L = [] := by simpa using hL
      --> ⊢ (M.step (z (j + 1))) ((M.row z i j) G) ([] ++ W) R = d • h [] R
      rw [e R (by omega), smul_comm, ← hd]; /-> ⊢ (M.step (z (j + 1))) ((M.row z i j) G) ([] ++ W) R = c R • (M.step (z (j + 1))) ((M.row z i j) g) W [] -/ exact key R W [] (by omega) hW (by simp)
    --> hk : ¬j < k
    · simp (disch := omega) only [Cut, if_neg, min_eq_right, Nat.sub_add_comm, row_succ] at ih ⊢
      --> ih : ∀ (W : Word), List.length W = k → ∃ c, (M.row z (min i k) k) g W [] = c • cv M.e ∧ ∀ (L R : Word), List.length L + k = j → List.length R + j = k + k' → (M.row z i j) G (L ++ W) R = c • (M.row (sh k z) (i - k) (j - k)) h L R
      --> ⊢ ∀ (W : Word), List.length W = k → ∃ c, (M.row z (min i k) k) g W [] = c • cv M.e ∧ ∀ (L R : Word), List.length L + k = j + 1 → List.length R + (j + 1) = k + k' → (M.step (z (j + 1))) ((M.row z i j) G) (L ++ W) R = c • (M.step (sh k z (j - k + 1))) ((M.row (sh k z) (i - k) (j - k)) h) L R
      peel ih with W hW c _ ih
      --> W : Word;  hW : List.length W = k;  c : ℂ;  a✝ : (M.row z (min i k) k) g W [] = c • cv M.e
      --> ih : ∀ (L R : Word), List.length L + k = j → List.length R + j = k + k' → (M.row z i j) G (L ++ W) R = c • (M.row (sh k z) (i - k) (j - k)) h L R
      --> ⊢ ∀ (L R : Word), List.length L + k = j + 1 → List.length R + (j + 1) = k + k' → (M.step (z (j + 1))) ((M.row z i j) G) (L ++ W) R = c • (M.step (sh k z (j - k + 1))) ((M.row (sh k z) (i - k) (j - k)) h) L R
      rintro (_ | ⟨A, L⟩) R hL hR
      --> R : Word;  hL : [].length + k = j + 1;  hR : List.length R + (j + 1) = k + k'
      --> ⊢ (M.step (z (j + 1))) ((M.row z i j) G) ([] ++ W) R = c • (M.step (sh k z (j - k + 1))) … [] R
      · grind
      --> A : Ltr;  L : List Ltr;  R : Word;  hL : (A :: L).length + k = j + 1
      --> hR : List.length R + (j + 1) = k + k'
      --> ⊢ (M.step (z (j + 1))) ((M.row z i j) G) (A :: L ++ W) R = c • (M.step (sh k z (j - k + 1))) … (A :: L) R
      rw [sh, show j - k + 1 + k = j + 1 by omega]
      --> ⊢ … = c • (M.step (z (j + 1))) … (A :: L) R
      exact M.step_smul fun B => ih L (B :: R) (by grind) (by grind)

theorem ev_cut (T t) (hz : Zer k k' z z') (H : M.Cut k k' i G g h) (hi : i ≤ k + k') (hj : t = 0 → i ≤ j) :
    let G' := M.ev (k + k') j t z z' T T i G
    let g' j := M.ev k j t z (sh k' z') 1 T (min i k) g
    let h' j := M.ev k' j t (sh k z) z' T 1 (i - k) h
    if Even t then M.Cut k k' j G' (g' (min j k)) (h' (j - k)) else M.Cut k' k j G' (h' (min j k')) (g' (j - k')) := by
  induction t generalizing k k' z z' i G g h with
  --> hj : 0 = 0 → i ≤ j
  --> ⊢ let G' := (M.ev (k + k') j 0 z z' T T i) G; let g' := fun j => (M.ev k j 0 z (sh k' z') 1 T (min i k)) g; let h' := fun j => (M.ev k' j 0 (sh k z) z' T 1 (i - k)) h; if Even 0 then … else …
  | zero => exact M.row_cut hz.1.1 H (hj rfl)
  | succ t ih =>
    --> ih : ∀ {i k k' : ℕ} {z z' : ℕ → ℂ} {G g h : St C}, Zer k k' z z' → M.Cut k k' i G g h → i ≤ k + k' → (t = 0 → i ≤ j) → let G' := (M.ev (k + k') j t z z' T T i) G; let g' := fun j => (M.ev k j t z (sh k' z') 1 T (min i k)) g; let h' := fun j => (M.ev k' j t (sh k z) z' T 1 (i - k)) h; if Even t then M.Cut k k' j G' (g' (min j k)) (h' (j - k)) else M.Cut k' k j G' (h' (min j k')) (g' (j - k'))
    --> hj : t + 1 = 0 → i ≤ j
    --> ⊢ let G' := (M.ev (k + k') j (t + 1) z z' T T i) G; let g' := fun j => (M.ev k j (t + 1) z (sh k' z') 1 T (min i k)) g; let h' := fun j => (M.ev k' j (t + 1) (sh k z) z' T 1 (i - k)) h; if Even (t + 1) then … else …
    have H := M.row_cut hz.1.1 H hi
    --> H : M.Cut k k' (k + k') ((M.row z i (k + k')) G) ((M.row z (min i k) (min (k + k') k)) g) ((M.row (sh k z) (i - k) (k + k' - k)) h)
    have := ih (i := 0) (G := turn T (M.row z i (k + k') G)) (g := turn T (M.row (sh k z) (i - k) k' h))
      (h := turn 1 (M.row z (min i k) k g)) hz.symm ?_ (by simp) (by simp)
    --> this : let G' := (M.ev (k' + k) j t z' z T T 0) ((turn T) ((M.row z i (k + k')) G)); let g' := fun j => (M.ev k' j t z' (sh k z) 1 T (min 0 k')) ((turn T) ((M.row (sh k z) (i - k) k') h)); let h' := fun j => (M.ev k j t (sh k' z') z T 1 (0 - k')) ((turn 1) ((M.row z (min i k) k) g)); if Even t then M.Cut k' k j G' (g' (min j k')) (h' (j - k')) else M.Cut k k' j G' (h' (min j k)) (g' (j - k))
    · simpa [ev, Nat.even_add_one, -Nat.not_even_iff_odd, add_comm k'] using this
    --> ⊢ M.Cut k' k 0 ((turn T) ((M.row z i (k + k')) G)) ((turn T) ((M.row (sh k z) (i - k) k') h)) ((turn 1) ((M.row z (min i k) k) g))
    simp [Cut, hz.2.2] at H ⊢
    --> H : ∀ (W : Word), List.length W = k → ∃ c, (M.row z (min i k) k) g W [] = c • cv M.e ∧ ∀ (L : Word), List.length L + k = k + k' → (M.row z i (k + k')) G (L ++ W) [] = c • (M.row (sh k z) (i - k) k') h L []
    --> ⊢ ∀ (W : Word), List.length W = k → ∃ c, (M.row z (min i k) k) g W [] = c • cv M.e ∧ ∀ (L R : Word), L = [] → List.length R = k' → T ((M.row z i (k + k')) G (R ++ W) L) = c • T ((M.row (sh k z) (i - k) k') h R L)
    peel H with W hW c _ H
    --> W : Word;  hW : List.length W = k;  c : ℂ;  a✝ : (M.row z (min i k) k) g W [] = c • cv M.e
    --> H : ∀ (L : Word), List.length L + k = k + k' → (M.row z i (k + k')) G (L ++ W) [] = c • (M.row (sh k z) (i - k) k') h L []
    --> ⊢ ∀ (L R : Word), L = [] → List.length R = k' → T ((M.row z i (k + k')) G (R ++ W) L) = c • T ((M.row (sh k z) (i - k) k') h R L)
    rintro _ R rfl hR
    --> R : Word;  hR : List.length R = k'
    --> ⊢ T ((M.row z i (k + k')) G (R ++ W) []) = c • T ((M.row (sh k z) (i - k) k') h R [])
    rw [H R (by omega), map_smul]

theorem fin_cut {B b c : St C} (s s' ρ) (hB : M.Cut k k' j B b c) (H : M.Cut k k' j G g h) (hj : j ≤ k + k') :
    fin s s' ρ j (k + k' - j) B G = fin s s' (if j < k then ρ else rk1 M.f 1) (min j k) (k - min j k) b g *
      fin s s' (if j < k then rk1 M.f 1 else ρ) (j - k) (k' - (j - k)) c h := by
  unfold Cut at *; unfold fin
  --> hB : if j < k then ∀ (W : Word), List.length W = k' → ∃ c_1, c [] W = c_1 • cv M.e ∧ ∀ (L R : Word), List.length L = j → List.length R + j = k → B L (R ++ W) = c_1 • b L R else ∀ (W : Word), List.length W = k → ∃ c_1, b W [] = c_1 • cv M.e ∧ ∀ (L R : Word), List.length L + k = j → List.length R + j = k + k' → B (L ++ W) R = c_1 • c L R
  --> H : if j < k then ∀ (W : Word), List.length W = k' → ∃ c, h [] W = c • cv M.e ∧ ∀ (L R : Word), List.length L = j → List.length R + j = k → G L (R ++ W) = c • g L R else ∀ (W : Word), List.length W = k → ∃ c, g W [] = c • cv M.e ∧ ∀ (L R : Word), List.length L + k = j → List.length R + j = k + k' → G (L ++ W) R = c • h L R
  --> ⊢ ∑ L ∈ words j, ∑ R ∈ words (k + k' - j), ↑(wp s L) * ↑(wp s' R) * (ρ (B L R)) (G L R) = (∑ L ∈ words (min j k), ∑ R ∈ words (k - min j k), ↑(wp s L) * ↑(wp s' R) * ((if j < k then ρ else rk1 M.f 1) (b L R)) (g L R)) * ∑ L ∈ words (j - k), ∑ R ∈ words (k' - (j - k)), ↑(wp s L) * ↑(wp s' R) * ((if j < k then rk1 M.f 1 else ρ) (c L R)) (h L R)
  split_ifs at * with hk
  --> hk : j < k
  --> hB : ∀ (W : Word), List.length W = k' → ∃ c_1, c [] W = c_1 • cv M.e ∧ ∀ (L R : Word), List.length L = j → List.length R + j = k → B L (R ++ W) = c_1 • b L R
  --> H : ∀ (W : Word), List.length W = k' → ∃ c, h [] W = c • cv M.e ∧ ∀ (L R : Word), List.length L = j → List.length R + j = k → G L (R ++ W) = c • g L R
  --> ⊢ … = (∑ x ∈ words (min j k), ∑ x_1 ∈ words (k - min j k), ↑(wp s x) * ↑(wp s' x_1) * (ρ (b x x_1)) (g x x_1)) * ∑ x ∈ words (j - k), ∑ x_1 ∈ words (k' - (j - k)), ↑(wp s x) * ↑(wp s' x_1) * ((rk1 M.f 1) (c x x_1)) (h x x_1)
  · rw [min_eq_left hk.le, Nat.sub_eq_zero_of_le hk.le, Nat.sub_add_comm hk.le, sum_words_zero, mul_sum, sum_comm,
      sum_words_add, sum_comm (s := words j)]
    --> ⊢ ∑ W ∈ words k', ∑ L ∈ words (k - j), ∑ x ∈ words j, ↑(wp s x) * ↑(wp s' (L ++ W)) * (ρ (B x (L ++ W))) (G x (L ++ W)) = ∑ i ∈ words (k' - 0), (∑ y ∈ words (k - j), ∑ x ∈ words j, ↑(wp s x) * ↑(wp s' y) * (ρ (b x y)) (g x y)) * (↑(wp s []) * ↑(wp s' i) * ((rk1 M.f 1) (c [] i)) (h [] i))
    refine sum_congr rfl fun W hW => ?_
    --> W : Word;  hW : W ∈ words (k' - 0)
    --> ⊢ … = … * (↑(wp s []) * ↑(wp s' W) * ((rk1 M.f 1) (c [] W)) (h [] W))
    obtain ⟨_, e1, e2⟩ := H W (by simpa using hW); obtain ⟨_, e3, e4⟩ := hB W (by simpa using hW)
    --> w✝¹ : ℂ;  e1 : h [] W = w✝¹ • cv M.e
    --> e2 : ∀ (L R : Word), List.length L = j → List.length R + j = k → G L (R ++ W) = w✝¹ • g L R;  w✝ : ℂ
    --> e3 : c [] W = w✝ • cv M.e
    --> e4 : ∀ (L R : Word), List.length L = j → List.length R + j = k → B L (R ++ W) = w✝ • b L R
    spush; congr! 2 with R hR L hL; rw [mem_words] at hL hR
    --> R : Word;  hR : List.length R = k - j;  L : Word;  hL : List.length L = j
    --> ⊢ ↑(wp s L) * ↑(wp s' (R ++ W)) * (ρ (B L (R ++ W))) (G L (R ++ W)) = ↑(wp s L) * ↑(wp s' R) * (ρ (b L R)) (g L R) * …
    simp [e1, e3, e2 L R hL (by omega), e4 L R hL (by omega), rk1, M.hf]; /-> ⊢ ↑(wp s L) * (↑(wp s' R) * ↑(wp s' W)) * (w✝¹ * (w✝ * (ρ (b L R)) (g L R))) = … * (↑(wp s' W) * (w✝¹ * w✝)) -/ ring
  --> hk : ¬j < k
  --> hB : ∀ (W : Word), List.length W = k → ∃ c_1, b W [] = c_1 • cv M.e ∧ ∀ (L R : Word), List.length L + k = j → List.length R + j = k + k' → B (L ++ W) R = c_1 • c L R
  --> H : ∀ (W : Word), List.length W = k → ∃ c, g W [] = c • cv M.e ∧ ∀ (L R : Word), List.length L + k = j → List.length R + j = k + k' → G (L ++ W) R = c • h L R
  --> ⊢ … = (∑ x ∈ words (min j k), ∑ x_1 ∈ words (k - min j k), ↑(wp s x) * ↑(wp s' x_1) * ((rk1 M.f 1) (b x x_1)) (g x x_1)) * ∑ x ∈ words (j - k), ∑ x_1 ∈ words (k' - (j - k)), ↑(wp s x) * ↑(wp s' x_1) * (ρ (c x x_1)) (h x x_1)
  · obtain ⟨j, rfl⟩ := Nat.exists_eq_add_of_le' (not_lt.1 hk)
    --> hj : j + k ≤ k + k';  hk : ¬j + k < k
    --> hB : ∀ (W : Word), List.length W = k → ∃ c_1, b W [] = c_1 • cv M.e ∧ ∀ (L R : Word), List.length L + k = j + k → List.length R + (j + k) = k + k' → B (L ++ W) R = c_1 • c L R
    --> H : ∀ (W : Word), List.length W = k → ∃ c, g W [] = c • cv M.e ∧ ∀ (L R : Word), List.length L + k = j + k → List.length R + (j + k) = k + k' → G (L ++ W) R = c • h L R
    --> ⊢ ∑ L ∈ words (j + k), ∑ R ∈ words (k + k' - (j + k)), … = (∑ x ∈ words (min (j + k) k), ∑ x_1 ∈ words (k - min (j + k) k), …) * ∑ x ∈ words (j + k - k), ∑ x_1 ∈ words (k' - (j + k - k)), …
    rw [min_eq_right (not_lt.1 hk), k.sub_self, Nat.add_sub_cancel, sum_words_add, sum_mul,
      show k + k' - (j + k) = k' - j by omega]
    --> ⊢ ∑ W ∈ words k, ∑ L ∈ words j, ∑ R ∈ words (k' - j), ↑(wp s (L ++ W)) * ↑(wp s' R) * (ρ (B (L ++ W) R)) (G (L ++ W) R) = ∑ i ∈ words k, (∑ x ∈ words 0, ↑(wp s i) * ↑(wp s' x) * ((rk1 M.f 1) (b i x)) (g i x)) * ∑ x ∈ words j, ∑ x_1 ∈ words (k' - j), …
    refine sum_congr rfl fun W hW => ?_
    --> W : Word;  hW : W ∈ words k
    --> ⊢ … = (∑ x ∈ words 0, ↑(wp s W) * ↑(wp s' x) * ((rk1 M.f 1) (b W x)) (g W x)) * …
    obtain ⟨_, e1, e2⟩ := H W (by simpa using hW); obtain ⟨_, e3, e4⟩ := hB W (by simpa using hW)
    --> w✝¹ : ℂ;  e1 : g W [] = w✝¹ • cv M.e
    --> e2 : ∀ (L R : Word), List.length L + k = j + k → List.length R + (j + k) = k + k' → G (L ++ W) R = w✝¹ • h L R
    --> w✝ : ℂ;  e3 : b W [] = w✝ • cv M.e
    --> e4 : ∀ (L R : Word), List.length L + k = j + k → List.length R + (j + k) = k + k' → B (L ++ W) R = w✝ • c L R
    spush [sum_words_zero]; congr! 2 with L hL R hR; rw [mem_words] at hL hR
    --> L : Word;  hL : List.length L = j;  R : Word;  hR : List.length R = k' - j
    --> ⊢ … = ↑(wp s W) * ↑(wp s' []) * ((rk1 M.f 1) (b W [])) (g W []) * (↑(wp s L) * ↑(wp s' R) * (ρ (c L R)) (h L R))
    simp [e1, e3, e2 L R (by omega) (by omega), e4 L R (by omega) (by omega), rk1, M.hf]; /-> ⊢ ↑(wp s L) * ↑(wp s W) * ↑(wp s' R) * (w✝¹ * (w✝ * (ρ (c L R)) (h L R))) = ↑(wp s W) * (w✝¹ * w✝) * … -/ ring

def amp (s s' : Ltr → ℝ) (n t : ℕ) (z z' : ℕ → ℂ) (T T' : En (C → ℂ)) (i j : ℕ) (Z Z' : Bil I (C → ℂ))
    (ρ : Bil C ℂ) : ℂ :=
  fin s s' ρ j (n - j) (K.ket Z' (if Even t then z else z') (if Even t then z' else z))
    (M.ev n j t z z' T T' i (K.ket Z z z'))

def half (s s' : Ltr → ℝ) (n t : ℕ) (z z' : ℕ → ℂ) (T T' : En (C → ℂ)) (i j : ℕ) (Z Z' : Bil I (C → ℂ))
    (ρ : Bil C ℂ) (p q : Prop) [Decidable p] [Decidable q] : ℂ :=
  M.amp K s s' n t z z' T T' i j (if p then Z else rk1 K.e (cv M.e))
    (if q then Z' else rk1 K.e (cv M.e)) (if q then ρ else rk1 M.f 1)

theorem amp_cut (hz : Zer k k' z z') (hn : k + k' = n) (s s' t T i j Z Z' ρ) (h : i ≤ n ∧ j ≤ n ∧ (t = 0 → i ≤ j)) :
    M.amp K s s' n t z z' T T i j Z Z' ρ =
      M.half K s s' k t z (sh k' z') 1 T (min i k) (if Even t then min j k else j - k') Z Z' ρ (i < k)
        (if Even t then j < k else ¬j < k') *
      M.half K s s' k' t (sh k z) z' T 1 (i - k) (if Even t then j - k else min j k') Z Z' ρ (¬i < k)
        (if Even t then ¬j < k else j < k') := by
  subst hn
  --> h : i ≤ k + k' ∧ j ≤ k + k' ∧ (t = 0 → i ≤ j)  ⊢ M.amp K s s' (k + k') t z z' T T i j Z Z' ρ = …
  have H := M.ev_cut T t hz (M.ket_cut K hz Z i) h.1 h.2.2
  --> H : have G' := (M.ev (k + k') j t z z' T T i) (K.ket Z z z'); have g' := fun j => (M.ev k j t z (sh k' z') 1 T (min i k)) (K.ket (if i < k then Z else rk1 K.e (cv M.e)) z (sh k' z')); have h' := fun j => (M.ev k' j t (sh k z) z' T 1 (i - k)) (K.ket (if i < k then rk1 K.e (cv M.e) else Z) (sh k z) z'); if Even t then M.Cut k k' j G' (g' (min j k)) (h' (j - k)) else M.Cut k' k j G' (h' (min j k')) (g' (j - k'))
  by_cases e : Even t <;> simp only [half, amp, e, if_true, if_false, ite_not] at H ⊢
  --> e : Even t
  --> H : M.Cut k k' j ((M.ev (k + k') j t z z' T T i) (K.ket Z z z')) ((M.ev k (min j k) t z (sh k' z') 1 T (min i k)) …) ((M.ev k' (j - k) t (sh k z) z' T 1 (i - k)) …)
  --> ⊢ (long)
  · convert M.fin_cut s s' ρ (M.ket_cut K hz Z' j) H h.2.1
  --> e : ¬Even t
  --> H : M.Cut k' k j ((M.ev (k + k') j t z z' T T i) (K.ket Z z z')) ((M.ev k' (min j k') t (sh k z) z' T 1 (i - k)) …) ((M.ev k (j - k') t z (sh k' z') 1 T (min i k)) (K.ket (if i < k then Z else rk1 K.e (cv M.e)) z (sh k' z')))
  --> ⊢ (long)
  · rw [mul_comm, add_comm k] at *
    --> h : i ≤ k' + k ∧ j ≤ k' + k ∧ (t = 0 → i ≤ j)
    --> H : M.Cut k' k j ((M.ev (k' + k) j t z z' T T i) (K.ket Z z z')) … …  ⊢ (long)
    convert M.fin_cut s s' ρ (M.ket_cut K hz.symm Z' j) H h.2.1

end Mach

theorem hol_lin {V W : Type} [NormedAddCommGroup V] [NormedSpace ℂ V] [FiniteDimensional ℂ V] [NormedAddCommGroup W]
    [NormedSpace ℂ W] (T : V →ₗ[ℂ] W) {f : ℂ → V} (h : Differentiable ℂ f) : Differentiable ℂ fun x => T (f x) :=
  T.toContinuousLinearMap.differentiable.comp h

theorem hol_bil {W : Type} [NormedAddCommGroup W] [NormedSpace ℂ W] (T : Bil C W) {f g : ℂ → C → ℂ}
    (hf : Differentiable ℂ f) (hg : Differentiable ℂ g) : Differentiable ℂ fun x => T (f x) (g x) :=
  (hol_lin (LinearMap.toContinuousLinearMap.toLinearMap ∘ₗ T) hf).clm_apply hg

theorem Pt.hol (P : Pt C) {z : ℂ → ℂ} {f : ℂ → C → ℂ} (hz : Differentiable ℂ z) (hf : Differentiable ℂ f) :
    Differentiable ℂ fun x => P.fug (z x) (f x) := by unfold Pt.fug dotc; /-> ⊢ Differentiable ℂ fun x => z x • f x + ((1 - z x) * ∑ c, ↑(P.f c) * f x c) • cv P.e -/ fun_prop

def HolZ (z : ℂ → ℕ → ℂ) : Prop := ∀ k, Differentiable ℂ (z · k)

theorem Chain.hol (K : Chain I) {z} (h : HolZ z) (y L) : Differentiable ℂ fun x => K.phi y (z x) L := by
  induction L with
  --> ⊢ Differentiable ℂ fun x => K.phi y (z x) []
  | nil => exact differentiable_const _
  --> A : Ltr;  L : List Ltr;  ih : Differentiable ℂ fun x => K.phi y (z x) L
  --> ⊢ Differentiable ℂ fun x => K.phi y (z x) (A :: L)
  | cons A L ih => exact K.du.hol (h _) (hol_lin _ ih)

theorem Mach.hol (M : Mach C) (K : Chain I) {z z'} (h : HolZ z) (h' : HolZ z') {s s' n t T T' i j Z Z' ρ} :
    Differentiable ℂ fun x => M.amp K s s' n t (z x) (z' x) T T' i j Z Z' ρ := by
  let H (G : ℂ → St C) := ∀ L R, Differentiable ℂ (G · L R)
  have r {z G} (h : HolZ z) (hG : H G) (i j) : H fun x => M.row (z x) i j (G x) := by
    induction j with
    --> ⊢ H fun x => (M.row (z x) i 0) (G x)
    | zero => exact hG
    | succ j ih =>
      --> ih : H fun x => (M.row (z x) i j) (G x)  ⊢ H fun x => (M.row (z x) i (j + 1)) (G x)
      unfold row; split
      --> h✝ : i ≤ j  ⊢ H fun x => (M.step (z x (j + 1)) * M.row (z x) i j) (G x)
      · rintro (_ | ⟨A, L⟩) R
        --> R : Word
        --> ⊢ Differentiable ℂ fun x => (fun x => (M.step (z x (j + 1)) * M.row (z x) i j) (G x)) x [] R
        · exact differentiable_const _
        --> A : Ltr;  L : List Ltr;  R : Word
        --> ⊢ Differentiable ℂ fun x => (fun x => (M.step (z x (j + 1)) * M.row (z x) i j) (G x)) x (A :: L) R
        exact M.toPt.hol (h _) (differentiable_pi.1 (hol_lin M.Ω (differentiable_pi.2 fun B => ih _ _)) A)
      --> h✝ : ¬i ≤ j  ⊢ H fun x => 1 (G x)
      · exact hG
  have e {G} (hG : H G) : H fun x => M.ev n j t (z x) (z' x) T T' i (G x) := by
    induction t generalizing z z' T T' i G with
    --> ⊢ H fun x => (M.ev n j 0 (z x) (z' x) T T' i) (G x)
    | zero => exact r h hG _ _
    --> ih : ∀ {z z' : ℂ → ℕ → ℂ}, HolZ z → HolZ z' → ∀ {T T' : En (C → ℂ)} {i : ℕ} {G : ℂ → St C}, H G → H fun x => (M.ev n j t (z x) (z' x) T T' i) (G x)
    --> ⊢ H fun x => (M.ev n j (t + 1) (z x) (z' x) T T' i) (G x)
    | succ t ih => exact ih h' h fun L R => hol_lin T (r h hG _ _ R L)
  refine .fun_sum fun L _ => .fun_sum fun R _ => (hol_bil _ (hol_bil _ (K.hol ?_ _ _) (K.hol ?_ _ _))
    (e (fun L R => hol_bil _ (K.hol h _ _) (K.hol h' _ _)) L R)).const_mul _ <;> split <;> assumption

end Kag

end
end

section -- K.Pair


/-! The pairing of a state with a rotated one. -/
noncomputable section
namespace Kag
open Finset

def Geo (a : ℂ) (p q : ℝ) : Prop := 0 ≤ p ∧ 0 ≤ q ∧ ‖a‖ ^ 2 ≤ p * q

namespace Geo
variable {a b : ℂ} {p q p' q' : ℝ}

theorem add (h : Geo a p q) (h' : Geo b p' q') : Geo (a + b) (p + p') (q + q') := by
  obtain ⟨_, _, h⟩ := h; obtain ⟨_, _, h'⟩ := h'
  --> left✝³ : 0 ≤ p;  left✝² : 0 ≤ q;  h : ‖a‖ ^ 2 ≤ p * q;  left✝¹ : 0 ≤ p';  left✝ : 0 ≤ q'
  --> h' : ‖b‖ ^ 2 ≤ p' * q'
  refine ⟨by positivity, by positivity, ?_⟩
  --> ⊢ ‖a + b‖ ^ 2 ≤ (p + p') * (q + q')
  have : 2 * ‖a‖ * ‖b‖ ≤ p * q' + p' * q :=
    le_of_sq_le_sq (by grw [mul_pow, mul_pow, h, h']; linarith [sq_nonneg (p * q' - p' * q)]) (by positivity)
  grw [norm_add_le]; /-> ⊢ (‖a‖ + ‖b‖) ^ 2 ≤ (p + p') * (q + q') -/ linarith

theorem mul (h : Geo a p q) (h' : Geo b p' q') : Geo (a * b) (p * p') (q * q') := by
  obtain ⟨_, _, h⟩ := h; obtain ⟨_, _, h'⟩ := h'
  --> left✝³ : 0 ≤ p;  left✝² : 0 ≤ q;  h : ‖a‖ ^ 2 ≤ p * q;  left✝¹ : 0 ≤ p';  left✝ : 0 ≤ q'
  --> h' : ‖b‖ ^ 2 ≤ p' * q'
  exact ⟨by positivity, by positivity, by grw [norm_mul, mul_pow, h, h']; /-> ⊢ p * q * (p' * q') ≤ p * p' * (q * q') -/ linarith⟩

theorem mono (h : Geo a p q) (hp : p ≤ p') (hq : q ≤ q') : Geo a p' q' :=
  ⟨h.1.trans hp, h.2.1.trans hq, h.2.2.trans (mul_le_mul hp hq h.2.1 (h.1.trans hp))⟩

theorem sum {ι} {s : Finset ι} {a p q} (h : ∀ i ∈ s, Geo (a i) (p i) (q i)) : Geo (s.sum a) (s.sum p) (s.sum q) := by
  induction s using Finset.cons_induction with
  --> h : ∀ i ∈ ∅, Geo (a i) (p i) (q i)  ⊢ Geo (∅.sum a) (∅.sum p) (∅.sum q)
  | empty => simp [Geo]
  --> i : ι;  h✝ : i ∉ s;  ih : (∀ i ∈ s, Geo (a i) (p i) (q i)) → Geo (s.sum a) (s.sum p) (s.sum q)
  --> h : ∀ i_1 ∈ cons i s h✝, Geo (a i_1) (p i_1) (q i_1)
  --> ⊢ Geo ((cons i s h✝).sum a) ((cons i s h✝).sum p) ((cons i s h✝).sum q)
  | cons i s _ ih => rw [forall_mem_cons] at h; /-> h : Geo (a i) (p i) (q i) ∧ ∀ x ∈ s, Geo (a x) (p x) (q x) -/ simpa only [sum_cons] using h.1.add (ih h.2)

theorem le (h : Geo a p q) {D} (hD : 0 ≤ D) (H : p * q ≤ D ^ 2) : ‖a‖ ≤ D := le_of_sq_le_sq (h.2.2.trans H) hD

theorem full {v w : ℂ} (h : Geo (a - v * w) (0.0001 * ‖v‖ ^ 2 + 1.03 * p) (0.0001 * ‖w‖ ^ 2 + 1.03 * q)) :
    Geo a (1.03 * (‖v‖ ^ 2 + p)) (1.03 * (‖w‖ ^ 2 + q)) := by
  have := h.add (b := v * w) ⟨sq_nonneg ‖v‖, sq_nonneg ‖w‖, by simp [mul_pow]⟩
  --> this : Geo (a - v * w + v * w) (1e-4 * ‖v‖ ^ 2 + 1.03 * p + ‖v‖ ^ 2) (1e-4 * ‖w‖ ^ 2 + 1.03 * q + ‖w‖ ^ 2)
  rw [sub_add_cancel] at this
  --> this : Geo a (1e-4 * ‖v‖ ^ 2 + 1.03 * p + ‖v‖ ^ 2) (1e-4 * ‖w‖ ^ 2 + 1.03 * q + ‖w‖ ^ 2)
  exact this.mono (by linarith [sq_nonneg ‖v‖]) (by linarith [sq_nonneg ‖w‖])

end Geo

variable {C I : Type} [Fintype C] [Fintype I] {i j n m t : ℕ} {z z' : ℕ → ℂ} {G G' : St C} {D p : ℝ}

def Sgn (s : Ltr → ℝ) : Prop := s 0 = 1 ∧ ∀ A, |s A| = 1

theorem Sgn.abs {s} (h : Sgn s) (L) : |wp s L| = 1 := by induction L <;> simp [*, h.2]

structure Pair (M : Mach C) where
  R : Bil C ℂ
  s : Ltr → ℝ
  s' : Ltr → ℝ
  hs : Sgn s
  hs' : Sgn s'
  bd : ∀ x y, Geo (R x y - dotc M.f x * dotc M.f y) (0.0001 * ‖dotc M.f x‖ ^ 2 + 1.03 * sqc M.L x)
    (0.0001 * ‖dotc M.f y‖ ^ 2 + 1.03 * sqc M.L y)
  sym : ∀ x y, ∑ A, s A * R (x A) (M.Ω y A) = ∑ A, s' A * R (M.Ω x A) (y A)

namespace Mach
variable (M : Mach C)

abbrev Co (i j G) := InCone (M.v i j G) (M.X i j G)
abbrev Sm (i j G) := Sml (M.v i j G) (M.X i j G)

theorem sm_iff : M.Sm i j G D ↔ 0 ≤ D ∧ M.tot i j G ≤ D ^ 2 := by simp [Sml, X]

theorem co_steps (h : ‖M.v i (j + m) G - 1‖ ≤ 0.002 ∧ M.X i (j + m) G ≤ 0.219) (hm : m ≤ 8) :
    M.Co (i + m) j ((M.step 1 ^ m) G) := by
  suffices ‖M.v (i + m) j ((M.step 1 ^ m) G) - 1‖ + 0.004 * M.X (i + m) j ((M.step 1 ^ m) G) ≤ 0.003 + 0.0002 * m ∧
      M.X (i + m) j ((M.step 1 ^ m) G) ≤ 0.219 + 0.0001 * m by
    --> this : ‖M.v (i + m) j ((M.step 1 ^ m) G) - 1‖ + 4e-3 * M.X (i + m) j ((M.step 1 ^ m) G) ≤ 3e-3 + 2e-4 * ↑m ∧ M.X (i + m) j ((M.step 1 ^ m) G) ≤ 0.219 + 1e-4 * ↑m
    have hm : (m : ℝ) ≤ 8 := mod_cast hm
    constructor <;> linarith [M.X_nonneg (i + m) j ((M.step 1 ^ m) G)]
  induction m generalizing j with
  --> h : ‖M.v i (j + 0) G - 1‖ ≤ 2e-3 ∧ M.X i (j + 0) G ≤ 0.219;  hm : 0 ≤ 8
  --> ⊢ ‖M.v (i + 0) j ((M.step 1 ^ 0) G) - 1‖ + 4e-3 * M.X (i + 0) j ((M.step 1 ^ 0) G) ≤ 3e-3 + 2e-4 * ↑0 ∧ M.X (i + 0) j ((M.step 1 ^ 0) G) ≤ 0.219 + 1e-4 * ↑0
  | zero => simp at h ⊢; /-> h : ‖M.v i j G - 1‖ ≤ 2e-3 ∧ M.X i j G ≤ 0.219  ⊢ ‖M.v i j G - 1‖ + 4e-3 * M.X i j G ≤ 3e-3 ∧ M.X i j G ≤ 0.219 -/ exact ⟨by linarith, h.2⟩
  | succ m ih =>
    --> ih : ∀ {j : ℕ}, ‖M.v i (j + m) G - 1‖ ≤ 2e-3 ∧ M.X i (j + m) G ≤ 0.219 → m ≤ 8 → ‖M.v (i + m) j ((M.step 1 ^ m) G) - 1‖ + 4e-3 * M.X (i + m) j ((M.step 1 ^ m) G) ≤ 3e-3 + 2e-4 * ↑m ∧ M.X (i + m) j ((M.step 1 ^ m) G) ≤ 0.219 + 1e-4 * ↑m
    --> h : ‖M.v i (j + (m + 1)) G - 1‖ ≤ 2e-3 ∧ M.X i (j + (m + 1)) G ≤ 0.219;  hm : m + 1 ≤ 8
    --> ⊢ ‖M.v (i + (m + 1)) j ((M.step 1 ^ (m + 1)) G) - 1‖ + 4e-3 * M.X (i + (m + 1)) j ((M.step 1 ^ (m + 1)) G) ≤ 3e-3 + 2e-4 * ↑(m + 1) ∧ M.X (i + (m + 1)) j ((M.step 1 ^ (m + 1)) G) ≤ 0.219 + 1e-4 * ↑(m + 1)
    obtain ⟨a, b⟩ := ih (j := j + 1) (by rwa [add_right_comm]) (by omega)
    --> a : ‖M.v (i + m) (j + 1) ((M.step 1 ^ m) G) - 1‖ + 4e-3 * M.X (i + m) (j + 1) ((M.step 1 ^ m) G) ≤ 3e-3 + 2e-4 * ↑m
    --> b : M.X (i + m) (j + 1) ((M.step 1 ^ m) G) ≤ 0.219 + 1e-4 * ↑m
    rw [pow_succ', Module.End.mul_apply, ← add_assoc]
    --> ⊢ ‖M.v (i + m + 1) j ((M.step 1) ((M.step 1 ^ m) G)) - 1‖ + 4e-3 * M.X (i + m + 1) j ((M.step 1) ((M.step 1 ^ m) G)) ≤ 3e-3 + 2e-4 * ↑(m + 1) ∧ M.X (i + m + 1) j ((M.step 1) ((M.step 1 ^ m) G)) ≤ 0.219 + 1e-4 * ↑(m + 1)
    generalize (M.step 1 ^ m) G = G at *
    --> h : ‖M.v i (j + (m + 1)) G✝ - 1‖ ≤ 2e-3 ∧ M.X i (j + (m + 1)) G✝ ≤ 0.219
    --> ih : ∀ {j : ℕ}, ‖M.v i (j + m) G✝ - 1‖ ≤ 2e-3 ∧ M.X i (j + m) G✝ ≤ 0.219 → m ≤ 8 → ‖M.v (i + m) j G - 1‖ + 4e-3 * M.X (i + m) j G ≤ 3e-3 + 2e-4 * ↑m ∧ M.X (i + m) j G ≤ 0.219 + 1e-4 * ↑m
    --> a : ‖M.v (i + m) (j + 1) G - 1‖ + 4e-3 * M.X (i + m) (j + 1) G ≤ 3e-3 + 2e-4 * ↑m
    --> b : M.X (i + m) (j + 1) G ≤ 0.219 + 1e-4 * ↑m
    --> ⊢ ‖M.v (i + m + 1) j ((M.step 1) G) - 1‖ + 4e-3 * M.X (i + m + 1) j ((M.step 1) G) ≤ 3e-3 + 2e-4 * ↑(m + 1) ∧ M.X (i + m + 1) j ((M.step 1) G) ≤ 0.219 + 1e-4 * ↑(m + 1)
    have c := M.X_step (z := 1) (by norm_num) (i + m) j G
    --> c : M.X (i + m + 1) j ((M.step 1) G) + 444444 * ‖M.v (i + m + 1) j ((M.step 1) G) - M.v (i + m) (j + 1) G‖ ^ 2 ≤ 1.00000451 * M.X (i + m) (j + 1) G + 225e-8 * ‖M.v (i + m) (j + 1) G‖ ^ 2
    have : (m : ℝ) ≤ 7 := mod_cast (by omega)
    have := M.X_nonneg (i + m) (j + 1) G
    --> this : 0 ≤ M.X (i + m) (j + 1) G
    grw [(InCone.le (X := 0) (v := M.v (i + m) (j + 1) G) ⟨by linarith, by norm_num⟩).2] at c
    --> c : … ≤ 1.00000451 * M.X (i + m) (j + 1) G + 225e-8 * 1.005 ^ 2
    have s := sq_nonneg (‖M.v (i + m + 1) j (M.step 1 G) - M.v (i + m) (j + 1) G‖ - 0.00028)
    --> s : 0 ≤ (‖M.v (i + m + 1) j ((M.step 1) G) - M.v (i + m) (j + 1) G‖ - 28e-5) ^ 2
    push_cast
    --> ⊢ … ≤ 3e-3 + 2e-4 * (↑m + 1) ∧ M.X (i + m + 1) j ((M.step 1) G) ≤ 0.219 + 1e-4 * (↑m + 1)
    constructor <;> linarith [M.X_nonneg (i + m + 1) j (M.step 1 G),
      norm_sub_le_norm_sub_add_norm_sub (M.v (i + m + 1) j (M.step 1 G)) (M.v (i + m) (j + 1) G) 1,
      sq_nonneg ‖M.v (i + m + 1) j (M.step 1 G) - M.v (i + m) (j + 1) G‖]

theorem tot_row (hz : Fug z) (hn : n ≤ 14001) (h : i ≤ j) (hj : j ≤ n) (G) :
    M.tot j (n - j) (M.row z i j G) ≤ (1 + 0.000005 * j) * M.tot i (n - i) G := by
  have p : 0 ≤ M.tot i (n - i) G := (sq_nonneg _).trans (sub_nonneg.1 (M.X_nonneg _ _ G))
  induction j, h using Nat.le_induction with
  --> hj : i ≤ n  ⊢ M.tot i (n - i) ((M.row z i i) G) ≤ (1 + 5e-6 * ↑i) * M.tot i (n - i) G
  | base => rw [row_self]; /-> ⊢ M.tot i (n - i) G ≤ (1 + 5e-6 * ↑i) * M.tot i (n - i) G -/ exact le_mul_of_one_le_left p (by norm_num)
  | succ j h ih =>
    --> ih : j ≤ n → M.tot j (n - j) ((M.row z i j) G) ≤ (1 + 5e-6 * ↑j) * M.tot i (n - i) G;  hj : j + 1 ≤ n
    --> ⊢ M.tot (j + 1) (n - (j + 1)) ((M.row z i (j + 1)) G) ≤ (1 + 5e-6 * ↑(j + 1)) * M.tot i (n - i) G
    have ih := ih (by omega)
    --> ih : M.tot j (n - j) ((M.row z i j) G) ≤ (1 + 5e-6 * ↑j) * M.tot i (n - i) G
    rw [M.row_succ h]
    --> ⊢ M.tot (j + 1) (n - (j + 1)) ((M.step (z (j + 1))) ((M.row z i j) G)) ≤ …
    generalize M.row z i j G = G' at *
    --> G' : St C;  ih✝ : j ≤ n → M.tot j (n - j) G' ≤ (1 + 5e-6 * ↑j) * M.tot i (n - i) G
    --> ih : M.tot j (n - j) G' ≤ (1 + 5e-6 * ↑j) * M.tot i (n - i) G
    --> ⊢ M.tot (j + 1) (n - (j + 1)) ((M.step (z (j + 1))) G') ≤ (1 + 5e-6 * ↑(j + 1)) * M.tot i (n - i) G
    have a := M.X_step (hz (j + 1)) j (n - (j + 1)) G'
    --> a : M.X (j + 1) (n - (j + 1)) ((M.step (z (j + 1))) G') + 444444 * ‖M.v (j + 1) (n - (j + 1)) ((M.step (z (j + 1))) G') - M.v j (n - (j + 1) + 1) G'‖ ^ 2 ≤ 1.00000451 * M.X j (n - (j + 1) + 1) G' + 225e-8 * ‖M.v j (n - (j + 1) + 1) G'‖ ^ 2
    rw [show n - (j + 1) + 1 = n - j by omega, X, X] at a
    --> a : M.tot (j + 1) (n - (j + 1)) ((M.step (z (j + 1))) G') - ‖…‖ ^ 2 + 444444 * ‖M.v (j + 1) (n - (j + 1)) ((M.step (z (j + 1))) G') - M.v j (n - j) G'‖ ^ 2 ≤ 1.00000451 * (M.tot j (n - j) G' - ‖M.v j (n - j) G'‖ ^ 2) + 225e-8 * ‖M.v j (n - j) G'‖ ^ 2
    push_cast
    --> ⊢ M.tot (j + 1) (n - (j + 1)) ((M.step (z (j + 1))) G') ≤ (1 + 5e-6 * (↑j + 1)) * M.tot i (n - i) G
    linarith [mul_le_mul_of_nonneg_left (show (j : ℝ) ≤ 14000 from mod_cast (by omega)) p,
      (nsq_sub (M.v (j + 1) (n - (j + 1)) (M.step (z (j + 1)) G')) (M.v j (n - j) G')
        (p := 1.00000226) (q := 444444) (by norm_num) (by norm_num)).1]

theorem tot_turn (n G) : M.tot 0 n (turn M.T G) ≤ 1.012 * M.tot n 0 G := by
  have a := M.X_turn n G; have b := M.X_nonneg n 0 G
  --> a : M.X 0 n ((turn M.T) G) + 160 * ‖M.v 0 n ((turn M.T) G) - M.v n 0 G‖ ^ 2 ≤ 0.752 * M.X n 0 G + 48e-4 * ‖M.v n 0 G‖ ^ 2
  --> b : 0 ≤ M.X n 0 G
  unfold X at a b
  --> a : M.tot 0 n ((turn M.T) G) - ‖M.v 0 n ((turn M.T) G)‖ ^ 2 + … ≤ 0.752 * (M.tot n 0 G - ‖M.v n 0 G‖ ^ 2) + 48e-4 * ‖M.v n 0 G‖ ^ 2
  --> b : 0 ≤ M.tot n 0 G - ‖M.v n 0 G‖ ^ 2
  linarith [sq_nonneg ‖M.v n 0 G‖,
    (nsq_sub (M.v 0 n (turn M.T G)) (M.v n 0 G) (p := 1.0063) (q := 160) (by norm_num) (by norm_num)).1]

theorem row_one (h : ∀ k, i < k → k ≤ i + m → z k = 1) (G) : M.row z i (i + m) G = (M.step 1 ^ m) G := by
  induction m with
  --> h : ∀ (k : ℕ), i < k → k ≤ i + 0 → z k = 1  ⊢ (M.row z i (i + 0)) G = (M.step 1 ^ 0) G
  | zero => simp
  --> ih : (∀ (k : ℕ), i < k → k ≤ i + m → z k = 1) → (M.row z i (i + m)) G = (M.step 1 ^ m) G
  --> h : ∀ (k : ℕ), i < k → k ≤ i + (m + 1) → z k = 1
  --> ⊢ (M.row z i (i + (m + 1))) G = (M.step 1 ^ (m + 1)) G
  | succ m ih => rw [← add_assoc, M.row_succ (by omega), ih (by grind), h _ (by omega) (by omega), pow_succ']; /-> ⊢ (M.step 1) ((M.step 1 ^ m) G) = (M.step 1 * M.step 1 ^ m) G -/ rfl

theorem ev_row {T T'} (h : i ≤ m) (h' : m ≤ n) (hj : t = 0 → m ≤ j) (G) :
    M.ev n j t z z' T T' m (M.row z i m G) = M.ev n j t z z' T T' i G := by
  cases t <;> simp [ev, M.row_row h, *]

theorem row_ev {T T'} (h : j ≤ m) (hj : t = 0 → i ≤ j) (G) :
    M.row (if Even t then z else z') j m (M.ev n j t z z' T T' i G) = M.ev n m t z z' T T' i G := by
  induction t generalizing z z' T T' i G with
  --> hj : 0 = 0 → i ≤ j
  --> ⊢ (M.row (if Even 0 then z else z') j m) ((M.ev n j 0 z z' T T' i) G) = (M.ev n m 0 z z' T T' i) G
  | zero => exact M.row_row (hj rfl) h G
  --> ih : ∀ {i : ℕ} {z z' : ℕ → ℂ} {T T' : En (C → ℂ)}, (t = 0 → i ≤ j) → ∀ (G : St C), (M.row (if Even t then z else z') j m) ((M.ev n j t z z' T T' i) G) = (M.ev n m t z z' T T' i) G
  --> hj : t + 1 = 0 → i ≤ j
  --> ⊢ (M.row (if Even (t + 1) then z else z') j m) ((M.ev n j (t + 1) z z' T T' i) G) = (M.ev n m (t + 1) z z' T T' i) G
  | succ t ih => simp only [Nat.even_add_one, ite_not]; /-> ⊢ (M.row (if Even t then z' else z) j m) ((M.ev n j (t + 1) z z' T T' i) G) = (M.ev n m (t + 1) z z' T T' i) G -/ exact ih (by simp) _

end Mach

namespace Pair
variable {M : Mach C} (B : Pair M)

def flip : Pair M where
  R := B.R.flip
  s := B.s'
  s' := B.s
  hs := B.hs'
  hs' := B.hs
  bd x y := have h := B.bd y x; ⟨h.2.1, h.1, by simpa [mul_comm] using h.2.2⟩
  sym x y := (B.sym y x).symm

def pr (i j : ℕ) (G' G : St C) : ℂ := fin B.s B.s' B.R i j (fun L R => G' R L) G

theorem pr_step : B.pr (i + m) j G' ((M.step 1 ^ m) G) = B.pr i (j + m) ((M.step 1 ^ m) G') G := by
  induction m generalizing j G' with
  --> ⊢ B.pr (i + 0) j G' ((M.step 1 ^ 0) G) = B.pr i (j + 0) ((M.step 1 ^ 0) G') G
  | zero => rfl
  | succ m ih =>
    --> ih : ∀ {j : ℕ} {G' : St C}, B.pr (i + m) j G' ((M.step 1 ^ m) G) = B.pr i (j + m) ((M.step 1 ^ m) G') G
    --> ⊢ B.pr (i + (m + 1)) j G' ((M.step 1 ^ (m + 1)) G) = B.pr i (j + (m + 1)) ((M.step 1 ^ (m + 1)) G') G
    rw [pow_succ', ← add_assoc, Module.End.mul_apply, ← pow_succ', pow_succ, Module.End.mul_apply,
      ← add_assoc, add_right_comm j, ← ih]
    --> ⊢ B.pr (i + m + 1) j G' ((M.step 1) ((M.step 1 ^ m) G)) = B.pr (i + m) (j + 1) ((M.step 1) G') ((M.step 1 ^ m) G)
    generalize (M.step 1 ^ m) G = G
    --> ih : ∀ {j : ℕ} {G' : St C}, B.pr (i + m) j G' ((M.step 1 ^ m) G✝) = B.pr i (j + m) ((M.step 1 ^ m) G') G✝
    --> ⊢ B.pr (i + m + 1) j G' ((M.step 1) G) = B.pr (i + m) (j + 1) ((M.step 1) G') G
    trans ∑ L ∈ words (i + m), ∑ R ∈ words j, wp B.s L * wp B.s' R *
      ∑ A, B.s A * B.R (G' R (A :: L)) (M.Ω (fun A => G L (A :: R)) A) <;> [skip; simp only [B.sym]] <;>
    sumeq [pr, fin, sum_words_succ, wp_cons, Mach.step_cons, Pt.fug_one, Complex.ofReal_mul]

theorem pr_geo (i j G' G) : Geo (B.pr i j G' G - M.v j i G' * M.v i j G)
    (0.0001 * ‖M.v j i G'‖ ^ 2 + 1.03 * M.X j i G') (0.0001 * ‖M.v i j G‖ ^ 2 + 1.03 * M.X i j G) := by
  have this (L R : Word) : Geo (wp B.s L * wp B.s' R * B.R (G' R L) (G L R) - if L = zs i ∧ R = zs j then M.v j i G' * M.v i j G else 0)
      (wp om R / wp om L * (1.03 * M.n (G' R L)) - if L = zs i ∧ R = zs j then 1.0299 * ‖M.v j i G'‖ ^ 2 else 0)
      (wp om L / wp om R * (1.03 * M.n (G L R)) - if L = zs i ∧ R = zs j then 1.0299 * ‖M.v i j G‖ ^ 2 else 0) := by
    split_ifs with h
    --> h : L = zs i ∧ R = zs j
    --> ⊢ Geo (… - M.v j i G' * M.v i j G) (… - 1.0299 * ‖M.v j i G'‖ ^ 2) (… - 1.0299 * ‖M.v i j G‖ ^ 2)
    · convert B.bd (G' R L) (G L R) using 1 <;> simp [h, wp, B.hs.1, B.hs'.1, Mach.v, Pt.n] <;> ring
    --> h : ¬(L = zs i ∧ R = zs j)  ⊢ Geo (… - 0) (… - 0) (… - 0)
    · have := wp_pos L; have := wp_pos R
      --> this✝ : 0 < wp om L;  this : 0 < wp om R
      simp only [sub_zero]
      --> ⊢ Geo (↑(wp B.s L) * ↑(wp B.s' R) * (B.R (G' R L)) (G L R)) (wp om R / wp om L * (1.03 * M.n (G' R L))) (wp om L / wp om R * (1.03 * M.n (G L R)))
      refine .mul ⟨by positivity, by positivity, ?_⟩ (B.bd _ _).full
      --> ⊢ ‖↑(wp B.s L) * ↑(wp B.s' R)‖ ^ 2 ≤ wp om R / wp om L * (wp om L / wp om R)
      simp [B.hs.abs, B.hs'.abs, (wp_pos _).ne']
  convert Geo.sum (s := words i) fun L _ => Geo.sum (s := words j) fun R _ => this L R using 1 <;>
    sdelta [pr, fin, Mach.X, Mach.tot, wsum, mem_words, List.length_replicate] <;> sumeq

theorem pr_sml (h' : M.Sm j i G' D) (h : M.Sm i j G p) : ‖B.pr i j G' G‖ ≤ 1.03 * D * p := by
  have := h.1; have := h'.1
  --> this✝ : 0 ≤ p;  this : 0 ≤ D
  exact ((B.pr_geo i j G' G).full.mono (p' := 1.03 * D ^ 2) (q' := 1.03 * p ^ 2) (by grw [h'.2]) (by grw [h.2])).le
    (by positivity) (by linarith)

theorem pr_cone (h : M.Co j i G') (h0 : 0 ≤ p) (hp : M.X i j G ≤ p ^ 2) :
    ‖B.pr i j G' G - M.v i j G‖ ≤ 0.01 * ‖M.v i j G‖ + 0.485 * p := by
  have := M.X_nonneg i j G
  --> this : 0 ≤ M.X i j G
  have a := (B.pr_geo i j G' G).le (D := 0.005 * ‖M.v i j G‖ + 0.485 * p) (by positivity) (by
    --> ⊢ (1e-4 * ‖M.v j i G'‖ ^ 2 + 1.03 * M.X j i G') * (1e-4 * ‖M.v i j G‖ ^ 2 + 1.03 * M.X i j G) ≤ (5e-3 * ‖M.v i j G‖ + 0.485 * p) ^ 2
    grw [h.le.2, h.2, hp]; /-> ⊢ (1e-4 * 1.005 ^ 2 + 1.03 * 0.22) * (1e-4 * ‖M.v i j G‖ ^ 2 + 1.03 * p ^ 2) ≤ … -/ nlinarith [mul_nonneg h0 (norm_nonneg (M.v i j G))])
  --> a : ‖B.pr i j G' G - M.v j i G' * M.v i j G‖ ≤ 5e-3 * ‖M.v i j G‖ + 0.485 * p
  grw [norm_sub_le_norm_sub_add_norm_sub _ (M.v j i G' * M.v i j G), a, ← sub_one_mul, norm_mul, h.1]
  --> ⊢ 5e-3 * ‖M.v i j G‖ + 0.485 * p + 5e-3 * ‖M.v i j G‖ ≤ 1e-2 * ‖M.v i j G‖ + 0.485 * p
  linarith

theorem braCone (h : M.Co j i G') (F : En (St C)) : BraCone (M.v i j ∘ F) (B.pr i j G' ∘ F) (M.X i j ∘ F) :=
  ⟨fun x y z => by simp [pr, fin]; sumeq, fun _ _ a b => (B.pr_cone h a b).trans (by dsimp; /-> ⊢ 1e-2 * ‖M.v i j (F x✝¹)‖ + 0.485 * x✝ ≤ 5e-2 * ‖M.v i j (F x✝¹)‖ + 0.49 * x✝ -/ gcongr <;> norm_num)⟩

theorem bra2 (h : M.Co j i G') (F : En (St C)) : Dom.Bra2 (M.v i j ∘ F) (B.pr i j G' ∘ F) (M.X i j ∘ F) :=
  ⟨(B.braCone h F).1, fun _ _ a b => B.pr_cone h a b⟩

theorem braTurn (h : M.Co n 0 G') (F : En (St C)) :
    BraCone (M.v n 0 ∘ F) (B.pr 0 n G' ∘ ⇑(turn M.T * F)) (M.X n 0 ∘ F) := by
  refine ⟨(B.braCone h _).1, fun G p h0 hp => ?_⟩
  --> G : St C;  p : ℝ;  h0 : 0 ≤ p;  hp : (M.X n 0 ∘ ⇑F) G ≤ p ^ 2
  --> ⊢ ‖(B.pr 0 n G' ∘ ⇑(turn M.T * F)) G - (M.v n 0 ∘ ⇑F) G‖ ≤ 5e-2 * ‖(M.v n 0 ∘ ⇑F) G‖ + 0.49 * p
  dsimp at hp ⊢; generalize F G = G at *
  --> hp : M.X n 0 G ≤ p ^ 2  ⊢ ‖B.pr 0 n G' ((turn M.T) G) - M.v n 0 G‖ ≤ 5e-2 * ‖M.v n 0 G‖ + 0.49 * p
  have a := M.X_turn n G
  --> a : M.X 0 n ((turn M.T) G) + 160 * ‖M.v 0 n ((turn M.T) G) - M.v n 0 G‖ ^ 2 ≤ 0.752 * M.X n 0 G + 48e-4 * ‖M.v n 0 G‖ ^ 2
  have s := Real.sq_sqrt (M.X_nonneg 0 n (turn M.T G))
  --> s : √(M.X 0 n ((turn M.T) G)) ^ 2 = M.X 0 n ((turn M.T) G)
  grw [norm_sub_le_norm_sub_add_norm_sub _ (M.v 0 n (turn M.T G)), B.pr_cone h (by positivity) s.ge,
    norm_le_insert' (M.v 0 n _) (M.v n 0 G)]
  --> ⊢ 1e-2 * (‖M.v n 0 G‖ + ‖M.v 0 n ((turn M.T) G) - M.v n 0 G‖) + 0.485 * √(M.X 0 n ((turn M.T) G)) + ‖M.v 0 n ((turn M.T) G) - M.v n 0 G‖ ≤ 5e-2 * ‖M.v n 0 G‖ + 0.49 * p
  generalize √_ = x at *; generalize ‖_ - M.v n 0 G‖ = d at *
  --> x : ℝ;  s : x ^ 2 = M.X 0 n ((turn M.T) G);  d : ℝ
  --> a : M.X 0 n ((turn M.T) G) + 160 * d ^ 2 ≤ 0.752 * M.X n 0 G + 48e-4 * ‖M.v n 0 G‖ ^ 2
  --> ⊢ 1e-2 * (‖M.v n 0 G‖ + d) + 0.485 * x + d ≤ 5e-2 * ‖M.v n 0 G‖ + 0.49 * p
  have : 0.485 * x + 1.01 * d ≤ 0.04 * ‖M.v n 0 G‖ + 0.49 * p := le_of_sq_le_sq (by
    --> ⊢ (0.485 * x + 1.01 * d) ^ 2 ≤ (4e-2 * ‖M.v n 0 G‖ + 0.49 * p) ^ 2
    linarith [sq_nonneg (x - 77 * d), sq_nonneg x, sq_nonneg d, sq_nonneg p, sq_nonneg ‖M.v n 0 G‖,
      mul_nonneg h0 (norm_nonneg (M.v n 0 G))]) (by positivity)
  linarith

end Pair
end Kag

end
end

section -- K.Chain



/-! A Lyapunov function for a matrix product state with fugacities. -/
noncomputable section
namespace Kag
open Finset Mach

variable {I : Type} [Fintype I]

structure Lya (I : Type) [Fintype I] where
  e : I → ℝ
  f : I → ℝ
  E : Ltr → I → I → ℝ
  ρ : Ltr → ℝ
  σ : ℝ
  hf : dotr f e = 1
  hρ : ∀ A, om A < ρ A
  hσ : 0 < σ

namespace Lya
variable (L : Lya I) {V W : (I → ℝ) → ℝ} {z : ℕ → ℂ} {y : I → ℂ} {K : ℝ}

def pi (x : I → ℝ) : I → ℝ := x - dotr L.f x • L.e
def vac (Q : (I → ℝ) → ℝ) (x : I → ℝ) : ℝ := dotr L.f x ^ 2 + 1.0343 * Q (L.pi x)
def adv (V : (I → ℝ) → ℝ) (x : I → ℝ) : ℝ := ∑ A, L.ρ A * V (mv (L.E A) x) + L.σ * nn x
def seq : ℕ → (I → ℝ) → ℝ
  | 0 => L.vac (L.adv fun _ => 0)
  | n + 1 => L.vac (L.adv (seq n))

theorem ρ0 (A) : 0 ≤ L.ρ A := (om_pos A).le.trans (L.hρ A).le
theorem isL_pi : IsL L.pi := fun _ _ _ => by simp [pi]; /-> ⊢ x✝² + x✝ • x✝¹ - (dotr L.f x✝² + x✝ * dotr L.f x✝¹) • L.e = x✝² - dotr L.f x✝² • L.e + x✝ • (x✝¹ - dotr L.f x✝¹ • L.e) -/ module
@[simp] theorem f_pi (x) : dotr L.f (L.pi x) = 0 := by simp [pi, L.hf]
theorem quad_vac (h : Quad V) : Quad (L.vac V) := (quad_dot _).add ((h.comp L.isL_pi).mul (by norm_num))
theorem quad_adv (h : Quad V) : Quad (L.adv V) :=
  .add (.sum fun A => (h.comp (isL_mv _)).mul (L.ρ0 A)) (quad_nn.mul L.hσ.le)
theorem quad_seq : ∀ n, Quad (L.seq n)
  | 0 => L.quad_vac (L.quad_adv .zero)
  | n + 1 => L.quad_vac (L.quad_adv (quad_seq n))

theorem vac_mono (h : V ≤ W) : L.vac V ≤ L.vac W := fun x => by unfold vac; /-> ⊢ dotr L.f x ^ 2 + 1.0343 * V (L.pi x) ≤ dotr L.f x ^ 2 + 1.0343 * W (L.pi x) -/ grw [h _]
theorem adv_mono (h : V ≤ W) : L.adv V ≤ L.adv W := fun x => by unfold adv; gcongr; /-> A : Ltr;  a✝ : A ∈ univ  ⊢ 0 ≤ L.ρ A -/ exacts [L.ρ0 _, h _]
theorem seq_mono : Monotone L.seq := monotone_nat_of_le_succ fun n => by
  --> ⊢ L.seq n ≤ L.seq (n + 1)
  induction n <;> refine L.vac_mono (L.adv_mono ?_)
  --> ⊢ (fun x => 0) ≤ L.seq 0
  exacts [(L.quad_seq 0).pos, ‹_›]

theorem le_seq (n x) : dotr L.f x ^ 2 + 1.0343 * (L.σ * nn (L.pi x)) ≤ L.seq n x :=
  le_of_eq_of_le (by simp [seq, vac, adv]) (L.seq_mono n.zero_le x)

def ch : Chain I := ⟨⟨L.e, L.f, 0, L.hf, by simp [dotr]⟩, fun A => mvc (tp (L.E A))⟩

def src (A : Ltr) : I → ℝ := mv (L.E A) L.e - (if A = 0 then 1 else 0 : ℝ) • L.e

structure OK : Prop where
  src : ∃ μ : Ltr → ℝ, (∀ A, 1 ≤ (L.ρ A / om A - 1) * (μ A - 1)) ∧ ∀ n, ∑ A, om A * μ A * L.seq n (L.src A) ≤ 1.23e-5
  res : ∃ l : ℝ, nn (mv (tp (L.E 0)) L.f - l • L.f) ≤ 4e-16 * L.σ
  eig : (dotr (mv (tp (L.E 0)) L.f) L.e - 1) ^ 2 ≤ 4e-16
  e : L.σ * nn L.e ≤ 1

theorem phi_dot (A W x) : L.ch.phi y z (A :: W) ⬝ᵥ x = L.ch.phi y z W ⬝ᵥ mvc (L.E A) (L.ch.fug (z (W.length + 1)) x) := by
  rw [Chain.phi]; generalize L.ch.phi y z W = y
  --> ⊢ L.ch.du.fug (z (W.length + 1)) ((L.ch.E A) y) ⬝ᵥ x = y ⬝ᵥ (mvc (L.E A)) (L.ch.fug (z (W.length + 1)) x)
  sumeq [Pt.fug, Pt.du, ch, dotProduct, mvc_apply, dotc, tp, cv, Pi.add_apply, Pi.smul_apply, smul_eq_mul]

def pic (x : I → ℂ) : I → ℂ := x - dotc L.f x • cv L.e
theorem rp_pic (x) : rp (L.pic x) = L.pi (rp x) := by ext; /-> x✝ : I  ⊢ rp (L.pic x) x✝ = L.pi (rp x) x✝ -/ simp [pic, pi, rp, cv, dotc_re]
theorem ip_pic (x) : ip (L.pic x) = L.pi (ip x) := by ext; /-> x✝ : I  ⊢ ip (L.pic x) x✝ = L.pi (ip x) x✝ -/ simp [pic, pi, ip, cv, dotc_im]
theorem fug_eq (z x) : L.ch.fug z x = z • L.pic x + dotc L.f x • cv L.e := by simp [Pt.fug, pic, ch]; /-> ⊢ z • x + ((1 - z) * dotc L.f x) • cv L.e = z • (x - dotc L.f x • cv L.e) + dotc L.f x • cv L.e -/ module

theorem le_cx (n x) : ‖dotc L.f x‖ ^ 2 + 1.0343 * (L.σ * cx nn (L.pic x)) ≤ cx (L.seq n) x := by
  cplx [cx, dotc_re, dotc_im, rp_pic, ip_pic] L.le_seq n (rp x), L.le_seq n (ip x)

theorem le_cx' (n x) : ‖dotc L.f x‖ ^ 2 ≤ cx (L.seq n) x := by
  linarith [L.le_cx n x, mul_nonneg L.hσ.le (quad_nn.cpos (L.pic x))]

def Start (y : I → ℂ) (K : ℝ) : Prop := 0 ≤ K ∧ ∀ x, ‖y ⬝ᵥ x‖ ^ 2 ≤ K * cx (L.seq 0) x

theorem start_f : L.Start (cv L.f) 1 := ⟨zero_le_one, fun x => (L.le_cx' 0 x).trans (by simp)⟩

namespace OK
variable {L} (H : L.OK)
include H

theorem start [DecidableEq I] (i) : L.Start (Pi.single i 1) (2 / L.σ) := by
  have s := L.hσ
  --> s : 0 < L.σ
  have h (x : I → ℝ) : x i ^ 2 ≤ 2 / L.σ * L.seq 0 x := by
    have := quad_nn.cvx (L.pi x) (dotr L.f x • L.e) (p := 2) (q := 2) (by norm_num) (by norm_num)
    --> this : nn (L.pi x + dotr L.f x • L.e) ≤ 2 * nn (L.pi x) + 2 * nn (dotr L.f x • L.e)
    rw [quad_nn.smul, show L.pi x + _ = x from sub_add_cancel _ _] at this
    --> this : nn x ≤ 2 * nn (L.pi x) + 2 * (dotr L.f x ^ 2 * nn L.e)
    grw [single_le_sum (fun i _ => sq_nonneg (x i)) (mem_univ i), ← nn, this, div_mul_eq_mul_div, le_div_iff₀ s]
    --> ⊢ (2 * nn (L.pi x) + 2 * (dotr L.f x ^ 2 * nn L.e)) * L.σ ≤ 2 * L.seq 0 x
    linarith [L.le_seq 0 x, mul_nonneg s.le (nn_nonneg (L.pi x)), mul_le_mul_of_nonneg_left H.e (sq_nonneg (dotr L.f x))]
  refine ⟨by positivity, fun x => ?_⟩
  --> x : I → ℂ  ⊢ ‖Pi.single i 1 ⬝ᵥ x‖ ^ 2 ≤ 2 / L.σ * cx (L.seq 0) x
  rw [single_dotProduct, one_mul, nsq, cx, mul_add]
  --> ⊢ (x i).re ^ 2 + (x i).im ^ 2 ≤ 2 / L.σ * L.seq 0 (rp x) + 2 / L.σ * L.seq 0 (ip x)
  exact add_le_add (h (rp x)) (h (ip x))

theorem leak {z : ℂ} (hz : ‖z‖ ≤ 1.017) (n x) :
    Geo (dotc L.f (mvc (L.E 0) (L.ch.fug z x)) - dotc L.f x) 8e-16 (cx (L.seq n) x) := by
  obtain ⟨l, h⟩ := H.res
  --> l : ℝ;  h : nn (mv (tp (L.E 0)) L.f - l • L.f) ≤ 4e-16 * L.σ
  have e := H.eig
  --> e : (dotr (mv (tp (L.E 0)) L.f) L.e - 1) ^ 2 ≤ 4e-16
  rw [show dotc L.f (mvc (L.E 0) (L.ch.fug z x)) = dotc (mv (tp (L.E 0)) L.f) (L.ch.fug z x) by
    sumeq [dotc, mvc_apply, mv, dotr, tp, Complex.ofReal_sum, Complex.ofReal_mul]]
  --> ⊢ Geo (dotc (mv (tp (L.E 0)) L.f) (L.ch.fug z x) - dotc L.f x) 8e-16 (cx (L.seq n) x)
  generalize mv _ L.f = r at *
  --> r : I → ℝ;  h : nn (r - l • L.f) ≤ 4e-16 * L.σ;  e : (dotr r L.e - 1) ^ 2 ≤ 4e-16
  --> ⊢ Geo (dotc r (L.ch.fug z x) - dotc L.f x) 8e-16 (cx (L.seq n) x)
  have a (x) : dotr r (L.pi x) ^ 2 ≤ 4e-16 * L.σ * nn (L.pi x) := by
    have := nn_nonneg (L.pi x)
    --> this : 0 ≤ nn (L.pi x)
    grw [← h, ← dotr_sq, dotr_comm (_ - _)]; rw [dotr_sub, dotr_smul]; /-> ⊢ dotr r (L.pi x) ^ 2 ≤ (dotr (L.pi x) r - l * dotr (L.pi x) L.f) ^ 2 -/ simp [dotr_comm (L.pi x)]
  have a : ‖dotc r (L.pic x)‖ ^ 2 ≤ 4e-16 * (L.σ * cx nn (L.pic x)) := by
    cplx [cx, dotc_re, dotc_im, rp_pic, ip_pic] a (rp x), a (ip x)
  have p := mul_nonneg L.hσ.le (quad_nn.cpos (L.pic x))
  --> p : 0 ≤ L.σ * cx nn (L.pic x)
  have b : Geo ((dotr r L.e - 1 : ℝ) * dotc L.f x) 4e-16 (‖dotc L.f x‖ ^ 2) :=
    ⟨by norm_num, sq_nonneg _, by grw [norm_mul, mul_pow, Complex.norm_real, Real.norm_eq_abs, sq_abs, e]⟩
  convert (b.add (b := z * dotc r (L.pic x)) (p' := 4e-16) ⟨by norm_num, ?_, ?_⟩).mono ?_ (L.le_cx n x) using 1
  --> ⊢ dotc r (L.ch.fug z x) - dotc L.f x = ↑(dotr r L.e - 1) * dotc L.f x + z * dotc r (L.pic x)
  · simp [fug_eq]; /-> ⊢ z * dotc r (L.pic x) + dotc L.f x * ↑(dotr r L.e) - dotc L.f x = (↑(dotr r L.e) - 1) * dotc L.f x + z * dotc r (L.pic x) -/ ring
  --> ⊢ 0 ≤ 1.0343 * (L.σ * cx nn (L.pic x))
  · positivity
  --> ⊢ ‖z * dotc r (L.pic x)‖ ^ 2 ≤ 4e-16 * (1.0343 * (L.σ * cx nn (L.pic x)))
  · grw [norm_mul, mul_pow, hz, a]; /-> ⊢ 1.017 ^ 2 * (4e-16 * (L.σ * cx nn (L.pic x))) ≤ 4e-16 * (1.0343 * (L.σ * cx nn (L.pic x))) -/ linarith
  --> ⊢ 4e-16 + 4e-16 ≤ 8e-16
  · norm_num

theorem lya {z : ℂ} (hz : ‖z‖ ≤ 1.017) (n x) :
    ∑ A, om A * cx (L.seq n) (mvc (L.E A) (L.ch.fug z x)) ≤ 1.0000124 * cx (L.seq (n + 1)) x := by
  obtain ⟨μ, hμ, s⟩ := H.src
  --> μ : Ltr → ℝ;  hμ : ∀ (A : Ltr), 1 ≤ (L.ρ A / om A - 1) * (μ A - 1)
  --> s : ∀ (n : ℕ), ∑ A, om A * μ A * L.seq n (L.src A) ≤ 123e-7
  have l := (H.leak hz (n + 1) x).2.2
  --> l : ‖dotc L.f ((mvc (L.E 0)) (L.ch.fug z x)) - dotc L.f x‖ ^ 2 ≤ 8e-16 * cx (L.seq (n + 1)) x
  have sh (y) (c : ℂ) : cx (L.seq n) (y + c • cv L.e) = cx (L.seq n) y + ‖dotc L.f y + c‖ ^ 2 - ‖dotc L.f y‖ ^ 2 := by
    have : L.pic (y + c • cv L.e) = L.pic y := by simp [pic, L.hf]; /-> ⊢ y + c • cv L.e - (dotc L.f y + c) • cv L.e = y - dotc L.f y • cv L.e -/ module
    cases n <;> simp [seq, cx, vac, ← rp_pic, ← ip_pic, this, ← dotc_re, ← dotc_im, L.hf, nsq] <;> ring
  have a (A) : om A * cx (L.seq n) (mvc (L.E A) (L.ch.fug z x)) ≤
      1.0343 * L.ρ A * cx (L.seq n) (mvc (L.E A) (L.pic x)) + om A * μ A * L.seq n (L.src A) * ‖dotc L.f x‖ ^ 2 +
      if A = 0 then ‖dotc L.f x‖ ^ 2 + 1e-7 * cx (L.seq (n + 1)) x else 0 := by
    set u := z • mvc (L.E A) (L.pic x) + dotc L.f x • cv (L.src A) with hu
    have e : mvc (L.E A) (L.ch.fug z x) = u + (if A = 0 then dotc L.f x else 0) • cv L.e := by
      ext; by_cases h : A = 0 <;> simp [fug_eq, u, Lya.src, mvc_apply, cv, mv, h]; /-> x✝ : I;  h : A = 0  ⊢ z * dotc (L.E 0 x✝) (L.pic x) + dotc L.f x * ↑(dotr (L.E 0 x✝) L.e) = z * dotc (L.E 0 x✝) (L.pic x) + dotc L.f x * (↑(dotr (L.E 0 x✝) L.e) - ↑(L.e x✝)) + dotc L.f x * ↑(L.e x✝) -/ ring
    have o := om_pos A; have r := L.ρ0 A
    --> o : 0 < om A;  r : 0 ≤ L.ρ A
    have b : om A * cx (L.seq n) u ≤
        1.0343 * L.ρ A * cx (L.seq n) (mvc (L.E A) (L.pic x)) + om A * μ A * L.seq n (L.src A) * ‖dotc L.f x‖ ^ 2 := by
      obtain ⟨p, e⟩ := L.quad_seq n
      --> p : (n : ℕ) × (Fin n → I → ℝ);  e : sqr p.snd = L.seq n
      have := sqc_nonneg p.2 (mvc (L.E A) (L.pic x))
      --> this : 0 ≤ sqc p.snd ((mvc (L.E A)) (L.pic x))
      grw [← e, cx_sqr, cx_sqr, hu, sqc_add _ _ _ ((one_lt_div o).2 (L.hρ A)) (hμ A), sqc_smul, sqc_smul, sqc_cv,
        show ‖z‖ ^ 2 ≤ 1.0343 by grw [hz]; /-> ⊢ 1.017 ^ 2 ≤ 1.0343 -/ norm_num]
      --> ⊢ om A * (L.ρ A / om A * (1.0343 * sqc p.snd ((mvc (L.E A)) (L.pic x))) + μ A * (‖dotc L.f x‖ ^ 2 * sqr p.snd (L.src A))) ≤ 1.0343 * L.ρ A * sqc p.snd ((mvc (L.E A)) (L.pic x)) + om A * μ A * sqr p.snd (L.src A) * ‖dotc L.f x‖ ^ 2
      field_simp; /-> ⊢ L.ρ A * 1.0343 * sqc p.snd ((mvc (L.E A)) (L.pic x)) + om A * μ A * ‖dotc L.f x‖ ^ 2 * sqr p.snd (L.src A) ≤ L.ρ A * 1.0343 * sqc p.snd ((mvc (L.E A)) (L.pic x)) + om A * μ A * ‖dotc L.f x‖ ^ 2 * sqr p.snd (L.src A) -/ rfl
    clear_value u
    by_cases h : A = 0
    --> h : A = 0
    · subst h
      --> hu : u = z • (mvc (L.E 0)) (L.pic x) + dotc L.f x • cv (L.src 0)
      --> e : (mvc (L.E 0)) (L.ch.fug z x) = u + (if 0 = 0 then dotc L.f x else 0) • cv L.e;  o : 0 < om 0
      --> r : 0 ≤ L.ρ 0
      --> b : om 0 * cx (L.seq n) u ≤ 1.0343 * L.ρ 0 * cx (L.seq n) ((mvc (L.E 0)) (L.pic x)) + om 0 * μ 0 * L.seq n (L.src 0) * ‖dotc L.f x‖ ^ 2
      --> ⊢ om 0 * cx (L.seq n) ((mvc (L.E 0)) (L.ch.fug z x)) ≤ 1.0343 * L.ρ 0 * cx (L.seq n) ((mvc (L.E 0)) (L.pic x)) + om 0 * μ 0 * L.seq n (L.src 0) * ‖dotc L.f x‖ ^ 2 + if 0 = 0 then … else 0
      simp only [e, sh, if_true, dotc_add, dotc_smul, dotc_cv, L.hf, Complex.ofReal_one, mul_one, add_sub_cancel_right,
        om_zero] at l b ⊢
      --> b : 1 * cx (L.seq n) u ≤ … + 1 * μ 0 * L.seq n (L.src 0) * ‖dotc L.f x‖ ^ 2
      --> l : ‖dotc L.f u‖ ^ 2 ≤ 8e-16 * cx (L.seq (n + 1)) x
      --> ⊢ 1 * (cx (L.seq n) u + ‖dotc L.f u + dotc L.f x‖ ^ 2 - ‖dotc L.f u‖ ^ 2) ≤ … + 1 * μ 0 * L.seq n (L.src 0) * ‖dotc L.f x‖ ^ 2 + (‖dotc L.f x‖ ^ 2 + 1e-7 * cx (L.seq (n + 1)) x)
      rw [add_comm (dotc _ _)]
      --> ⊢ 1 * (cx (L.seq n) u + ‖dotc L.f x + dotc L.f u‖ ^ 2 - ‖dotc L.f u‖ ^ 2) ≤ …
      linarith [nsq_add (dotc L.f x) (dotc L.f u) (p := 1 + 4e-8) (q := 3e7) (by norm_num) (by norm_num),
        L.le_cx' (n + 1) x, sq_nonneg ‖dotc L.f x‖]
    --> h : ¬A = 0
    · simpa [e, h]
  grw [∑≤ A : _, a A, sum_add_distrib, sum_add_distrib, ← sum_mul, s, Fintype.sum_ite_eq']
  --> ⊢ ∑ x_1, 1.0343 * L.ρ x_1 * cx (L.seq n) ((mvc (L.E x_1)) (L.pic x)) + 123e-7 * ‖dotc L.f x‖ ^ 2 + (‖dotc L.f x‖ ^ 2 + 1e-7 * cx (L.seq (n + 1)) x) ≤ 1.0000124 * cx (L.seq (n + 1)) x
  have : cx (L.seq (n + 1)) x = ‖dotc L.f x‖ ^ 2 + ∑ A, 1.0343 * L.ρ A * cx (L.seq n) (mvc (L.E A) (L.pic x)) +
      1.0343 * (L.σ * cx nn (L.pic x)) := by
    sumeq [cx, seq, vac, adv, nsq, dotc_re, dotc_im, rp_mvc, ip_mvc, rp_pic, ip_pic]
  linarith [mul_nonneg L.hσ.le (quad_nn.cpos (L.pic x)), L.le_cx' (n + 1) x]

theorem maj (hz : Fug z) (hy : L.Start y K) (n) : Maj (words n) (wp om) (L.ch.phi y z) (K * 1.0000124 ^ n) (L.seq n) := by
  have := hy.1
  --> this : 0 ≤ K
  refine ⟨by positivity, fun _ => (wp_pos _).le, ?_⟩
  --> ⊢ ∀ (x : I → ℂ), ∑ i ∈ words n, wp om i * ‖L.ch.phi y z i ⬝ᵥ x‖ ^ 2 ≤ K * 1.0000124 ^ n * cx (L.seq n) x
  induction n with
  --> ⊢ ∀ (x : I → ℂ), ∑ i ∈ words 0, wp om i * ‖L.ch.phi y z i ⬝ᵥ x‖ ^ 2 ≤ K * 1.0000124 ^ 0 * cx (L.seq 0) x
  | zero => simpa [sum_words_zero, Chain.phi] using hy.2
  | succ n ih =>
    --> ih : ∀ (x : I → ℂ), ∑ i ∈ words n, wp om i * ‖L.ch.phi y z i ⬝ᵥ x‖ ^ 2 ≤ K * 1.0000124 ^ n * cx (L.seq n) x
    --> ⊢ ∀ (x : I → ℂ), ∑ i ∈ words (n + 1), wp om i * ‖L.ch.phi y z i ⬝ᵥ x‖ ^ 2 ≤ K * 1.0000124 ^ (n + 1) * cx (L.seq (n + 1)) x
    intro x
    --> x : I → ℂ
    grw [pow_succ, ← mul_assoc, mul_assoc, ← H.lya (hz (n + 1)), sum_words_succ, mul_sum]
    --> ⊢ ∑ A, ∑ L_1 ∈ words n, wp om (A :: L_1) * ‖L.ch.phi y z (A :: L_1) ⬝ᵥ x‖ ^ 2 ≤ ∑ i, K * 1.0000124 ^ n * (om i * cx (L.seq n) ((mvc (L.E i)) (L.ch.fug (z (n + 1)) x)))
    refine sum_le_sum fun A _ => ?_
    --> A : Ltr;  x✝ : A ∈ univ
    --> ⊢ … ≤ K * 1.0000124 ^ n * (om A * cx (L.seq n) ((mvc (L.E A)) (L.ch.fug (z (n + 1)) x)))
    have := om_pos A
    --> this : 0 < om A
    grw [mul_left_comm, ← ih, mul_sum]
    --> ⊢ … ≤ ∑ i ∈ words n, om A * (wp om i * ‖L.ch.phi y z i ⬝ᵥ (mvc (L.E A)) (L.ch.fug (z (n + 1)) x)‖ ^ 2)
    exact sum_le_sum fun W hW => by simp [phi_dot, mem_words.1 hW, mul_assoc]

theorem drift (hz : Fug z) (n x) :
    Geo ((L.ch.phi (cv L.f) z (zs n) - cv L.f) ⬝ᵥ x) (n * 8e-16) (n * (1.0000124 ^ n * cx (L.seq n) x)) := by
  induction n generalizing x with
  --> ⊢ Geo ((L.ch.phi (cv L.f) z (zs 0) - cv L.f) ⬝ᵥ x) (↑0 * 8e-16) (↑0 * (1.0000124 ^ 0 * cx (L.seq 0) x))
  | zero => simp [Geo, Chain.phi]
  | succ n ih =>
    --> ih : ∀ (x : I → ℂ), Geo ((L.ch.phi (cv L.f) z (zs n) - cv L.f) ⬝ᵥ x) (↑n * 8e-16) (↑n * (1.0000124 ^ n * cx (L.seq n) x))
    --> ⊢ Geo ((L.ch.phi (cv L.f) z (zs (n + 1)) - cv L.f) ⬝ᵥ x) (↑(n + 1) * 8e-16) (↑(n + 1) * (1.0000124 ^ (n + 1) * cx (L.seq (n + 1)) x))
    have a := (single_le_sum (fun A _ => mul_nonneg (om_pos A).le ((L.quad_seq n).cpos _)) (mem_univ 0)).trans
      (H.lya (hz (n + 1)) n x)
    --> a : om 0 * cx (L.seq n) ((mvc (L.E 0)) (L.ch.fug (z (n + 1)) x)) ≤ 1.0000124 * cx (L.seq (n + 1)) x
    rw [om_zero, one_mul] at a
    --> a : cx (L.seq n) ((mvc (L.E 0)) (L.ch.fug (z (n + 1)) x)) ≤ 1.0000124 * cx (L.seq (n + 1)) x
    convert ((ih (mvc (L.E 0) (L.ch.fug (z (n + 1)) x))).add (H.leak (hz (n + 1)) (n + 1) x)).mono ?_ ?_ using 1
    --> ⊢ … ⬝ᵥ x = (L.ch.phi (cv L.f) z (zs n) - cv L.f) ⬝ᵥ (mvc (L.E 0)) (L.ch.fug (z (n + 1)) x) + (dotc L.f ((mvc (L.E 0)) (L.ch.fug (z (n + 1)) x)) - dotc L.f x)
    · simp [zs, List.replicate_succ, phi_dot, show ∀ x, cv L.f ⬝ᵥ x = dotc L.f x from fun _ => rfl]
    --> ⊢ ↑n * 8e-16 + 8e-16 ≤ ↑(n + 1) * 8e-16
    · simp [add_mul]
    --> ⊢ ↑n * (1.0000124 ^ n * cx (L.seq n) ((mvc (L.E 0)) (L.ch.fug (z (n + 1)) x))) + cx (L.seq (n + 1)) x ≤ ↑(n + 1) * …
    · grw [a, Nat.cast_succ, add_one_mul (n : ℝ), ← mul_assoc (_ ^ n), ← pow_succ]
      --> ⊢ ↑n * … + cx (L.seq (n + 1)) x ≤ ↑n * (1.0000124 ^ (n + 1) * cx (L.seq (n + 1)) x) + 1.0000124 ^ (n + 1) * cx (L.seq (n + 1)) x
      gcongr
      --> ⊢ cx (L.seq (n + 1)) x ≤ 1.0000124 ^ (n + 1) * cx (L.seq (n + 1)) x
      exact le_mul_of_one_le_left ((L.quad_seq _).cpos _) (one_le_pow₀ (by norm_num))

end OK
end Lya
end Kag

end
end

section -- K.Ladder


/-! Strips of widths 14000 and 14001 have almost the same growth rate. -/
noncomputable section
namespace Kag
open Finset
set_option maxHeartbeats 400000

irreducible_def d0 : ℕ := 7000
irreducible_def d1 : ℕ := 7001
irreducible_def n0 : ℕ := 14000
irreducible_def n1 : ℕ := 14001
theorem dn : d0 = 7000 ∧ d1 = 7001 ∧ n0 = 14000 ∧ n1 = 14001 := ⟨d0_def, d1_def, n0_def, n1_def⟩
macro "omg" : tactic => `(tactic| (have := dn; omega))
attribute [local irreducible] fin wsum Mach.X Mach.v

variable {C I : Type} [Fintype C] [Fintype I] {i j n m m' t : ℕ} {z z' x : ℕ → ℂ}

structure Good (M : Mach C) (I : Type) [Fintype I] where
  K : Chain I
  Z : Bil I (C → ℂ)
  δ : ℕ → ℝ
  δ0 : 0 ≤ δ 4 ∧ δ 4 ≤ δ 0 ∧ δ 0 ≤ 0.001
  cone : ∀ {z z'}, Mach.Fug z → Mach.Fug z' → ∀ i j, i + j ≤ 14001 →
    ‖M.v i j (K.ket Z z z') - 1‖ ≤ 0.002 ∧ M.X i j (K.ket Z z z') ≤ 0.219
  sml : ∀ {m z z'}, m = 0 ∨ m = 4 → Mach.Fug z → Mach.Fug z' → ∀ i j, i + j ≤ 14001 → z (i + 1) = 1 →
    (∀ k, j < k → k ≤ j + m + 1 → z' k = 1) →
    M.Sm (i + 1 + m) j ((M.step 1 ^ m) (M.step 1 (K.ket Z z z') - K.ket Z z z')) (δ m)

def rev (n : ℕ) (x : ℕ → ℂ) (k : ℕ) : ℂ := x (n - k)
@[simp] theorem rev_one : rev n 1 = 1 := rfl

def win (j : ℕ) : Finset ℕ := Ioo (min (j + 1) 7006) (max 6995 (j - 4))

theorem far {k : ℕ} (h : 6990 ≤ k) : (1e51 : ℝ) ≤ 1.017 ^ k := by
  grw [← h, show 6990 = 233 * 30 from rfl, pow_mul, ← show (50.2 : ℝ) ≤ 1.017 ^ 233 by norm_num] <;> norm_num

theorem sum_win (n) : ∑ j ∈ range n, 1 / (1.017 : ℝ) ^ #(win j) ≤ 138 := by
  obtain ⟨p, q, hp, hq⟩ : ∃ p q, p = 6993 ∧ q = 7011 := ⟨_, _, rfl, rfl⟩
  let F (j : ℕ) : ℝ := 60 / 1.017 ^ (p - j) + (min j q - p : ℕ) - 60 / 1.017 ^ (j - q)
  trans ∑ j ∈ range n, (F (j + 1) - F j)
  --> ⊢ ∑ j ∈ range n, 1 / 1.017 ^ #(win j) ≤ ∑ j ∈ range n, (F (j + 1) - F j)
  · gcongr with j
    --> j : ℕ;  a✝ : j ∈ range n  ⊢ 1 / 1.017 ^ #(win j) ≤ F (j + 1) - F j
    simp only [F, show #(win j) = p - j + (j - q) by rw [win, Nat.card_Ioo]; /-> ⊢ max 6995 (j - 4) - min (j + 1) 7006 - 1 = p - j + (j - q) -/ omega]
    --> ⊢ 1 / 1.017 ^ (p - j + (j - q)) ≤ 60 / 1.017 ^ (p - (j + 1)) + ↑(min (j + 1) q - p) - 60 / 1.017 ^ (j + 1 - q) - (60 / 1.017 ^ (p - j) + ↑(min j q - p) - 60 / 1.017 ^ (j - q))
    have key (a : ℕ) : 0 < (1.017 ^ a : ℝ)⁻¹ := by positivity
    obtain h | h | h : j < p ∨ (p ≤ j ∧ j < q) ∨ q ≤ j := by omega
    · rw [show p - j = p - (j + 1) + 1 by omega]
      --> ⊢ 1 / 1.017 ^ (p - (j + 1) + 1 + (j - q)) ≤ … - (60 / 1.017 ^ (p - (j + 1) + 1) + ↑(min j q - p) - 60 / 1.017 ^ (j - q))
      generalize p - (j + 1) = a
      --> a : ℕ
      --> ⊢ 1 / 1.017 ^ (a + 1 + (j - q)) ≤ 60 / 1.017 ^ a + ↑(min (j + 1) q - p) - 60 / 1.017 ^ (j + 1 - q) - (60 / 1.017 ^ (a + 1) + ↑(min j q - p) - 60 / 1.017 ^ (j - q))
      simp (disch := omega) only [Nat.sub_eq_zero_of_le, pow_succ, div_eq_mul_inv, mul_inv]
      --> ⊢ 1 * ((1.017 ^ a)⁻¹ * 1.017⁻¹) ≤ 60 * (1.017 ^ a)⁻¹ + ↑0 - 60 * (1.017 ^ 0)⁻¹ - (60 * ((1.017 ^ a)⁻¹ * 1.017⁻¹) + ↑0 - 60 * (1.017 ^ 0)⁻¹)
      linarith [key a]
    · rw [show min (j + 1) q - p = min j q - p + 1 by omega]
      --> ⊢ 1 / 1.017 ^ (p - j + (j - q)) ≤ 60 / 1.017 ^ (p - (j + 1)) + ↑(min j q - p + 1) - 60 / 1.017 ^ (j + 1 - q) - …
      generalize min j q - p = a
      --> a : ℕ
      --> ⊢ 1 / 1.017 ^ (p - j + (j - q)) ≤ 60 / 1.017 ^ (p - (j + 1)) + ↑(a + 1) - 60 / 1.017 ^ (j + 1 - q) - (60 / 1.017 ^ (p - j) + ↑a - 60 / 1.017 ^ (j - q))
      rw [show p - j = 0 by omega, show p - (j + 1) = 0 by omega, show j - q = 0 by omega,
        show j + 1 - q = 0 by omega]; /-> ⊢ 1 / 1.017 ^ (0 + 0) ≤ 60 / 1.017 ^ 0 + ↑(a + 1) - 60 / 1.017 ^ 0 - (60 / 1.017 ^ 0 + ↑a - 60 / 1.017 ^ 0) -/ norm_num
    · rw [show p - j = 0 by omega, show p - (j + 1) = 0 by omega, min_eq_right h, min_eq_right (by omega),
        Nat.sub_add_comm h, zero_add]
      --> ⊢ 1 / 1.017 ^ (j - q) ≤ 60 / 1.017 ^ 0 + ↑(q - p) - 60 / 1.017 ^ (j - q + 1) - (60 / 1.017 ^ 0 + ↑(q - p) - 60 / 1.017 ^ (j - q))
      generalize j - q = a
      --> a : ℕ
      --> ⊢ 1 / 1.017 ^ a ≤ 60 / 1.017 ^ 0 + ↑(q - p) - 60 / 1.017 ^ (a + 1) - (60 / 1.017 ^ 0 + ↑(q - p) - 60 / 1.017 ^ a)
      simp only [pow_succ, div_eq_mul_inv, mul_inv]
      --> ⊢ 1 * (1.017 ^ a)⁻¹ ≤ 60 * (1.017 ^ 0)⁻¹ + ↑(q - p) - 60 * ((1.017 ^ a)⁻¹ * 1.017⁻¹) - (60 * (1.017 ^ 0)⁻¹ + ↑(q - p) - 60 * (1.017 ^ a)⁻¹)
      linarith [key a]
  --> ⊢ ∑ j ∈ range n, (F (j + 1) - F j) ≤ 138
  have key (a : ℕ) : 0 ≤ (60 / 1.017 ^ a : ℝ) ∧ (60 / 1.017 ^ a : ℝ) ≤ 60 :=
    ⟨by positivity, div_le_self (by norm_num) (one_le_pow₀ (by norm_num))⟩
  have this (j) : -60 ≤ F j ∧ F j ≤ 78 := by
    have : ((min j q - p : ℕ) : ℝ) ≤ 18 := mod_cast (by omega)
    constructor <;> simp only [F] <;> linarith [key (p - j), key (j - q), (min j q - p).cast_nonneg (α := ℝ)]
  rw [sum_range_sub]; /-> ⊢ F n - F 0 ≤ 138 -/ linarith [this 0, this n]

theorem log_close {x y : ℂ} {η : ℝ} (h : ‖x / y - 1‖ ≤ η) (h1 : η ≤ 0.004) :
    |Real.log ‖x‖ - Real.log ‖y‖| ≤ 1.005 * η := by
  obtain ⟨a, b⟩ := abs_le.1 ((abs_norm_sub_norm_le _ _).trans h)
  --> a : -η ≤ ‖x / y‖ - ‖1‖;  b : ‖x / y‖ - ‖1‖ ≤ η
  rw [norm_one, norm_div] at a b
  --> a : -η ≤ ‖x‖ / ‖y‖ - 1;  b : ‖x‖ / ‖y‖ - 1 ≤ η
  have p : 0 < ‖x‖ / ‖y‖ := by linarith
  rw [← Real.log_div (div_ne_zero_iff.1 p.ne').1 (div_ne_zero_iff.1 p.ne').2, abs_le]
  --> ⊢ -(1.005 * η) ≤ Real.log (‖x‖ / ‖y‖) ∧ Real.log (‖x‖ / ‖y‖) ≤ 1.005 * η
  have : (‖x‖ / ‖y‖)⁻¹ ≤ 1 + 1.005 * η := by rw [inv_le_iff_one_le_mul₀ p]; /-> ⊢ 1 ≤ (1 + 1.005 * η) * (‖x‖ / ‖y‖) -/ nlinarith
  constructor <;> linarith [Real.log_le_sub_one_of_pos p, Real.one_sub_inv_le_log_of_pos p]

def Gr (f : ℕ → ℝ) (r : ℝ) : Prop := ∃ c, ∀ t, f t ≤ c * Real.exp (r * t)

theorem Gr.mono {f g r} (h : Gr f r) (c : ℝ) (hc : 0 ≤ c) (H : ∀ t, g t ≤ c * f t) : Gr g r :=
  let ⟨d, h⟩ := h; ⟨c * d, fun t => by grw [H, h, mul_assoc]⟩

theorem Gr.succ {f : ℕ → ℝ} {r} (h : Gr (fun t => f (t + 1)) r) : Gr f r := by
  obtain ⟨c, h⟩ := h
  --> c : ℝ;  h : ∀ (t : ℕ), (fun t => f (t + 1)) t ≤ c * Real.exp (r * ↑t)
  refine ⟨max (f 0) (c / Real.exp r), ?_⟩
  --> ⊢ ∀ (t : ℕ), f t ≤ max (f 0) (c / Real.exp r) * Real.exp (r * ↑t)
  rintro (_ | t)
  --> ⊢ f 0 ≤ max (f 0) (c / Real.exp r) * Real.exp (r * ↑0)
  · simp
  --> t : ℕ  ⊢ f (t + 1) ≤ max (f 0) (c / Real.exp r) * Real.exp (r * ↑(t + 1))
  refine (h t).trans ?_
  --> ⊢ c * Real.exp (r * ↑t) ≤ max (f 0) (c / Real.exp r) * Real.exp (r * ↑(t + 1))
  grw [← le_max_right]; simp [mul_add, Real.exp_add]; field_simp; /-> ⊢ c ≤ c -/ rfl

theorem Gr.log {f g : ℕ → ℝ} {r η c} (h : Gr f r) (hf : ∀ t, 0 < f t)
    (H : ∀ t, Real.log (g t) - Real.log (f t) ≤ c + η * t) : Gr g (r + η) := by
  obtain ⟨d, h⟩ := h
  --> d : ℝ;  h : ∀ (t : ℕ), f t ≤ d * Real.exp (r * ↑t)
  refine ⟨Real.exp c * d, fun t => ?_⟩
  --> t : ℕ  ⊢ g t ≤ Real.exp c * d * Real.exp ((r + η) * ↑t)
  grw [Real.le_exp_log (g t), sub_le_iff_le_add.1 (H t)]
  --> ⊢ Real.exp (c + η * ↑t + Real.log (f t)) ≤ Real.exp c * d * Real.exp ((r + η) * ↑t)
  simp only [add_mul, Real.exp_add, Real.exp_log (hf t)]
  --> ⊢ Real.exp c * Real.exp (η * ↑t) * f t ≤ Real.exp c * d * (Real.exp (r * ↑t) * Real.exp (η * ↑t))
  grw [h]; /-> ⊢ Real.exp c * Real.exp (η * ↑t) * (d * Real.exp (r * ↑t)) ≤ … -/ linarith

def Mach.Gro (M : Mach C) (n : ℕ) (r : ℝ) : Prop := ∀ G, Gr (fun t => √(M.tot n 0 (M.ev n n t 1 1 M.T M.T 0 G))) r

theorem fug1 : Mach.Fug 1 := by norm_num [Mach.Fug]

namespace Good
open Mach
variable {M : Mach C} (H : Good M I) (B : Pair M)

def N (n : ℕ) (z z' : ℕ → ℂ) (i t j : ℕ) : ℂ := M.amp H.K B.s B.s' n t z z' M.T M.T i j H.Z H.Z.flip B.R

abbrev bra (t : ℕ) (z z' : ℕ → ℂ) := H.K.ket H.Z (if Even t then z' else z) (if Even t then z else z')

theorem N_def : H.N B n z z' i t j = B.pr j (n - j) (H.bra t z z') (M.ev n j t z z' M.T M.T i (H.K.ket H.Z z z')) := rfl

theorem co (hz : Fug z) (hz' : Fug z') (m i j) (h : m ≤ 8 ∧ m ≤ i ∧ i + j ≤ 14001) :
    M.Co i j ((M.step 1 ^ m) (H.K.ket H.Z z z')) := by
  obtain ⟨i, rfl⟩ := Nat.exists_eq_add_of_le' h.2.1
  --> h : m ≤ 8 ∧ m ≤ i + m ∧ i + m + j ≤ 14001  ⊢ M.Co (i + m) j ((M.step 1 ^ m) (H.K.ket H.Z z z'))
  exact M.co_steps (H.cone hz hz' _ _ (by omega)) h.1

theorem fugIf (hz : Fug z) (hz' : Fug z') (t : ℕ) : Fug (if Even t then z else z') := by split <;> assumption

theorem coB (hz : Fug z) (hz' : Fug z') (t m i j) (h : m ≤ 8 ∧ m ≤ i ∧ i + j ≤ 14001) :
    M.Co i j ((M.step 1 ^ m) (H.bra t z z')) := H.co (fugIf hz' hz t) (fugIf hz hz' t) m i j h

theorem co0 (hz : Fug z) (hz' : Fug z') (i j) (h : i + j ≤ 14001) : M.Co i j (H.K.ket H.Z z z') :=
  H.co hz hz' 0 i j (by omega)

theorem coB0 (hz : Fug z) (hz' : Fug z') (t i j) (h : i + j ≤ 14001) : M.Co i j (H.bra t z z') :=
  H.coB hz hz' t 0 i j (by omega)

theorem N_ne (hz : Fug z) (hz' : Fug z') (h : n ≤ 14001 ∧ i ≤ n ∧ j ≤ n ∧ (t = 0 → i ≤ j)) : H.N B n z z' i t j ≠ 0 := by
  rw [N_def]
  --> ⊢ B.pr j (n - j) (H.bra t z z') ((M.ev n j t z z' M.T M.T i) (H.K.ket H.Z z z')) ≠ 0
  exact ((M.dom t hz hz' h).ne_zero (H.co0 hz hz' i (n - i) (by omega))
    (B.braCone (H.coB0 hz hz' t (n - j) j (by omega)) _) :)

theorem N_eq (i m j m' i' j') (h1 : ∀ k, i < k → k ≤ i + m → z k = 1)
    (h2 : ∀ k, j < k → k ≤ j + m' → (if Even t then z else z') k = 1)
    (h : i + m = i' ∧ j + m' = j' ∧ i' ≤ n ∧ j' ≤ n ∧ (t = 0 → i' ≤ j)) : H.N B n z z' i t j' =
    B.pr j (n - j) ((M.step 1 ^ m') (H.bra t z z')) (M.ev n j t z z' M.T M.T i' ((M.step 1 ^ m) (H.K.ket H.Z z z'))) := by
  obtain ⟨rfl, rfl, a, b, c⟩ := h
  --> a : i + m ≤ n;  b : j + m' ≤ n;  c : t = 0 → i + m ≤ j
  --> ⊢ H.N B n z z' i t (j + m') = B.pr j (n - j) ((M.step 1 ^ m') (H.bra t z z')) ((M.ev n j t z z' M.T M.T (i + m)) ((M.step 1 ^ m) (H.K.ket H.Z z z')))
  rw [show n - j = n - (j + m') + m' by omega, ← B.pr_step, ← M.row_one h1, ← M.row_one h2, M.row_ev (by omega) c,
    M.ev_row (by omega) a (by omega), N_def]

def turnN (z z' : ℕ → ℂ) (i t : ℕ) : ℂ :=
  M.amp H.K B.s B.s' n1 t z z' M.T M.T i n1 H.Z H.Z (B.R ∘ₗ M.T).flip

theorem ev_turn (G) : M.ev n 0 (t + 1) z z' M.T M.T i G = turn M.T (M.ev n n t z z' M.T M.T i G) := by
  induction t generalizing z z' i G with
  --> ⊢ (M.ev n 0 (0 + 1) z z' M.T M.T i) G = (turn M.T) ((M.ev n n 0 z z' M.T M.T i) G)
  | zero => rfl
  --> ih : ∀ {i : ℕ} {z z' : ℕ → ℂ} (G : St C), (M.ev n 0 (t + 1) z z' M.T M.T i) G = (turn M.T) ((M.ev n n t z z' M.T M.T i) G)
  --> ⊢ (M.ev n 0 (t + 1 + 1) z z' M.T M.T i) G = (turn M.T) ((M.ev n n (t + 1) z z' M.T M.T i) G)
  | succ t ih => exact ih _

theorem turnN_eq : H.turnN B z z' i t = H.N B.flip n1 z z' i (t + 1) 0 := by
  unfold turnN; generalize n1 = n
  --> n : ℕ
  --> ⊢ M.amp H.K B.s B.s' n t z z' M.T M.T i n H.Z H.Z (B.R ∘ₗ M.T).flip = H.N B.flip n z z' i (t + 1) 0
  simp [N, amp, ev_turn, fin, sum_words_zero, Nat.even_add_one, -Nat.not_even_iff_odd, Pair.flip, Chain.ket]

structure Ones (t j : ℕ) (z z' : ℕ → ℂ) : Prop where
  f : Fug z
  f' : Fug z'
  a : ∀ k, 6995 < k → k < 7006 → z k = 1 ∧ z' k = 1
  b : ∀ k, j < k + 4 → k ≤ j + 1 → (if Even t then z else z') k = 1
  c : ∀ k, n0 < k + j → k + j < 14006 → (if Even t then z' else z) k = 1

/-- A bound on a connected correlation improves by the distance. -/
theorem decay (t j j' Z' ρ c) (hj : (t = 0 → d1 ≤ j) ∧ j ≤ j' ∧ j' ≤ j + 1 ∧ j' ≤ n1)
    (A : (ℕ → ℂ) → (ℕ → ℂ) → ℕ → ℂ) (hA : ∀ z z' i, A z z' i = M.amp H.K B.s B.s' n1 t z z' M.T M.T i j' H.Z Z' ρ)
    (h0 : ∀ z z', Fug z → Fug z' → A z z' d1 ≠ 0)
    (h : ∀ z z', Ones t j z z' → ‖A z z' d0 * H.N B n1 z z' d1 t j - A z z' d1 * H.N B n1 z z' d0 t j‖
      ≤ c * ‖A z z' d1 * H.N B n1 z z' d1 t j‖) :
    dist (H.N B n1 1 1 d0 t j / H.N B n1 1 1 d1 t j) (A 1 1 d0 / A 1 1 d1) ≤ c / 1.017 ^ #(win j) := by
  let z x := if Even t then x else rev n1 x
  let z' x := if Even t then rev n1 x else x
  have ne {z z'} (a : Fug z) (b : Fug z') : H.N B n1 z z' d1 t j ≠ 0 := H.N_ne B a b (by omg)
  have := schwarz (win j) (fun x => A (z x) (z' x) d0 * H.N B n1 (z x) (z' x) d1 t j -
    A (z x) (z' x) d1 * H.N B n1 (z x) (z' x) d0 t j)
    (fun x => A (z x) (z' x) d1 * H.N B n1 (z x) (z' x) d1 t j) c (fun x hx => ?_) (fun x hx => ?_)
    fun x _ k hk e => ?_
  --> this : ‖A (z 1) (z' 1) d0 * H.N B n1 (z 1) (z' 1) d1 t j - A (z 1) (z' 1) d1 * H.N B n1 (z 1) (z' 1) d0 t j‖ ≤ c / 1.017 ^ #(win j) * ‖A (z 1) (z' 1) d1 * H.N B n1 (z 1) (z' 1) d1 t j‖
  · simp only [z, z', rev_one, ite_self] at this
    --> this : ‖A 1 1 d0 * H.N B n1 1 1 d1 t j - A 1 1 d1 * H.N B n1 1 1 d0 t j‖ ≤ c / 1.017 ^ #(win j) * ‖A 1 1 d1 * H.N B n1 1 1 d1 t j‖
    rwa [dist_eq_norm', div_sub_div _ _ (h0 _ _ fug1 fug1) (ne fug1 fug1), norm_div,
      div_le_iff₀ (by simp [h0, ne, fug1])]
  --> x : ℂ → ℕ → ℂ;  hx : ∀ (k : ℕ), Differentiable ℂ fun x_1 => x x_1 k
  --> ⊢ (Differentiable ℂ fun x_1 => A (z (x x_1)) (z' (x x_1)) d0 * H.N B n1 (z (x x_1)) (z' (x x_1)) d1 t j - A (z (x x_1)) (z' (x x_1)) d1 * H.N B n1 (z (x x_1)) (z' (x x_1)) d0 t j) ∧ Differentiable ℂ fun x_1 => A (z (x x_1)) (z' (x x_1)) d1 * H.N B n1 (z (x x_1)) (z' (x x_1)) d1 t j
  · have a : HolZ fun y => z (x y) := fun k => by simp only [z]; /-> k : ℕ  ⊢ Differentiable ℂ fun x_1 => (if Even t then x x_1 else rev n1 (x x_1)) k -/ split <;> apply hx
    have b : HolZ fun y => z' (x y) := fun k => by simp only [z']; /-> k : ℕ  ⊢ Differentiable ℂ fun x_1 => (if Even t then rev n1 (x x_1) else x x_1) k -/ split <;> apply hx
    have d := @M.hol _ _ _ _ H.K _ _ a b
    --> d : ∀ {s s' : Ltr → ℝ} {n t : ℕ} {T T' : En (C → ℂ)} {i j : ℕ} {Z Z' : Bil I (C → ℂ)} {ρ : Bil C ℂ}, Differentiable ℂ fun x_1 => M.amp H.K s s' n t (z (x x_1)) (z' (x x_1)) T T' i j Z Z' ρ
    simp only [hA, N]
    exact ⟨(d.fun_mul d).fun_sub (d.fun_mul d), d.fun_mul d⟩
  --> x : ℕ → ℂ;  hx : Adm (win j) x
  --> ⊢ A (z x) (z' x) d1 * H.N B n1 (z x) (z' x) d1 t j ≠ 0 ∧ ‖A (z x) (z' x) d0 * H.N B n1 (z x) (z' x) d1 t j - A (z x) (z' x) d1 * H.N B n1 (z x) (z' x) d0 t j‖ ≤ c * ‖A (z x) (z' x) d1 * H.N B n1 (z x) (z' x) d1 t j‖
  · have o : Ones t j (z x) (z' x) := by
      simp only [Adm, win, mem_Ioo] at hx
      --> hx : (∀ (k : ℕ), ‖x k‖ ≤ 1.017) ∧ ∀ (k : ℕ), ¬(min (j + 1) 7006 < k ∧ k < max 6995 (j - 4)) → x k = 1
      by_cases e : Even t <;> constructor <;> simp only [z, z', e, if_true, if_false, Fug, rev] <;> (have := dn; grind)
    exact ⟨mul_ne_zero (h0 _ _ o.f o.f') (ne o.f o.f'), h _ _ o⟩
  --> x : ℕ → ℂ;  x✝ : Adm (win j) x;  k : ℕ;  hk : k ∈ win j;  e : x k = 0
  --> ⊢ A (z x) (z' x) d0 * H.N B n1 (z x) (z' x) d1 t j - A (z x) (z' x) d1 * H.N B n1 (z x) (z' x) d0 t j = 0
  · simp only [win, mem_Ioo] at hk
    --> hk : min (j + 1) 7006 < k ∧ k < max 6995 (j - 4)
    have a : Zer k (n1 - k) x (rev n1 x) := by unfold Zer rev; /-> ⊢ (x k = 0 ∧ 0 < k) ∧ x (n1 - (n1 - k)) = 0 ∧ 0 < n1 - k -/ (have := dn; /-> this : d0 = 7000 ∧ d1 = 7001 ∧ n0 = 14000 ∧ n1 = 14001 -/ grind)
    simp only [hA, N, z, z']
    split_ifs with e <;> [simp (disch := omg) only [M.amp_cut H.K a (n := n1)];
      simp (disch := omg) only [M.amp_cut H.K a.symm (n := n1)]] <;>
    rcases (by omg : j + 1 < k ∧ k < 6995 ∨ 7006 < k ∧ k + 4 < j) with g | g <;>
    simp (disch := omg) only [half, e, if_true, if_false, min_eq_left, min_eq_right, Nat.sub_eq_zero_of_le,
      if_pos, if_neg] <;> ring

def r (t j : ℕ) : ℂ := H.N B n1 1 1 d0 t j / H.N B n1 1 1 d1 t j

theorem smlK (o : Ones t j z z') (hm : m = 0 ∨ m = 4) : M.Sm (d1 + m) (n1 - (d1 + m))
    ((M.step 1 ^ (m + 1)) (H.K.ket H.Z z z') - (M.step 1 ^ m) (H.K.ket H.Z z z')) (H.δ m) := by
  rw [pow_succ, Module.End.mul_apply, ← map_sub, show d1 = d0 + 1 by omg]
  --> ⊢ M.Sm (d0 + 1 + m) (n1 - (d0 + 1 + m)) ((M.step 1 ^ m) ((M.step 1) (H.K.ket H.Z z z') - H.K.ket H.Z z z')) (H.δ m)
  exact H.sml hm o.f o.f' d0 _ (by omg) (o.a _ (by omg) (by omg)).1 fun k _ _ => (o.a k (by omg) (by omg)).2

theorem r_step (t j m m') (h : (m = 0 ∨ m = 4) ∧ (m' = 0 ∨ m' = 4) ∧ m' ≤ j ∧ j < n1 ∧ (t = 0 → d1 + m + m' ≤ j)) :
    dist (H.r B t j) (H.r B t (j + 1)) ≤ 2.805 * 0.9312 ^ t * H.δ m * H.δ m' / 1.017 ^ #(win j) := by
  refine H.decay B t j (j + 1) _ _ _ (by omg) (H.N B n1 · · · t (j + 1)) (fun _ _ _ => rfl)
    (fun _ _ a b => H.N_ne B a b (by omg)) fun z z' o => ?_
  --> z z' : ℕ → ℂ;  o : Ones t j z z'
  --> ⊢ ‖H.N B n1 z z' d0 t (j + 1) * H.N B n1 z z' d1 t j - H.N B n1 z z' d1 t (j + 1) * H.N B n1 z z' d0 t j‖ ≤ 2.805 * 0.9312 ^ t * H.δ m * H.δ m' * ‖H.N B n1 z z' d1 t (j + 1) * H.N B n1 z z' d1 t j‖
  obtain ⟨j, rfl⟩ := Nat.exists_eq_add_of_le' h.2.2.1
  --> h : (m = 0 ∨ m = 4) ∧ (m' = 0 ∨ m' = 4) ∧ m' ≤ j + m' ∧ j + m' < n1 ∧ (t = 0 → d1 + m + m' ≤ j + m')
  --> o : Ones t (j + m') z z'
  --> ⊢ ‖H.N B n1 z z' d0 t (j + m' + 1) * H.N B n1 z z' d1 t (j + m') - H.N B n1 z z' d1 t (j + m' + 1) * H.N B n1 z z' d0 t (j + m')‖ ≤ 2.805 * 0.9312 ^ t * H.δ m * H.δ m' * ‖H.N B n1 z z' d1 t (j + m' + 1) * H.N B n1 z z' d1 t (j + m')‖
  have e (i a b j') (h' : i + a = d1 + m ∧ j + b = j' ∧ d0 ≤ i ∧ b ≤ m' + 1) :=
    H.N_eq B (n := n1) i a j b (d1 + m) j' (fun k _ _ => (o.a k (by omg) (by omg)).1)
      (fun k _ _ => o.b k (by omg) (by omg)) (by omg)
  --> e : ∀ (i a b j' : ℕ), i + a = d1 + m ∧ j + b = j' ∧ d0 ≤ i ∧ b ≤ m' + 1 → H.N B n1 z z' i t j' = B.pr j (n1 - j) ((M.step 1 ^ b) (H.bra t z z')) ((M.ev n1 j t z z' M.T M.T (d1 + m)) ((M.step 1 ^ a) (H.K.ket H.Z z z')))
  have s := H.sml h.2.1 (fugIf o.f' o.f t) (fugIf o.f o.f' t) (n0 - j - m') j (by omg)
    (o.c _ (by omg) (by omg)) fun k _ _ => o.b k (by omg) (by omg)
  --> s : M.Sm (n0 - j - m' + 1 + m') j ((M.step 1 ^ m') ((M.step 1) (H.K.ket H.Z (if Even t then z' else z) (if Even t then z else z')) - H.K.ket H.Z (if Even t then z' else z) (if Even t then z else z'))) (H.δ m')
  rw [show n0 - j - m' + 1 + m' = n1 - j by omg] at s
  --> s : M.Sm (n1 - j) j … (H.δ m')
  rw [e d0 (m + 1) (m' + 1) _ (by omg), e d1 m m' _ (by omg), e d1 m (m' + 1) _ (by omg),
    e d0 (m + 1) m' _ (by omg)]
  have := (M.dom (n := n1) (i := d1 + m) (j := j) t o.f o.f' (by omg)).minor2 (D' := H.δ m') (H.co o.f o.f' m _ _ (by omg))
    (B.bra2 (H.coB o.f o.f' t m' _ _ (by omg)) _) (B.bra2 (H.coB o.f o.f' t (m' + 1) _ _ (by omg)) _)
    (H.smlK o h.1)
  dsimp only [Function.comp_apply] at this
  refine this ⟨s.1, fun G p hp => le_of_eq_of_le ?_ (B.pr_sml s hp)⟩
  --> G : St C;  p : ℝ
  --> hp : Sml ((M.v j (n1 - j) ∘ ⇑(M.ev n1 j t z z' M.T M.T (d1 + m))) G) ((M.X j (n1 - j) ∘ ⇑(M.ev n1 j t z z' M.T M.T (d1 + m))) G) p
  --> ⊢ ‖(B.pr j (n1 - j) ((M.step 1 ^ (m' + 1)) (H.bra t z z')) ∘ ⇑(M.ev n1 j t z z' M.T M.T (d1 + m)) - B.pr j (n1 - j) ((M.step 1 ^ m') (H.bra t z z')) ∘ ⇑(M.ev n1 j t z z' M.T M.T (d1 + m))) G‖ = ‖B.pr j (n1 - j) ((M.step 1 ^ m') ((M.step 1) (H.K.ket H.Z (if Even t then z' else z) (if Even t then z else z')) - H.K.ket H.Z (if Even t then z' else z) (if Even t then z else z'))) ((M.ev n1 j t z z' M.T M.T (d1 + m)) G)‖
  simp [Pair.pr, fin, pow_succ, mul_sub]

theorem r_turn (t) : dist (H.r B t n1) (H.r B.flip (t + 1) 0) ≤ 6 * 0.9312 ^ t * H.δ 0 * 2 / 1.017 ^ #(win n1) := by
  refine H.decay B t _ n1 _ _ _ (by omg) (H.N B.flip n1 · · · (t + 1) 0) (fun _ _ _ => (H.turnN_eq B).symm)
    (fun _ _ a b => H.N_ne _ a b (by omg)) fun z z' o => ?_
  --> z z' : ℕ → ℂ;  o : Ones t n1 z z'
  --> ⊢ ‖H.N B.flip n1 z z' d0 (t + 1) 0 * H.N B n1 z z' d1 t n1 - H.N B.flip n1 z z' d1 (t + 1) 0 * H.N B n1 z z' d0 t n1‖ ≤ 6 * 0.9312 ^ t * H.δ 0 * 2 * ‖H.N B.flip n1 z z' d1 (t + 1) 0 * H.N B n1 z z' d1 t n1‖
  have a := B.braCone (H.coB0 o.f o.f' t 0 n1 (by omg)) (M.ev n1 n1 t z z' M.T M.T d1)
  --> a : BraCone (M.v n1 0 ∘ ⇑(M.ev n1 n1 t z z' M.T M.T d1)) (B.pr n1 0 (H.bra t z z') ∘ ⇑(M.ev n1 n1 t z z' M.T M.T d1)) (M.X n1 0 ∘ ⇑(M.ev n1 n1 t z z' M.T M.T d1))
  have b := B.flip.braTurn (H.coB0 o.f o.f' (t + 1) n1 0 (by omg)) (M.ev n1 n1 t z z' M.T M.T d1)
  --> b : BraCone (M.v n1 0 ∘ ⇑(M.ev n1 n1 t z z' M.T M.T d1)) (B.flip.pr 0 n1 (H.bra (t + 1) z z') ∘ ⇑(turn M.T * M.ev n1 n1 t z z' M.T M.T d1)) (M.X n1 0 ∘ ⇑(M.ev n1 n1 t z z' M.T M.T d1))
  have d := M.dom t o.f o.f' (n := n1) (j := n1) (i := d1) (by omg)
  --> d : Dom (M.v d1 (n1 - d1)) (M.v n1 (n1 - n1) ∘ ⇑(M.ev n1 n1 t z z' M.T M.T d1)) (M.X d1 (n1 - d1)) (M.X n1 (n1 - n1) ∘ ⇑(M.ev n1 n1 t z z' M.T M.T d1)) (0.9259 ^ t) (0.9312 ^ t)
  have e (G) : M.ev n1 n1 t z z' M.T M.T d0 G = M.ev n1 n1 t z z' M.T M.T d1 (M.step 1 G) := by
    rw [← M.ev_row (m := d1) (by omg) (by omg) (by omg), show d1 = d0 + 1 by omg,
      M.row_one fun k _ _ => (o.a k (by omg) (by omg)).1, pow_one]
  simp only [N_def, ev_turn, e, Nat.sub_self] at d ⊢
  --> d : Dom (M.v d1 (n1 - d1)) (M.v n1 0 ∘ ⇑(M.ev n1 n1 t z z' M.T M.T d1)) (M.X d1 (n1 - d1)) (M.X n1 0 ∘ ⇑(M.ev n1 n1 t z z' M.T M.T d1)) (0.9259 ^ t) (0.9312 ^ t)
  --> ⊢ (long)
  exact d.minor (H.co0 o.f o.f' _ _ (by omg)) a b (H.smlK o (.inl rfl)) (a.sml b fun _ => M.X_nonneg _ _ _)

theorem r_row (t j) (h : 4 ≤ j ∧ j ≤ n1 ∧ (t = 0 → 7009 ≤ j)) :
    dist (H.r B t j) (H.r B t n1) ≤ 2.805 * 0.9312 ^ t * H.δ 4 * H.δ 4 * 138 := by
  have := H.δ0.1
  --> this : 0 ≤ H.δ 4
  grw [dist_le_Ico_sum_of_dist_le h.2.1 fun {k} _ _ => H.r_step B t k 4 4 (by omg), ← sum_win n1]
  --> ⊢ ∑ i ∈ Ico j n1, 2.805 * 0.9312 ^ t * H.δ 4 * H.δ 4 / 1.017 ^ #(win i) ≤ 2.805 * 0.9312 ^ t * H.δ 4 * H.δ 4 * ∑ j ∈ range n1, 1 / 1.017 ^ #(win j)
  generalize n1 = n
  --> n : ℕ  ⊢ ∑ i ∈ Ico j n, … ≤ 2.805 * 0.9312 ^ t * H.δ 4 * H.δ 4 * ∑ j ∈ range n, 1 / 1.017 ^ #(win j)
  simp only [mul_sum, mul_one_div]
  --> ⊢ … ≤ ∑ i ∈ range n, 2.805 * 0.9312 ^ t * H.δ 4 * H.δ 4 / 1.017 ^ #(win i)
  gcongr; intro; /-> ⊢ x✝ ∈ Ico j n → x✝ ∈ range n -/ simp

theorem r_all {η} (t) (h : dist (H.r B 0 (d1 + 8)) 1 ≤ η) (h' : dist (H.r B.flip 0 (d1 + 8)) 1 ≤ η) : dist (H.r B t n1) 1 ≤
    η + (387.09 * H.δ 4 ^ 2 + 1e-52) * (14.54 - 13.54 * 0.9312 ^ t) := by
  obtain ⟨D3, d, D1⟩ := H.δ0
  --> D3 : 0 ≤ H.δ 4;  d : H.δ 4 ≤ H.δ 0;  D1 : H.δ 0 ≤ 1e-3
  have D0 := D3.trans d
  --> D0 : 0 ≤ H.δ 0
  have tr {a b : ℂ} {p q} (h : dist a 1 ≤ p) (h' : dist a b ≤ q) : dist b 1 ≤ q + p := by
    grw [dist_triangle_left b 1 a, h, h']
  induction t generalizing B with
  | zero =>
    --> ⊢ dist (H.r B 0 n1) 1 ≤ η + (387.09 * H.δ 4 ^ 2 + 1e-52) * (14.54 - 13.54 * 0.9312 ^ 0)
    rw [show d1 + 8 = 7009 by omg] at h
    --> h : dist (H.r B 0 7009) 1 ≤ η
    linarith [tr h (H.r_row B 0 7009 (by omg))]
  | succ t ih =>
    --> ih : ∀ (B : Pair M), dist (H.r B 0 (d1 + 8)) 1 ≤ η → dist (H.r B.flip 0 (d1 + 8)) 1 ≤ η → dist (H.r B t n1) 1 ≤ η + (387.09 * H.δ 4 ^ 2 + 1e-52) * (14.54 - 13.54 * 0.9312 ^ t)
    --> ⊢ dist (H.r B (t + 1) n1) 1 ≤ η + (387.09 * H.δ 4 ^ 2 + 1e-52) * (14.54 - 13.54 * 0.9312 ^ (t + 1))
    have f (j) (h : j < 4 ∨ j = n1) := far (k := #(win j)) (by rw [win, Nat.card_Ioo]; /-> j : ℕ;  h : j < 4 ∨ j = n1  ⊢ 6990 ≤ max 6995 (j - 4) - min (j + 1) 7006 - 1 -/ omg)
    --> f : ∀ (j : ℕ), j < 4 ∨ j = n1 → 1e51 ≤ 1.017 ^ #(win j)
    have s (j) (h : j < 4) := H.r_step B (t + 1) j 0 0 (by omg)
    --> s : ∀ j < 4, dist (H.r B (t + 1) j) (H.r B (t + 1) (j + 1)) ≤ 2.805 * 0.9312 ^ (t + 1) * H.δ 0 * H.δ 0 / 1.017 ^ #(win j)
    have a := tr (tr (ih B.flip h' h) (H.r_turn B.flip t)) (s 0 (by omg))
    --> a : dist (H.r B (t + 1) (0 + 1)) 1 ≤ 2.805 * 0.9312 ^ (t + 1) * H.δ 0 * H.δ 0 / 1.017 ^ #(win 0) + (6 * 0.9312 ^ t * H.δ 0 * 2 / 1.017 ^ #(win n1) + (η + (387.09 * H.δ 4 ^ 2 + 1e-52) * (14.54 - 13.54 * 0.9312 ^ t)))
    have a := tr (tr (tr (tr a (s 1 (by omg))) (s 2 (by omg))) (s 3 (by omg))) (H.r_row B (t + 1) 4 (by omg))
    --> a : dist (H.r B (t + 1) n1) 1 ≤ 2.805 * 0.9312 ^ (t + 1) * H.δ 4 * H.δ 4 * 138 + (… / 1.017 ^ #(win 3) + (2.805 * 0.9312 ^ (t + 1) * H.δ 0 * H.δ 0 / 1.017 ^ #(win 2) + (2.805 * 0.9312 ^ (t + 1) * H.δ 0 * H.δ 0 / 1.017 ^ #(win 1) + (2.805 * 0.9312 ^ (t + 1) * H.δ 0 * H.δ 0 / 1.017 ^ #(win 0) + …))))
    grw [a, D1, D1, ← f 0, ← f 1, ← f 2, ← f 3, ← f n1] <;> try omg
    --> ⊢ 2.805 * 0.9312 ^ (t + 1) * H.δ 4 * H.δ 4 * 138 + (2.805 * 0.9312 ^ (t + 1) * 1e-3 * 1e-3 / 1e51 + (2.805 * 0.9312 ^ (t + 1) * 1e-3 * 1e-3 / 1e51 + (2.805 * 0.9312 ^ (t + 1) * 1e-3 * 1e-3 / 1e51 + (2.805 * 0.9312 ^ (t + 1) * 1e-3 * 1e-3 / 1e51 + (6 * 0.9312 ^ t * 1e-3 * 2 / 1e51 + (η + (387.09 * H.δ 4 ^ 2 + 1e-52) * (14.54 - 13.54 * 0.9312 ^ t))))))) ≤ …
    rw [pow_succ _ t]; norm_num; linarith [(by positivity : 0 ≤ 0.9312 ^ t * H.δ 4 ^ 2), (by positivity : 0 ≤ (0.9312 : ℝ) ^ t)]

theorem two_starts (hz : Fug z) (hz' : Fug z') (n i t) (h : n ≤ n1 ∧ i ≤ n ∧ d0 ≤ n) :
    ‖H.N B n z z' i (t + 1) n‖ ≤ 43 * ‖H.N B n z' z d0 t n‖ ∧
      ‖H.N B n z' z d0 t n‖ ≤ 41 * ‖H.N B n z z' i (t + 1) n‖ := by
  have D1 := M.dom 1 hz hz' (n := n) (i := i) (j := d0) (by omg)
  --> D1 : Dom (M.v i (n - i)) (M.v d0 (n - d0) ∘ ⇑(M.ev n d0 1 z z' M.T M.T i)) (M.X i (n - i)) (M.X d0 (n - d0) ∘ ⇑(M.ev n d0 1 z z' M.T M.T i)) (0.9259 ^ 1) (0.9312 ^ 1)
  have D2 := M.dom t hz' hz (n := n) (i := d0) (j := n) (by omg)
  --> D2 : Dom (M.v d0 (n - d0)) (M.v n (n - n) ∘ ⇑(M.ev n n t z' z M.T M.T d0)) (M.X d0 (n - d0)) (M.X n (n - n) ∘ ⇑(M.ev n n t z' z M.T M.T d0)) (0.9259 ^ t) (0.9312 ^ t)
  have D3 := M.dom (t + 1) hz hz' (n := n) (i := i) (j := n) (by omg)
  --> D3 : Dom (M.v i (n - i)) (M.v n (n - n) ∘ ⇑(M.ev n n (t + 1) z z' M.T M.T i)) (M.X i (n - i)) (M.X n (n - n) ∘ ⇑(M.ev n n (t + 1) z z' M.T M.T i)) (0.9259 ^ (t + 1)) (0.9312 ^ (t + 1))
  have c1 : M.Co i (n - i) (H.K.ket H.Z z z') := H.co0 hz hz' _ _ (by omg)
  have c2 : M.Co d0 (n - d0) (H.K.ket H.Z z' z) := H.co0 hz' hz _ _ (by omg)
  have b := B.braCone (G' := H.bra t z' z) (H.coB0 hz' hz t (n - n) n (by omg))
  --> b : ∀ (F : En (St C)), BraCone (M.v n (n - n) ∘ ⇑F) (B.pr n (n - n) (H.bra t z' z) ∘ ⇑F) (M.X n (n - n) ∘ ⇑F)
  have e (G) : M.ev n n (t + 1) z z' M.T M.T i G = M.ev n n t z' z M.T M.T d0 (M.ev n d0 1 z z' M.T M.T i G) :=
    (M.ev_row (Nat.zero_le _) h.2.2 (fun _ => h.2.2) _).symm
  have s : M.Sm d0 (n - d0) (M.ev n d0 1 z z' M.T M.T i (H.K.ket H.Z z z')) 1.3 := by
    refine M.sm_iff.2 ⟨by norm_num, (M.tot_row hz' (n := n) (by omg) (by omg) h.2.2 _).trans ?_⟩
    --> ⊢ (1 + 5e-6 * ↑d0) * M.tot 0 (n - 0) ((turn M.T) ((M.row z i n) (H.K.ket H.Z z z'))) ≤ 1.3 ^ 2
    have := M.tot_row hz (n := n) (by omg) h.2.1 le_rfl (H.K.ket H.Z z z')
    --> this : M.tot n (n - n) ((M.row z i n) (H.K.ket H.Z z z')) ≤ (1 + 5e-6 * ↑n) * M.tot i (n - i) (H.K.ket H.Z z z')
    rw [n.sub_self] at this
    --> this : M.tot n 0 ((M.row z i n) (H.K.ket H.Z z z')) ≤ (1 + 5e-6 * ↑n) * M.tot i (n - i) (H.K.ket H.Z z z')
    grw [n.sub_zero, M.tot_turn, this, (M.sm_iff.1 c1.sml).2, h.1, dn.1, dn.2.2.2]; /-> ⊢ (1 + 5e-6 * ↑7000) * (1.012 * ((1 + 5e-6 * ↑14001) * 1.2 ^ 2)) ≤ 1.3 ^ 2 -/ norm_num
  have r := D2.ratio c2 (b _) s
  --> r : ‖(B.pr n (n - n) (H.bra t z' z) ∘ ⇑(M.ev n n t z' z M.T M.T d0)) ((M.ev n d0 1 z z' M.T M.T i) (H.K.ket H.Z z z'))‖ ≤ 33 * 1.3 * ‖(B.pr n (n - n) (H.bra t z' z) ∘ ⇑(M.ev n n t z' z M.T M.T d0)) (H.K.ket H.Z z' z)‖
  have w := D2.weak (D1.grow c1).2.1 (by simpa only [Function.comp, e] using (D3.grow c1).2.2) c2.sml
  --> w : ‖(M.v n (n - n) ∘ ⇑(M.ev n n t z' z M.T M.T d0)) (H.K.ket H.Z z' z)‖ * ‖M.v d0 (n - d0) ((M.ev n d0 1 z z' M.T M.T i) (H.K.ket H.Z z z'))‖ ≤ 9 * 1.2 * ‖(M.v n (n - n) ∘ ⇑(M.ev n n t z' z M.T M.T d0)) ((M.ev n d0 1 z z' M.T M.T i) (H.K.ket H.Z z z'))‖
  have l := (D3.low c1 (b _)).1; have l' := (D2.low c2 (b _)).2; have g := (D1.grow c1).1
  --> l : ‖(M.v n (n - n) ∘ ⇑(M.ev n n (t + 1) z z' M.T M.T i)) (H.K.ket H.Z z z')‖ ≤ 1.525 * ‖(B.pr n (n - n) (H.bra t z' z) ∘ ⇑(M.ev n n (t + 1) z z' M.T M.T i)) (H.K.ket H.Z z z')‖
  --> l' : ‖(B.pr n (n - n) (H.bra t z' z) ∘ ⇑(M.ev n n t z' z M.T M.T d0)) (H.K.ket H.Z z' z)‖ ≤ 2 * ‖(M.v n (n - n) ∘ ⇑(M.ev n n t z' z M.T M.T d0)) (H.K.ket H.Z z' z)‖
  --> g : 0.9259 ^ 1 ≤ 1.394 * ‖(M.v d0 (n - d0) ∘ ⇑(M.ev n d0 1 z z' M.T M.T i)) (H.K.ket H.Z z z')‖ ^ 2
  simp only [N_def, show H.bra (t + 1) z z' = H.bra t z' z by simp only [bra, Nat.even_add_one, ite_not],
    Function.comp, e] at r w l l' g ⊢
  --> r : ‖B.pr n (n - n) (H.bra t z' z) ((M.ev n n t z' z M.T M.T d0) …)‖ ≤ 33 * 1.3 * ‖B.pr n (n - n) (H.bra t z' z) ((M.ev n n t z' z M.T M.T d0) (H.K.ket H.Z z' z))‖
  --> w : ‖M.v n (n - n) ((M.ev n n t z' z M.T M.T d0) (H.K.ket H.Z z' z))‖ * … ≤ 9 * 1.2 * ‖M.v n (n - n) ((M.ev n n t z' z M.T M.T d0) …)‖
  --> l' : ‖B.pr n (n - n) (H.bra t z' z) ((M.ev n n t z' z M.T M.T d0) (H.K.ket H.Z z' z))‖ ≤ 2 * ‖M.v n (n - n) ((M.ev n n t z' z M.T M.T d0) (H.K.ket H.Z z' z))‖
  --> g : 0.9259 ^ 1 ≤ 1.394 * ‖M.v d0 (n - d0) ((M.ev n d0 1 z z' M.T M.T i) (H.K.ket H.Z z z'))‖ ^ 2
  --> l : ‖M.v n (n - n) ((M.ev n n t z' z M.T M.T d0) ((M.ev n d0 1 z z' M.T M.T i) (H.K.ket H.Z z z')))‖ ≤ 1.525 * ‖B.pr n (n - n) (H.bra t z' z) ((M.ev n n t z' z M.T M.T d0) ((M.ev n d0 1 z z' M.T M.T i) (H.K.ket H.Z z z')))‖
  --> ⊢ ‖B.pr n (n - n) (H.bra t z' z) ((M.ev n n t z' z M.T M.T d0) ((M.ev n d0 1 z z' M.T M.T i) (H.K.ket H.Z z z')))‖ ≤ 43 * ‖B.pr n (n - n) (H.bra t z' z) ((M.ev n n t z' z M.T M.T d0) (H.K.ket H.Z z' z))‖ ∧ ‖B.pr n (n - n) (H.bra t z' z) ((M.ev n n t z' z M.T M.T d0) (H.K.ket H.Z z' z))‖ ≤ 41 * ‖B.pr n (n - n) (H.bra t z' z) ((M.ev n n t z' z M.T M.T d0) ((M.ev n d0 1 z z' M.T M.T i) (H.K.ket H.Z z z')))‖
  generalize M.ev n d0 1 z z' M.T M.T i _ = G at *
  --> G : St C;  s : M.Sm d0 (n - d0) G 1.3
  --> r : ‖B.pr n (n - n) (H.bra t z' z) ((M.ev n n t z' z M.T M.T d0) G)‖ ≤ …
  --> w : … * ‖M.v d0 (n - d0) G‖ ≤ 9 * 1.2 * ‖M.v n (n - n) ((M.ev n n t z' z M.T M.T d0) G)‖
  --> g : 0.9259 ^ 1 ≤ 1.394 * ‖M.v d0 (n - d0) G‖ ^ 2
  --> l : ‖M.v n (n - n) ((M.ev n n t z' z M.T M.T d0) G)‖ ≤ 1.525 * ‖B.pr n (n - n) (H.bra t z' z) ((M.ev n n t z' z M.T M.T d0) G)‖
  --> ⊢ ‖B.pr n (n - n) (H.bra t z' z) ((M.ev n n t z' z M.T M.T d0) G)‖ ≤ … ∧ … ≤ 41 * ‖B.pr n (n - n) (H.bra t z' z) ((M.ev n n t z' z M.T M.T d0) G)‖
  grw [← show 0.81 ≤ ‖M.v d0 (n - d0) G‖ from le_of_sq_le_sq (by linarith) (by positivity)] at w
  --> w : … * 0.81 ≤ …
  constructor <;> linarith [norm_nonneg (B.pr n (n - n) (H.bra t z' z) (M.ev n n t z' z M.T M.T d0 G))]

theorem cross (t) : ‖H.N B n0 1 1 d0 (t + 1) n0 * H.N B n1 1 1 d0 t n1 -
    H.N B n0 1 1 d0 t n0 * H.N B n1 1 1 d1 (t + 1) n1‖ ≤
    2000 / 1e51 * ‖H.N B n0 1 1 d0 t n0 * H.N B n1 1 1 d1 (t + 1) n1‖ := by
  let a n x := H.N B n (rev n x) x (n - d0) (t + 1) n
  let b n x := H.N B n x (rev n x) d0 t n
  grw [far (k := #(Ioo d0 n0)) (by rw [Nat.card_Ioo]; omg), show d1 = n1 - d0 by omg]
  --> ⊢ ‖… - H.N B n0 1 1 d0 t n0 * H.N B n1 1 1 (n1 - d0) (t + 1) n1‖ ≤ 2000 / 1.017 ^ #(Ioo d0 n0) * ‖H.N B n0 1 1 d0 t n0 * H.N B n1 1 1 (n1 - d0) (t + 1) n1‖
  nth_rw 1 [show d0 = n0 - d0 by omg]
  --> ⊢ ‖H.N B n0 1 1 (n0 - d0) (t + 1) n0 * H.N B n1 1 1 d0 t n1 - …‖ ≤ …
  refine schwarz _ (fun x => a n0 x * b n1 x - b n0 x * a n1 x) (fun x => b n0 x * a n1 x) _
    (fun x hx => ?_) (fun x hx => ?_) fun x _ k hk e => ?_
  --> x : ℂ → ℕ → ℂ;  hx : ∀ (k : ℕ), Differentiable ℂ fun x_1 => x x_1 k
  --> ⊢ (Differentiable ℂ fun x_1 => a n0 (x x_1) * b n1 (x x_1) - b n0 (x x_1) * a n1 (x x_1)) ∧ Differentiable ℂ fun x_1 => b n0 (x x_1) * a n1 (x x_1)
  · have da (n) : Differentiable ℂ fun y => a n (x y) := M.hol _ (fun k => hx _) hx
    have db (n) : Differentiable ℂ fun y => b n (x y) := M.hol _ hx fun k => hx _
    exact ⟨((da _).mul (db _)).sub ((db _).mul (da _)), (db _).mul (da _)⟩
  --> x : ℕ → ℂ;  hx : Adm (Ioo d0 n0) x
  --> ⊢ b n0 x * a n1 x ≠ 0 ∧ ‖a n0 x * b n1 x - b n0 x * a n1 x‖ ≤ 2000 * ‖b n0 x * a n1 x‖
  · have f (n) : Fug (rev n x) := fun k => hx.1 _
    refine ⟨mul_ne_zero (H.N_ne B hx.1 (f _) (by omg)) (H.N_ne B (f _) hx.1 (by omg)), ?_⟩
    --> ⊢ ‖a n0 x * b n1 x - b n0 x * a n1 x‖ ≤ 2000 * ‖b n0 x * a n1 x‖
    have p : ‖a n0 x‖ ≤ 43 * ‖b n0 x‖ := (H.two_starts B (f _) hx.1 _ _ t (by omg)).1
    have q : ‖b n1 x‖ ≤ 41 * ‖a n1 x‖ := (H.two_starts B (f _) hx.1 _ _ t (by omg)).2
    grw [norm_sub_le, norm_mul, norm_mul, p, q]
    --> ⊢ 43 * ‖b n0 x‖ * (41 * ‖a n1 x‖) + ‖b n0 x‖ * ‖a n1 x‖ ≤ 2000 * (‖b n0 x‖ * ‖a n1 x‖)
    linarith [(by positivity : 0 ≤ ‖b n0 x‖ * ‖a n1 x‖)]
  --> x : ℕ → ℂ;  x✝ : Adm (Ioo d0 n0) x;  k : ℕ;  hk : k ∈ Ioo d0 n0;  e : x k = 0
  --> ⊢ a n0 x * b n1 x - b n0 x * a n1 x = 0
  rw [mem_Ioo] at hk
  --> hk : d0 < k ∧ k < n0
  suffices ∃ p q, ∀ n, k < n → ∃ c, a n x = c * p ∧ b n x = q * c by
    --> this : ∃ p q, ∀ (n : ℕ), k < n → ∃ c, a n x = c * p ∧ b n x = q * c
    obtain ⟨p, q, h⟩ := this
    --> p q : ℂ;  h : ∀ (n : ℕ), k < n → ∃ c, a n x = c * p ∧ b n x = q * c
    obtain ⟨_, e1, e2⟩ := h _ hk.2; obtain ⟨_, e3, e4⟩ := h n1 (by omg)
    --> e1 : a n0 x = w✝¹ * p;  e2 : b n0 x = q * w✝¹;  e3 : a n1 x = w✝ * p;  e4 : b n1 x = q * w✝
    simp only [e1, e2, e3, e4]; /-> ⊢ w✝¹ * p * (q * w✝) - q * w✝¹ * (w✝ * p) = 0 -/ ring
  refine ⟨M.half H.K B.s B.s' k (t + 1) (rev k x) x M.T 1 (k - d0) k H.Z H.Z.flip B.R True (¬Even t),
    M.half H.K B.s B.s' k t x (rev k x) 1 M.T d0 k H.Z H.Z.flip B.R True (¬Even t), fun n hn =>
    ⟨M.half H.K B.s B.s' (n - k) t (sh k x) (rev n x) M.T 1 0 (n - k) H.Z H.Z.flip B.R False (Even t), ?_⟩⟩
  --> n : ℕ;  hn : k < n  ⊢ (long)
  have Z : Zer (n - k) k (rev n x) x := by unfold Zer rev; /-> ⊢ (x (n - (n - k)) = 0 ∧ 0 < n - k) ∧ x k = 0 ∧ 0 < k -/ (have := dn; grind)
  simp only [a, b, N]
  rw [M.amp_cut H.K Z (by omg) (h := by omg), M.amp_cut H.K Z.symm (by omg) (h := by omg),
    show sh (n - k) (rev n x) = rev k x from funext fun _ => congrArg x (by omg),
    show n - d0 - (n - k) = k - d0 by omg, Nat.sub_sub_self hn.le]
  have u (k z z' j Z' ρ) : M.amp H.K B.s B.s' k (t + 1) z z' 1 M.T k j (rk1 H.K.e (cv M.e)) Z' ρ =
      M.amp H.K B.s B.s' k t z' z M.T 1 0 j (rk1 H.K.e (cv M.e)) Z' ρ := by
    simp only [amp, ev, Nat.even_add_one, ite_not, Module.End.mul_apply, row_self]
    --> ⊢ fin B.s B.s' ρ j (k - j) (H.K.ket Z' (if Even t then z' else z) (if Even t then z else z')) ((M.ev k j t z' z M.T 1 0) ((turn 1) (H.K.ket (rk1 H.K.e (cv M.e)) z z'))) = fin B.s B.s' ρ j (k - j) (H.K.ket Z' (if Even t then z' else z) (if Even t then z else z')) ((M.ev k j t z' z M.T 1 0) (H.K.ket (rk1 H.K.e (cv M.e)) z' z))
    congr 2; ext; /-> x✝² x✝¹ : Word;  x✝ : C  ⊢ (turn 1) (H.K.ket (rk1 H.K.e (cv M.e)) z z') x✝² x✝¹ x✝ = H.K.ket (rk1 H.K.e (cv M.e)) z' z x✝² x✝¹ x✝ -/ simp [Chain.ket, rk1, mul_comm]
  simp (disch := omg) only [half, min_eq_right, min_eq_left, ite_self, Nat.sub_eq_zero_of_le, Nat.even_add_one, ite_not,
    show ¬n < k by omg, show ¬n < n - k by omg, show ¬n - d0 < n - k by omg, hk.1]
  by_cases e : Even t <;> simp [e, u]

theorem gro_iff {r} (h : d0 ≤ n ∧ n ≤ n1) : M.Gro n r ↔ Gr (‖H.N B n 1 1 d0 · n‖) r := by
  have d (t) := M.dom t fug1 fug1 (n := n) (i := d0) (j := n) (by omg)
  --> d : ∀ (t : ℕ), Dom (M.v d0 (n - d0)) (M.v n (n - n) ∘ ⇑(M.ev n n t 1 1 M.T M.T d0)) (M.X d0 (n - d0)) (M.X n (n - n) ∘ ⇑(M.ev n n t 1 1 M.T M.T d0)) (0.9259 ^ t) (0.9312 ^ t)
  have c : M.Co d0 (n - d0) (H.K.ket H.Z 1 1) := H.co0 fug1 fug1 _ _ (by omg)
  have l (t) := (d t).low c (B.braCone (G' := H.bra t 1 1) (H.coB0 fug1 fug1 t (n - n) n (by omg)) _)
  --> l : ∀ (t : ℕ), ‖(M.v n (n - n) ∘ ⇑(M.ev n n t 1 1 M.T M.T d0)) (H.K.ket H.Z 1 1)‖ ≤ 1.525 * ‖(B.pr n (n - n) (H.bra t 1 1) ∘ ⇑(M.ev n n t 1 1 M.T M.T d0)) (H.K.ket H.Z 1 1)‖ ∧ ‖(B.pr n (n - n) (H.bra t 1 1) ∘ ⇑(M.ev n n t 1 1 M.T M.T d0)) (H.K.ket H.Z 1 1)‖ ≤ 2 * ‖(M.v n (n - n) ∘ ⇑(M.ev n n t 1 1 M.T M.T d0)) (H.K.ket H.Z 1 1)‖
  refine ⟨fun g => .succ ((g (turn M.T (M.row 1 d0 n (H.K.ket H.Z 1 1)))).mono 2 (by norm_num) fun t =>
    (l (t + 1)).2.trans ?_), fun g G => ?_⟩
  --> g : M.Gro n r;  t : ℕ
  --> ⊢ 2 * ‖(M.v n (n - n) ∘ ⇑(M.ev n n (t + 1) 1 1 M.T M.T d0)) (H.K.ket H.Z 1 1)‖ ≤ 2 * √(M.tot n 0 ((M.ev n n t 1 1 M.T M.T 0) ((turn M.T) ((M.row 1 d0 n) (H.K.ket H.Z 1 1)))))
  · gcongr; rw [n.sub_self]; refine Real.le_sqrt_of_sq_le (sub_nonneg.1 ?_)
    --> ⊢ 0 ≤ M.tot n 0 … - ‖(M.v n 0 ∘ ⇑(M.ev n n (t + 1) 1 1 M.T M.T d0)) (H.K.ket H.Z 1 1)‖ ^ 2
    have := M.X_nonneg; unfold X at this; /-> this : ∀ (i j : ℕ) (G : St C), 0 ≤ M.tot i j G - ‖M.v i j G‖ ^ 2 -/ apply this
  --> g : Gr (fun x => ‖H.N B n 1 1 d0 x n‖) r;  G : St C
  --> ⊢ Gr (fun t => √(M.tot n 0 ((M.ev n n t 1 1 M.T M.T 0) G))) r
  obtain ⟨D, s⟩ : ∃ D, M.Sm d0 (n - d0) (M.row 1 0 d0 G) D := ⟨_, M.sm_iff.2 (Real.sqrt_le_iff.1 le_rfl)⟩
  have := s.1
  --> this : 0 ≤ D
  refine g.mono (14 * D * 1.525) (by positivity) fun t => ?_
  --> t : ℕ  ⊢ √(M.tot n 0 ((M.ev n n t 1 1 M.T M.T 0) G)) ≤ 14 * D * 1.525 * ‖H.N B n 1 1 d0 t n‖
  rw [← n.sub_self]; nth_rw 2 [n.sub_self]
  --> ⊢ √(M.tot n (n - n) ((M.ev n n t 1 1 M.T M.T 0) G)) ≤ 14 * D * 1.525 * ‖H.N B n 1 1 d0 t n‖
  grw [← M.ev_row (m := d0) (by omg) h.1 (by omg), Real.sqrt_le_iff.2 (M.sm_iff.1 ((d t).sml c s)), (l t).1]
  --> ⊢ 14 * D * (1.525 * ‖(B.pr n (n - n) (H.bra t 1 1) ∘ ⇑(M.ev n n t 1 1 M.T M.T d0)) (H.K.ket H.Z 1 1)‖) ≤ …
  exact (mul_assoc _ _ _).ge

theorem main {η₁ η} (h : dist (H.r B 0 (d1 + 8)) 1 ≤ η₁) (h' : dist (H.r B.flip 0 (d1 + 8)) 1 ≤ η₁)
    (hη : 1.005 * (η₁ + 5629 * H.δ 4 ^ 2 + 2.1e-48) ≤ η) (h1 : η ≤ 0.004) (r) :
    (M.Gro n0 r → M.Gro n1 (r + η)) ∧ (M.Gro n1 r → M.Gro n0 (r + η)) := by
  have ne (n i t) (h : i ≤ n ∧ n ≤ n1) : H.N B n 1 1 i t n ≠ 0 := H.N_ne B fug1 fug1 (by omg)
  let f t := Real.log ‖H.N B n1 1 1 d0 t n1‖ - Real.log ‖H.N B n0 1 1 d0 t n0‖
  have key (t) : |f t| ≤ |f 0| + η * t := by
    induction t with
    --> ⊢ |f 0| ≤ |f 0| + η * ↑0
    | zero => simp
    | succ t ih =>
      --> ih : |f t| ≤ |f 0| + η * ↑t  ⊢ |f (t + 1)| ≤ |f 0| + η * ↑(t + 1)
      have a := H.r_all B (t + 1) h h'
      --> a : dist (H.r B (t + 1) n1) 1 ≤ η₁ + (387.09 * H.δ 4 ^ 2 + 1e-52) * (14.54 - 13.54 * 0.9312 ^ (t + 1))
      grw [sub_le_self _ (by positivity), dist_eq_norm] at a
      --> a : ‖H.r B (t + 1) n1 - 1‖ ≤ η₁ + (387.09 * H.δ 4 ^ 2 + 1e-52) * 14.54
      have := sq_nonneg (H.δ 4)
      --> this : 0 ≤ H.δ 4 ^ 2
      have a := abs_le.1 (log_close a (by linarith))
      --> a : -(1.005 * (η₁ + …)) ≤ Real.log ‖H.N B n1 1 1 d0 (t + 1) n1‖ - Real.log ‖H.N B n1 1 1 d1 (t + 1) n1‖ ∧ Real.log ‖H.N B n1 1 1 d0 (t + 1) n1‖ - Real.log ‖H.N B n1 1 1 d1 (t + 1) n1‖ ≤ 1.005 * (η₁ + (387.09 * H.δ 4 ^ 2 + 1e-52) * 14.54)
      have b := H.cross B t
      --> b : ‖H.N B n0 1 1 d0 (t + 1) n0 * H.N B n1 1 1 d0 t n1 - H.N B n0 1 1 d0 t n0 * H.N B n1 1 1 d1 (t + 1) n1‖ ≤ 2000 / 1e51 * ‖H.N B n0 1 1 d0 t n0 * H.N B n1 1 1 d1 (t + 1) n1‖
      rw [← div_le_iff₀ (norm_pos_iff.2 (by simp (disch := omg) [ne])), ← norm_div, ← div_sub_one (by simp (disch := omg) [ne])] at b
      --> b : ‖… / (H.N B n0 1 1 d0 t n0 * H.N B n1 1 1 d1 (t + 1) n1) - 1‖ ≤ 2000 / 1e51
      have b := abs_le.1 (log_close b (by norm_num))
      --> b : -(1.005 * (2000 / 1e51)) ≤ Real.log ‖…‖ - Real.log ‖H.N B n0 1 1 d0 t n0 * H.N B n1 1 1 d1 (t + 1) n1‖ ∧ Real.log ‖H.N B n0 1 1 d0 (t + 1) n0 * H.N B n1 1 1 d0 t n1‖ - Real.log ‖H.N B n0 1 1 d0 t n0 * H.N B n1 1 1 d1 (t + 1) n1‖ ≤ 1.005 * (2000 / 1e51)
      simp (disch := simp (disch := omg) [ne]) only [norm_mul, Real.log_mul] at b
      --> b : -(1.005 * (2000 / 1e51)) ≤ Real.log ‖H.N B n0 1 1 d0 (t + 1) n0‖ + Real.log ‖H.N B n1 1 1 d0 t n1‖ - (Real.log ‖H.N B n0 1 1 d0 t n0‖ + Real.log ‖H.N B n1 1 1 d1 (t + 1) n1‖) ∧ Real.log ‖H.N B n0 1 1 d0 (t + 1) n0‖ + Real.log ‖H.N B n1 1 1 d0 t n1‖ - (Real.log ‖H.N B n0 1 1 d0 t n0‖ + Real.log ‖H.N B n1 1 1 d1 (t + 1) n1‖) ≤ 1.005 * (2000 / 1e51)
      rw [abs_le] at ih ⊢; push_cast [f] at ih ⊢
      --> ih : -(|Real.log ‖H.N B n1 1 1 d0 0 n1‖ - Real.log ‖H.N B n0 1 1 d0 0 n0‖| + η * ↑t) ≤ Real.log ‖H.N B n1 1 1 d0 t n1‖ - Real.log ‖H.N B n0 1 1 d0 t n0‖ ∧ Real.log ‖H.N B n1 1 1 d0 t n1‖ - Real.log ‖H.N B n0 1 1 d0 t n0‖ ≤ |Real.log ‖H.N B n1 1 1 d0 0 n1‖ - Real.log ‖H.N B n0 1 1 d0 0 n0‖| + η * ↑t
      --> ⊢ -(|Real.log ‖H.N B n1 1 1 d0 0 n1‖ - Real.log ‖H.N B n0 1 1 d0 0 n0‖| + η * (↑t + 1)) ≤ Real.log ‖H.N B n1 1 1 d0 (t + 1) n1‖ - Real.log ‖H.N B n0 1 1 d0 (t + 1) n0‖ ∧ Real.log ‖H.N B n1 1 1 d0 (t + 1) n1‖ - Real.log ‖H.N B n0 1 1 d0 (t + 1) n0‖ ≤ |Real.log ‖H.N B n1 1 1 d0 0 n1‖ - Real.log ‖H.N B n0 1 1 d0 0 n0‖| + η * (↑t + 1)
      constructor <;> linarith [a.1, a.2, b.1, b.2, ih.1, ih.2]
  simp (disch := omg) only [H.gro_iff B]
  --> ⊢ (Gr (fun x => ‖H.N B n0 1 1 d0 x n0‖) r → Gr (fun x => ‖H.N B n1 1 1 d0 x n1‖) (r + η)) ∧ (Gr (fun x => ‖H.N B n1 1 1 d0 x n1‖) r → Gr (fun x => ‖H.N B n0 1 1 d0 x n0‖) (r + η))
  exact ⟨fun g => g.log (by simp (disch := omg) [ne]) fun t => (abs_sub_le_iff.1 (key t)).1,
    fun g => g.log (by simp (disch := omg) [ne]) fun t => (abs_sub_le_iff.1 (key t)).2⟩

end Good
end Kag

end
end

section -- K.Defect



/-! A big matrix product state that almost commutes with the gate. -/
noncomputable section
namespace Kag
open Finset Mach
set_option maxHeartbeats 400000

macro "csum" " [" ls:Lean.Parser.Tactic.simpLemma,* "]" : tactic =>
  `(tactic| sumeq [dotc, dotr, mv, mvc_apply, tp, dotProduct, Complex.ofReal_sum, Complex.ofReal_mul, Complex.ofReal_sub,
    Pi.add_apply, Pi.sub_apply, Pi.smul_apply, smul_eq_mul, Finset.sum_apply, $ls,*])

abbrev Ctr (V : Type) := V × Ltr × V
def kr {A B A' B' : Type} (H : A → A' → ℝ) (w : B → B' → ℝ) (p : A × B) (q : A' × B') : ℝ := H p.1 q.1 * w p.2 q.2
def Pt.rows {C} [Fintype C] (P : Pt C) (c : Option C) : C → ℝ := c.elim P.f P.L
theorem Pt.n_eq {C} [Fintype C] (P : Pt C) (y) : P.n y = sqc P.rows y := by simp [Pt.n, sqc, Pt.rows]

structure Enc (V : Type) [Fintype V] [DecidableEq V] where
  S : Ltr × V → V × Ltr → ℝ
  D : V × Ltr → Ltr × V → ℝ
  gb : Ltr → Ltr → Ltr → Ltr → ℝ
  DS : ∀ a s b t, ∑ p, D (a, s) p * S p (b, t) = if a = b ∧ s = t then 1 else 0

variable {V X I J : Type} [Fintype V] [DecidableEq V] [Fintype X] [Fintype I] [Fintype J]

def Enc.Om (s : Enc V) (p q : Ltr × Ctr V) : ℝ :=
  ∑ o, ∑ t, s.S (p.1, p.2.1) (q.2.1, o) * s.gb o p.2.2.1 q.2.2.1 t * s.D (p.2.2.2, t) (q.1, q.2.2.2)

structure Small (V : Type) [Fintype V] [DecidableEq V] extends Enc V where
  M : Mach (Ctr V)
  hΩ : ∀ y A c, M.Ω y A c = dotc (toEnc.Om (A, c)) fun q => y q.1 q.2
  (H H' : V → V → ℝ)
  (w κ κ0 : Ltr → Ltr → ℝ)
  P1 : ∀ u, ∑ p : Ltr × V, om p.1 * dotr (fun q => ∑ b, H p.2 b * S (p.1, b) q) u ^ 2 ≤ sqr (kr H w) u
  P2 : ∀ y, sqr M.rows y ≤ sqr (kr H (kr κ H')) y
  k1 : ∀ u, sqr κ0 u ≤ 1 * sqr κ u
  k2 : ∀ u, sqr κ u ≤ 12 * sqr κ0 u
  P3 : ∃ C, ∀ y c, y c ^ 2 ≤ C ^ 2 * sqr M.rows y

theorem Quad.vmaj {ι κ : Type} [Fintype κ] {s : Finset ι} {w : ι → ℝ} {A : ι → I → ℝ} {B : κ → I → ℝ} {h} (H : Quad h)
    (le : ∀ x, ∑ i ∈ s, w i * dotr (A i) x ^ 2 ≤ sqr B x) (x : J → I → ℂ) :
    ∑ i ∈ s, w i * cx h (fun j => dotc (A i) (x j)) ≤ ∑ r, cx h fun j => dotc (B r) (x j) := by
  have e (v) : cx h (fun j => dotc v (x j)) = h (mv (rp ∘ x) v) + h (mv (ip ∘ x) v) := by
    unfold cx; /-> ⊢ h (rp fun j => dotc v (x j)) + h (ip fun j => dotc v (x j)) = h (mv (rp ∘ x) v) + h (mv (ip ∘ x) v) -/ congr 2 <;> ext <;> simp [rp, ip, dotc_re, dotc_im, mv, dotr_comm]
  sumle [e] add_le_add ((H.comp (isL_mv (rp ∘ x))).maj le) ((H.comp (isL_mv (ip ∘ x))).maj le)

def ten {W W' : Type} (U : Ltr → X → X → ℝ) (k : W → W' → Ltr → ℝ) (p : X × W) (q : X × W') : ℝ :=
  ∑ σ, U σ p.1 q.1 * k p.2 q.2 σ

def cnv (H : V → V → ℝ) (w : Ltr → Ltr → ℝ) (Q : (X × V → ℝ) → ℝ) (u : X × Ltr → ℝ) : ℝ :=
  ∑ c, Q fun p => ∑ k, kr H w c (p.2, k) * u (p.1, k)

theorem Quad.cnv {Q : (X × V → ℝ) → ℝ} (h : Quad Q) (H w) : Quad (cnv H w Q) :=
  .sum fun _ => h.comp fun _ _ _ => by ext; /-> x✝ : X × V  ⊢ ∑ k, kr H w x✝⁴ (x✝.2, k) * (x✝³ + x✝¹ • x✝²) (x✝.1, k) = ((fun p => ∑ k, kr H w x✝⁴ (p.2, k) * x✝³ (p.1, k)) + x✝¹ • fun p => ∑ k, kr H w x✝⁴ (p.2, k) * x✝² (p.1, k)) x✝ -/ csum [kr]

theorem pow_le_gr {n : ℕ} (h : n ≤ 14004) : (1.0000124 : ℝ) ^ n ≤ 1.19 := by
  grw [h, show 14004 = 36 * 389 from rfl, pow_mul, show (1.0000124 : ℝ) ^ 36 ≤ 1.0004465 by norm_num,
    show 389 ≤ 194 + 195 by norm_num, pow_add] <;> norm_num

structure Big (s : Small V) (X : Type) [Fintype X] extends Lya (X × V) where
  (U Z : Ltr → X → X → ℝ)
  hE : ∀ A, E A = ten U fun a b σ => s.S (A, b) (a, σ)

def att (l : X × Ltr → V → ℂ) (y : X × V → ℂ) (c : Ctr V) : ℂ := ∑ β, l (β, c.2.1) c.1 * y (β, c.2.2)

namespace Small
variable (s : Small V)

def enc (u : J → V × Ltr → ℂ) (A : Ltr) (j : J) (b : V) : ℂ := dotc (s.S (A, b)) (u j)
def nrm (Q : (J → ℝ) → ℝ) (l : J → V → ℂ) : ℝ := ∑ a, cx Q fun j => dotc (s.H a) (l j)

theorem nrm_enc {Q : (J → ℝ) → ℝ} (h : Quad Q) (u) :
    ∑ A, om A * s.nrm Q (s.enc u A) ≤ ∑ c, cx Q fun j => dotc (kr s.H s.w c) (u j) := by
  refine le_of_eq_of_le ?_ (h.vmaj s.P1 u)
  --> ⊢ ∑ A, om A * s.nrm Q (s.enc u A) = ∑ i, om i.1 * cx Q fun j => dotc (fun q => ∑ b, s.H i.2 b * s.S (i.1, b) q) (u j)
  csum [nrm, enc]

def tot (κ : Ltr → Ltr → ℝ) (i j) (G : St (Ctr V)) := ∑ L ∈ words i, wp om L * ∑ R ∈ words j, wp om R * sqc (kr s.H (kr κ s.H')) (G L R)

theorem tot_mono {κ κ' C} (h : ∀ u, sqr κ u ≤ C * sqr κ' u) (i j G) : s.tot κ i j G ≤ C * s.tot κ' i j G := by
  have a (y) : sqr (kr s.H (kr κ s.H')) y ≤ C * sqr (kr s.H (kr κ' s.H')) y := by
    sumle [sqr, dotr, kr] ∑≤ a : V, ∑≤ b : V, h fun k => ∑ p, ∑ q, s.H a p * s.H' b q * y (p, k, q)
  sumle [tot, ← cx_sqr, cx] ∑≤ L ∈ words i, ∑≤ R ∈ words j, mul_le_mul_of_nonneg_left (cx_le a (G L R)) (mul_pos (wp_pos L) (wp_pos R)).le

end Small

namespace Big
variable {s : Small V} (b : Big s X) {Q : (X × V → ℝ) → ℝ} {z z' : ℕ → ℂ} {y y' : X × V → ℂ} {K K' : ℝ}

def xz (x : X × V → ℂ) (j : X × Ltr) (a : V) : ℂ := ∑ α, x (α, a) * b.Z j.2 α j.1
def gat (l : X × Ltr → V → ℂ) (j : X × Ltr) (p : V × Ltr) : ℂ :=
  ∑ k, ∑ t, ∑ γ, s.gb p.2 j.2 k t * b.U t j.1 γ * l (γ, k) p.1
def Δ (j i : X × Ltr) : ℝ :=
  ∑ k, ∑ t, ∑ γ, s.gb i.2 j.2 k t * b.Z k i.1 γ * b.U t j.1 γ - ∑ γ, b.U i.2 i.1 γ * b.Z j.2 γ j.1
def xd (x : X × V → ℂ) (j : X × Ltr) (p : V × Ltr) : ℂ := ∑ α, b.Δ j (α, p.2) * x (α, p.1)

def Zh : Bil (X × V) (Ctr V → ℂ) :=
  mkLin (fun x => mkLin (att (b.xz x)) fun _ _ _ => by ext; csum [att]) fun _ _ _ =>
    LinearMap.ext fun _ => by ext; /-> x✝ : Ctr V  ⊢ (mkLin (att (b.xz (x✝⁴ + x✝² • x✝³))) ⋯) x✝¹ x✝ = (mkLin (att (b.xz x✝⁴)) ⋯ + x✝² • mkLin (att (b.xz x✝³)) ⋯) x✝¹ x✝ -/ csum [LinearMap.add_apply, LinearMap.smul_apply, mkLin_apply, att, xz]

theorem ch_f : b.ch.f = b.f := rfl
theorem Zh_apply (x y) : b.Zh x y = att (b.xz x) y := rfl
theorem E_apply (A y p) : b.ch.E A y p = ∑ q : X × V, ∑ σ, b.U σ q.1 p.1 * s.S (A, p.2) (q.2, σ) * y q := by
  csum [Lya.ch, b.hE, ten]

theorem step_att (l y A) : s.M.Ω (fun B => att l (b.ch.E B y)) A = att (s.enc (b.gat l) A) y := by
  ext c
  --> c : Ctr V  ⊢ s.M.Ω (fun B => att l ((b.ch.E B) y)) A c = att (s.enc (b.gat l) A) y c
  have h (a t b u) := congrArg Complex.ofReal (s.DS a t b u)
  --> h : ∀ (a : V) (t : Ltr) (b : V) (u : Ltr), ↑(∑ p, s.D (a, t) p * s.S p (b, u)) = ↑(if a = b ∧ t = u then 1 else 0)
  simp only [Complex.ofReal_sum, Complex.ofReal_mul, apply_ite Complex.ofReal, Complex.ofReal_one, Complex.ofReal_zero] at h
  --> h : ∀ (a : V) (t : Ltr) (b : V) (u : Ltr), ∑ x, ↑(s.D (a, t) x) * ↑(s.S x (b, u)) = if a = b ∧ t = u then 1 else 0
  spush [s.hΩ, Enc.Om, att, E_apply, dotc, Complex.ofReal_sum, Complex.ofReal_mul]
  --> ⊢ ∑ x, ∑ x_1, ∑ x_2, ∑ y_1, ∑ i, ∑ i_1, ∑ i_2, ∑ i_3, ∑ i_4, ∑ i_5, ↑(s.S (A, c.1) (x_1, i_4)) * ↑(s.gb i_4 c.2.1 x_2 i_5) * ↑(s.D (c.2.2, i_5) (x, y_1)) * (l (i, x_2) x_1 * (↑(b.U i_3 i_1 i) * ↑(s.S (x, y_1) (i_2, i_3)) * y (i_1, i_2))) = ∑ β, s.enc (b.gat l) A (β, c.2.1) c.1 * y (β, c.2.2)
  sumrw [h]; sdelta; /-> ⊢ ∑ x, ∑ x_1, ∑ i, ∑ i_1, ∑ x_2, ∑ x_3, ↑(s.S (A, c.1) (x, x_3)) * ↑(s.gb x_3 c.2.1 x_1 x_2) * l (i, x_1) x * ↑(b.U x_2 i_1 i) * y (i_1, c.2.2) = … -/ csum [Small.enc, gat]

def look (Q : (X × Ltr → ℝ) → ℝ) := cp (fun o => ten b.U fun k' k t => ∑ o', s.w o o' * s.gb o' k' k t) Q

def Bq (Q : (X × V → ℝ) → ℝ) (κ : Ltr → Ltr → ℝ) : ℕ → (X × Ltr → ℝ) → ℝ
  | 0 => cnv s.H' κ Q
  | m + 1 => b.look (Bq Q κ m)

theorem quad_Bq {κ} (h : Quad Q) : ∀ m, Quad (b.Bq Q κ m)
  | 0 => h.cnv _ _
  | m + 1 => by rw [Bq, look]; /-> ⊢ Quad (cp (fun o => ten b.U fun k' k t => ∑ o', s.w o o' * s.gb o' k' k t) (b.Bq Q κ m)) -/ exact (quad_Bq h m).cp _

def Zm (v : Ctr V → ℝ) (q p : X × V) : ℝ := ∑ k, v (p.2, k, q.2) * b.Z k p.1 q.1

theorem dot_Zh (v x y) : dotc v (b.Zh x y) = y ⬝ᵥ mvc (b.Zm v) x := by csum [Zh_apply, att, xz, Zm]

def del (Q κ m) := 1.19 * hs (cnv s.H s.w Q) (b.Bq Q κ m) b.Δ

structure Cert (Q : (X × V → ℝ) → ℝ) (δ : ℝ) : Prop where
  ok : b.OK
  quad : Quad Q
  le : ∀ n ≤ n1 + 3, b.seq n ≤ Q
  δ0 : 0 ≤ δ ∧ δ ≤ 0.0001
  hδ : 5629 * b.del Q s.κ 4 + 13.6 * b.del Q s.κ 1 + 1.44 * b.del Q s.κ0 0 ≤ δ ^ 2
  hZ : ∑ c, hs Q Q (b.Zm (s.M.rows c)) ≤ 1.02
  one : |dotr b.f (mv (b.Zm s.M.f) b.f) - 1| ≤ 0.001

theorem hs_nonneg {Q : (I → ℝ) → ℝ} {Q' : (J → ℝ) → ℝ} (h : Quad Q') (M) : 0 ≤ hs Q Q' M :=
  sum_nonneg fun _ _ => h.pos _

theorem inv_wp (L) : (wp om L)⁻¹ ≤ wp om L := (inv_le_one_of_one_le₀ (one_le_wp L)).trans (one_le_wp L)

theorem tot_le (i j G) : s.M.tot i j G ≤ s.tot s.κ i j G := by
  simp only [tot, Small.tot, wsum, mul_sum, div_eq_mul_inv, mul_assoc]
  --> ⊢ ∑ x ∈ words i, ∑ x_1 ∈ words j, wp om x * ((wp om x_1)⁻¹ * s.M.n (G x x_1)) ≤ ∑ x ∈ words i, ∑ i ∈ words j, wp om x * (wp om i * sqc (kr s.H (kr s.κ s.H')) (G x i))
  gcongr; /-> x✝ : Word;  a✝¹ : x✝ ∈ words i;  x : Word;  a✝ : x ∈ words j  ⊢ 0 ≤ wp om x✝ -/ exacts [(wp_pos _).le, s.M.n_nonneg _, (wp_pos _).le, inv_wp _, by grw [Pt.n_eq, ← cx_sqr, cx_le s.P2, cx_sqr]]

namespace Cert
variable {b} {δ : ℝ} {κ : Ltr → Ltr → ℝ} (H : b.Cert Q δ)
include H

theorem del0 (κ m) : 0 ≤ b.del Q κ m := mul_nonneg (by norm_num) (hs_nonneg (b.quad_Bq H.quad _) _)

theorem maj (hz : Fug z) (hy : b.Start y K) (n) (hn : n ≤ 14004 := by omega) : Maj (words n) (wp om) (b.ch.phi y z) (K * 1.0000124 ^ n) Q :=
  (H.ok.maj hz hy n).mono le_rfl (fun _ => (wp_pos _).le) (fun _ => le_rfl) (H.le n (by omg))

theorem tot_att (hz : Fug z) (hy : b.Start y K) (m i j) (hj : j ≤ 14004) (h1 : ∀ k, j < k → k ≤ j + m → z k = 1) (G : St _) (l : Word → _)
    (h : ∀ L R : Word, L.length = i → R.length = j + m → G L R = att (l L) (b.ch.phi y z R)) :
    s.tot κ (i + m) j ((s.M.step 1 ^ m) G) ≤ K * 1.0000124 ^ j * ∑ L ∈ words i, wp om L * s.nrm (b.Bq Q κ m) (l L) := by
  have := hy.1
  --> this : 0 ≤ K
  induction m generalizing i G l with
  | zero =>
    --> h1 : ∀ (k : ℕ), j < k → k ≤ j + 0 → z k = 1
    --> h : ∀ (L R : Word), List.length L = i → List.length R = j + 0 → G L R = att (l L) (b.ch.phi y z R)
    --> ⊢ s.tot κ (i + 0) j ((s.M.step 1 ^ 0) G) ≤ K * 1.0000124 ^ j * ∑ L ∈ words i, wp om L * s.nrm (b.Bq Q κ 0) (l L)
    rw [Small.tot, mul_sum]
    --> ⊢ ∑ L ∈ words (i + 0), wp om L * ∑ R ∈ words j, wp om R * sqc (kr s.H (kr κ s.H')) ((s.M.step 1 ^ 0) G L R) ≤ ∑ i ∈ words i, K * 1.0000124 ^ j * (wp om i * s.nrm (b.Bq Q κ 0) (l i))
    refine sum_le_sum fun L hL => ?_
    --> L : Word;  hL : L ∈ words (i + 0)  ⊢ … ≤ K * 1.0000124 ^ j * (wp om L * s.nrm (b.Bq Q κ 0) (l L))
    rw [mul_left_comm]; gcongr; /-> ⊢ 0 ≤ wp om L -/ exact (wp_pos _).le
    --> ⊢ … ≤ K * 1.0000124 ^ j * s.nrm (b.Bq Q κ 0) (l L)
    let u a (c : V × Ltr) (p : X × V) := ∑ k, kr s.H' κ c (p.2, k) * dotc (s.H a) (l L (p.1, k))
    have e (y) : sqc (kr s.H (kr κ s.H')) (att (l L) y) ≤ ∑ a, ∑ c, ‖y ⬝ᵥ u a c‖ ^ 2 := by
      apply le_of_eq; /-> ⊢ sqc (kr s.H (kr κ s.H')) (att (l L) y) = ∑ a, ∑ c, ‖y ⬝ᵥ u a c‖ ^ 2 -/ csum [sqc, kr, att, u]
    trans ∑ R ∈ words j, wp om R * ∑ a, ∑ c, ‖b.ch.phi y z R ⬝ᵥ u a c‖ ^ 2
    --> ⊢ … ≤ ∑ R ∈ words j, wp om R * ∑ a, ∑ c, ‖b.ch.phi y z R ⬝ᵥ u a c‖ ^ 2
    · gcongr with R hR; /-> R : Word;  hR : R ∈ words j  ⊢ 0 ≤ wp om R -/ exact (wp_pos _).le
      --> R : Word;  hR : R ∈ words j
      --> ⊢ sqc (kr s.H (kr κ s.H')) ((s.M.step 1 ^ 0) G L R) ≤ ∑ a, ∑ c, ‖b.ch.phi y z R ⬝ᵥ u a c‖ ^ 2
      grw [← e, ← h L R (mem_words.1 hL) (mem_words.1 hR)]; /-> ⊢ sqc (kr s.H (kr κ s.H')) ((s.M.step 1 ^ 0) G L R) ≤ sqc (kr s.H (kr κ s.H')) (G L R) -/ rfl
    --> ⊢ ∑ R ∈ words j, wp om R * ∑ a, ∑ c, ‖b.ch.phi y z R ⬝ᵥ u a c‖ ^ 2 ≤ …
    rw [show s.nrm _ (l L) = ∑ a, ∑ c, cx Q (u a c) by
      unfold Small.nrm cx rp ip; /-> ⊢ ∑ a, ((b.Bq Q κ 0 fun i => ((fun j => dotc (s.H a) (l L j)) i).re) + b.Bq Q κ 0 fun i => ((fun j => dotc (s.H a) (l L j)) i).im) = ∑ a, ∑ c, ((Q fun i => (u a c i).re) + Q fun i => (u a c i).im) -/ simp [Bq, cnv, u, sum_add_distrib]]
    --> ⊢ ∑ R ∈ words j, wp om R * ∑ a, ∑ c, ‖b.ch.phi y z R ⬝ᵥ u a c‖ ^ 2 ≤ K * 1.0000124 ^ j * ∑ a, ∑ c, cx Q (u a c)
    sumle ∑≤ a : _, ∑≤ c : _, (H.maj hz hy j).2.2 (u a c)
  | succ m ih =>
    --> ih : ∀ (i : ℕ), (∀ (k : ℕ), j < k → k ≤ j + m → z k = 1) → ∀ (G : St (Ctr V)) (l : Word → X × Ltr → V → ℂ), (∀ (L R : Word), List.length L = i → List.length R = j + m → G L R = att (l L) (b.ch.phi y z R)) → s.tot κ (i + m) j ((s.M.step 1 ^ m) G) ≤ K * 1.0000124 ^ j * ∑ L ∈ words i, wp om L * s.nrm (b.Bq Q κ m) (l L)
    --> h1 : ∀ (k : ℕ), j < k → k ≤ j + (m + 1) → z k = 1
    --> h : ∀ (L R : Word), List.length L = i → List.length R = j + (m + 1) → G L R = att (l L) (b.ch.phi y z R)
    --> ⊢ s.tot κ (i + (m + 1)) j ((s.M.step 1 ^ (m + 1)) G) ≤ K * 1.0000124 ^ j * ∑ L ∈ words i, wp om L * s.nrm (b.Bq Q κ (m + 1)) (l L)
    rw [← add_assoc, add_right_comm]
    --> ⊢ s.tot κ (i + 1 + m) j ((s.M.step 1 ^ (m + 1)) G) ≤ …
    refine (ih (i + 1) (by grind) (s.M.step 1 G) (fun L => s.enc (b.gat (l L.tail)) L.headI) ?_).trans ?_
    --> ⊢ ∀ (L R : Word), List.length L = i + 1 → List.length R = j + m → (s.M.step 1) G L R = att (s.enc (b.gat (l (List.tail L))) (List.headI L)) (b.ch.phi y z R)
    · rintro (_ | ⟨A, L⟩) R hL hR
      --> R : Word;  hL : [].length = i + 1;  hR : List.length R = j + m
      --> ⊢ (s.M.step 1) G [] R = att (s.enc (b.gat (l [].tail)) [].headI) (b.ch.phi y z R)
      · cases hL
      --> A : Ltr;  L : List Ltr;  R : Word;  hL : (A :: L).length = i + 1;  hR : List.length R = j + m
      --> ⊢ (s.M.step 1) G (A :: L) R = att (s.enc (b.gat (l (A :: L).tail)) (A :: L).headI) (b.ch.phi y z R)
      rw [step_cons, Pt.fug_one, ← step_att]
      --> ⊢ s.M.Ω (fun B => G L (B :: R)) A = s.M.Ω (fun B => att (l (A :: L).tail) ((b.ch.E B) (b.ch.phi y z R))) (A :: L).headI
      refine congrArg (s.M.Ω · A) (funext fun B => ?_)
      --> B : Ltr  ⊢ G L (B :: R) = att (l (A :: L).tail) ((b.ch.E B) (b.ch.phi y z R))
      rw [h L (B :: R) (by grind) (by grind), Chain.phi, h1 _ (by omega) (by omega), Pt.fug_one]; /-> ⊢ att (l L) ((b.ch.E B) (b.ch.phi y z R)) = att (l (A :: L).tail) ((b.ch.E B) (b.ch.phi y z R)) -/ rfl
    --> ⊢ K * 1.0000124 ^ j * ∑ L ∈ words (i + 1), wp om L * s.nrm (b.Bq Q κ m) (s.enc (b.gat (l (List.tail L))) (List.headI L)) ≤ …
    rw [sum_words_succ, sum_comm]; gcongr with L
    --> L : Word;  a✝ : L ∈ words i
    --> ⊢ ∑ x, wp om (x :: L) * s.nrm (b.Bq Q κ m) (s.enc (b.gat (l (x :: L).tail)) (x :: L).headI) ≤ …
    have := mul_le_mul_of_nonneg_left (s.nrm_enc (b.quad_Bq (κ := κ) H.quad m) (b.gat (l L))) (wp_pos L).le
    --> this : wp om L * ∑ A, om A * s.nrm (b.Bq Q κ m) (s.enc (b.gat (l L)) A) ≤ wp om L * ∑ c, cx (b.Bq Q κ m) fun j => dotc (kr s.H s.w c) (b.gat (l L) j)
    refine le_of_eq_of_le ?_ (this.trans_eq ?_)
    --> ⊢ … = wp om L * ∑ A, om A * s.nrm (b.Bq Q κ m) (s.enc (b.gat (l L)) A)
    · sumeq [wp_cons, List.tail, List.headI]
    --> ⊢ (wp om L * ∑ c, cx (b.Bq Q κ m) fun j => dotc (kr s.H s.w c) (b.gat (l L) j)) = …
    · csum [Small.nrm, Bq, look, cx_cp, funext (mvc_apply _ _), ten, kr, gat]

theorem tot_xd (hz : Fug z) (hz' : Fug z') (hy : b.Start y K) (hy' : b.Start y' K') (m i j)
    (hn : i + j ≤ 14004) (h1 : ∀ k, j < k → k ≤ j + m → z' k = 1) (G : St _)
    (h : ∀ A (L R : Word), L.length = i → R.length = j + m →
      G (A :: L) R = att (s.enc (b.xd (b.ch.phi y z L)) A) (b.ch.phi y' z' R)) :
    s.tot κ (i + 1 + m) j ((s.M.step 1 ^ m) G) ≤ K * K' * b.del Q κ m := by
  have := hy.1; have := hy'.1
  --> this✝ : 0 ≤ K;  this : 0 ≤ K'
  have q := b.quad_Bq (κ := κ) H.quad m
  --> q : Quad (b.Bq Q κ m)
  refine (H.tot_att hz' hy' m _ j (by omega) h1 G (fun L => s.enc (b.xd (b.ch.phi y z L.tail)) L.headI) ?_).trans ?_
  --> ⊢ ∀ (L R : Word), List.length L = i + 1 → List.length R = j + m → G L R = att (s.enc (b.xd (b.ch.phi y z (List.tail L))) (List.headI L)) (b.ch.phi y' z' R)
  · rintro (_ | ⟨A, L⟩) R hL
    --> R : Word;  hL : [].length = i + 1
    --> ⊢ List.length R = j + m → G [] R = att (s.enc (b.xd (b.ch.phi y z [].tail)) [].headI) (b.ch.phi y' z' R)
    exacts [(nomatch hL), h A L R (by grind)]
  --> ⊢ K' * 1.0000124 ^ j * ∑ L ∈ words (i + 1), wp om L * s.nrm (b.Bq Q κ m) (s.enc (b.xd (b.ch.phi y z (List.tail L))) (List.headI L)) ≤ K * K' * b.del Q κ m
  let u (c) (x : X × V → ℝ) (i : X × Ltr) := ∑ a, kr s.H s.w c (a, i.2) * x (i.1, a)
  let F x := ∑ c, b.Bq Q κ m (mv b.Δ (u c x))
  have hF : Quad F := .sum fun c => (q.comp (isL_mv b.Δ)).comp fun _ _ _ => by ext; /-> c : V × Ltr;  x✝³ x✝² : X × V → ℝ;  x✝ : X × Ltr  ⊢ u c (x✝³ + x✝¹ • x✝²) x✝ = (u c x✝³ + x✝¹ • u c x✝²) x✝ -/ csum [u]
  have a (x) : ∑ A, om A * s.nrm (b.Bq Q κ m) (s.enc (b.xd x) A) ≤ cx F x := by
    refine (s.nrm_enc q _).trans_eq ?_
    --> ⊢ (∑ c, cx (b.Bq Q κ m) fun j => dotc (kr s.H s.w c) (b.xd x j)) = cx F x
    unfold cx F rp ip mv
    --> ⊢ ∑ c, ((b.Bq Q κ m fun i => ((fun j => dotc (kr s.H s.w c) (b.xd x j)) i).re) + b.Bq Q κ m fun i => ((fun j => dotc (kr s.H s.w c) (b.xd x j)) i).im) = (∑ c, b.Bq Q κ m fun j => dotr (b.Δ j) (u c fun i => (x i).re)) + ∑ c, b.Bq Q κ m fun j => dotr (b.Δ j) (u c fun i => (x i).im)
    simp only [dotc, xd, Complex.re_sum, Complex.im_sum, Complex.re_ofReal_mul, Complex.im_ofReal_mul]
    --> ⊢ ∑ x_1, ((b.Bq Q κ m fun i => ∑ x_2, kr s.H s.w x_1 x_2 * ∑ x_3, b.Δ i (x_3, x_2.2) * (x (x_3, x_2.1)).re) + b.Bq Q κ m fun i => ∑ x_2, kr s.H s.w x_1 x_2 * ∑ x_3, b.Δ i (x_3, x_2.2) * (x (x_3, x_2.1)).im) = …
    csum [u]
  have c : ∑ r, F (fam Q r) ≤ hs (cnv s.H s.w Q) (b.Bq Q κ m) b.Δ := by
    refine le_of_eq_of_le ?_ ((q.comp (isL_mv b.Δ)).maj (s := univ) (w := fun _ => 1)
      (A := fun p : _ × _ => u p.1 (fam Q p.2)) fun x => le_of_eq ?_)
    --> ⊢ ∑ r, F (fam Q r) = ∑ i, 1 * b.Bq Q κ m (mv b.Δ (u i.1 (fam Q i.2)))
    · sumeq [F]
    --> x : X × Ltr → ℝ  ⊢ ∑ i, 1 * dotr (u i.1 (fam Q i.2)) x ^ 2 = sqr (fam (cnv s.H s.w Q)) x
    rw [(H.quad.cnv _ _).eq]; conv_rhs => rw [← H.quad.eq]
    --> ⊢ ∑ i, 1 * dotr (u i.1 (fam Q i.2)) x ^ 2 = cnv s.H s.w (sqr (fam Q)) x
    csum [cnv, sqr, u]
  have d : ∑ L ∈ words (i + 1), wp om L * s.nrm (b.Bq Q κ m) (s.enc (b.xd (b.ch.phi y z L.tail)) L.headI) ≤
      ∑ L ∈ words i, wp om L * cx F (b.ch.phi y z L) := by
    sumle [sum_words_succ, wp_cons, List.tail, List.headI] ∑≤ L ∈ words i, mul_le_mul_of_nonneg_left (a (b.ch.phi y z L)) (wp_pos L).le
  have := hs_nonneg (Q := cnv s.H s.w Q) q b.Δ
  --> this : 0 ≤ hs (cnv s.H s.w Q) (b.Bq Q κ m) b.Δ
  grw [d, (H.maj hz hy i).quad H.quad hF, c, del, ← pow_le_gr hn]
  --> ⊢ K' * 1.0000124 ^ j * (K * 1.0000124 ^ i * hs (cnv s.H s.w Q) (b.Bq Q κ m) b.Δ) ≤ K * K' * (1.0000124 ^ (i + j) * hs (cnv s.H s.w Q) (b.Bq Q κ m) b.Δ)
  apply le_of_eq; /-> ⊢ K' * 1.0000124 ^ j * (K * 1.0000124 ^ i * hs (cnv s.H s.w Q) (b.Bq Q κ m) b.Δ) = K * K' * (1.0000124 ^ (i + j) * hs (cnv s.H s.w Q) (b.Bq Q κ m) b.Δ) -/ ring

theorem tot_Zh (hz : Fug z) (hz' : Fug z') (hy : b.Start y K) (hy' : b.Start y' K') (i j) (hn : i + j ≤ 14004) :
    s.M.tot i j (fun L R => b.Zh (b.ch.phi y z L) (b.ch.phi y' z' R)) ≤ K * K' * (1.19 * 1.02) := by
  have := hy.1; have := hy'.1
  --> this✝ : 0 ≤ K;  this : 0 ≤ K'
  trans ∑ L ∈ words i, wp om L * ∑ R ∈ words j, wp om R * s.M.n (b.Zh (b.ch.phi y z L) (b.ch.phi y' z' R))
  --> ⊢ … ≤ ∑ L ∈ words i, wp om L * ∑ R ∈ words j, wp om R * s.M.n ((b.Zh (b.ch.phi y z L)) (b.ch.phi y' z' R))
  · simp only [tot, wsum, mul_sum, div_eq_mul_inv, mul_assoc]
    --> ⊢ ∑ x ∈ words i, ∑ x_1 ∈ words j, wp om x * ((wp om x_1)⁻¹ * s.M.n ((b.Zh (b.ch.phi y z x)) (b.ch.phi y' z' x_1))) ≤ ∑ x ∈ words i, ∑ i ∈ words j, wp om x * (wp om i * s.M.n ((b.Zh (b.ch.phi y z x)) (b.ch.phi y' z' i)))
    gcongr; exacts [(wp_pos _).le, s.M.n_nonneg _, inv_wp _]
  --> ⊢ ∑ L ∈ words i, wp om L * ∑ R ∈ words j, wp om R * s.M.n ((b.Zh (b.ch.phi y z L)) (b.ch.phi y' z' R)) ≤ K * K' * (1.19 * 1.02)
  grw [← pow_le_gr hn, ← H.hZ]
  --> ⊢ … ≤ K * K' * (1.0000124 ^ (i + j) * ∑ c, hs Q Q (b.Zm (s.M.rows c)))
  sumle [Pt.n_eq, sqc, dot_Zh] ∑≤ c : _, (H.maj hz hy i).two (H.maj hz' hy' j) H.quad H.quad (b.Zm (s.M.rows c))

theorem vac (hz : Fug z) (hz' : Fug z') (i j) (hn : i + j ≤ 14001) : ‖s.M.v i j (b.ch.ket b.Zh z z') - 1‖ ≤ 0.002 := by
  let P (y) (K : ℝ) := Maj univ (fun _ : Unit => 1) (fun _ => y) K Q
  have two {x y K K'} (a : P x K) (c : P y K') (h : K' * (K * 1.02) ≤ 0.00049 ^ 2) : ‖dotc s.M.f (b.Zh x y)‖ ≤ 0.00049 := by
    have := a.1; have := c.1
    --> this✝ : 0 ≤ K;  this : 0 ≤ K'
    refine le_of_sq_le_sq ?_ (by norm_num)
    --> ⊢ ‖dotc s.M.f ((b.Zh x) y)‖ ^ 2 ≤ 49e-5 ^ 2
    grw [← h, ← H.hZ, ← single_le_sum (fun c _ => hs_nonneg H.quad _) (mem_univ none), ← a.two c H.quad H.quad]
    --> ⊢ ‖dotc s.M.f ((b.Zh x) y)‖ ^ 2 ≤ ∑ i, 1 * ∑ j, 1 * ‖y ⬝ᵥ (mvc (b.Zm (s.M.rows none))) x‖ ^ 2
    simp [dot_Zh, Pt.rows]
  have d {z} (hz : Fug z) (n) (hn : n ≤ 14004) : P (b.ch.phi (cv b.f) z (zs n) - cv b.f) 1.9e-7 := by
    refine ⟨by norm_num, by simp, fun x => ?_⟩
    --> x : X × V → ℂ
    --> ⊢ ∑ i, (fun x => 1) i * ‖(fun x => b.ch.phi (cv b.f) z (zs n) - cv b.f) i ⬝ᵥ x‖ ^ 2 ≤ 19e-8 * cx Q x
    have := H.quad.cpos x
    --> this : 0 ≤ cx Q x
    grw [Fintype.sum_unique, (H.ok.drift hz n x).2.2, cx_le (H.le n (by omg)), pow_le_gr hn, hn, hn]
    --> ⊢ (fun x => 1) default * (↑14004 * 8e-16 * (↑14004 * (1.19 * cx Q x))) ≤ 19e-8 * cx Q x
    push_cast; /-> ⊢ 1 * (14004 * 8e-16 * (14004 * (1.19 * cx Q x))) ≤ 19e-8 * cx Q x -/ linarith
  have a := two (d hz i (by omega)) (y := b.ch.phi (cv b.f) z' (zs j)) (K' := 1.19) ⟨by norm_num, by simp, fun x => by
    --> x : X × V → ℂ
    --> ⊢ ∑ i, (fun x => 1) i * ‖(fun x => b.ch.phi (cv b.f) z' (zs j)) i ⬝ᵥ x‖ ^ 2 ≤ 1.19 * cx Q x
    have := H.quad.cpos x
    --> this : 0 ≤ cx Q x
    grw [← pow_le_gr (n := j) (by omega), ← one_mul (_ ^ j), ← (H.maj hz' b.start_f j).2.2,
      ← single_le_sum (s := words j) (a := zs j) (fun L _ => mul_nonneg (wp_pos L).le (sq_nonneg _)) (by simp)]
    --> ⊢ … ≤ wp om (zs j) * ‖b.ch.phi (cv b.f) z' (zs j) ⬝ᵥ x‖ ^ 2
    simp⟩ (by norm_num)
  --> a : ‖dotc s.M.f ((b.Zh (b.ch.phi (cv b.f) z (zs i) - cv b.f)) (b.ch.phi (cv b.f) z' (zs j)))‖ ≤ 49e-5
  have c := two (x := cv b.f) (K := 1) ⟨by norm_num, by simp, fun x => by
    --> x : X × V → ℂ  ⊢ ∑ i, (fun x => 1) i * ‖(fun x => cv b.f) i ⬝ᵥ x‖ ^ 2 ≤ 1 * cx Q x
    grw [← cx_le (H.le 0 (by simp)), ← b.start_f.2]; simp⟩ (d hz' j (by omega)) (by norm_num)
  --> c : ‖dotc s.M.f ((b.Zh (cv b.f)) (b.ch.phi (cv b.f) z' (zs j) - cv b.f))‖ ≤ 49e-5
  have e : ‖dotc s.M.f (b.Zh (cv b.f) (cv b.f)) - 1‖ ≤ 0.001 := by
    grw [← H.one, ← Real.norm_eq_abs, ← Complex.norm_real, dot_Zh]
    --> ⊢ ‖cv b.f ⬝ᵥ (mvc (b.Zm s.M.f)) (cv b.f) - 1‖ ≤ ‖↑(dotr b.f (mv (b.Zm s.M.f) b.f) - 1)‖
    apply le_of_eq; /-> ⊢ ‖cv b.f ⬝ᵥ (mvc (b.Zm s.M.f)) (cv b.f) - 1‖ = ‖↑(dotr b.f (mv (b.Zm s.M.f) b.f) - 1)‖ -/ csum [cv, Complex.ofReal_one]
  refine le_trans (le_of_eq_of_le ?_ (norm_add_le_of_le (norm_add_le_of_le a c) e)) (by norm_num)
  --> ⊢ … = ‖dotc s.M.f ((b.Zh (b.ch.phi (cv b.f) z (zs i) - cv b.f)) (b.ch.phi (cv b.f) z' (zs j))) + dotc s.M.f ((b.Zh (cv b.f)) (b.ch.phi (cv b.f) z' (zs j) - cv b.f)) + (dotc s.M.f ((b.Zh (cv b.f)) (cv b.f)) - 1)‖
  simp [v, Chain.ket, ch_f]

theorem tot0 {i j G} (K0 : 0 ≤ K) (h : s.tot s.κ0 i j G ≤ K * b.del Q s.κ0 0) : s.M.tot i j G ≤ K * (3 * δ) ^ 2 := by
  grw [tot_le, s.tot_mono s.k2, h, mul_left_comm]; gcongr
  --> ⊢ 12 * b.del Q s.κ0 0 ≤ (3 * δ) ^ 2
  linarith [H.hδ, H.del0 s.κ 4, H.del0 s.κ 1, H.del0 s.κ0 0]

theorem sml (hz : Fug z) (hz' : Fug z') (m i j) (h : i + j ≤ 14001) (h1 : z (i + 1) = 1) (h2 : ∀ k, j < k → k ≤ j + m + 1 → z' k = 1) :
    s.tot κ (i + 1 + m) j ((s.M.step 1 ^ m) (s.M.step 1 (b.ch.ket b.Zh z z') - b.ch.ket b.Zh z z')) ≤ 1 * 1 * b.del Q κ m :=
  H.tot_xd hz hz' b.start_f b.start_f m i j (by omega) (by grind) _ fun A L R hL hR => by
    --> ⊢ ((s.M.step 1) (b.ch.ket b.Zh z z') - b.ch.ket b.Zh z z') (A :: L) R = att (s.enc (b.xd (b.ch.phi (cv b.f) z L)) A) (b.ch.phi (cv b.f) z' R)
    simp only [Pi.sub_apply, step_cons, Chain.ket, Chain.phi, hL, h1, h2 (R.length + 1) (by omega) (by omega),
      Pt.fug_one, Zh_apply, ch_f, step_att]
    --> ⊢ att (s.enc (b.gat (b.xz (b.ch.phi (cv b.f) z L))) A) (b.ch.phi (cv b.f) z' R) - att (b.xz ((b.ch.E A) (b.ch.phi (cv b.f) z L))) (b.ch.phi (cv b.f) z' R) = …
    ext; /-> x✝ : Ctr V  ⊢ (… - …) x✝ = att … (b.ch.phi (cv b.f) z' R) x✝ -/ csum [att, Small.enc, gat, xz, xd, Δ, E_apply]

def good : Good s.M (X × V) where
  K := b.ch
  Z := b.Zh
  δ m := if m = 0 then 3 * δ else √(b.del Q s.κ 4)
  δ0 := ⟨Real.sqrt_nonneg _, Real.sqrt_le_iff.2 (by
    --> ⊢ (0 ≤ if 0 = 0 then 3 * δ else √(b.del Q s.κ 4)) ∧ b.del Q s.κ 4 ≤ (if 0 = 0 then 3 * δ else √(b.del Q s.κ 4)) ^ 2
    constructor <;> rw [if_pos rfl] <;> linarith [H.δ0, H.hδ, H.del0 s.κ 4, H.del0 s.κ 1, H.del0 s.κ0 0]), by simp; /-> ⊢ 3 * δ ≤ 1e-3 -/ linarith [H.δ0]⟩
  cone hz hz' i j h := by
    --> ⊢ ‖s.M.v i j (b.ch.ket b.Zh z✝ z'✝) - 1‖ ≤ 2e-3 ∧ s.M.X i j (b.ch.ket b.Zh z✝ z'✝) ≤ 0.219
    have a := H.vac hz hz' i j h
    --> a : ‖s.M.v i j (b.ch.ket b.Zh z✝ z'✝) - 1‖ ≤ 2e-3
    refine ⟨a, (sub_le_sub_right (H.tot_Zh hz hz' b.start_f b.start_f i j (by omega)) _).trans ?_⟩
    --> ⊢ 1 * 1 * (1.19 * 1.02) - ‖s.M.v i j (b.ch.ket b.Zh z✝ z'✝)‖ ^ 2 ≤ 0.219
    have := (abs_le.1 ((abs_norm_sub_norm_le _ _).trans a)).1
    --> this : -2e-3 ≤ ‖s.M.v i j (b.ch.ket b.Zh z✝ z'✝)‖ - ‖1‖
    rw [norm_one] at this; /-> this : -2e-3 ≤ ‖s.M.v i j (b.ch.ket b.Zh z✝ z'✝)‖ - 1 -/ nlinarith
  sml {m z z'} hm hz hz' i j h h1 h2 := by
    --> ⊢ s.M.Sm (i + 1 + m) j ((s.M.step 1 ^ m) ((s.M.step 1) (b.ch.ket b.Zh z z') - b.ch.ket b.Zh z z')) (if m = 0 then 3 * δ else √(b.del Q s.κ 4))
    have a {κ} := H.sml (κ := κ) hz hz' m i j h h1 h2
    --> a : ∀ {κ : Ltr → Ltr → ℝ}, s.tot κ (i + 1 + m) j ((s.M.step 1 ^ m) ((s.M.step 1) (b.ch.ket b.Zh z z') - b.ch.ket b.Zh z z')) ≤ 1 * 1 * b.del Q κ m
    obtain rfl | rfl := hm
    --> h2 : ∀ (k : ℕ), j < k → k ≤ j + 0 + 1 → z' k = 1
    --> a : ∀ {κ : Ltr → Ltr → ℝ}, s.tot κ (i + 1 + 0) j ((s.M.step 1 ^ 0) …) ≤ 1 * 1 * b.del Q κ 0
    --> ⊢ s.M.Sm (i + 1 + 0) j ((s.M.step 1 ^ 0) …) (if 0 = 0 then 3 * δ else √(b.del Q s.κ 4))
    · exact s.M.sm_iff.2 ⟨by simp [H.δ0], (H.tot0 (by simp) a).trans (by simp)⟩
    --> h2 : ∀ (k : ℕ), j < k → k ≤ j + 4 + 1 → z' k = 1
    --> a : ∀ {κ : Ltr → Ltr → ℝ}, s.tot κ (i + 1 + 4) j ((s.M.step 1 ^ 4) …) ≤ 1 * 1 * b.del Q κ 4
    --> ⊢ s.M.Sm (i + 1 + 4) j ((s.M.step 1 ^ 4) …) (if 4 = 0 then 3 * δ else √(b.del Q s.κ 4))
    · exact s.M.sm_iff.2 ⟨by simp, (tot_le ..).trans (a.trans (by simp [H.del0]))⟩

end Cert
end Big
end Kag

end
end

section -- K.First


/-! The first order term. -/
noncomputable section
namespace Kag
open Finset Mach
set_option maxHeartbeats 400000

variable {V X : Type} [Fintype V] [DecidableEq V] [Fintype X] [DecidableEq X]

structure Orth (S : Ltr × V → V × Ltr → ℝ) (t : Ltr → ℝ) (g : V → ℝ) : Prop where
  ht : Sgn t
  hg : ∀ a, |g a| = 1
  eq : ∀ a σ a' σ', ∑ p, t p.1 * g p.2 * S p (a, σ) * S p (a', σ') = if a = a' ∧ σ = σ' then g a * t σ else 0

theorem Orth.ceq {S t} {g : V → ℝ} (h : Orth S t g) (a σ a' σ') : ∑ p, (t p.1 * g p.2 * S p (a, σ) * S p (a', σ') : ℂ) =
    if a = a' ∧ σ = σ' then (g a * t σ : ℂ) else 0 := by
  simpa [apply_ite Complex.ofReal] using congrArg Complex.ofReal (h.eq a σ a' σ')

structure Rot (s : Small V) where
  B : Pair s.M
  (g g' : V → ℝ)
  Bm : Ltr → Ltr → ℝ
  hR : ∀ x y, B.R x y = ∑ a, ∑ k, ∑ b, ∑ k', g a * Bm k' k * g' b * x (b, k', a) * y (a, k, b)
  o : Orth s.S B.s g
  o' : Orth s.S B.s' g'
  bd : ∀ x y, Geo (B.R x y) (sqc (kr s.H (kr s.κ0 s.H')) x) (sqc (kr s.H (kr s.κ0 s.H')) y)

def Rot.flip {s : Small V} (r : Rot s) : Rot s :=
  ⟨r.B.flip, r.g', r.g, tp r.Bm, fun x y => (r.hR y x).trans (by sumeq [tp]), r.o', r.o,
    fun x y => have h := r.bd y x; ⟨h.2.1, h.1, h.2.2.trans_eq (mul_comm _ _)⟩⟩

theorem Rot.geo {s : Small V} (r : Rot s) (i j G' G) : Geo (r.B.pr i j G' G) (s.tot s.κ0 j i G') (s.tot s.κ0 i j G) := by
  have this {t} (h : Sgn t) (L) : Geo (wp t L) (wp om L) (wp om L) := ⟨(wp_pos _).le, (wp_pos _).le, by simp [h.abs]; /-> t : Ltr → ℝ;  h : Sgn t;  L : Word  ⊢ 1 ≤ wp om L * wp om L -/ nlinarith [one_le_wp L]⟩
  convert Geo.sum (s := words i) fun L _ => Geo.sum (s := words j) fun R _ => ((this r.B.hs L).mul (this r.B.hs' R)).mul (r.bd (G' R L) (G L R))
    using 1 <;> sumeq [Pair.pr, fin, Small.tot]

theorem Pair.pr_sub {M : Mach V} (B : Pair M) (i j G G' G₂) : B.pr i j G (G' - G₂) = B.pr i j G G' - B.pr i j G G₂ ∧
    B.pr i j (G' - G₂) G = B.pr i j G' G - B.pr i j G₂ G := by simp [pr, fin, mul_sub]

def tr (g : V → ℝ) : Bil (X × V) (X × X → ℂ) :=
  mkLin (fun x => mkLin (fun y p => ∑ a, g a * x (p.1, a) * y (p.2, a)) fun _ _ _ => by ext; csum [kr]) fun _ _ _ =>
    LinearMap.ext fun _ => by ext; /-> x✝ : X × X  ⊢ (mkLin (fun y p => ∑ a, ↑(g a) * (x✝⁴ + x✝² • x✝³) (p.1, a) * y (p.2, a)) ⋯) x✝¹ x✝ = (mkLin (fun y p => ∑ a, ↑(g a) * x✝⁴ (p.1, a) * y (p.2, a)) ⋯ + x✝² • mkLin (fun y p => ∑ a, ↑(g a) * x✝³ (p.1, a) * y (p.2, a)) ⋯) x✝¹ x✝ -/ csum [LinearMap.add_apply, LinearMap.smul_apply, mkLin_apply]

theorem tr_apply (g x y) (p : X × X) : tr g x y p = ∑ a : V, g a * x (p.1, a) * y (p.2, a) := rfl

def dg (l : X → ℝ) (p : X × X) : ℝ := if p.1 = p.2 then l p.1 else 0
def Phi (U : Ltr → X → X → ℝ) (t : Ltr → ℝ) (q p : X × X) : ℝ := ∑ σ, t σ * U σ p.1 q.1 * U σ p.2 q.2

namespace Big
variable {s : Small V} (b : Big s X) {Q : (X × V → ℝ) → ℝ} {z z' : ℕ → ℂ} {x x' y y' : X × V → ℂ} {K K' η β : ℝ}
  {t : Ltr → ℝ} {g : V → ℝ} {l l' : X → ℝ} {δ : ℝ}

def cap (t : Ltr → ℝ) (g : V → ℝ) (y y' : X × V → ℂ) (z : ℕ → ℂ) (n : ℕ) : X × X → ℂ :=
  ∑ L ∈ words n, (wp t L : ℂ) • tr g (b.ch.phi y z L) (b.ch.phi y' z L)

theorem cap_one (o : Orth s.S t g) (y y' n) : b.cap t g y y' 1 n = (mvc (Phi b.U t) ^ n) (tr g y y') := by
  induction n with
  --> ⊢ b.cap t g y y' 1 0 = (mvc (Phi b.U t) ^ 0) (((tr g) y) y')
  | zero => simp [cap, sum_words_zero, Chain.phi]
  | succ n ih =>
    --> ih : b.cap t g y y' 1 n = (mvc (Phi b.U t) ^ n) (((tr g) y) y')
    --> ⊢ b.cap t g y y' 1 (n + 1) = (mvc (Phi b.U t) ^ (n + 1)) (((tr g) y) y')
    rw [pow_succ', Module.End.mul_apply, ← ih]
    --> ⊢ b.cap t g y y' 1 (n + 1) = (mvc (Phi b.U t)) (b.cap t g y y' 1 n)
    ext p
    --> p : X × X  ⊢ b.cap t g y y' 1 (n + 1) p = (mvc (Phi b.U t)) (b.cap t g y y' 1 n) p
    spush [cap, sum_words_succ, Finset.sum_apply, Pi.smul_apply, smul_eq_mul, tr_apply, Chain.phi, Pi.one_apply,
      Pt.fug_one, E_apply, wp_cons, Complex.ofReal_mul]
    --> ⊢ ∑ A, ∑ L ∈ words n, ∑ i, ∑ i_1, ∑ i_2, ∑ i_3, ∑ i_4, ∑ i_5, ∑ i_6, ↑(t A) * ↑(wp t L) * (↑(g i) * (↑(b.U i_6 i_4 p.1) * ↑(s.S (A, i) (i_5, i_6)) * b.ch.phi y 1 L (i_4, i_5)) * (↑(b.U i_3 i_1 p.2) * ↑(s.S (A, i) (i_2, i_3)) * b.ch.phi y' 1 L (i_1, i_2))) = (mvc (Phi b.U t)) (∑ L ∈ words n, ↑(wp t L) • ((tr g) (b.ch.phi y 1 L)) (b.ch.phi y' 1 L)) p
    sumrw [o.ceq]; sdelta; /-> ⊢ ∑ L ∈ words n, ∑ i, ∑ i_1, ∑ i_2, ∑ i_3, ↑(wp t L) * ↑(b.U i_2 i_3 p.1) * b.ch.phi y 1 L (i_3, i_1) * ↑(b.U i_2 i p.2) * b.ch.phi y' 1 L (i, i_1) * (↑(g i_1) * ↑(t i_2)) = … -/ csum [Phi, tr_apply]

theorem cap_cut {k} (h : z k = 0) (h0 : 0 < k) (y y' n) :
    ∃ c : ℂ, b.cap t g y y' z (n + k) = c • b.cap t g (cv b.f) (cv b.f) (sh k z) n := by
  use ∑ W ∈ words k, wp t W * dotc b.ch.e (b.ch.phi y z W) * dotc b.ch.e (b.ch.phi y' z W)
  --> ⊢ b.cap t g y y' z (n + k) = (∑ W ∈ words k, ↑(wp t W) * dotc b.ch.e (b.ch.phi y z W) * dotc b.ch.e (b.ch.phi y' z W)) • …
  rw [cap, sum_words_add, sum_smul]
  --> ⊢ ∑ W ∈ words k, ∑ L ∈ words n, ↑(wp t (L ++ W)) • ((tr g) (b.ch.phi y z (L ++ W))) (b.ch.phi y' z (L ++ W)) = ∑ i ∈ words k, (↑(wp t i) * dotc b.ch.e (b.ch.phi y z i) * dotc b.ch.e (b.ch.phi y' z i)) • …
  refine sum_congr rfl fun W hW => ?_
  --> W : Word;  hW : W ∈ words k
  --> ⊢ … = (↑(wp t W) * dotc b.ch.e (b.ch.phi y z W) * dotc b.ch.e (b.ch.phi y' z W)) • …
  rw [cap, smul_sum]; congr! 1
  --> a✝ : x✝ ∈ words n
  --> ⊢ ↑(wp t (x✝ ++ W)) • ((tr g) (b.ch.phi y z (x✝ ++ W))) (b.ch.phi y' z (x✝ ++ W)) = … • ↑(wp t x✝) • ((tr g) (b.ch.phi (cv b.f) (sh k z) x✝)) (b.ch.phi (cv b.f) (sh k z) x✝)
  simp only [b.ch.phi_cut h h0 (mem_words.1 hW), map_smul, LinearMap.smul_apply, wp_append, ch_f]; push_cast; /-> ⊢ (↑(wp t x✝) * ↑(wp t W)) • dotc b.ch.e (b.ch.phi y' z W) • dotc b.ch.e (b.ch.phi y z W) • … = (↑(wp t W) * dotc b.ch.e (b.ch.phi y z W) * dotc b.ch.e (b.ch.phi y' z W)) • ↑(wp t x✝) • ((tr g) (b.ch.phi (cv b.f) (sh k z) x✝)) (b.ch.phi (cv b.f) (sh k z) x✝) -/ module

def Nuc (t : Ltr → ℝ) (g : V → ℝ) (l : X × X → ℂ) (K : ℝ) : Prop :=
  ∃ y y' z n, b.cap t g y y' z n = l ∧ b.Start y K ∧ b.Start y' K ∧ Fug z ∧ z (n + 1) = 1 ∧ n ≤ d0

structure Side (t : Ltr → ℝ) (l : X → ℝ) (η : ℝ) : Prop where
  top : ∃ p : X × V, l p.1 = 1 ∧ ∀ n ≤ d0, ∑ a, b.seq n (Pi.single (p.1, a) 1) ≤ 1.26
  err : 6 / b.σ * (∑ p, |dg l p| / 1e51 + 7000 * ∑ p, |mv (Phi b.U t) (dg l) p - dg l p|) ≤ η

theorem side (H : b.OK) (o : Orth s.S t g) (S : b.Side t l η) : ∃ c : ℂ, ‖c‖ ≤ 1.5 ∧
    ∀ (B : (X × X → ℂ) →ₗ[ℂ] ℂ) β, (∀ l K, b.Nuc t g l K → ‖B l‖ ≤ K * β) →
      ‖B (b.cap t g (cv b.f) (cv b.f) 1 d0) - c * B (cv (dg l))‖ ≤ η * β := by
  obtain ⟨⟨⟨α, a⟩, l1, top⟩, err⟩ := S
  --> err : 6 / b.σ * (∑ p, |dg l p| / 1e51 + 7000 * ∑ p, |mv (Phi b.U t) (dg l) p - dg l p|) ≤ η;  α : X
  --> a : V;  l1 : l (α, a).1 = 1;  top : ∀ n ≤ d0, ∑ a_2, b.seq n (Pi.single ((α, a).1, a_2) 1) ≤ 1.26
  have σ := b.hσ
  --> σ : 0 < b.σ
  have b0 {l K} : b.Nuc t g l K → ‖l (α, α)‖ ≤ K * 1.5 := by
    rintro ⟨y, y', z, n, rfl, hy, hy', hz, -, hn⟩
    --> l : X → ℝ
    --> err : 6 / b.σ * (∑ p, |dg l p| / 1e51 + 7000 * ∑ p, |mv (Phi b.U t) (dg l) p - dg l p|) ≤ η
    --> l1 : l (α, a).1 = 1;  y y' : X × V → ℂ;  z : ℕ → ℂ;  n : ℕ;  hy : b.Start y K;  hy' : b.Start y' K
    --> hz : Fug z;  hn : n ≤ d0  ⊢ ‖b.cap t g y y' z n (α, α)‖ ≤ K * 1.5
    have := hy.1
    --> this : 0 ≤ K
    have h {y} (hy : b.Start y K) : ∑ L ∈ words n, wp om L * ∑ a, ‖b.ch.phi y z L (α, a)‖ ^ 2 ≤ K * 1.5 := by
      have e (i : X × V) : cx (b.seq n) (Pi.single i 1) = b.seq n (Pi.single i 1) := by
        rw [← (b.quad_seq n).eq, cx_sqr, ← sqc_cv]; congr with j; /-> j : X × V  ⊢ Pi.single i 1 j = cv (Pi.single i 1) j -/ simp [cv, Pi.single_apply, apply_ite Complex.ofReal]
      have h := ∑≤ a : V, (H.maj hz hy n).2.2 (Pi.single (α, a) 1)
      --> h : ∑ i, ∑ i_1 ∈ words n, wp om i_1 * ‖b.ch.phi y z i_1 ⬝ᵥ Pi.single (α, i) 1‖ ^ 2 ≤ ∑ i, K * 1.0000124 ^ n * cx (b.seq n) (Pi.single (α, i) 1)
      simp only [e, dotProduct_single] at h
      --> h : ∑ x, ∑ x_1 ∈ words n, wp om x_1 * ‖b.ch.phi y z x_1 (α, x) * 1‖ ^ 2 ≤ ∑ x, K * 1.0000124 ^ n * b.seq n (Pi.single (α, x) 1)
      grw [← mul_sum, top n hn, pow_le_gr (by omg), mul_assoc, show (1.19 * 1.26 : ℝ) ≤ 1.5 by norm_num] at h
      --> h : ∑ x, ∑ x_1 ∈ words n, wp om x_1 * ‖b.ch.phi y z x_1 (α, x) * 1‖ ^ 2 ≤ K * 1.5
      sumle h
    refine (Geo.mono ?_ (h hy) (h hy')).le (by positivity) (sq _).ge
    --> ⊢ Geo (b.cap t g y y' z n (α, α)) (∑ L ∈ words n, wp om L * ∑ a, ‖b.ch.phi y z L (α, a)‖ ^ 2) (∑ L ∈ words n, wp om L * ∑ a, ‖b.ch.phi y' z L (α, a)‖ ^ 2)
    rw [cap, Finset.sum_apply]
    --> ⊢ Geo (∑ c ∈ words n, (↑(wp t c) • ((tr g) (b.ch.phi y z c)) (b.ch.phi y' z c)) (α, α)) … …
    refine .sum fun L _ => .mul ⟨(wp_pos _).le, (wp_pos _).le, ?_⟩ (.sum fun a _ => ?_)
    --> L : Word;  x✝ : L ∈ words n  ⊢ ‖↑(wp t L)‖ ^ 2 ≤ wp om L * wp om L
    · simp [o.ht.abs]; /-> ⊢ 1 ≤ wp om L * wp om L -/ nlinarith [one_le_wp L]
    --> l1 : l (α, a✝).1 = 1;  top : ∀ n ≤ d0, ∑ a, b.seq n (Pi.single ((α, a✝).1, a) 1) ≤ 1.26;  L : Word
    --> x✝¹ : L ∈ words n;  x✝ : a ∈ univ
    --> ⊢ Geo (↑(g a) * b.ch.phi y z L ((α, α).1, a) * b.ch.phi y' z L ((α, α).2, a)) (‖b.ch.phi y z L (α, a)‖ ^ 2) (‖b.ch.phi y' z L (α, a)‖ ^ 2)
    · simp [Geo, o.hg, mul_pow]
  have nu {y y' K z} (hy : b.Start y K) (hy' : b.Start y' K) (hz : Adm (Ioc 0 d0) z) :
      b.Nuc t g (b.cap t g y y' z d0) K := ⟨_, _, _, _, rfl, hy, hy', hz.1, hz.2 _ (by simp), le_rfl⟩
  have n1 := nu b.start_f b.start_f (z := 1) (by norm_num [Adm])
  --> n1 : b.Nuc t g (b.cap t g (cv b.f) (cv b.f) 1 d0) 1
  refine ⟨_, (b0 n1).trans (one_mul _).le, fun B β hB => ?_⟩
  --> B : (X × X → ℂ) →ₗ[ℂ] ℂ;  β : ℝ;  hB : ∀ (l : X × X → ℂ) (K : ℝ), b.Nuc t g l K → ‖B l‖ ≤ K * β
  --> ⊢ ‖B (b.cap t g (cv b.f) (cv b.f) 1 d0) - b.cap t g (cv b.f) (cv b.f) 1 d0 (α, α) * B (cv (dg l))‖ ≤ η * β
  have β0 : 0 ≤ β := by simpa using (norm_nonneg _).trans (hB _ _ n1)
  let Λ (u : X × X → ℂ) := B u • LinearMap.proj (α, α) - u (α, α) • B
  have bd {u v} (hu : b.Nuc t g u 1) (hv : b.Nuc t g v (2 / b.σ)) : ‖Λ u v‖ ≤ 6 / b.σ * β := by
    dsimp [Λ]
    --> ⊢ ‖B u * v (α, α) - u (α, α) * B v‖ ≤ 6 / b.σ * β
    grw [norm_sub_le, norm_mul, norm_mul, hB _ _ hu, hB _ _ hv, b0 hu, b0 hv]; apply le_of_eq; /-> ⊢ 1 * β * (2 / b.σ * 1.5) + 1 * 1.5 * (2 / b.σ * β) = 6 / b.σ * β -/ ring
  let e (p : X × X) := b.cap t g (Pi.single (p.1, a) 1) (Pi.single (p.2, a) 1)
  have sw (p) := schwarz (Ioc 0 d0) (fun z => Λ (b.cap t g (cv b.f) (cv b.f) z d0) (e p z d0)) 1 (6 / b.σ * β)
    (fun z hz => by
      --> p : X × X;  z : ℂ → ℕ → ℂ;  hz : ∀ (k : ℕ), Differentiable ℂ fun x => z x k
      --> ⊢ (Differentiable ℂ fun x => (Λ (b.cap t g (cv b.f) (cv b.f) (z x) d0)) (e p (z x) d0)) ∧ Differentiable ℂ fun x => 1 (z x)
      have d (y y') : Differentiable ℂ fun x => b.cap t g y y' (z x) d0 :=
        .fun_sum fun L _ => (hol_bil _ (b.ch.hol hz _ _) (b.ch.hol hz _ _)).fun_const_smul _
      exact ⟨((hol_lin B (d _ _)).mul (differentiable_pi.1 (d _ _) _)).sub
        ((differentiable_pi.1 (d _ _) _).mul (hol_lin B (d _ _))), differentiable_const _⟩)
    (fun z hz => by simpa using bd (nu b.start_f b.start_f hz) (nu (H.start _) (H.start _) hz))
    fun z _ k hk h => by
      --> p : X × X;  z : ℕ → ℂ;  x✝ : Adm (Ioc 0 d0) z;  k : ℕ;  hk : k ∈ Ioc 0 d0;  h : z k = 0
      --> ⊢ (Λ (b.cap t g (cv b.f) (cv b.f) z d0)) (e p z d0) = 0
      obtain ⟨n, hn⟩ := Nat.exists_eq_add_of_le' (mem_Ioc.1 hk).2
      --> n : ℕ;  hn : d0 = n + k
      choose c h using b.cap_cut (t := t) (g := g) h (mem_Ioc.1 hk).1
      --> c : (X × V → ℂ) → (X × V → ℂ) → ℕ → ℂ
      --> h : ∀ (y y' : X × V → ℂ) (n : ℕ), b.cap t g y y' z (n + k) = c y y' n • b.cap t g (cv b.f) (cv b.f) (sh k z) n
      simp [e, hn, h, Λ, -mul_eq_zero]; /-> ⊢ c (Pi.single (p.1, a) 1) (Pi.single (p.2, a) 1) n * (c (cv b.f) (cv b.f) n * B (b.cap t g (cv b.f) (cv b.f) (sh k z) n) * b.cap t g (cv b.f) (cv b.f) (sh k z) n (α, α) - c (cv b.f) (cv b.f) n * b.cap t g (cv b.f) (cv b.f) (sh k z) n (α, α) * B (b.cap t g (cv b.f) (cv b.f) (sh k z) n)) = 0 -/ ring
  --> sw : ∀ (p : X × X), ‖(Λ (b.cap t g (cv b.f) (cv b.f) 1 d0)) (e p 1 d0)‖ ≤ 6 / b.σ * β / 1.017 ^ #(Ioc 0 d0) * ‖1 1‖
  generalize b.cap t g (cv b.f) (cv b.f) 1 d0 = u at *
  --> u : X × X → ℂ;  n1 : b.Nuc t g u 1
  --> sw : ∀ (p : X × X), ‖(Λ u) (e p 1 d0)‖ ≤ 6 / b.σ * β / 1.017 ^ #(Ioc 0 d0) * ‖1 1‖
  --> ⊢ ‖B u - u (α, α) * B (cv (dg l))‖ ≤ η * β
  have l1' (v : X × X → ℝ) {n c} (h : ∀ p, ‖Λ u (e p 1 n)‖ ≤ c) : ‖Λ u ((mvc (Phi b.U t) ^ n) (cv v))‖ ≤ ∑ p, |v p| * c := by
    rw [show cv v = ∑ p, (v p * g a : ℂ) • tr g (Pi.single (p.1, a) 1) (Pi.single (p.2, a) 1) by
      ext; sdelta [Finset.sum_apply, Pi.smul_apply, smul_eq_mul, tr_apply, Pi.single_apply]
      --> x✝ : X × X  ⊢ cv v x✝ = ↑(v (x✝.1, x✝.2)) * ↑(g a) * ↑(g a)
      rcases eq_or_eq_neg_of_abs_eq (o.hg a) with h | h <;> simp [h, cv]]
    --> ⊢ ‖(Λ u) ((mvc (Phi b.U t) ^ n) (∑ p, (↑(v p) * ↑(g a)) • ((tr g) (Pi.single (p.1, a) 1)) (Pi.single (p.2, a) 1)))‖ ≤ ∑ p, |v p| * c
    simp only [map_sum, map_smul, ← b.cap_one o]
    --> ⊢ ‖∑ x, (↑(v x) * ↑(g a)) • (Λ u) (b.cap t g (Pi.single (x.1, a) 1) (Pi.single (x.2, a) 1) 1 n)‖ ≤ ∑ p, |v p| * c
    exact norm_sum_le_of_le _ fun p _ => by grw [norm_smul, h]; /-> p : X × X;  x✝ : p ∈ univ  ⊢ ‖↑(v p) * ↑(g a)‖ * c ≤ |v p| * c -/ simp [o.hg]
  have h1 := l1' (dg l) sw
  --> h1 : ‖(Λ u) ((mvc (Phi b.U t) ^ d0) (cv (dg l)))‖ ≤ ∑ p, |dg l p| * (6 / b.σ * β / 1.017 ^ #(Ioc 0 d0) * ‖1 1‖)
  have h2 := norm_sum_le_of_le (range d0) fun n hn => l1' (mv (Phi b.U t) (dg l) - dg l) (n := n) fun p =>
    bd n1 ⟨_, _, _, _, rfl, H.start _, H.start _, fug1, rfl, (mem_range.1 hn).le⟩
  --> h2 : ‖∑ b_1 ∈ range d0, (Λ u) ((mvc (Phi b.U t) ^ b_1) (cv (mv (Phi b.U t) (dg l) - dg l)))‖ ≤ ∑ b_1 ∈ range d0, ∑ p, |(mv (Phi b.U t) (dg l) - dg l) p| * (6 / b.σ * β)
  rw [show cv (_ - dg l) = mvc (Phi b.U t) (cv (dg l)) - cv (dg l) by ext; simp [mvc_apply, cv, mv]] at h2
  --> h2 : ‖∑ b_1 ∈ range d0, (Λ u) ((mvc (Phi b.U t) ^ b_1) ((mvc (Phi b.U t)) (cv (dg l)) - cv (dg l)))‖ ≤ …
  simp only [map_sub, ← Module.End.mul_apply, ← pow_succ] at h2
  --> h2 : ‖∑ x ∈ range d0, ((Λ u) ((mvc (Phi b.U t) ^ (x + 1)) (cv (dg l))) - (Λ u) ((mvc (Phi b.U t) ^ x) (cv (dg l))))‖ ≤ …
  rw [sum_range_sub fun n => Λ u ((mvc (Phi b.U t) ^ n) (cv (dg l))), sum_const, card_range, nsmul_eq_mul] at h2
  --> h2 : ‖(Λ u) ((mvc (Phi b.U t) ^ d0) (cv (dg l))) - (Λ u) ((mvc (Phi b.U t) ^ 0) (cv (dg l)))‖ ≤ ↑d0 * …
  grw [← far (by rw [Nat.card_Ioc]; omg)] at h1
  --> h1 : ‖(Λ u) ((mvc (Phi b.U t) ^ d0) (cv (dg l)))‖ ≤ ∑ p, |dg l p| * (6 / b.σ * β / 1e51 * ‖1 1‖)
  grw [← err]
  --> ⊢ ‖B u - u (α, α) * B (cv (dg l))‖ ≤ 6 / b.σ * (∑ p, |dg l p| / 1e51 + 7000 * ∑ p, |mv (Phi b.U t) (dg l) p - dg l p|) * β
  refine le_of_eq_of_le ?_ ((norm_sub_le_of_le h1 h2).trans_eq ?_)
  --> ⊢ ‖B u - u (α, α) * B (cv (dg l))‖ = ‖(Λ u) ((mvc (Phi b.U t) ^ d0) (cv (dg l))) - ((Λ u) ((mvc (Phi b.U t) ^ d0) (cv (dg l))) - (Λ u) ((mvc (Phi b.U t) ^ 0) (cv (dg l))))‖
  · simp [Λ, cv, dg, l1]
  --> ⊢ ∑ p, |dg l p| * (6 / b.σ * β / 1e51 * ‖1 1‖) + ↑d0 * ∑ p, |(mv (Phi b.U t) (dg l) - dg l) p| * (6 / b.σ * β) = …
  · rw [Pi.one_apply, norm_one, dn.1, Nat.cast_ofNat]; /-> ⊢ ∑ p, |dg l p| * (6 / b.σ * β / 1e51 * 1) + 7000 * … = … -/ csum [kr]

def F (r : Rot s) : Bil (X × X) ℂ :=
  mkLin (fun l => mkLin (fun l' => ∑ p, ∑ q, ∑ o, ∑ k, ∑ k', ∑ γ,
    l p * l' q * b.Δ (q.1, k) (p.1, o) * r.B.s o * r.Bm k' k * b.U o p.2 γ * b.Z k' q.2 γ)
    fun _ _ _ => by csum [kr]) fun _ _ _ => LinearMap.ext fun _ => by csum [LinearMap.add_apply, LinearMap.smul_apply, mkLin_apply]

theorem F_apply (r l l') : b.F r l l' = ∑ p, ∑ q, ∑ o, ∑ k, ∑ k', ∑ γ,
    l p * l' q * b.Δ (q.1, k) (p.1, o) * r.B.s o * r.Bm k' k * b.U o p.2 γ * b.Z k' q.2 γ := rfl

theorem F_eq (r : Rot s) (i j) (hz : z (i + 1) = 1) (G : St _) (h : ∀ A, ∀ L ∈ words i, ∀ R ∈ words j,
      G (A :: L) R = att (s.enc (b.xd (b.ch.phi x z L)) A) (b.ch.phi y z' R)) :
    r.B.pr (i + 1) j (fun R L => b.Zh (b.ch.phi y' z' R) (b.ch.phi x' z L)) G =
      b.F r (b.cap r.B.s r.g x x' z i) (b.cap r.B.s' r.g' y y' z' j) := by
  have e (x x' y y') : b.F r (tr r.g x x') (tr r.g' y y') =
      ∑ A, r.B.s A * r.B.R (b.Zh y' (b.ch.E A x')) (att (s.enc (b.xd x) A) y) := by
    spush [r.hR, Zh_apply, att, xz, xd, E_apply, Small.enc, dotc]
    --> ⊢ … = ∑ A, ∑ i, ∑ i_1, ∑ i_2, ∑ i_3, ∑ i_4, ∑ i_5, ∑ i_6, ∑ i_7, ∑ i_8, ∑ i_9, ∑ i_10, ∑ i_11, ∑ i_12, ↑(r.B.s A) * (↑(r.g i) * ↑(r.Bm i_3 i_1) * ↑(r.g' i_2) * (y' (i_12, i_2) * ↑(b.Z i_3 i_12 i_8) * (↑(b.U i_11 i_9 i_8) * ↑(s.S (A, i) (i_10, i_11)) * x' (i_9, i_10))) * (↑(s.S (A, i) (i_5, i_6)) * (↑(b.Δ (i_4, i_1) (i_7, i_6)) * x (i_7, i_5)) * y (i_4, i_2)))
    sumrw [r.o.ceq]; sdelta; /-> ⊢ … = ∑ i, ∑ i_1, ∑ i_2, ∑ i_3, ∑ i_4, ∑ i_5, ∑ i_6, ∑ i_7, ∑ i_8, ∑ x_1, ↑(r.Bm i_2 i) * ↑(r.g' i_1) * y' (x_1, i_1) * ↑(b.Z i_2 x_1 i_7) * ↑(b.U i_5 i_8 i_7) * x' (i_8, i_4) * ↑(b.Δ (i_3, i) (i_6, i_5)) * x (i_6, i_4) * y (i_3, i_1) * (↑(r.g i_4) * ↑(r.B.s i_5)) -/ csum [F_apply, tr_apply]
  simp only [cap, map_sum, map_smul, LinearMap.sum_apply, LinearMap.smul_apply, e, Pair.pr, fin, sum_words_succ]
  --> ⊢ ∑ A, ∑ L ∈ words i, ∑ x ∈ words j, ↑(wp r.B.s (A :: L)) * ↑(wp r.B.s' x) * (r.B.R ((b.Zh (b.ch.phi y' z' x)) (b.ch.phi x' z (A :: L)))) (G (A :: L) x) = ∑ x_1 ∈ words j, ↑(wp r.B.s' x_1) • ∑ x_2 ∈ words i, ↑(wp r.B.s x_2) • ∑ A, ↑(r.B.s A) * (r.B.R ((b.Zh (b.ch.phi y' z' x_1)) ((b.ch.E A) (b.ch.phi x' z x_2)))) (att (s.enc (b.xd (b.ch.phi x z x_2)) A) (b.ch.phi y z' x_1))
  trans ∑ A, ∑ L ∈ words i, ∑ R ∈ words j, wp r.B.s (A :: L) * wp r.B.s' R *
    r.B.R (b.Zh (b.ch.phi y' z' R) (b.ch.E A (b.ch.phi x' z L))) (att (s.enc (b.xd (b.ch.phi x z L)) A) (b.ch.phi y z' R))
  --> ⊢ … = ∑ A, ∑ L ∈ words i, ∑ R ∈ words j, ↑(wp r.B.s (A :: L)) * ↑(wp r.B.s' R) * (r.B.R ((b.Zh (b.ch.phi y' z' R)) ((b.ch.E A) (b.ch.phi x' z L)))) (att (s.enc (b.xd (b.ch.phi x z L)) A) (b.ch.phi y z' R))
  · congr! 3 with A _ L hL R hR; /-> A : Ltr;  a✝ : A ∈ univ;  L : Word;  hL : L ∈ words i;  R : Word;  hR : R ∈ words j  ⊢ … * (r.B.R ((b.Zh (b.ch.phi y' z' R)) (b.ch.phi x' z (A :: L)))) (G (A :: L) R) = ↑(wp r.B.s (A :: L)) * ↑(wp r.B.s' R) * … -/ rw [h A L hL R hR, Chain.phi, mem_words.1 hL, hz, Pt.fug_one]
  --> ⊢ ∑ A, ∑ L ∈ words i, ∑ R ∈ words j, ↑(wp r.B.s (A :: L)) * ↑(wp r.B.s' R) * (r.B.R ((b.Zh (b.ch.phi y' z' R)) ((b.ch.E A) (b.ch.phi x' z L)))) (att (s.enc (b.xd (b.ch.phi x z L)) A) (b.ch.phi y z' R)) = …
  · csum [wp_cons]

theorem near (H : b.Cert Q δ) (r : Rot s) (i j) (h : i + j ≤ 13992 ∧ i ≤ 7000) {G} (e : G = b.ch.ket b.Zh 1 1) :
    dist (r.B.pr (i + 1) (j + 8) G (s.M.step 1 G - G)) (r.B.pr (i + 1 + 8) j G ((s.M.step 1 ^ 8) (s.M.step 1 G - G))) ≤
      1.07 * b.del Q s.κ0 0 + 10.2 * b.del Q s.κ 1 := by
  have a (κ m i j h) := H.sml (κ := κ) fug1 fug1 m i j h rfl (by simp)
  --> a : ∀ (κ : Ltr → Ltr → ℝ) (m i j : ℕ), i + j ≤ 14001 → s.tot κ (i + 1 + m) j ((s.M.step 1 ^ m) ((s.M.step 1) (b.ch.ket b.Zh 1 1) - b.ch.ket b.Zh 1 1)) ≤ 1 * 1 * b.del Q κ m
  simp only [← e, one_mul] at a
  --> a : ∀ (κ : Ltr → Ltr → ℝ) (m i j : ℕ), i + j ≤ 14001 → s.tot κ (i + 1 + m) j ((s.M.step 1 ^ m) ((s.M.step 1) G - G)) ≤ b.del Q κ m
  have p := H.del0 s.κ0 0; have q := H.del0 s.κ 1
  --> p : 0 ≤ b.del Q s.κ0 0;  q : 0 ≤ b.del Q s.κ 1
  generalize hD : s.M.step 1 G - G = D at *
  --> D : St (Ctr V);  hD : (s.M.step 1) G - G = D
  --> a : ∀ (κ : Ltr → Ltr → ℝ) (m i j : ℕ), i + j ≤ 14001 → s.tot κ (i + 1 + m) j ((s.M.step 1 ^ m) D) ≤ b.del Q κ m
  --> ⊢ dist (r.B.pr (i + 1) (j + 8) G D) (r.B.pr (i + 1 + 8) j G ((s.M.step 1 ^ 8) D)) ≤ …
  have d (n j) : dist (r.B.pr (i + 1 + n) (j + 1) G ((s.M.step 1 ^ n) D)) (r.B.pr (i + 1 + n + 1) j G ((s.M.step 1 ^ (n + 1)) D)) =
      ‖r.B.pr (i + 1 + n) (j + 1) D ((s.M.step 1 ^ n) D)‖ := by
    rw [add_comm n, pow_add, Module.End.mul_apply, r.B.pr_step (m := 1), dist_eq_norm', ← (r.B.pr_sub ..).2, pow_one, hD]
  have d0 := (d 0 (j + 7)).trans_le (((r.geo ..).mono (a _ 0 _ _ (by omega)) (a _ 0 _ _ (by omega))).le p (sq _).ge)
  --> d0 : dist (r.B.pr (i + 1 + 0) (j + 7 + 1) G ((s.M.step 1 ^ 0) D)) (r.B.pr (i + 1 + 0 + 1) (j + 7) G ((s.M.step 1 ^ (0 + 1)) D)) ≤ b.del Q s.κ0 0
  have d1 := (d 1 (j + 6)).trans_le (((r.geo ..).mono (a _ 0 _ _ (by omega)) ((s.tot_mono s.k1 ..).trans
    ((one_mul _).trans_le (a _ 1 _ _ (by omega))))).le (D := 0.07 * b.del Q s.κ0 0 + 3.6 * b.del Q s.κ 1) (by positivity)
    (by linarith [mul_nonneg p q, sq_nonneg (0.07 * b.del Q s.κ0 0 - 3.6 * b.del Q s.κ 1)]))
  --> d1 : dist (r.B.pr (i + 1 + 1) (j + 6 + 1) G ((s.M.step 1 ^ 1) D)) (r.B.pr (i + 1 + 1 + 1) (j + 6) G ((s.M.step 1 ^ (1 + 1)) D)) ≤ 7e-2 * b.del Q s.κ0 0 + 3.6 * b.del Q s.κ 1
  have d2 (n k) (l : n + k = 5 := by omega) := (d (n + 1 + 1) (j + k)).trans_le (c := 1.1 * b.del Q s.κ 1) (by
    --> n k : ℕ;  l : n + k = 5
    --> ⊢ ‖r.B.pr (i + 1 + (n + 1 + 1)) (j + k + 1) D ((s.M.step 1 ^ (n + 1 + 1)) D)‖ ≤ 1.1 * b.del Q s.κ 1
    nth_rw 2 [add_comm (n + 1)]
    --> ⊢ ‖r.B.pr (i + 1 + (n + 1 + 1)) (j + k + 1) D ((s.M.step 1 ^ (1 + (n + 1))) D)‖ ≤ 1.1 * b.del Q s.κ 1
    rw [pow_add, Module.End.mul_apply, ← add_assoc, r.B.pr_step (m := 1), pow_succ _ n, add_comm n, ← add_assoc]
    --> ⊢ ‖r.B.pr (i + 1 + 1 + n) (j + k + 1 + 1) ((s.M.step 1 ^ 1) D) ((s.M.step 1 ^ n * s.M.step 1) D)‖ ≤ 1.1 * b.del Q s.κ 1
    have t := s.M.tot_row (n := i + 1 + 1 + n + (j + k + 1 + 1)) (i := i + 1 + 1) (j := i + 1 + 1 + n) fug1 (by omega) (by omega) (by omega) ((s.M.step 1 ^ 1) D)
    --> t : s.M.tot (i + 1 + 1 + n) (i + 1 + 1 + n + (j + k + 1 + 1) - (i + 1 + 1 + n)) ((s.M.row 1 (i + 1 + 1) (i + 1 + 1 + n)) ((s.M.step 1 ^ 1) D)) ≤ (1 + 5e-6 * ↑(i + 1 + 1 + n)) * s.M.tot (i + 1 + 1) (i + 1 + 1 + n + (j + k + 1 + 1) - (i + 1 + 1)) ((s.M.step 1 ^ 1) D)
    grw [s.M.row_one (by simp), Nat.add_sub_cancel_left, tot_le (i + 1 + 1), a _ 1 _ _ (by omega),
      show ((i + 1 + 1 + n : ℕ) : ℝ) ≤ (8000 : ℕ) from Nat.cast_le.2 (by omega), Nat.cast_ofNat] at t
    --> t : s.M.tot (i + 1 + 1 + n) (j + k + 1 + 1) ((s.M.step 1 ^ n) ((s.M.step 1 ^ 1) D)) ≤ (1 + 5e-6 * 8000) * b.del Q s.κ 1
    refine ((r.B.pr_geo ..).full.mono ?_ ?_).le (by positivity) (sq _).ge <;> rw [Mach.X, add_sub_cancel]
    --> ⊢ 1.03 * s.M.tot (j + k + 1 + 1) (i + 1 + 1 + n) ((s.M.step 1 ^ 1) D) ≤ 1.1 * b.del Q s.κ 1
    · grw [tot_le, a _ 1 _ _ (by omega)]; /-> ⊢ 1.03 * b.del Q s.κ 1 ≤ 1.1 * b.del Q s.κ 1 -/ linarith
    --> ⊢ 1.03 * s.M.tot (i + 1 + 1 + n) (j + k + 1 + 1) ((s.M.step 1 ^ n * s.M.step 1) D) ≤ 1.1 * b.del Q s.κ 1
    · exact (mul_le_mul_of_nonneg_left t (by norm_num)).trans (by linarith only [q]))
  --> d2 : ∀ (n k : ℕ), autoParam (n + k = 5) near._auto_1_5 → dist (r.B.pr (i + 1 + (n + 1 + 1)) (j + k + 1) G ((s.M.step 1 ^ (n + 1 + 1)) D)) (r.B.pr (i + 1 + (n + 1 + 1) + 1) (j + k) G ((s.M.step 1 ^ (n + 1 + 1 + 1)) D)) ≤ 1.1 * b.del Q s.κ 1
  have tr {x y z : ℂ} {p q} (a : dist x y ≤ p) (b : dist y z ≤ q) := (dist_triangle x y z).trans (add_le_add a b)
  --> tr : ∀ {x y z : ℂ} {p q : ℝ}, dist x y ≤ p → dist y z ≤ q → dist x z ≤ p + q
  exact (tr d0 <| tr d1 <| tr (d2 0 5) <| tr (d2 1 4) <| tr (d2 2 3) <| tr (d2 3 2) <| tr (d2 4 1) (d2 5 0)).trans (by linarith only [])

attribute [local irreducible] F cap
theorem first (H : b.Cert Q δ) (r : Rot s) (S : b.Side r.B.s l η) (S' : b.Side r.B.s' l' η) (h1 : η ≤ 0.1) :
    dist (H.good.r r.B 0 (d1 + 8)) 1 ≤ 3 * ‖b.F r (cv (dg l)) (cv (dg l'))‖ + (12 * η * δ + δ ^ 2 - 5629 * H.good.δ 4 ^ 2) := by
  have δ0 := H.δ0.1
  --> δ0 : 0 ≤ δ
  have η0 : 0 ≤ η := le_trans (by have := b.hσ; positivity) S.err
  have bd {u v K K'} : b.Nuc r.B.s r.g u K → b.Nuc r.B.s' r.g' v K' → ‖b.F r u v‖ ≤ K * (K' * (3.41 * δ)) := by
    rintro ⟨x, x', z, i, rfl, hx, hx', hz, e, hi⟩ ⟨y, y', z', j, rfl, hy, hy', hz', -, hj⟩
    --> x x' : X × V → ℂ;  z : ℕ → ℂ;  i : ℕ;  hx : b.Start x K;  hx' : b.Start x' K;  hz : Fug z
    --> e : z (i + 1) = 1;  hi : i ≤ d0;  y y' : X × V → ℂ;  z' : ℕ → ℂ;  j : ℕ;  hy : b.Start y K'
    --> hy' : b.Start y' K';  hz' : Fug z';  hj : j ≤ d0
    --> ⊢ ‖((b.F r) (b.cap r.B.s r.g x x' z i)) (b.cap r.B.s' r.g' y y' z' j)‖ ≤ K * (K' * (3.41 * δ))
    have := hx.1; have := hy.1
    --> this✝ : 0 ≤ K;  this : 0 ≤ K'
    let G : St _ := fun L R => att (s.enc (b.xd (b.ch.phi x z L.tail)) L.headI) (b.ch.phi y z' R)
    rw [← b.F_eq r i j e G (by simp [G])]
    --> ⊢ ‖r.B.pr (i + 1) j (fun R L => (b.Zh (b.ch.phi y' z' R)) (b.ch.phi x' z L)) G‖ ≤ K * (K' * (3.41 * δ))
    have a := (r.B.pr_geo (i + 1) j (fun R L => b.Zh (b.ch.phi y' z' R) (b.ch.phi x' z L)) G).full
    --> a : Geo (r.B.pr (i + 1) j (fun R L => (b.Zh (b.ch.phi y' z' R)) (b.ch.phi x' z L)) G) (1.03 * (‖s.M.v j (i + 1) fun R L => (b.Zh (b.ch.phi y' z' R)) (b.ch.phi x' z L)‖ ^ 2 + s.M.X j (i + 1) fun R L => (b.Zh (b.ch.phi y' z' R)) (b.ch.phi x' z L))) (1.03 * (‖s.M.v (i + 1) j G‖ ^ 2 + s.M.X (i + 1) j G))
    simp only [Mach.X, add_sub_cancel] at a
    --> a : Geo … (1.03 * s.M.tot j (i + 1) …) (1.03 * s.M.tot (i + 1) j G)
    refine (a.mono (mul_le_mul_of_nonneg_left (H.tot_Zh hz' hz hy' hx' j _ (by omg)) (by norm_num))
      (mul_le_mul_of_nonneg_left (H.tot0 (by positivity) (H.tot_xd hz hz' hx hy 0 i j (by omg) (by omega) G (by simp [G])))
        (by norm_num))).le (by positivity) ?_
    --> ⊢ 1.03 * (K' * K * (1.19 * 1.02)) * (1.03 * (K * K' * (3 * δ) ^ 2)) ≤ (K * (K' * (3.41 * δ))) ^ 2
    linarith [sq_nonneg (K * K' * δ)]
  have nu (t g) : b.Nuc t g (b.cap t g (cv b.f) (cv b.f) 1 d0) 1 := ⟨_, _, _, _, rfl, b.start_f, b.start_f, fug1, rfl, le_rfl⟩
  let G := b.ch.ket b.Zh 1 1
  have e := b.F_eq (x := cv b.f) (x' := cv b.f) (y := cv b.f) (y' := cv b.f) (z := 1) (z' := 1) r d0 d0 rfl
    (s.M.step 1 G - G) fun A L _ R _ => by
      --> A : Ltr;  L : Word;  x✝¹ : L ∈ words d0;  R : Word;  x✝ : R ∈ words d0
      --> ⊢ ((s.M.step 1) G - G) (A :: L) R = att (s.enc (b.xd (b.ch.phi (cv b.f) 1 L)) A) (b.ch.phi (cv b.f) 1 R)
      simp only [G, Pi.sub_apply, step_cons, Chain.ket, Chain.phi, Pi.one_apply, Pt.fug_one, Zh_apply, ch_f, step_att]
      --> ⊢ att (s.enc (b.gat (b.xz (b.ch.phi (cv b.f) 1 L))) A) (b.ch.phi (cv b.f) 1 R) - att (b.xz ((b.ch.E A) (b.ch.phi (cv b.f) 1 L))) (b.ch.phi (cv b.f) 1 R) = …
      ext; /-> x✝ : Ctr V  ⊢ (… - …) x✝ = att … (b.ch.phi (cv b.f) 1 R) x✝ -/ csum [att, Small.enc, gat, xz, xd, Δ, E_apply]
  --> e : r.B.pr (d0 + 1) d0 (fun R L => (b.Zh (b.ch.phi (cv b.f) 1 R)) (b.ch.phi (cv b.f) 1 L)) ((s.M.step 1) G - G) = ((b.F r) (b.cap r.B.s r.g (cv b.f) (cv b.f) 1 d0)) (b.cap r.B.s' r.g' (cv b.f) (cv b.f) 1 d0)
  have num : ‖r.B.pr (d0 + 1) d0 G (s.M.step 1 G - G)‖ ≤ 2.25 * ‖b.F r (cv (dg l)) (cv (dg l'))‖ + 9 * η * δ := by
    refine (congrArg _ e).trans_le ?_
    --> ⊢ ‖((b.F r) (b.cap r.B.s r.g (cv b.f) (cv b.f) 1 d0)) (b.cap r.B.s' r.g' (cv b.f) (cv b.f) 1 d0)‖ ≤ …
    obtain ⟨c, hc, h⟩ := b.side H.ok r.o S
    --> c : ℂ;  hc : ‖c‖ ≤ 1.5
    --> h : ∀ (B : (X × X → ℂ) →ₗ[ℂ] ℂ) (β : ℝ), (∀ (l : X × X → ℂ) (K : ℝ), b.Nuc r.B.s r.g l K → ‖B l‖ ≤ K * β) → ‖B (b.cap r.B.s r.g (cv b.f) (cv b.f) 1 d0) - c * B (cv (dg l))‖ ≤ η * β
    obtain ⟨c', hc', h'⟩ := b.side H.ok r.o' S'
    --> c' : ℂ;  hc' : ‖c'‖ ≤ 1.5
    --> h' : ∀ (B : (X × X → ℂ) →ₗ[ℂ] ℂ) (β : ℝ), (∀ (l : X × X → ℂ) (K : ℝ), b.Nuc r.B.s' r.g' l K → ‖B l‖ ≤ K * β) → ‖B (b.cap r.B.s' r.g' (cv b.f) (cv b.f) 1 d0) - c' * B (cv (dg l'))‖ ≤ η * β
    have h {v K} (hv : b.Nuc _ _ v K) := h ((b.F r).flip v) (K * (3.41 * δ)) fun _ _ hu => by
      --> v : X × X → ℂ;  K : ℝ;  hv : b.Nuc ?m.1304 ?m.1305 v K;  x✝¹ : X × X → ℂ;  hu : b.Nuc r.B.s r.g x✝¹ x✝
      --> ⊢ ‖((LinearMap.flip (b.F r)) v) x✝¹‖ ≤ x✝ * (K * (3.41 * δ))
      rw [LinearMap.flip_apply]; /-> ⊢ ‖((b.F r) x✝¹) v‖ ≤ x✝ * (K * (3.41 * δ)) -/ exact bd hu hv
    --> h : ∀ {v : X × X → ℂ} {K : ℝ}, b.Nuc r.B.s' r.g' v K → ‖((LinearMap.flip (b.F r)) v) … - c * ((LinearMap.flip (b.F r)) v) (cv (dg l))‖ ≤ η * (K * (3.41 * δ))
    have a := h' (c • b.F r (cv (dg l))) (3.8 * δ) fun v K hv => by
      --> v : X × X → ℂ;  K : ℝ;  hv : b.Nuc r.B.s' r.g' v K  ⊢ ‖(c • (b.F r) (cv (dg l))) v‖ ≤ K * (3.8 * δ)
      have a := norm_sub_le_of_le (bd (nu _ _) hv) (h hv)
      --> a : ‖((b.F r) (b.cap r.B.s r.g (cv b.f) (cv b.f) 1 d0)) v - (((LinearMap.flip (b.F r)) v) (b.cap r.B.s r.g (cv b.f) (cv b.f) 1 d0) - c * ((LinearMap.flip (b.F r)) v) (cv (dg l)))‖ ≤ 1 * (K * (3.41 * δ)) + η * (K * (3.41 * δ))
      obtain ⟨_, _, _, _, -, ⟨K0, -⟩, -⟩ := hv
      --> w✝³ w✝² : X × V → ℂ;  w✝¹ : ℕ → ℂ;  w✝ : ℕ;  K0 : 0 ≤ K
      grw [h1] at a; simp at a ⊢; /-> a : ‖c‖ * ‖((b.F r) (cv (dg l))) v‖ ≤ K * (3.41 * δ) + 0.1 * (K * (3.41 * δ))  ⊢ ‖c‖ * ‖((b.F r) (cv (dg l))) v‖ ≤ K * (3.8 * δ) -/ linarith [mul_nonneg K0 δ0]
    --> a : ‖(c • (b.F r) (cv (dg l))) (b.cap r.B.s' r.g' (cv b.f) (cv b.f) 1 d0) - c' * (c • (b.F r) (cv (dg l))) (cv (dg l'))‖ ≤ η * (3.8 * δ)
    have a := norm_add_le_of_le (norm_add_le_of_le (h (nu _ _)) a)
      (norm_mul_le_of_le hc' (norm_mul_le_of_le hc (le_refl ‖b.F r (cv (dg l)) (cv (dg l'))‖)))
    --> a : ‖((LinearMap.flip (b.F r)) …) (b.cap r.B.s r.g (cv b.f) (cv b.f) 1 d0) - c * ((LinearMap.flip (b.F r)) (b.cap r.B.s' r.g' (cv b.f) (cv b.f) 1 d0)) (cv (dg l)) + ((c • (b.F r) (cv (dg l))) (b.cap r.B.s' r.g' (cv b.f) (cv b.f) 1 d0) - …) + c' * (c * ((b.F r) (cv (dg l))) (cv (dg l')))‖ ≤ η * (1 * (3.41 * δ)) + η * (3.8 * δ) + 1.5 * (1.5 * ‖((b.F r) (cv (dg l))) (cv (dg l'))‖)
    simp at a; /-> a : ‖((b.F r) …) …‖ ≤ η * (3.41 * δ) + η * (3.8 * δ) + … -/ linarith [mul_nonneg η0 δ0]
  have n := b.near H r d0 (d0 - 8) (by omg) (G := G) rfl
  --> n : dist (r.B.pr (d0 + 1) (d0 - 8 + 8) G ((s.M.step 1) G - G)) (r.B.pr (d0 + 1 + 8) (d0 - 8) G ((s.M.step 1 ^ 8) ((s.M.step 1) G - G))) ≤ 1.07 * b.del Q s.κ0 0 + 10.2 * b.del Q s.κ 1
  rw [Nat.sub_add_cancel (by omg), dist_eq_norm'] at n
  --> n : ‖r.B.pr (d0 + 1 + 8) (d0 - 8) G … - r.B.pr (d0 + 1) d0 G ((s.M.step 1) G - G)‖ ≤ …
  have n := norm_add_le_of_le n num
  --> n : ‖… + r.B.pr (d0 + 1) d0 G ((s.M.step 1) G - G)‖ ≤ … + (2.25 * ‖((b.F r) (cv (dg l))) (cv (dg l'))‖ + 9 * η * δ)
  rw [sub_add_cancel, map_sub, (r.B.pr_sub ..).1] at n
  --> n : ‖r.B.pr (d0 + 1 + 8) (d0 - 8) G ((s.M.step 1 ^ 8) ((s.M.step 1) G)) - r.B.pr (d0 + 1 + 8) (d0 - 8) G ((s.M.step 1 ^ 8) G)‖ ≤ …
  have c : s.M.Co (d0 + 1 + 8) (d0 - 8) ((s.M.step 1 ^ 8) G) := H.good.co fug1 fug1 8 _ _ (by omg)
  have den := (abs_le.1 ((abs_norm_sub_norm_le _ _).trans (r.B.pr_cone (G' := G) (p := 0.47)
    (H.good.co0 fug1 fug1 _ _ (by omg)) (by norm_num) (c.2.trans (by norm_num))))).1
  --> den : -(1e-2 * ‖s.M.v (d0 + 1 + 8) (d0 - 8) ((s.M.step 1 ^ 8) G)‖ + 0.485 * 0.47) ≤ ‖r.B.pr (d0 + 1 + 8) (d0 - 8) G ((s.M.step 1 ^ 8) G)‖ - ‖s.M.v (d0 + 1 + 8) (d0 - 8) ((s.M.step 1 ^ 8) G)‖
  have den : 0.75 ≤ ‖r.B.pr (d0 + 1 + 8) (d0 - 8) G ((s.M.step 1 ^ 8) G)‖ := by linarith [c.le.1]
  rw [Good.r, Good.N_def, Good.N_def, show n1 - (d1 + 8) = d0 - 8 by omg, show d1 = d0 + 1 by omg, ev, ev,
    ← s.M.row_row (i := d0) (j := d0 + 1) (by omega) (by omega), s.M.row_one (by simp), s.M.row_one (m := 8) (by simp),
    s.M.row_succ le_rfl, row_self, dist_eq_norm, show H.good.δ 4 ^ 2 = _ from Real.sq_sqrt (H.del0 _ _)]
  --> ⊢ ‖r.B.pr (d0 + 1 + 8) (d0 - 8) (H.good.bra 0 1 1) ((s.M.step 1 ^ 8) ((s.M.step (1 (d0 + 1))) (H.good.K.ket H.good.Z 1 1))) / r.B.pr (d0 + 1 + 8) (d0 - 8) (H.good.bra 0 1 1) ((s.M.step 1 ^ 8) (H.good.K.ket H.good.Z 1 1)) - 1‖ ≤ … + (12 * η * δ + δ ^ 2 - 5629 * b.del Q s.κ 4)
  change ‖r.B.pr _ _ G ((s.M.step 1 ^ 8) (s.M.step 1 G)) / r.B.pr _ _ G ((s.M.step 1 ^ 8) G) - 1‖ ≤ _
  --> ⊢ ‖r.B.pr (d0 + 1 + 8) (d0 - 8) G ((s.M.step 1 ^ 8) ((s.M.step 1) G)) / r.B.pr (d0 + 1 + 8) (d0 - 8) G ((s.M.step 1 ^ 8) G) - 1‖ ≤ …
  have := (norm_nonneg _).trans n
  --> this : 0 ≤ 1.07 * b.del Q s.κ0 0 + 10.2 * b.del Q s.κ 1 + (2.25 * ‖((b.F r) (cv (dg l))) (cv (dg l'))‖ + 9 * η * δ)
  grw [div_sub_one (norm_pos_iff.1 (by linarith)), norm_div, n, ← den, div_le_iff₀ (by norm_num)]
  --> ⊢ 1.07 * b.del Q s.κ0 0 + 10.2 * b.del Q s.κ 1 + (2.25 * … + 9 * η * δ) ≤ (3 * ‖((b.F r) (cv (dg l))) (cv (dg l'))‖ + …) * 0.75
  linarith [H.hδ, H.del0 s.κ0 0]
end Big
end Kag

end
end

section -- K.Bil


/-! From real matrices to complex inequalities. -/
noncomputable section
namespace Kag
open Finset

variable {I J : Type} [Fintype I] [Fintype J] {Q : (I → ℝ) → ℝ}

macro "rsum" " [" ls:Lean.Parser.Tactic.simpLemma,* "]" : tactic =>
  `(tactic| sdelta [sum_range, Fin.val_inj, Fin.val_eq_zero_iff, Fin.val_zero, dotr, mv, tp, sqr, nn, sq,
    Pi.add_apply, Pi.sub_apply, Pi.smul_apply, smul_eq_mul, $ls,*] <;> sumeq)
macro "rle" " [" ls:Lean.Parser.Tactic.simpLemma,* "] " h:term : tactic =>
  `(tactic| (refine sub_nonneg.1 ((sub_nonneg.2 $h).trans_eq ?_); rsum [$ls,*]))

theorem dec_mod {n} (a : Fin n) (b : ℕ) : (a + n * b) % n = a := by simp [Nat.mod_eq_of_lt]
theorem dec_div {n} (a : Fin n) (b : ℕ) : (a + n * b) / n = b := by simp [Nat.add_mul_div_left, a.pos]

def bil (R : I → I → ℝ) : Bil I ℂ := (dotProductBilin ℂ ℂ).compl₂ (mvc R)
theorem bil_apply (R : I → I → ℝ) (x y) : bil R x y = x ⬝ᵥ mvc R y := rfl

theorem Quad.geo (q : Quad Q) {R : I → I → ℝ} (h : ∀ x y, 2 * dotr x (mv R y) ≤ Q x + Q y) (x y) :
    Geo (bil R x y) (cx Q x) (cx Q y) := by
  have a (x) : 2 * (bil R x y).re ≤ cx Q x + cx Q y := by
    rle [cx, q.smul, bil_apply, dotProduct, Complex.re_sum, Complex.mul_re, mvc_apply, dotc_re, dotc_im, rp, ip]
      add_le_add (h (rp x) (rp y)) (h ((-1 : ℝ) • ip x) (ip y))
  have := discrim_le_zero (a := ‖bil R x y‖ ^ 2 * cx Q x) (b := -2 * ‖bil R x y‖ ^ 2) (c := cx Q y) fun t => by
    --> t : ℝ  ⊢ 0 ≤ ‖((bil R) x) y‖ ^ 2 * cx Q x * (t * t) + -2 * ‖((bil R) x) y‖ ^ 2 * t + cx Q y
    have := a ((t * star (bil R x y)) • x)
    --> this : 2 * (((bil R) ((↑t * star (((bil R) x) y)) • x)) y).re ≤ cx Q ((↑t * star (((bil R) x) y)) • x) + cx Q y
    rw [← q.eq] at this ⊢; simp [cx_sqr, mul_pow, nsq] at this ⊢; /-> this : 2 * (t * (((bil R) x) y).re * (((bil R) x) y).re + t * (((bil R) x) y).im * (((bil R) x) y).im) ≤ t ^ 2 * ((((bil R) x) y).re ^ 2 + (((bil R) x) y).im ^ 2) * sqc (fam Q) x + sqc (fam Q) y  ⊢ 0 ≤ ((((bil R) x) y).re ^ 2 + (((bil R) x) y).im ^ 2) * sqc (fam Q) x * (t * t) + -(2 * ((((bil R) x) y).re ^ 2 + (((bil R) x) y).im ^ 2) * t) + sqc (fam Q) y -/ linarith
  --> this : discrim (‖((bil R) x) y‖ ^ 2 * cx Q x) (-2 * ‖((bil R) x) y‖ ^ 2) (cx Q y) ≤ 0
  refine ⟨q.cpos _, q.cpos _, ?_⟩
  --> ⊢ ‖((bil R) x) y‖ ^ 2 ≤ cx Q x * cx Q y
  unfold discrim at this; generalize ‖bil R x y‖ ^ 2 = z at *
  --> z : ℝ;  this : (-2 * z) ^ 2 - 4 * (z * cx Q x) * cx Q y ≤ 0  ⊢ z ≤ cx Q x * cx Q y
  by_contra! c; /-> c : cx Q x * cx Q y < z  ⊢ False -/ nlinarith [mul_nonneg (q.cpos x) (q.cpos y)]

end Kag

end
end

section -- K.Forest



/-! Counting forests by deletion and contraction. The influence of the boundary is bounded by percolation. -/
noncomputable section
namespace Kag
set_option maxHeartbeats 400000
open MeasureTheory ProbabilityTheory Chance
open scoped Classical

variable {V W : Type}

theorem ker_ex (r : Setoid V) : ∃ p : V → Quotient r, ∀ x y, r x y ↔ p x = p y := ⟨_, fun _ _ => Quotient.eq.symm⟩

@[reducible] def join (e : V × V) (r : Setoid V) : Setoid V :=
  ⟨fun x y => r x y ∨ r x e.1 ∧ r e.2 y ∨ r x e.2 ∧ r e.1 y, by
    --> ⊢ Equivalence fun x y => r x y ∨ r x e.1 ∧ r e.2 y ∨ r x e.2 ∧ r e.1 y
    obtain ⟨p, h⟩ := ker_ex r; simp only [h]; /-> p : V → Quotient r;  h : ∀ (x y : V), r x y ↔ p x = p y  ⊢ Equivalence fun x y => p x = p y ∨ p x = p e.1 ∧ p e.2 = p y ∨ p x = p e.2 ∧ p e.1 = p y -/ constructor <;> grind⟩

theorem join_iff {e} {r : Setoid V} (x y) : join e r x y ↔ r x y ∨ r x e.1 ∧ r e.2 y ∨ r x e.2 ∧ r e.1 y := .rfl

def dc (e : V × V) (F : Setoid V → ℝ) (r : Setoid V) : ℝ := F r + if r e.1 e.2 then 0 else F (join e r)

instance : LeftCommutative (dc (V := V)) where
  left_comm e f F := by
    --> ⊢ dc e (dc f F) = dc f (dc e F)
    ext r
    --> r : Setoid V  ⊢ dc e (dc f F) r = dc f (dc e F) r
    obtain ⟨p, h⟩ := ker_ex r
    --> p : V → Quotient r;  h : ∀ (x y : V), r x y ↔ p x = p y
    simp only [dc, join_iff, h, show join e (join f r) = join f (join e r) by ext; simp only [join_iff, h]; /-> a✝ b✝ : V  ⊢ (long) -/ grind (splits := 40)]
    grind

def ZF (E : Multiset (V × V)) : Setoid V → ℝ := E.foldr dc 1

variable {r r' : Setoid V} {E c : Multiset (V × V)} {e : V × V} {B T : Set V}

@[simp] theorem ZF_zero : ZF 0 r = 1 := rfl
theorem ZF_cons : ZF (e ::ₘ E) r = ZF E r + if r e.1 e.2 then 0 else ZF E (join e r) := by simp [ZF, dc]

theorem one_le_ZF (E) (r : Setoid V) : 1 ≤ ZF E r := by
  induction E using Multiset.induction generalizing r with
  --> ⊢ 1 ≤ ZF 0 r
  | empty => rfl
  --> e : V × V;  ih : ∀ (r : Setoid V), 1 ≤ ZF E r  ⊢ 1 ≤ ZF (e ::ₘ E) r
  | cons e E ih => rw [ZF_cons]; /-> ⊢ 1 ≤ ZF E r + if r e.1 e.2 then 0 else ZF E (join e r) -/ split <;> linarith [ih r, ih (join e r)]
theorem ZF_pos (E) (r : Setoid V) : 0 < ZF E r := one_pos.trans_le (one_le_ZF E r)

theorem ZF_anti (E) (h : ∀ x y, r x y → r' x y) : ZF E r' ≤ ZF E r := by
  induction E using Multiset.induction generalizing r r' with
  --> ⊢ ZF 0 r' ≤ ZF 0 r
  | empty => rfl
  | cons e E ih =>
    --> e : V × V;  ih : ∀ {r r' : Setoid V}, (∀ (x y : V), r x y → r' x y) → ZF E r' ≤ ZF E r
    --> ⊢ ZF (e ::ₘ E) r' ≤ ZF (e ::ₘ E) r
    have := @ih (join e r) (join e r') (by simp only [join_iff]; /-> ⊢ ∀ (x y : V), r x y ∨ r x e.1 ∧ r e.2 y ∨ r x e.2 ∧ r e.1 y → r' x y ∨ r' x e.1 ∧ r' e.2 y ∨ r' x e.2 ∧ r' e.1 y -/ grind)
    --> this : ZF E (join e r') ≤ ZF E (join e r)
    have := ih h; have := ZF_pos E (join e r)
    --> this✝ : ZF E r' ≤ ZF E r;  this : 0 < ZF E (join e r)
    clear ih; simp only [ZF_cons]; /-> ⊢ (ZF E r' + if r' e.1 e.2 then 0 else ZF E (join e r')) ≤ ZF E r + if r e.1 e.2 then 0 else ZF E (join e r) -/ grind

theorem ZF_add (c E) (r : Setoid V) : ZF E r ≤ ZF (E + c) r ∧ ZF (E + c) r ≤ 2 ^ c.card * ZF E r := by
  induction c using Multiset.induction with
  --> ⊢ ZF E r ≤ ZF (E + 0) r ∧ ZF (E + 0) r ≤ 2 ^ Multiset.card 0 * ZF E r
  | empty => simp
  | cons e c ih =>
    --> e : V × V;  ih : ZF E r ≤ ZF (E + c) r ∧ ZF (E + c) r ≤ 2 ^ c.card * ZF E r
    --> ⊢ ZF E r ≤ ZF (E + e ::ₘ c) r ∧ ZF (E + e ::ₘ c) r ≤ 2 ^ (e ::ₘ c).card * ZF E r
    have := ZF_anti (r := r) (r' := join e r) (E + c) fun _ _ => .inl
    --> this : ZF (E + c) (join e r) ≤ ZF (E + c) r
    have := ZF_pos (E + c) (join e r)
    --> this : 0 < ZF (E + c) (join e r)
    simp only [Multiset.add_cons, ZF_cons, Multiset.card_cons, pow_succ]; /-> ⊢ (ZF E r ≤ ZF (E + c) r + if r e.1 e.2 then 0 else ZF (E + c) (join e r)) ∧ (ZF (E + c) r + if r e.1 e.2 then 0 else ZF (E + c) (join e r)) ≤ 2 ^ c.card * 2 * ZF E r -/ split <;> constructor <;> linarith

def Ins (E : Multiset (V × V)) (B : Set V) : Prop := ∀ e ∈ E, e.1 ∈ B ∧ e.2 ∈ B

theorem ZF_congr {r' : Setoid W} (f : V → W) (B) (hE : Ins E B) (h : ∀ x ∈ B, ∀ y ∈ B, r x y ↔ r' (f x) (f y)) :
    ZF E r = ZF (E.map (Prod.map f f)) r' := by
  induction E using Multiset.induction generalizing r r' with
  --> hE : Ins 0 B  ⊢ ZF 0 r = ZF (Multiset.map (Prod.map f f) 0) r'
  | empty => rfl
  | cons e E ih =>
    --> e : V × V
    --> ih : ∀ {r : Setoid V} {r' : Setoid W}, Ins E B → (∀ x ∈ B, ∀ y ∈ B, r x y ↔ r' (f x) (f y)) → ZF E r = ZF (Multiset.map (Prod.map f f) E) r'
    --> hE : Ins (e ::ₘ E) B  ⊢ ZF (e ::ₘ E) r = ZF (Multiset.map (Prod.map f f) (e ::ₘ E)) r'
    obtain ⟨he, hE⟩ := Multiset.forall_mem_cons.1 hE
    --> he : e.1 ∈ B ∧ e.2 ∈ B;  hE : ∀ x ∈ E, x.1 ∈ B ∧ x.2 ∈ B
    rw [Multiset.map_cons, ZF_cons, ZF_cons, ih hE h, h _ he.1 _ he.2, ih (r' := join (Prod.map f f e) r') hE]
    --> ⊢ (ZF (Multiset.map (Prod.map f f) E) r' + if r' (f e.1) (f e.2) then 0 else ZF (Multiset.map (Prod.map f f) E) (join (Prod.map f f e) r')) = ZF (Multiset.map (Prod.map f f) E) r' + if r' (Prod.map f f e).1 (Prod.map f f e).2 then 0 else ZF (Multiset.map (Prod.map f f) E) (join (Prod.map f f e) r')
    · rfl
    --> ⊢ ∀ x ∈ B, ∀ y ∈ B, (join e r) x y ↔ (join (Prod.map f f e) r') (f x) (f y)
    simp +contextual [join_iff, h, he]

theorem ZF_map {f : V → W} (h : f.Injective) (E : Multiset _) : ZF (E.map (Prod.map f f)) ⊥ = ZF E ⊥ :=
  (ZF_congr f .univ (by simp [Ins]) fun _ _ _ _ => h.eq_iff.symm).symm

open SimpleGraph in
theorem ZF_count [Fintype V] (E : Multiset (V × V)) (G H : SimpleGraph V) (hG : G.IsAcyclic)
    (hn : (E.map fun e => s(e.1, e.2)).Nodup) (hd : ∀ e ∈ E, ¬G.Adj e.1 e.2)
    (h : ∀ x y, H.Adj x y ↔ G.Adj x y ∨ (x, y) ∈ E ∨ (y, x) ∈ E) :
    (∑ F, if G ≤ F ∧ F ≤ H ∧ F.IsAcyclic then 1 else 0) = ZF E G.reachableSetoid := by
  induction E using Multiset.induction generalizing G H with
  | empty =>
    --> hn : (Multiset.map (fun e => s(e.1, e.2)) 0).Nodup;  hd : ∀ e ∈ 0, ¬G.Adj e.1 e.2
    --> h : ∀ (x y : V), H.Adj x y ↔ G.Adj x y ∨ (x, y) ∈ 0 ∨ (y, x) ∈ 0
    --> ⊢ (∑ F, if G ≤ F ∧ F ≤ H ∧ F.IsAcyclic then 1 else 0) = ZF 0 G.reachableSetoid
    obtain rfl : H = G := by ext; /-> x✝¹ x✝ : V  ⊢ H.Adj x✝¹ x✝ ↔ G.Adj x✝¹ x✝ -/ simp [h]
    --> ⊢ (∑ F, if H ≤ F ∧ F ≤ H ∧ F.IsAcyclic then 1 else 0) = ZF 0 H.reachableSetoid
    rw [Fintype.sum_eq_single H (by grind)]; /-> ⊢ (if H ≤ H ∧ H ≤ H ∧ H.IsAcyclic then 1 else 0) = ZF 0 H.reachableSetoid -/ simpa
  | cons e E ih =>
    --> e : V × V
    --> ih : ∀ (G H : SimpleGraph V), G.IsAcyclic → (Multiset.map (fun e => s(e.1, e.2)) E).Nodup → (∀ e ∈ E, ¬G.Adj e.1 e.2) → (∀ (x y : V), H.Adj x y ↔ G.Adj x y ∨ (x, y) ∈ E ∨ (y, x) ∈ E) → (∑ F, if G ≤ F ∧ F ≤ H ∧ F.IsAcyclic then 1 else 0) = ZF E G.reachableSetoid
    --> hn : (Multiset.map (fun e => s(e.1, e.2)) (e ::ₘ E)).Nodup;  hd : ∀ e_1 ∈ e ::ₘ E, ¬G.Adj e_1.1 e_1.2
    --> h : ∀ (x y : V), H.Adj x y ↔ G.Adj x y ∨ (x, y) ∈ e ::ₘ E ∨ (y, x) ∈ e ::ₘ E
    --> ⊢ (∑ F, if G ≤ F ∧ F ≤ H ∧ F.IsAcyclic then 1 else 0) = ZF (e ::ₘ E) G.reachableSetoid
    obtain ⟨a, b⟩ := e
    --> a b : V;  hn : (Multiset.map (fun e => s(e.1, e.2)) ((a, b) ::ₘ E)).Nodup
    --> hd : ∀ e ∈ (a, b) ::ₘ E, ¬G.Adj e.1 e.2
    --> h : ∀ (x y : V), H.Adj x y ↔ G.Adj x y ∨ (x, y) ∈ (a, b) ::ₘ E ∨ (y, x) ∈ (a, b) ::ₘ E
    --> ⊢ (∑ F, if G ≤ F ∧ F ≤ H ∧ F.IsAcyclic then 1 else 0) = ZF ((a, b) ::ₘ E) G.reachableSetoid
    obtain ⟨ab, hd⟩ := Multiset.forall_mem_cons.1 hd
    --> ab : ¬G.Adj (a, b).1 (a, b).2;  hd : ∀ x ∈ E, ¬G.Adj x.1 x.2
    rw [Multiset.map_cons, Multiset.nodup_cons] at hn
    --> hn : s((a, b).1, (a, b).2) ∉ Multiset.map (fun e => s(e.1, e.2)) E ∧ (Multiset.map (fun e => s(e.1, e.2)) E).Nodup
    have n : (a, b) ∉ E ∧ (b, a) ∉ E := by constructor <;> exact fun h => hn.1 (Multiset.mem_map.2 ⟨_, h, by simp⟩)
    have ne : a ≠ b := ((h a b).2 (by simp)).ne
    have ba : ¬G.Adj b a := fun h => ab h.symm
    have e (F : SimpleGraph V) : (if G ≤ F ∧ F ≤ H ∧ F.IsAcyclic then 1 else 0 : ℝ) =
        (if G ≤ F ∧ F ≤ H \ edge a b ∧ F.IsAcyclic then 1 else 0) + if G ⊔ edge a b ≤ F ∧ F ≤ H ∧ F.IsAcyclic then 1 else 0 := by
      by_cases h : F.Adj a b <;> simp [le_sdiff, disjoint_edge, edge_le_iff, ne, h]
    have ac : (G ⊔ edge a b).IsAcyclic ↔ ¬G.Reachable a b := by simp [isAcyclic_sup_fromEdgeSet_iff, hG, ne, ab]
    rw [Fintype.sum_congr _ _ e, Finset.sum_add_distrib, ZF_cons, ih G _ hG hn.2 hd (by clear ih e; simp [h, edge_adj]; /-> ⊢ ∀ (x y : V), (G.Adj x y ∨ (x = a ∧ y = b ∨ (x, y) ∈ E) ∨ y = a ∧ x = b ∨ (y, x) ∈ E) ∧ (x = a ∧ y = b ∨ x = b ∧ y = a → x = y) ↔ G.Adj x y ∨ (x, y) ∈ E ∨ (y, x) ∈ E -/ grind)]
    --> ⊢ (ZF E G.reachableSetoid + ∑ x, if G ⊔ edge a b ≤ x ∧ x ≤ H ∧ x.IsAcyclic then 1 else 0) = ZF E G.reachableSetoid + if G.reachableSetoid (a, b).1 (a, b).2 then 0 else ZF E (join (a, b) G.reachableSetoid)
    congr 1; split_ifs with r
    --> r : G.reachableSetoid (a, b).1 (a, b).2
    --> ⊢ (∑ x, if G ⊔ edge a b ≤ x ∧ x ≤ H ∧ x.IsAcyclic then 1 else 0) = 0
    · exact Finset.sum_eq_zero fun F _ => if_neg fun h => ac.1 (h.2.2.anti h.1) r
    --> r : ¬G.reachableSetoid (a, b).1 (a, b).2
    --> ⊢ (∑ x, if G ⊔ edge a b ≤ x ∧ x ≤ H ∧ x.IsAcyclic then 1 else 0) = ZF E (join (a, b) G.reachableSetoid)
    rw [ih _ H (ac.2 r) hn.2] <;> clear ih e
    --> ⊢ ZF E (G ⊔ edge a b).reachableSetoid = ZF E (join (a, b) G.reachableSetoid)
    · congr 1; ext x y
      --> x y : V  ⊢ (G ⊔ edge a b).reachableSetoid x y ↔ (join (a, b) G.reachableSetoid) x y
      have m {x y} : G.Reachable x y → (G ⊔ edge a b).Reachable x y := .mono le_sup_left
      have s : (G ⊔ edge a b).Reachable a b := Adj.reachable (by simp [edge_adj, ne])
      constructor
      --> ⊢ (G ⊔ edge a b).reachableSetoid x y → (join (a, b) G.reachableSetoid) x y
      · rintro ⟨p⟩
        --> p : (G ⊔ edge a b).Walk x y
        induction p with
        --> ⊢ (join (a, b) G.reachableSetoid) u✝ u✝
        | nil => rfl
        | cons h _ ih =>
          --> h : (G ⊔ edge a b).Adj u✝ v✝;  p✝ : (G ⊔ edge a b).Walk v✝ w✝
          --> ih : (join (a, b) G.reachableSetoid) v✝ w✝  ⊢ (join (a, b) G.reachableSetoid) u✝ w✝
          refine (join _ _).trans' (h.imp Adj.reachable fun h => ?_) ih
          --> h : (edge a b).Adj u✝ v✝
          --> ⊢ G.reachableSetoid u✝ (a, b).1 ∧ G.reachableSetoid (a, b).2 v✝ ∨ G.reachableSetoid u✝ (a, b).2 ∧ G.reachableSetoid (a, b).1 v✝
          obtain ⟨rfl, rfl⟩ | ⟨rfl, rfl⟩ := ((edge_adj ..).1 h).1 <;> simp [Setoid.refl']
      --> ⊢ (join (a, b) G.reachableSetoid) x y → (G ⊔ edge a b).reachableSetoid x y
      · rintro (h | h | h)
        --> h : G.reachableSetoid x y
        exacts [m h, (m h.1).trans (s.trans (m h.2)), (m h.1).trans (s.symm.trans (m h.2))]
    --> ⊢ ∀ e ∈ E, ¬(G ⊔ edge a b).Adj e.1 e.2
    all_goals simp [h, edge_adj]; grind

def rat (c E : Multiset (V × V)) (r : Setoid V) : ℝ := ZF (E + c) r / ZF E r

def Supp (r : Setoid V) (B : Set V) : Prop := ∀ x y, r x y → x = y ∨ x ∈ B ∧ y ∈ B

theorem rat_cons (h : Supp r B) (he : e.1 ∈ B ∧ e.2 ∈ B) (c E) (s : ℝ) :
    ∃ r', Supp r' B ∧ 2 * s * rat c (e ::ₘ E) r ≤ s * rat c E r + s * rat c E r' := by
  by_contra! H
  --> H : ∀ (r' : Setoid V), Supp r' B → s * rat c E r + s * rat c E r' < 2 * s * rat c (e ::ₘ E) r
  --> ⊢ False
  have a := H r h; have b := H (join e r) (by simp only [Supp, join_iff] at h ⊢; /-> h : ∀ (x y : V), r x y → x = y ∨ x ∈ B ∧ y ∈ B;  a : s * rat c E r + s * rat c E r < 2 * s * rat c (e ::ₘ E) r  ⊢ ∀ (x y : V), r x y ∨ r x e.1 ∧ r e.2 y ∨ r x e.2 ∧ r e.1 y → x = y ∨ x ∈ B ∧ y ∈ B -/ grind)
  --> a : s * rat c E r + s * rat c E r < 2 * s * rat c (e ::ₘ E) r
  --> b : s * rat c E r + s * rat c E (join e r) < 2 * s * rat c (e ::ₘ E) r
  simp only [rat, Multiset.cons_add, ZF_cons] at a b
  --> a : s * (ZF (E + c) r / ZF E r) + s * (ZF (E + c) r / ZF E r) < 2 * s * ((ZF (E + c) r + if r e.1 e.2 then 0 else ZF (E + c) (join e r)) / (ZF E r + if r e.1 e.2 then 0 else ZF E (join e r)))
  --> b : s * (ZF (E + c) r / ZF E r) + s * (ZF (E + c) (join e r) / ZF E (join e r)) < 2 * s * ((ZF (E + c) r + if r e.1 e.2 then 0 else ZF (E + c) (join e r)) / (ZF E r + if r e.1 e.2 then 0 else ZF E (join e r)))
  split_ifs at a b
  --> h✝ : r e.1 e.2
  --> a : s * (ZF (E + c) r / ZF E r) + s * (ZF (E + c) r / ZF E r) < 2 * s * ((ZF (E + c) r + 0) / (ZF E r + 0))
  --> b : … < 2 * s * ((ZF (E + c) r + 0) / (ZF E r + 0))
  · simp at a; /-> a : s * (ZF (E + c) r / ZF E r) + s * (ZF (E + c) r / ZF E r) < 2 * s * (ZF (E + c) r / ZF E r) -/ linarith
  --> h✝ : ¬r e.1 e.2
  --> a : … < 2 * s * ((ZF (E + c) r + ZF (E + c) (join e r)) / (ZF E r + ZF E (join e r)))
  --> b : … < 2 * s * ((ZF (E + c) r + ZF (E + c) (join e r)) / (ZF E r + ZF E (join e r)))
  have p := ZF_pos E r; have q := ZF_pos E (join e r)
  --> p : 0 < ZF E r;  q : 0 < ZF E (join e r)
  refine (add_lt_add_of_le_of_lt (mul_le_mul_of_nonneg_left a.le (sub_nonneg.2
    (ZF_anti (r := r) (r' := join e r) E fun _ _ => .inl))) (mul_lt_mul_of_pos_left b (add_pos q q))).ne (by field)

variable [Encodable V] (idx : V × V ↪ ℕ)

def Opn (d : Draw) (e : V × V) : Prop := randint d (idx e) 2 = 0

def Conn (o : V × V → Prop) (E : Multiset (V × V)) (B T : Set V) : Prop :=
  ∀ S, B ⊆ S → (∀ e ∈ E, o e → (e.1 ∈ S ↔ e.2 ∈ S)) → ∃ v ∈ T, v ∈ S

def pc (E : Multiset (V × V)) (B T : Set V) : ℝ := law.real {d | Conn (Opn idx d) E B T}

theorem conn_pre (E B T) : {d | Conn (Opn idx d) E B T} = (fun d (e : E.toFinset) => randint d (idx e) 2) ⁻¹'
    {o | Conn (fun e => ∀ h, o ⟨e, h⟩ = 0) E B T} := by simp +contextual [Conn, Opn]

theorem conn_meas (E B T) : MeasurableSet {d | Conn (Opn idx d) E B T} := by
  rw [conn_pre]; /-> ⊢ MeasurableSet ((fun d e => randint d (idx ↑e) 2) ⁻¹' {o | Conn (fun e => ∀ (h : e ∈ E.toFinset), o ⟨e, h⟩ = 0) E B T}) -/ exact .preimage .of_discrete (by fun_prop)

theorem pc_cons (h : e ∉ E) (he : e.1 ∈ B ∨ e.2 ∈ B) (T) :
    pc idx (e ::ₘ E) B T = (pc idx E B T + pc idx E (insert e.1 (insert e.2 B)) T) / 2 := by
  have i := ((indep_uniform.precomp idx.injective).comp (fun _ u => ⌊(2 : ℕ) * u⌋₊ % 2) fun _ =>
    (measurable_from_nat (f := … (left out)
    fun _ => measurable_randint _ _
  have i (B) : law.real ({d | Conn (Opn idx d) E B T} ∩ {d | Opn idx d e}) = pc idx E B T * (1 / (2 : ℕ)) := by
    rw [← law_randint (idx e) two_pos, pc, conn_pre]
    --> ⊢ law.real ((fun d e => randint d (idx ↑e) 2) ⁻¹' {o | Conn (fun e => ∀ (h : e ∈ E.toFinset), o ⟨e, h⟩ = 0) E B T} ∩ {d | Opn idx d e}) = law.real ((fun d e => randint d (idx ↑e) 2) ⁻¹' {o | Conn (fun e => ∀ (h : e ∈ E.toFinset), o ⟨e, h⟩ = 0) E B T}) * law.real {d | randint d (idx e) 2 = 0}
    exact (congrArg _ (i.measure_inter_preimage_eq_mul _ {o | o ⟨e, by simp⟩ = 0} .of_discrete .of_discrete)).trans
      ENNReal.toReal_mul
  have s (E B) : _ = pc idx E B T := measureReal_inter_add_diff (t := {d | Opn idx d e})
    (measurable_randint _ _ (measurableSet_singleton 0))
  --> s : ∀ (E : Multiset (V × V)) (B : Set V), law.real ({d | Conn (Opn idx d) E B T} ∩ {d | Opn idx d e}) + law.real ({d | Conn (Opn idx d) E B T} \ {d | Opn idx d e}) = pc idx E B T
  rw [← s, show {d | Conn (Opn idx d) (e ::ₘ E) B T} ∩ _ = {d | Conn (Opn idx d) E (insert e.1 (insert e.2 B)) T} ∩ {d | Opn idx d e} from
    Set.ext fun d => and_congr_left fun (h : Opn ..) => forall_congr' fun S => ?_,
    show _ \ _ = {d | Conn (Opn idx d) E B T} \ {d | Opn idx d e} from
    Set.ext fun d => and_congr_left fun (h : ¬Opn ..) => by simp [Conn, h, -Prod.forall]]
  --> ⊢ law.real ({d | Conn (Opn idx d) E (insert e.1 (insert e.2 B)) T} ∩ {d | Opn idx d e}) + law.real ({d | Conn (Opn idx d) E B T} \ {d | Opn idx d e}) = …
  · linarith [s E B, i B, i (insert e.1 (insert e.2 B))]
  --> d : Draw;  h : Opn idx d e;  S : Set V
  --> ⊢ (B ⊆ S → (∀ e_1 ∈ e ::ₘ E, Opn idx d e_1 → (e_1.1 ∈ S ↔ e_1.2 ∈ S)) → ∃ v ∈ T, v ∈ S) ↔ insert e.1 (insert e.2 B) ⊆ S → (∀ e ∈ E, Opn idx d e → (e.1 ∈ S ↔ e.2 ∈ S)) → ∃ v ∈ T, v ∈ S
  simp only [Multiset.forall_mem_cons, Set.insert_subset_iff, ← and_imp]
  --> ⊢ ((B ⊆ S ∧ ∀ (e_1 : V × V), e_1 ∈ e ::ₘ E ∧ Opn idx d e_1 → (e_1.1 ∈ S ↔ e_1.2 ∈ S)) → ∃ v ∈ T, v ∈ S) ↔ ((e.1 ∈ S ∧ e.2 ∈ S ∧ B ⊆ S) ∧ ∀ (e : V × V), e ∈ E ∧ Opn idx d e → (e.1 ∈ S ↔ e.2 ∈ S)) → ∃ v ∈ T, v ∈ S
  clear * - h he; grind

theorem explore (P : Multiset (V × V) → Set V → ℝ → Prop) (O T : Set V) (M : ℝ) (hE : E.Nodup) (hB : B ⊆ O)
    (hO : ∀ e ∈ E, e.1 ∈ O \ T ∨ e.2 ∈ O \ T → e.1 ∈ O ∧ e.2 ∈ O)
    (h1 : ∀ e E B x y, e ∉ E → e.1 ∈ B ∨ e.2 ∈ B → P E B x → P E (insert e.1 (insert e.2 B)) y → P (e ::ₘ E) B ((x + y) / 2))
    (h2 : ∀ E, ∀ B ⊆ O \ T, Ins E Bᶜ → P E B 0) (h3 : ∀ E' ≤ E, ∀ B ⊆ O, P E' B M) : P E B (M * pc idx E B T) := by
  induction E using Multiset.strongInductionOn generalizing B with | ih E ih
  --> ih : ∀ t < E, ∀ {B : Set V}, t.Nodup → B ⊆ O → (∀ e ∈ t, e.1 ∈ O \ T ∨ e.2 ∈ O \ T → e.1 ∈ O ∧ e.2 ∈ O) → (∀ E' ≤ t, ∀ B ⊆ O, P E' B M) → P t B (M * pc idx t B T)
  by_cases a : ∃ v ∈ T, v ∈ B
  --> a : ∃ v ∈ T, v ∈ B
  · have this (d) : Conn (Opn idx d) E B T := fun S h _ => a.imp fun _ => .imp_right (h ·)
    simpa [pc, this] using h3 E le_rfl B hB
  --> a : ¬∃ v ∈ T, v ∈ B
  have hB' : B ⊆ O \ T := fun v h => ⟨hB h, fun h' => a ⟨v, h', h⟩⟩
  by_cases b : Ins E Bᶜ
  --> b : Ins E Bᶜ
  · have this (d) : ¬Conn (Opn idx d) E B T := fun h => a (h B le_rfl fun e h _ => iff_of_false (b e h).1 (b e h).2)
    simpa [pc, this] using h2 E B hB' b
  --> b : ¬Ins E Bᶜ
  obtain ⟨e, m, he⟩ : ∃ e ∈ E, e.1 ∈ B ∨ e.2 ∈ B := by contrapose! b; /-> b : ∀ e ∈ E, e.1 ∉ B ∧ e.2 ∉ B  ⊢ Ins E Bᶜ -/ exact b
  obtain ⟨E, rfl⟩ := Multiset.exists_cons_of_mem m
  --> ih : ∀ t < e ::ₘ E, …;  hE : (e ::ₘ E).Nodup
  --> hO : ∀ e_1 ∈ e ::ₘ E, e_1.1 ∈ O \ T ∨ e_1.2 ∈ O \ T → e_1.1 ∈ O ∧ e_1.2 ∈ O
  --> h3 : ∀ E' ≤ e ::ₘ E, ∀ B ⊆ O, P E' B M;  b : ¬Ins (e ::ₘ E) Bᶜ;  m : e ∈ e ::ₘ E
  --> ⊢ P (e ::ₘ E) B (M * pc idx (e ::ₘ E) B T)
  rw [Multiset.nodup_cons] at hE
  --> hE : e ∉ E ∧ E.Nodup
  have ih {B} hB := @ih E (E.lt_cons_self e) B hE.2 hB (fun _ h => hO _ (by simp [h])) fun _ h => h3 _ (h.trans (E.le_cons_self e))
  --> ih : ∀ {B : Set V}, B ⊆ O → P E B (M * pc idx E B T)
  rw [pc_cons idx hE.1 he, mul_div, mul_add]
  --> ⊢ P (e ::ₘ E) B ((M * pc idx E B T + M * pc idx E (insert e.1 (insert e.2 B)) T) / 2)
  exact h1 _ _ _ _ _ hE.1 he (ih hB) (ih (by simp [Set.insert_subset_iff, hB, hO e m (he.imp (hB' ·) (hB' ·))]))

theorem influence {E'} (hE : E.Nodup) (hc : Ins c T) (h : Ins E' B) :
    |rat c (E' + E) ⊥ - rat c E ⊥| ≤ 2 ^ c.card * pc idx E B T := by
  have key := explore idx (fun E B x => ∀ r r', Supp r B → Supp r' B → rat c E r - rat c E r' ≤ x) .univ T (2 ^ c.card) hE
    B.subset_univ (by simp) (fun e E B x y _ _ hx hy r r' h h' => ?_) (fun E B hB hE r r' h h' => ?_) fun E _ _ _ r r' _ _ => ?_
  --> key : ∀ (r r' : Setoid V), Supp r B → Supp r' B → rat c E r - rat c E r' ≤ 2 ^ c.card * pc idx E B T
  · have this (s : ℝ) : ∀ r, Supp r B → ∃ r', Supp r' B ∧ s * rat c (E' + E) r ≤ s * rat c E r' := by
      induction E' using Multiset.induction with
      --> h : Ins 0 B  ⊢ ∀ (r : Setoid V), Supp r B → ∃ r', Supp r' B ∧ s * rat c (0 + E) r ≤ s * rat c E r'
      | empty => exact fun r h => ⟨r, h, by simp⟩
      | cons e E' ih =>
        --> e : V × V
        --> ih : Ins E' B → ∀ (r : Setoid V), Supp r B → ∃ r', Supp r' B ∧ s * rat c (E' + E) r ≤ s * rat c E r'
        --> h : Ins (e ::ₘ E') B
        --> ⊢ ∀ (r : Setoid V), Supp r B → ∃ r', Supp r' B ∧ s * rat c (e ::ₘ E' + E) r ≤ s * rat c E r'
        intro r hr
        --> r : Setoid V;  hr : Supp r B
        obtain ⟨he, h⟩ := Multiset.forall_mem_cons.1 h
        --> he : e.1 ∈ B ∧ e.2 ∈ B;  h : ∀ x ∈ E', x.1 ∈ B ∧ x.2 ∈ B
        obtain ⟨r', hr', a⟩ := rat_cons hr he c (E' + E) s
        --> r' : Setoid V;  hr' : Supp r' B
        --> a : 2 * s * rat c (e ::ₘ (E' + E)) r ≤ s * rat c (E' + E) r + s * rat c (E' + E) r'
        obtain ⟨_, p, _⟩ := ih h r hr; obtain ⟨_, q, _⟩ := ih h r' hr'
        --> p : Supp w✝¹ B;  right✝¹ : s * rat c (E' + E) r ≤ s * rat c E w✝¹;  q : Supp w✝ B
        --> right✝ : s * rat c (E' + E) r' ≤ s * rat c E w✝
        rw [Multiset.cons_add]; by_contra! H; /-> H : ∀ (r' : Setoid V), Supp r' B → s * rat c E r' < s * rat c (e ::ₘ (E' + E)) r  ⊢ False -/ linarith [H _ p, H _ q]
    have o : Supp ⊥ B := fun _ _ => .inl
    obtain ⟨_, p, _⟩ := this 1 _ o; obtain ⟨_, q, _⟩ := this (-1) _ o
    --> w✝¹ : Setoid V;  p : Supp w✝¹ B;  right✝¹ : 1 * rat c (E' + E) ⊥ ≤ 1 * rat c E w✝¹;  w✝ : Setoid V
    --> q : Supp w✝ B;  right✝ : -1 * rat c (E' + E) ⊥ ≤ -1 * rat c E w✝
    rw [abs_le]; /-> ⊢ -(2 ^ c.card * pc idx E B T) ≤ rat c (E' + E) ⊥ - rat c E ⊥ ∧ rat c (E' + E) ⊥ - rat c E ⊥ ≤ 2 ^ c.card * pc idx E B T -/ constructor <;> linarith [key _ _ p o, key _ _ o q]
  --> hE : E✝.Nodup;  h✝ : Ins E' B✝;  e : V × V;  x y : ℝ;  x✝¹ : e ∉ E;  x✝ : e.1 ∈ B ∨ e.2 ∈ B
  --> hx : ∀ (r r' : Setoid V), Supp r B → Supp r' B → rat c E r - rat c E r' ≤ x
  --> hy : ∀ (r r' : Setoid V), Supp r (insert e.1 (insert e.2 B)) → Supp r' (insert e.1 (insert e.2 B)) → rat c E r - rat c E r' ≤ y
  --> r r' : Setoid V;  h : Supp r B;  h' : Supp r' B
  --> ⊢ rat c (e ::ₘ E) r - rat c (e ::ₘ E) r' ≤ (x + y) / 2
  · have this {r} (h : Supp r B) := rat_cons (e := e) (r := r) (B := insert e.1 (insert e.2 B))
      (fun x y a => (h x y a).imp_right (by simp +contextual)) (by simp) c E
    --> this : ∀ {r : Setoid V}, Supp r B → ∀ (s : ℝ), ∃ r', Supp r' (insert e.1 (insert e.2 B)) ∧ 2 * s * rat c (e ::ₘ E) r ≤ s * rat c E r + s * rat c E r'
    obtain ⟨_, p, _⟩ := this h 1; obtain ⟨_, q, _⟩ := this h' (-1)
    --> p : Supp w✝¹ (insert e.1 (insert e.2 B))
    --> right✝¹ : 2 * 1 * rat c (e ::ₘ E) r ≤ 1 * rat c E r + 1 * rat c E w✝¹
    --> q : Supp w✝ (insert e.1 (insert e.2 B))
    --> right✝ : 2 * -1 * rat c (e ::ₘ E) r' ≤ -1 * rat c E r' + -1 * rat c E w✝
    linarith [hx _ _ h h', hy _ _ p q]
  --> hE✝ : E✝.Nodup;  h✝ : Ins E' B✝;  hB : B ⊆ Set.univ \ T;  hE : Ins E Bᶜ;  r r' : Setoid V
  --> h : Supp r B;  h' : Supp r' B  ⊢ rat c E r - rat c E r' ≤ 0
  · have this {E} (hE : Ins E Bᶜ) : ZF E r = ZF E r' := by
      simpa using ZF_congr (r := r) (r' := r') id _ hE fun x _ y _ => by
        --> x : V;  x✝¹ : x ∈ Bᶜ;  y : V;  x✝ : y ∈ Bᶜ  ⊢ r x y ↔ r' (id x) (id y)
        have := h x y; have := h' x y; have := r.refl' x; have := r'.refl' x; /-> this✝² : r x y → x = y ∨ x ∈ B ∧ y ∈ B;  this✝¹ : r' x y → x = y ∨ x ∈ B ∧ y ∈ B;  this✝ : r x x;  this : r' x x -/ grind
    rw [rat, rat, this hE, this (E := E + c) (by unfold Ins at *; grind [Multiset.mem_add]), sub_self]
  --> hE : E✝.Nodup;  x✝⁴ : E ≤ E✝;  x✝² : x✝³ ⊆ Set.univ;  r r' : Setoid V;  x✝¹ : Supp r x✝³
  --> x✝ : Supp r' x✝³  ⊢ rat c E r - rat c E r' ≤ 2 ^ c.card
  · exact (sub_le_self _ (div_pos (ZF_pos _ _) (ZF_pos _ _)).le).trans ((div_le_iff₀ (ZF_pos _ _)).2 (ZF_add _ _ _).2)

theorem pc_mul {O A : Set V} {M} (hE : E.Nodup) (hB : B ⊆ O) (hA : Disjoint A O)
    (hO : ∀ e ∈ E, e.1 ∈ O \ T ∨ e.2 ∈ O \ T → e.1 ∈ O ∧ e.2 ∈ O) (h : pc idx E O A ≤ M) : pc idx E B A ≤ M * pc idx E B T := by
  refine explore idx (pc idx · · A ≤ ·) O T M hE hB hO (fun _ _ _ _ _ a b _ _ => by rw [pc_cons idx a b]; /-> x✝⁶ : V × V;  a : x✝⁶ ∉ x✝⁵;  b : x✝⁶.1 ∈ x✝⁴ ∨ x✝⁶.2 ∈ x✝⁴;  x✝¹ : pc idx x✝⁵ x✝⁴ A ≤ x✝³;  x✝ : pc idx x✝⁵ (insert x✝⁶.1 (insert x✝⁶.2 x✝⁴)) A ≤ x✝²  ⊢ (pc idx x✝⁵ x✝⁴ A + pc idx x✝⁵ (insert x✝⁶.1 (insert x✝⁶.2 x✝⁴)) A) / 2 ≤ (x✝³ + x✝²) / 2 -/ linarith)
    (fun E B hB b => ?_) fun E' hE B hB => le_trans' h (measureReal_mono (s₂ := {d | Conn ..}) fun d h S a b =>
      h S (hB.trans a) fun e m => b e (Multiset.mem_of_le hE m))
  --> hE : E✝.Nodup;  hB✝ : B✝ ⊆ O;  hO : ∀ e ∈ E✝, e.1 ∈ O \ T ∨ e.2 ∈ O \ T → e.1 ∈ O ∧ e.2 ∈ O
  --> h : pc idx E✝ O A ≤ M;  hB : B ⊆ O \ T;  b : Ins E Bᶜ  ⊢ pc idx E B A ≤ 0
  have this (d) : ¬Conn (Opn idx d) E B A := fun h =>
    let ⟨v, a, b⟩ := h B le_rfl fun e h _ => iff_of_false (b e h).1 (b e h).2
    hA.notMem_of_mem_left a (hB b).1
  simp [pc, this]

theorem chernoff {A : Set Draw} (m : MeasurableSet A) {P : Draw → Prop} (hP : 1 / 10 ^ 9 < law.real {d | P d})
    (h : ∀ d, P d → ∑ i ∈ .range 960, A.indicator 1 (part d i) ≤ (11 : ℝ)) : law.real A ≤ 0.052 := by
  have m1 : Measurable (A.indicator (1 : Draw → ℝ)) := measurable_const.indicator m
  have i := indep_part.comp _ fun _ => m1
  --> i : iIndepFun (fun i => A.indicator 1 ∘ fun d => part d i) law
  have m2 (i) := m1.comp (measurable_part i)
  --> m2 : ∀ (i : ℕ), Measurable (A.indicator 1 ∘ fun x => part x i)
  have := measureReal_le_one (μ := law) (s := A)
  --> this : law.real A ≤ 1
  have e (i) : mgf (A.indicator 1 ∘ (part · i)) law (.log (1 / 4)) = 1 - law.real A * (3 / 4) := by
    rw [← mgf_map (by fun_prop) (by fun_prop), (law_part i).map_eq, mgf,
      integral_congr_ae (g := fun d => 1 - A.indicator (fun _ => 3 / 4) d) (.of_forall fun d => by
        --> d : Draw
        --> ⊢ Real.exp (Real.log (1 / 4) * A.indicator 1 d) = (fun d => 1 - A.indicator (fun x => 3 / 4) d) d
        by_cases h : d ∈ A <;> norm_num [h, Real.exp_log]), integral_sub (by simp) ((integrable_const _).indicator m)]
    --> ⊢ ∫ (a : Draw), 1 ∂law - ∫ (a : Draw), A.indicator (fun x => 3 / 4) a ∂law = 1 - law.real A * (3 / 4)
    simp [m]
  have a := measure_le_le_exp_mul_mgf 11 (Real.log_nonpos (x := 1 / 4) (by norm_num) (by norm_num))
    (i.integrable_exp_mul_sum (s := .range 960) m2 fun i _ => mgf_pos_iff.1 (by linarith [e i]))
  --> a : law.real {ω | (∑ i ∈ Finset.range 960, A.indicator 1 ∘ fun d => part d i) ω ≤ 11} ≤ Real.exp (-Real.log (1 / 4) * 11) * mgf (∑ i ∈ Finset.range 960, A.indicator 1 ∘ fun d => part d i) law (Real.log (1 / 4))
  rw [i.mgf_sum m2, Finset.prod_eq_pow_card fun i _ => e i, Finset.card_range, ← Real.log_inv,
    ← Real.rpow_def_of_pos (by norm_num), pow_mul _ 40 24] at a
  --> a : … ≤ (1 / 4)⁻¹ ^ 11 * ((1 - law.real A * (3 / 4)) ^ 40) ^ 24
  by_contra! c
  --> c : 52e-3 < law.real A  ⊢ False
  refine hP.not_ge ((measureReal_mono fun d hd => ?_).trans (a.trans ?_))
  --> d : Draw;  hd : d ∈ {d | P d}
  --> ⊢ d ∈ {ω | (∑ i ∈ Finset.range 960, A.indicator 1 ∘ fun d => part d i) ω ≤ 11}
  · rw [Set.mem_setOf, Finset.sum_apply]; /-> ⊢ ∑ c ∈ Finset.range 960, (A.indicator 1 ∘ fun d => part d c) d ≤ 11 -/ exact h d hd
  --> ⊢ (1 / 4)⁻¹ ^ 11 * ((1 - law.real A * (3 / 4)) ^ 40) ^ 24 ≤ 1 / 10 ^ 9
  grw [← c] <;> [norm_num; linarith]

end Kag

end
end

section -- K.Fermi



/-! Forests as a fermionic Gaussian integral. -/
noncomputable section
namespace Kag
open Finset
open scoped Classical
set_option maxHeartbeats 400000

def bar (A : Ltr) : Ltr := ⟨180 / 4 ^ A.1 % 4, by omega⟩
def sR (A : Ltr) : ℝ := if A.1 % 2 = 0 then 1 else -1
def ed (A : Ltr) : ℝ := if A.1 = 0 then 2 else if A.1 = 3 then 1 else -1
def vt (A : Ltr) : ℝ := if A.1 = 0 then 2 else 1
def mu (A B C : Ltr) : ℝ :=
  ((if A.1 < 2 then 10765112024127330646 else 6149829759738406245) / 4 ^ (A.1 % 2 * 16 + B.1 * 4 + C.1) % 4 : ℕ) - 1
def hzt (A B C D : Ltr) : ℝ := ∑ x, ed x * mu A x C * mu B x D
def gate (o n k s : Ltr) : ℝ := ∑ y, (∑ x, ∑ C, ed x * mu s x C * vt C * hzt x C y (bar n)) *
  ∑ A, ∑ B, hzt k (bar y) A B * vt A * vt B * mu A (bar B) o

@[simp] theorem bar_bar : ∀ A, bar (bar A) = A := by decide
@[simp] theorem bar_eq : ∀ A, bar A = 0 ↔ A = 0 := by decide
theorem sum_bar (f : Ltr → ℝ) : ∑ A, f A = ∑ A, f (bar A) := ((Function.Involutive.bijective bar_bar).sum_comp f).symm

variable {V : Type}

def Eds (P : V → Prop) (E : List (V × V)) : Prop := ∀ e ∈ E, P e.1 ∧ P e.2
def Lts (P : V → Prop) (L : List (V × Ltr)) : Prop := ∀ x ∈ L, P x.1
@[simp] theorem eds_cons {P : V → Prop} {e E} : Eds P (e :: E) ↔ (P e.1 ∧ P e.2) ∧ Eds P E := List.forall_mem_cons
@[simp] theorem lts_cons {P : V → Prop} {e E} : Lts P (e :: E) ↔ P e.1 ∧ Lts P E := List.forall_mem_cons
def Ctx (P : V → Prop) (E : List (V × V)) (L R : List (V × Ltr)) : Prop := Eds P E ∧ Lts P L ∧ Lts P R

structure Fer (Φ : List (V × V) → List (V × Ltr) → List (V × Ltr) → ℝ) : Prop where
  move : ∀ E L R v A, Φ E L ((v, A) :: R) = Φ E ((v, bar A) :: L) R
  mul : ∀ E L R v A B, Φ E ((v, B) :: (v, A) :: L) R = ∑ C, mu A B C * Φ E ((v, C) :: L) R
  swap : ∀ E L R u v, Φ ((u, v) :: E) L R = Φ ((v, u) :: E) L R
  edge : ∀ E L R u v, Φ ((u, v) :: E) L R = ∑ A, ed A * Φ E ((u, A) :: L) ((v, A) :: R)
  unit : ∀ E L R v, Φ E ((v, 0) :: L) R = Φ E L R
  fresh : ∀ {E L R v A}, Ctx (v ≠ ·) E L R → A ≠ 0 → Φ E ((v, A) :: L) R = 0
  val : ∀ E, Φ E [] [] = ZF (V := V) E ⊥
  bd : ∀ E L R, |Φ E L R| ≤ 2 ^ (L.length + R.length) * ZF (V := V) E ⊥

namespace Gras
open CliffordAlgebra

abbrev Λ (V : Type) := ExteriorAlgebra ℝ (V × Bool →₀ ℝ)
@[irreducible] def θ (i : V × Bool) : Λ V := ι _ (.single i 1)
@[irreducible] def dd (i : V × Bool) : Λ V →ₗ[ℝ] Λ V := contractLeft (Finsupp.lapply i)
@[irreducible] def sub (p : V → V) : Λ V →ₐ[ℝ] Λ V := ExteriorAlgebra.map (Finsupp.lmapDomain ℝ ℝ fun i => (p i.1, i.2))

variable (i j : V × Bool) (x y : Λ V) (u v : V) (p : V → V)

@[simp] theorem θθ : θ i * (θ i * x) = 0 := by simp [θ, ← mul_assoc]
theorem ac : θ i * (θ j * x) = -(θ j * (θ i * x)) := by
  simp [θ, eq_neg_iff_add_eq_zero, ← mul_assoc, ← add_mul, ExteriorAlgebra.ι_add_mul_swap]
@[simp] theorem dd_θ : dd i (θ j * x) = (if j = i then x else 0) - θ j * dd i x := by
  simp [dd, θ, contractLeft_ι_mul, Finsupp.single_apply]
@[simp] theorem dd_one : dd i 1 = 0 := by simp [dd]
@[simp] theorem sub_θ : sub p (θ i) = θ (p i.1, i.2) := by simp [sub, θ]

theorem ind {P : Λ V → Prop} (one : P 1) (add : ∀ x y, P x → P y → P (x + y)) (smul : ∀ (c : ℝ) x, P x → P (c • x))
    (mul : ∀ i x, P x → P (θ i * x)) (x) : P x := by
  induction x using left_induction with
  --> c : ℝ  ⊢ P ((algebraMap ℝ (CliffordAlgebra 0)) c)
  | algebraMap c => rw [Algebra.algebraMap_eq_smul_one]; /-> ⊢ P (c • 1) -/ exact smul _ _ one
  --> x✝ y✝ : CliffordAlgebra 0;  a : P x✝;  b : P y✝  ⊢ P (x✝ + y✝)
  | add _ _ a b => exact add _ _ a b
  | ι_mul x m h =>
    --> x : CliffordAlgebra 0;  m : V × Bool →₀ ℝ;  h : P x  ⊢ P ((ι 0) m * x)
    induction m using Finsupp.induction_linear with
    --> ⊢ P ((ι 0) 0 * x)
    | zero => simpa using smul 0 _ h
    --> a : P ((ι 0) f✝ * x);  b : P ((ι 0) g✝ * x)  ⊢ P ((ι 0) (f✝ + g✝) * x)
    | add _ _ a b => simpa [add_mul] using add _ _ a b
    --> i : V × Bool;  c : ℝ  ⊢ P (((ι 0) fun₀ | i => c) * x)
    | single i c => simpa only [θ, ← smul_mul_assoc, ← map_smul, Finsupp.smul_single_one] using smul c _ (mul i _ h)

theorem exI : ∃ I : Λ V →ₗ[ℝ] ℝ, I 1 = 1 ∧ ∀ i x, I (θ i * x) = (if i.2 then 1 else -1) * I (dd (i.1, !i.2) x) := by
  let B : LinearMap.BilinForm ℝ (V × Bool →₀ ℝ) :=
    Finsupp.linearCombination ℝ fun i : V × Bool => (if i.2 then -1 else 1 : ℝ) • Finsupp.lapply (i.1, !i.2)
  have h : B.flip = -B := by ext ⟨u, _ | _⟩ ⟨v, _ | _⟩ <;> simp [B, Finsupp.single_apply, @eq_comm _ u v, neg_ite]
  refine ⟨ExteriorAlgebra.algebraMapInv.toLinearMap ∘ₗ changeForm (B := B) (Q' := 0) ?_, (congrArg _ (changeForm_one _)).trans (map_one ExteriorAlgebra.algebraMapInv), fun i x => ?_⟩
  --> ⊢ LinearMap.BilinMap.toQuadraticMap B = 0 - 0
  · ext m; have := LinearMap.congr_fun₂ h m m; simp at this ⊢; /-> m : V × Bool →₀ ℝ;  this : (B m) m = -(B m) m  ⊢ (B m) m = 0 -/ linarith
  --> i : V × Bool;  x : Λ V
  --> ⊢ (ExteriorAlgebra.algebraMapInv.toLinearMap ∘ₗ changeForm ⋯) (θ i * x) = (if i.2 = true then 1 else -1) * (ExteriorAlgebra.algebraMapInv.toLinearMap ∘ₗ changeForm ⋯) ((dd (i.1, !i.2)) x)
  obtain ⟨u, _ | _⟩ := i <;> simp [θ, dd, changeForm_ι_mul, changeForm_contractLeft, B, ExteriorAlgebra.algebraMapInv]

def I : Λ V →ₗ[ℝ] ℝ := exI.choose
@[simp] theorem I_one : I (1 : Λ V) = 1 := exI.choose_spec.1
theorem I_θ : I (θ i * x) = (if i.2 then 1 else -1) * I (dd (i.1, !i.2) x) := exI.choose_spec.2 i x

def mon (l : List (V × Bool)) : Λ V := l.foldr (θ · * ·) x
theorem mon_cons (l) : mon x (i :: l) = θ i * mon x l := rfl

theorem dd_mon (l) : dd i (mon 1 l) = 0 ∨
    ∃ (c : ℝ) (m : List _), |c| = 1 ∧ m.length ≤ l.length ∧ mon 1 l = c • (θ i * mon 1 m) ∧ dd i (mon 1 m) = 0 := by
  induction l with
  --> ⊢ (dd i) (mon 1 []) = 0 ∨ ∃ c m, |c| = 1 ∧ m.length ≤ [].length ∧ mon 1 [] = c • (θ i * mon 1 m) ∧ (dd i) (mon 1 m) = 0
  | nil => simp [mon]
  | cons j l ih =>
    --> j : V × Bool
    --> ih : (dd i) (mon 1 l) = 0 ∨ ∃ c m, |c| = 1 ∧ m.length ≤ l.length ∧ mon 1 l = c • (θ i * mon 1 m) ∧ (dd i) (mon 1 m) = 0
    --> ⊢ (dd i) (mon 1 (j :: l)) = 0 ∨ ∃ c m, |c| = 1 ∧ m.length ≤ (j :: l).length ∧ mon 1 (j :: l) = c • (θ i * mon 1 m) ∧ (dd i) (mon 1 m) = 0
    obtain h | ⟨c, m, h⟩ := ih <;> by_cases e : j = i
    --> h : (dd i) (mon 1 l) = 0;  e : j = i
    · exact .inr ⟨1, l, by simp [mon_cons, h, e]⟩
    --> h : (dd i) (mon 1 l) = 0;  e : ¬j = i
    any_goals (left; simp [mon_cons, h, e]; done)
    --> c : ℝ;  m : List (V × Bool)
    --> h : |c| = 1 ∧ m.length ≤ l.length ∧ mon 1 l = c • (θ i * mon 1 m) ∧ (dd i) (mon 1 m) = 0;  e : ¬j = i
    exact .inr ⟨-c, j :: m, by simp [mon_cons, h, e, ac i j]⟩

theorem I_mon : ∀ l : List (V × Bool), |I (mon 1 l)| ≤ 1
  | [] => by simp [mon]
  | i :: l => by
    --> ⊢ |I (mon 1 (i :: l))| ≤ 1
    rw [mon_cons, I_θ]
    --> ⊢ |(if i.2 = true then 1 else -1) * I ((dd (i.1, !i.2)) (mon 1 l))| ≤ 1
    obtain h | ⟨c, m, a, b, h⟩ := dd_mon (i.1, !i.2) l <;> split <;> simp [h] <;> simpa [a] using I_mon m
termination_by l => l.length

def bs : Ltr → Λ V := ![1, 1 - θ (v, true) * θ (v, false), θ (v, true), θ (v, false)]
def ff : Λ V := ∑ A, ed A • (bs u A * bs v (bar A)) - 1

theorem ff_eq : ff u v = 1 - bs u 1 * bs v 1 - bs u 2 * bs v 3 + bs u 3 * bs v 2 := by
  simp [ff, Fin.sum_univ_four, ed, bar, show ∀ v : V, bs v 0 = 1 from fun _ => rfl]; /-> ⊢ 2 • 1 + -(bs u 1 * bs v 1) + -(bs u 2 * bs v 3) + bs u 3 * bs v 2 - 1 = … -/ module

@[simp] theorem sub_bs (A) : sub p (bs v A) = bs (p v) A := by fin_cases A <;> simp [bs]
@[simp] theorem sub_ff : sub p (ff u v) = ff (p u) (p v) := by simp [ff]

theorem cen : Commute (θ i * θ j) x := by
  induction x using ind with
  | mul k x h =>
    --> k : V × Bool;  h : Commute (θ i * θ j) x  ⊢ Commute (θ i * θ j) (θ k * x)
    have : θ i * θ j * θ k * 1 = θ k * (θ i * θ j) * 1 := by simp only [mul_assoc, ac _ k, mul_neg, neg_neg]
    exact .mul_right (by simpa using! this) h  | _ => simp [Commute.smul_right, *]

theorem ff_cen : Commute (ff u v) x := by
  have h (v) : Commute (bs v 1) x := .sub_left (.one_left _) (cen ..)
  rw [ff_eq]; /-> ⊢ Commute (1 - bs u 1 * bs v 1 - bs u 2 * bs v 3 + bs u 3 * bs v 2) x -/ exact .add_left (.sub_left (.sub_left (.one_left _) (.mul_left (h u) (h v))) (cen ..)) (cen ..)

theorem alg : ff u u * x = 0 ∧ ff u v * x = ff v u * x ∧ (∀ s, ff u v * (θ (v, s) * x) = ff u v * (θ (u, s) * x)) ∧
    ∀ A B, bs u A * (bs u B * x) = ∑ C, mu A B C • (bs u C * x) := by
  simp [ff_eq, bs, Fin.forall_fin_succ, Fin.sum_univ_four, mu, mul_sub, sub_mul, add_mul, mul_assoc,
    fun s t => ac (v, s) (u, t), ac (u, false) (u, true), ac (v, false) (v, true)]
  and_intros <;> module

theorem I_bs (h : ∀ u, p u ≠ v) {A} (hA : A ≠ 0) : I (sub p x * (bs v A * sub p y)) = 0 := by
  have d (s x) : dd (v, s) (sub p x) = 0 := by induction x using ind <;> simp [*]
  have t (s) : ∃ x', ∀ y, sub p x * (θ (v, s) * y) = θ (v, s) * (sub p x' * y) := by
    induction x using ind with
    --> ⊢ ∃ x', ∀ (y : Λ V), (sub p) 1 * (θ (v, s) * y) = θ (v, s) * ((sub p) x' * y)
    | one => exact ⟨1, by simp⟩
    --> a : ∃ x', ∀ (y : Λ V), (sub p) x✝ * (θ (v, s) * y) = θ (v, s) * ((sub p) x' * y)
    --> b : ∃ x', ∀ (y : Λ V), (sub p) y✝ * (θ (v, s) * y) = θ (v, s) * ((sub p) x' * y)
    --> ⊢ ∃ x', ∀ (y : Λ V), (sub p) (x✝ + y✝) * (θ (v, s) * y) = θ (v, s) * ((sub p) x' * y)
    | add _ _ a b => obtain ⟨a, _⟩ := a; obtain ⟨b, _⟩ := b; /-> a : Λ V;  h✝¹ : ∀ (y : Λ V), (sub p) x✝ * (θ (v, s) * y) = θ (v, s) * ((sub p) a * y);  b : Λ V;  h✝ : ∀ (y : Λ V), (sub p) y✝ * (θ (v, s) * y) = θ (v, s) * ((sub p) b * y) -/ exact ⟨a + b, by simp [add_mul, mul_add, *]⟩
    --> c : ℝ;  a : ∃ x', ∀ (y : Λ V), (sub p) x✝ * (θ (v, s) * y) = θ (v, s) * ((sub p) x' * y)
    --> ⊢ ∃ x', ∀ (y : Λ V), (sub p) (c • x✝) * (θ (v, s) * y) = θ (v, s) * ((sub p) x' * y)
    | smul c _ a => obtain ⟨a, _⟩ := a; /-> a : Λ V;  h✝ : ∀ (y : Λ V), (sub p) x✝ * (θ (v, s) * y) = θ (v, s) * ((sub p) a * y) -/ exact ⟨c • a, by simp [*]⟩
    --> i : V × Bool;  a : ∃ x', ∀ (y : Λ V), (sub p) x✝ * (θ (v, s) * y) = θ (v, s) * ((sub p) x' * y)
    --> ⊢ ∃ x', ∀ (y : Λ V), (sub p) (θ i * x✝) * (θ (v, s) * y) = θ (v, s) * ((sub p) x' * y)
    | mul i _ a => obtain ⟨a, e⟩ := a; /-> a : Λ V;  e : ∀ (y : Λ V), (sub p) x✝ * (θ (v, s) * y) = θ (v, s) * ((sub p) a * y) -/ exact ⟨-θ i * a, by simp [mul_assoc, e, ac (v, s)]⟩
  choose _ t using t
  --> x'✝ : Bool → Λ V
  --> t : ∀ (s : Bool) (y : Λ V), (sub p) x * (θ (v, s) * y) = θ (v, s) * ((sub p) (x'✝ s) * y)
  fin_cases A <;> simp [bs, t, ← map_mul, I_θ, d, sub_mul, mul_sub] at hA ⊢
  --> hA : True  ⊢ I ((sub p) (x * y)) - I ((sub p) x * (θ (v, true) * θ (v, false) * (sub p) y)) = 0
  rw [← (cen ..).left_comm]; /-> ⊢ I ((sub p) (x * y)) - I (θ (v, true) * θ (v, false) * ((sub p) x * (sub p) y)) = 0 -/ simp [mul_assoc, ← map_mul, I_θ, d]

theorem I_ff (h : u ≠ v) : I (ff u v * sub p x) = I (sub (fun w => if p w = v then u else p w) x) := by
  let q w := if w = v then u else w
  have : sub (q ∘ p) x = sub q (sub p x) := by induction x using ind <;> simp [*]
  erw [this]; clear this; generalize sub p x = x
  --> ⊢ I (ff u v * x) = I ((sub q) x)
  have : ff u v * x = ff u v * sub q x := by
    induction x using ind with
    --> i : V × Bool;  h : ff u v * x = ff u v * (sub q) x  ⊢ ff u v * (θ i * x) = ff u v * (sub q) (θ i * x)
    | mul i x h => rw [(ff_cen ..).left_comm, h, ← (ff_cen ..).left_comm]; have := (alg (sub q x) u v).2.2.1; simp; /-> this : ∀ (s : Bool), ff u v * (θ (v, s) * (sub q) x) = ff u v * (θ (u, s) * (sub q) x)  ⊢ ff u v * (θ i * (sub q) x) = ff u v * (θ (q i.1, i.2) * (sub q) x) -/ grind
    | _ => simp [mul_add, *]
  have z (A B) := @I_bs _ (bs u A) x v q (by grind) B
  --> z : ∀ (A B : Ltr), B ≠ 0 → I ((sub q) (bs u A) * (bs v B * (sub q) x)) = 0
  simp only [sub_bs, show q u = u from ite_self _] at z
  --> z : ∀ (A B : Ltr), B ≠ 0 → I (bs u A * (bs v B * (sub q) x)) = 0
  rw [this]; /-> ⊢ I (ff u v * (sub q) x) = I ((sub q) x) -/ simp [ff_eq, add_mul, sub_mul, mul_assoc, z]

def W (E : List (V × V)) : Λ V := (E.map fun e => ff e.1 e.2 + 1).prod
theorem W_cons (e E) : x * W (e :: E) = (ff e.1 e.2 + 1) * (x * W E) :=
  (((ff_cen ..).add_left (.one_left _)).left_comm _).symm

theorem I_W (c) (h : ∀ p, I (sub p x) ≤ c) (E : List _) : I (x * W E) ≤ c * ZF (V := V) E ⊥ := by
  suffices ∀ p, I (sub p (x * W E)) ≤ c * ZF E (.ker p) by
    --> this : ∀ (p : V → V), I ((sub p) (x * W E)) ≤ c * ZF (↑E) (Setoid.ker p)
    have e (x : Λ V) : sub id x = x := by clear this h; induction x using ind <;> simp [*]
    exact e (x * W E) ▸ this id
  induction E with
  --> ⊢ ∀ (p : V → V), I ((sub p) (x * W [])) ≤ c * ZF (↑[]) (Setoid.ker p)
  | nil => simpa [W]
  | cons e E ih =>
    --> e : V × V;  ih : ∀ (p : V → V), I ((sub p) (x * W E)) ≤ c * ZF (↑E) (Setoid.ker p)
    --> ⊢ ∀ (p : V → V), I ((sub p) (x * W (e :: E))) ≤ c * ZF (↑(e :: E)) (Setoid.ker p)
    intro p
    --> p : V → V
    rw [W_cons, add_one_mul, map_add, map_add, map_mul, sub_ff, ← Multiset.cons_coe, ZF_cons, mul_add, add_comm]
    --> ⊢ I ((sub p) (x * W E)) + I (ff (p e.1) (p e.2) * (sub p) (x * W E)) ≤ c * ZF (↑E) (Setoid.ker p) + c * if (Setoid.ker p) e.1 e.2 then 0 else ZF (↑E) (join e (Setoid.ker p))
    refine add_le_add (ih p) ?_
    --> ⊢ I (ff (p e.1) (p e.2) * (sub p) (x * W E)) ≤ c * if (Setoid.ker p) e.1 e.2 then 0 else ZF (↑E) (join e (Setoid.ker p))
    split_ifs with h
    --> h : (Setoid.ker p) e.1 e.2  ⊢ I (ff (p e.1) (p e.2) * (sub p) (x * W E)) ≤ c * 0
    · simp [show p e.1 = p e.2 from h, (alg _ _ e.1).1]
    --> h : ¬(Setoid.ker p) e.1 e.2
    --> ⊢ I (ff (p e.1) (p e.2) * (sub p) (x * W E)) ≤ c * ZF (↑E) (join e (Setoid.ker p))
    grw [I_ff _ _ _ _ h, ih]
    --> ⊢ c * ZF (↑E) (Setoid.ker fun w => if p w = p e.2 then p e.1 else p w) ≤ c * ZF (↑E) (join e (Setoid.ker p))
    apply le_of_eq; congr 2; ext; simp only [join_iff, Setoid.ker_def]; /-> a✝ b✝ : V  ⊢ ((if p a✝ = p e.2 then p e.1 else p a✝) = if p b✝ = p e.2 then p e.1 else p b✝) ↔ p a✝ = p b✝ ∨ p a✝ = p e.1 ∧ p e.2 = p b✝ ∨ p a✝ = p e.2 ∧ p e.1 = p b✝ -/ grind

def pd (l : List (V × Ltr)) : Λ V := (l.map fun x => bs x.1 x.2).prod
theorem sub_pd (l) : sub p (pd l) = pd (l.map fun x => (p x.1, x.2)) := by simp [pd, map_list_prod, Function.comp_def]

theorem I_pd (l : List (V × Ltr)) (m) : |I (mon 1 m * pd l)| ≤ 2 ^ l.length := by
  induction l generalizing m with
  --> ⊢ |I (mon 1 m * pd [])| ≤ 2 ^ [].length
  | nil => simpa [pd] using I_mon m
  | cons a l ih =>
    --> a : V × Ltr;  ih : ∀ (m : List (V × Bool)), |I (mon 1 m * pd l)| ≤ 2 ^ l.length
    --> ⊢ |I (mon 1 m * pd (a :: l))| ≤ 2 ^ (a :: l).length
    have e (m i) (x : Λ V) : mon 1 m * (θ i * x) = mon 1 (m ++ [i]) * x := by
      induction m <;> [simp [mon]; simp [mon_cons, mul_assoc, *]]
    obtain ⟨v, A⟩ := a
    --> v : V;  A : Ltr  ⊢ |I (mon 1 m * pd ((v, A) :: l))| ≤ 2 ^ ((v, A) :: l).length
    change |I (_ * (bs v A * pd l))| ≤ 2 ^ l.length * 2
    --> ⊢ |I (mon 1 m * (bs v A * pd l))| ≤ 2 ^ l.length * 2
    fin_cases A <;> simp [bs, sub_mul, mul_sub, mul_assoc, e] <;> (try grw [abs_sub]) <;> (repeat grw [ih]) <;> simp [mul_two]

def Φ (E : List (V × V)) (L R : List (V × Ltr)) : ℝ := I (pd L.reverse * (pd (R.map fun x => (x.1, bar x.2)) * W E))

theorem fer [Nontrivial V] : Fer (Φ (V := V)) where
  move := by simp [Φ, pd, mul_assoc]
  mul E L R v := by simp [Φ, pd, mul_assoc, (alg _ v v).2.2.2, mul_sum]
  swap E L R u v := by simp [Φ, W_cons, add_mul, (alg _ u v).2.1]
  edge E L R u v := by rw [Φ, W_cons]; /-> ⊢ I (pd L.reverse * ((ff (u, v).1 (u, v).2 + 1) * (pd (List.map (fun x => (x.1, bar x.2)) R) * W E))) = ∑ A, ed A * Φ E ((u, A) :: L) ((v, A) :: R) -/ simp [Φ, ff, pd, mul_assoc, sum_mul, mul_sum]
  unit := by simp [Φ, pd, bs]
  fresh {E L R v A} h hA := by
    --> ⊢ Φ E ((v, A) :: L) R = 0
    obtain ⟨u, hu⟩ := exists_ne v
    --> u : V;  hu : u ≠ v
    rw [← I_bs (pd L.reverse) (pd (R.map fun x => (x.1, bar x.2)) * W E) v (fun w => if v = w then u else w) (by grind) hA]
    --> ⊢ Φ E ((v, A) :: L) R = I ((sub fun w => if v = w then u else w) (pd L.reverse) * (bs v A * (sub fun w => if v = w then u else w) (pd (List.map (fun x => (x.1, bar x.2)) R) * W E)))
    simp [Φ, pd, W, map_list_prod, mul_assoc]
    --> ⊢ I ((List.map (fun x => bs x.1 x.2) L).reverse.prod * (bs v A * ((List.map ((fun x => bs x.1 x.2) ∘ fun x => (x.1, bar x.2)) R).prod * (List.map (fun e => ff e.1 e.2 + 1) E).prod))) = I ((List.map (⇑… ∘ fun x => bs x.1 x.2) L).reverse.prod * (bs v A * ((List.map (⇑… ∘ (fun x => bs x.1 x.2) ∘ fun x => (x.1, bar x.2)) R).prod * (List.map (⇑(sub fun w => if v = w then u else w) ∘ fun e => ff e.1 e.2 + 1) E).prod)))
    simp only [Ctx, Eds, Lts] at h
    --> h : (∀ e ∈ E, v ≠ e.1 ∧ v ≠ e.2) ∧ (∀ x ∈ L, v ≠ x.1) ∧ ∀ x ∈ R, v ≠ x.1
    congr 4 <;> [skip; congr 1; congr 1] <;> simp +contextual [-Prod.forall, h]
  val E := le_antisymm (by simpa [Φ, pd] using I_W 1 1 (by simp) E) (by simpa [Φ, pd] using I_W (-1) (-1) (by simp) E)
  bd E L R := by
    --> ⊢ |Φ E L R| ≤ 2 ^ (L.length + R.length) * ZF ↑E ⊥
    have h (l p) : |I (sub p (pd (V := V) l))| ≤ 2 ^ l.length := by simpa [mon, sub_pd] using I_pd (l.map _) []
    have this (l) : |I (pd l * W E)| ≤ _ := abs_le'.2 ⟨I_W _ _ (fun p => (abs_le'.1 (h l p)).1) E,
      by simpa using I_W (-pd l) _ (fun p => by simpa using (abs_le'.1 (h l p)).2) E⟩
    --> this : ∀ (l : List (V × Ltr)), |I (pd l * W E)| ≤ 2 ^ l.length * ZF ↑E ⊥
    simpa [Φ, pd, mul_assoc] using this (L.reverse ++ R.map fun x => (x.1, bar x.2))

end Gras

namespace Fer
variable {Φ : List (V × V) → List (V × Ltr) → List (V × Ltr) → ℝ} (H : Fer Φ) {E : List (V × V)} {L R : List (V × Ltr)}
include H

theorem mir : Fer fun E L R => Φ E R L where
  move := by simp [H.move]
  mul E L R v A B := by
    --> ⊢ Φ E R ((v, B) :: (v, A) :: L) = ∑ C, mu A B C * Φ E R ((v, C) :: L)
    rw [H.move, H.move, H.mul, sum_bar]; simp only [H.move]; congr! 2 with C
    --> C : Ltr;  a✝ : C ∈ univ  ⊢ mu (bar B) (bar A) (bar C) = mu A B C
    clear * -; revert A B C; /-> ⊢ ∀ (A B C : Ltr), mu (bar B) (bar A) (bar C) = mu A B C -/ simp [Fin.forall_fin_succ, mu, bar]
  swap _ _ _ := H.swap _ _ _
  edge _ _ _ _ _ := by rw [H.swap, H.edge]
  unit _ _ _ _ := (H.move ..).trans (H.unit ..)
  fresh h hA := (H.move ..).trans (H.fresh ⟨h.1, h.2.symm⟩ (by simpa))
  val := H.val
  bd _ _ _ := by grw [H.bd, add_comm]

theorem int {v} (h : Ctx (v ≠ ·) E L R) (A) : Φ E ((v, A) :: L) R = if A = 0 then Φ E L R else 0 := by
  split_ifs with e; /-> e : A = 0  ⊢ Φ E ((v, A) :: L) R = Φ E L R -/ exacts [e ▸ H.unit .., H.fresh h e]

theorem cap {v} (h : Ctx (v ≠ ·) E L R) (A B) : Φ E ((v, A) :: L) ((v, B) :: R) = (if A = B then sR A else 0) * Φ E L R := by
  sdelta [H.move, H.mul, H.int h]
  --> ⊢ mu A (bar B) 0 * Φ E L R = if A = B then sR A * Φ E L R else 0
  fin_cases A <;> fin_cases B <;> norm_num [mu, bar, sR]

theorem hor (u v A B) : Φ ((u, v) :: E) ((u, A) :: L) ((v, B) :: R) = ∑ C, ∑ D, hzt A B C D * Φ E ((u, C) :: L) ((v, D) :: R) := by
  sumeq [H.edge, H.mul, H.mir.mul, hzt]

theorem ver {u v} (h : Ctx (u ≠ ·) E L R) (n : u ≠ v) (A) : Φ ((u, v) :: E) ((u, A) :: L) R = vt A * Φ E ((v, A) :: L) R := by
  rw [H.edge, sum_bar]
  --> ⊢ ∑ A_1, ed (bar A_1) * Φ E ((u, bar A_1) :: (u, A) :: L) ((v, bar A_1) :: R) = vt A * Φ E ((v, A) :: L) R
  sdelta [← H.move, fun B => H.cap (E := E) (L := L) (R := (v, B) :: R) (v := u) (by simpa [Ctx, n] using h)]
  --> ⊢ ed (bar A) * (sR A * Φ E L ((v, bar A) :: R)) = vt A * Φ E ((v, A) :: L) R
  rw [H.move]; /-> ⊢ ed (bar A) * (sR A * Φ E ((v, bar (bar A)) :: L) R) = vt A * Φ E ((v, A) :: L) R -/ fin_cases A <;> simp [ed, bar, sR, vt]

end Fer

def bow (k s y o n : V) (E : List (V × V)) := (y, s) :: (s, n) :: (y, n) :: (k, y) :: (k, o) :: (y, o) :: E

theorem Fer.bow {Φ E L R} (H : Fer Φ) {k s y o n : V} (h : Ctx (k ≠ ·) E L R ∧ Ctx (s ≠ ·) E L R ∧ Ctx (y ≠ ·) E L R)
    (d : [s, k, y, o, n].Nodup) (K B) :
    Φ (bow k s y o n E) ((k, K) :: L) ((s, B) :: R) = ∑ N, ∑ A, gate A N K B * Φ E ((n, N) :: (o, A) :: L) R := by
  simp [Ctx] at h d
  --> h : (Eds (fun x => ¬k = x) E ∧ Lts (fun x => ¬k = x) L ∧ Lts (fun x => ¬k = x) R) ∧ (Eds (fun x => ¬s = x) E ∧ Lts (fun x => ¬s = x) L ∧ Lts (fun x => ¬s = x) R) ∧ Eds (fun x => ¬y = x) E ∧ Lts (fun x => ¬y = x) L ∧ Lts (fun x => ¬y = x) R
  --> d : (¬s = k ∧ ¬s = y ∧ ¬s = o ∧ ¬s = n) ∧ (¬k = y ∧ ¬k = o ∧ ¬k = n) ∧ (¬y = o ∧ ¬y = n) ∧ ¬o = n
  rw [Kag.bow, H.edge]
  --> ⊢ ∑ A, ed A * Φ ((s, n) :: (y, n) :: (k, y) :: (k, o) :: (y, o) :: E) ((y, A) :: (k, K) :: L) ((s, A) :: (s, B) :: R) = …
  simp only [H.mir.mul]
  --> ⊢ ∑ x, ed x * ∑ C, mu B x C * Φ … ((y, x) :: (k, K) :: L) ((s, C) :: R) = …
  have a (x) := H.mir.ver (E := (y, n) :: (k, y) :: (k, o) :: (y, o) :: E) (L := R) (R := (y, x) :: (k, K) :: L)
    (u := s) (v := n) (by simp [Ctx, h, d]) (by simp [d])
  --> a : ∀ (x A : Ltr), Φ ((s, n) :: (y, n) :: (k, y) :: (k, o) :: (y, o) :: E) ((y, x) :: (k, K) :: L) ((s, A) :: R) = vt A * Φ ((y, n) :: (k, y) :: (k, o) :: (y, o) :: E) ((y, x) :: (k, K) :: L) ((n, A) :: R)
  have b (x z) := H.ver (E := (y, o) :: E) (L := L) (R := (y, x) :: (n, z) :: R) (u := k) (v := o) (by simp [Ctx, h, d]) (by simp [d])
  --> b : ∀ (x z A : Ltr), Φ ((k, o) :: (y, o) :: E) ((k, A) :: L) ((y, x) :: (n, z) :: R) = vt A * Φ ((y, o) :: E) ((o, A) :: L) ((y, x) :: (n, z) :: R)
  have c (x z) := H.mir.ver (E := E) (L := (n, z) :: R) (R := (o, x) :: L) (u := y) (v := o) (by simp [Ctx, h, d]) (by simp [d])
  --> c : ∀ (x z A : Ltr), Φ ((y, o) :: E) ((o, x) :: L) ((y, A) :: (n, z) :: R) = vt A * Φ E ((o, x) :: L) ((o, A) :: (n, z) :: R)
  simp only [a, H.hor]; simp only [H.mir.move _ _ _ y, H.hor, b, c]
  --> ⊢ ∑ x, ed x * ∑ x_1, mu B x x_1 * (vt x_1 * ∑ x_2, ∑ x_3, hzt x x_1 x_2 x_3 * ∑ x, ∑ x_4, hzt K (bar x_2) x x_4 * (vt x * (vt x_4 * Φ E ((o, x) :: L) ((o, x_4) :: (n, x_3) :: R)))) = …
  conv_rhs => rw [sum_bar]
  --> ⊢ … = ∑ A, ∑ A_1, gate A_1 (bar A) K B * Φ E ((n, bar A) :: (o, A_1) :: L) R
  sumeq [H.move _ _ _ o, H.mul, ← H.move _ _ _ n, gate, bar_bar]

end Kag

end
end

section -- K.Perc


/-! Percolation with probability 1/2 on the kagome lattice. -/
noncomputable section
namespace Kag
set_option maxHeartbeats 400000
open MeasureTheory Chance Problem Encodable

def idx : Site × Site ↪ ℕ :=
  ⟨fun e => encode ((e.1.1 + e.2.1, e.1.2 + e.2.2), (e.2.1 - e.1.1) / 2, (e.2.2 - e.1.2) / 2), fun a b h => by
    --> ⊢ a = b
    have := encode_injective h; simp only [Prod.ext_iff] at this ⊢; /-> this : (a.1.1 + a.2.1 = b.1.1 + b.2.1 ∧ a.1.2 + a.2.2 = b.1.2 + b.2.2) ∧ (a.2.1 - a.1.1) / 2 = (b.2.1 - b.1.1) / 2 ∧ (a.2.2 - a.1.2) / 2 = (b.2.2 - b.1.2) / 2  ⊢ (a.1.1 = b.1.1 ∧ a.1.2 = b.1.2) ∧ a.2.1 = b.2.1 ∧ a.2.2 = b.2.2 -/ omega⟩

def IsE (e : Site × Site) : Prop := (e.1.1 % 2 = 1 ∨ e.1.2 % 2 = 1) ∧ (e.2.1 % 2 = 1 ∨ e.2.2 % 2 = 1) ∧
  (e.2.1 = e.1.1 + 1 ∧ e.2.2 = e.1.2 ∨ e.2.1 = e.1.1 ∧ e.2.2 = e.1.2 + 1 ∨ e.2.1 = e.1.1 + 1 ∧ e.2.2 = e.1.2 + 1)

def Shut (d : Draw) (x y : ℕ) : Prop :=
  x % 4 = 0 ∨ y % 4 = 0 ∨ x % 4 = y % 4 ∨ randint d (((2 * x).pair (2 * y)).pair 0) 2 ≠ 0

/-- A walk on the faces, across closed bonds, and the parity of its winding. -/
inductive Wlk (d : Draw) (s : ℕ) : ℕ → ℕ → ℕ → Prop
  | nil : s < 680 → Wlk d s s 340 0
  | cons {x y w X Y W} : Wlk d s x y w → X < 2040 ∧ Y < 1020 ∧ ¬(680 ≤ X ∧ X < 1360 ∧ 340 ≤ Y ∧ Y < 680) ∧
    W = (if x < 680 ∧ y + Y = 679 then 1 - w else w) ∧ (x = X ∧ y = Y ∨ (x + 1 = X ∧ (y = Y ∨ y + 1 = Y ∧ x % 2 = 0) ∨
      X + 1 = x ∧ (y = Y ∨ Y + 1 = y ∧ X % 2 = 0)) ∧ Shut d (max x X) (y + Y + 1)) → Wlk d s X Y W

def Sq (a b : ℤ) : Set Site := {v | a ≤ v.1 ∧ v.1 ≤ b ∧ a ≤ v.2 ∧ v.2 ≤ b}

theorem Wlk.sep {d s E} (h : Wlk d s s 340 1) (hE : ∀ e ∈ E, IsE e) : ¬Conn (Opn idx d) E (Sq 1 1019)ᶜ (Sq 340 680) := by
  let ray (u v : Site) (x y : ℕ) := u.2 ≤ y ∧ y < v.2 ∧ x < u.1 + v.1
  suffices ∀ {x y w}, Wlk d s x y w → w ≤ 1 ∧ ∃ S : Set Site,
      (∀ u v, IsE (u, v) → Opn idx d (u, v) → ((u ∈ S ↔ v ∈ S) ↔ (ray u v x y ↔ ray u v s 340))) ∧
      (∀ v ∈ Sq 340 680, (v ∈ S ↔ w = 0) ↔ (x < 680 ∧ 340 ≤ y ∧ y < v.2 ↔ 340 < v.2)) ∧
      (∀ v ∉ Sq 1 1019, v ∈ S ↔ (1020 ≤ v.1 → (y < v.2 ↔ 340 < v.2))) ∧
      s < 680 ∧ x < 2040 ∧ y < 1020 ∧ ¬(680 ≤ x ∧ x < 1360 ∧ 340 ≤ y ∧ y < 680) by
    --> this : ∀ {x y w : ℕ}, Wlk d s x y w → w ≤ 1 ∧ ∃ S, (∀ (u v : Site), IsE (u, v) → Opn idx d (u, v) → ((u ∈ S ↔ v ∈ S) ↔ (ray u v x y ↔ ray u v s 340))) ∧ (∀ v ∈ Sq 340 680, (v ∈ S ↔ w = 0) ↔ (x < 680 ∧ 340 ≤ y ∧ ↑y < v.2 ↔ 340 < v.2)) ∧ (∀ v ∉ Sq 1 1019, v ∈ S ↔ 1020 ≤ v.1 → (↑y < v.2 ↔ 340 < v.2)) ∧ s < 680 ∧ x < 2040 ∧ y < 1020 ∧ ¬(680 ≤ x ∧ x < 1360 ∧ 340 ≤ y ∧ y < 680)
    obtain ⟨-, S, a, b, c, e, -⟩ := this h
    --> S : Set Site
    --> a : ∀ (u v : Site), IsE (u, v) → Opn idx d (u, v) → ((u ∈ S ↔ v ∈ S) ↔ (ray u v s 340 ↔ ray u v s 340))
    --> b : ∀ v ∈ Sq 340 680, (v ∈ S ↔ 1 = 0) ↔ (s < 680 ∧ 340 ≤ 340 ∧ ↑340 < v.2 ↔ 340 < v.2)
    --> c : ∀ v ∉ Sq 1 1019, v ∈ S ↔ 1020 ≤ v.1 → (↑340 < v.2 ↔ 340 < v.2);  e : s < 680
    intro h
    --> h : Conn (Opn idx d) E (Sq 1 1019)ᶜ (Sq 340 680)  ⊢ False
    obtain ⟨v, p, q⟩ := h S (fun v h => by simp [c v h]) fun e h o => by simp [a _ _ (hE e h) o]
    --> v : Site;  p : v ∈ Sq 340 680;  q : v ∈ S
    simpa [q, e] using b v p
  clear h hE
  intro x y w h
  --> x y w : ℕ;  h : Wlk d s x y w
  induction h with
  --> h : s < 680
  --> ⊢ 0 ≤ 1 ∧ ∃ S, (∀ (u v : Site), IsE (u, v) → Opn idx d (u, v) → ((u ∈ S ↔ v ∈ S) ↔ (ray u v s 340 ↔ ray u v s 340))) ∧ (∀ v ∈ Sq 340 680, (v ∈ S ↔ 0 = 0) ↔ (s < 680 ∧ 340 ≤ 340 ∧ ↑340 < v.2 ↔ 340 < v.2)) ∧ (∀ v ∉ Sq 1 1019, v ∈ S ↔ 1020 ≤ v.1 → (↑340 < v.2 ↔ 340 < v.2)) ∧ s < 680 ∧ s < 2040 ∧ 340 < 1020 ∧ ¬(680 ≤ s ∧ s < 1360 ∧ 340 ≤ 340 ∧ 340 < 680)
  | nil h => exact ⟨by simp, .univ, by simp [h]; /-> ⊢ s < 2040 -/ omega⟩
  | @cons x y w X Y W _ h ih =>
    --> X Y W : ℕ
    --> h : X < 2040 ∧ Y < 1020 ∧ ¬(680 ≤ X ∧ X < 1360 ∧ 340 ≤ Y ∧ Y < 680) ∧ (W = if x < 680 ∧ y + Y = 679 then 1 - w else w) ∧ (x = X ∧ y = Y ∨ (x + 1 = X ∧ (y = Y ∨ y + 1 = Y ∧ x % 2 = 0) ∨ X + 1 = x ∧ (y = Y ∨ Y + 1 = y ∧ X % 2 = 0)) ∧ Shut d (max x X) (y + Y + 1))
    --> ih : w ≤ 1 ∧ ∃ S, (∀ (u v : Site), IsE (u, v) → Opn idx d (u, v) → ((u ∈ S ↔ v ∈ S) ↔ (ray u v x y ↔ ray u v s 340))) ∧ (∀ v ∈ Sq 340 680, (v ∈ S ↔ w = 0) ↔ (x < 680 ∧ 340 ≤ y ∧ ↑y < v.2 ↔ 340 < v.2)) ∧ (∀ v ∉ Sq 1 1019, v ∈ S ↔ 1020 ≤ v.1 → (↑y < v.2 ↔ 340 < v.2)) ∧ s < 680 ∧ x < 2040 ∧ y < 1020 ∧ ¬(680 ≤ x ∧ x < 1360 ∧ 340 ≤ y ∧ y < 680)
    --> ⊢ W ≤ 1 ∧ ∃ S, (∀ (u v : Site), IsE (u, v) → Opn idx d (u, v) → ((u ∈ S ↔ v ∈ S) ↔ (ray u v X Y ↔ ray u v s 340))) ∧ (∀ v ∈ Sq 340 680, (v ∈ S ↔ W = 0) ↔ (X < 680 ∧ 340 ≤ Y ∧ ↑Y < v.2 ↔ 340 < v.2)) ∧ (∀ v ∉ Sq 1 1019, v ∈ S ↔ 1020 ≤ v.1 → (↑Y < v.2 ↔ 340 < v.2)) ∧ s < 680 ∧ X < 2040 ∧ Y < 1020 ∧ ¬(680 ≤ X ∧ X < 1360 ∧ 340 ≤ Y ∧ Y < 680)
    obtain ⟨w1, S, a, b, c, e⟩ := ih
    --> w1 : w ≤ 1;  S : Set Site
    --> a : ∀ (u v : Site), IsE (u, v) → Opn idx d (u, v) → ((u ∈ S ↔ v ∈ S) ↔ (ray u v x y ↔ ray u v s 340))
    --> b : ∀ v ∈ Sq 340 680, (v ∈ S ↔ w = 0) ↔ (x < 680 ∧ 340 ≤ y ∧ ↑y < v.2 ↔ 340 < v.2)
    --> c : ∀ v ∉ Sq 1 1019, v ∈ S ↔ 1020 ≤ v.1 → (↑y < v.2 ↔ 340 < v.2)
    --> e : s < 680 ∧ x < 2040 ∧ y < 1020 ∧ ¬(680 ≤ x ∧ x < 1360 ∧ 340 ≤ y ∧ y < 680)
    obtain ⟨h1, h2, h3, hw, h | ⟨h, sh⟩⟩ := h
    --> h1 : X < 2040;  h2 : Y < 1020;  h3 : ¬(680 ≤ X ∧ X < 1360 ∧ 340 ≤ Y ∧ Y < 680)
    --> hw : W = if x < 680 ∧ y + Y = 679 then 1 - w else w;  h : x = X ∧ y = Y
    · rw [hw, if_neg (by omega), ← h.1, ← h.2]; /-> ⊢ w ≤ 1 ∧ ∃ S, (∀ (u v : Site), IsE (u, v) → Opn idx d (u, v) → ((u ∈ S ↔ v ∈ S) ↔ (ray u v x y ↔ ray u v s 340))) ∧ (∀ v ∈ Sq 340 680, (v ∈ S ↔ w = 0) ↔ (x < 680 ∧ 340 ≤ y ∧ ↑y < v.2 ↔ 340 < v.2)) ∧ (∀ v ∉ Sq 1 1019, v ∈ S ↔ 1020 ≤ v.1 → (↑y < v.2 ↔ 340 < v.2)) ∧ s < 680 ∧ x < 2040 ∧ y < 1020 ∧ ¬(680 ≤ x ∧ x < 1360 ∧ 340 ≤ y ∧ y < 680) -/ exact ⟨w1, S, a, b, c, e⟩
    --> h1 : X < 2040;  h2 : Y < 1020;  h3 : ¬(680 ≤ X ∧ X < 1360 ∧ 340 ≤ Y ∧ Y < 680)
    --> hw : W = if x < 680 ∧ y + Y = 679 then 1 - w else w
    --> h : x + 1 = X ∧ (y = Y ∨ y + 1 = Y ∧ x % 2 = 0) ∨ X + 1 = x ∧ (y = Y ∨ Y + 1 = y ∧ X % 2 = 0)
    --> sh : Shut d (max x X) (y + Y + 1)
    refine ⟨by split at hw <;> omega, {v | v ∈ S ↔ ¬(min x X < 2 * v.1 ∧ y + Y + 1 = 2 * v.2)},
      fun u v he o => ?_, fun v hv => ?_, fun v hv => ?_, by omega⟩
    --> u v : Site;  he : IsE (u, v);  o : Opn idx d (u, v)
    --> ⊢ (u ∈ {v | v ∈ S ↔ ¬(↑(min x X) < 2 * v.1 ∧ ↑y + ↑Y + 1 = 2 * v.2)} ↔ v ∈ {v | v ∈ S ↔ ¬(↑(min x X) < 2 * v.1 ∧ ↑y + ↑Y + 1 = 2 * v.2)}) ↔ (ray u v X Y ↔ ray u v s 340)
    · have n : ¬(u.1 + v.1 = (max x X : ℕ) ∧ u.2 + v.2 = (y + Y + 1 : ℕ)) := fun n => by
        --> n : u.1 + v.1 = ↑(max x X) ∧ u.2 + v.2 = ↑(y + Y + 1)  ⊢ False
        have : encode ((u.1 + v.1, u.2 + v.2), (v.1 - u.1) / 2, (v.2 - u.2) / 2) = idx (u, v) := rfl
        dsimp only [IsE] at he
        --> he : (u.1 % 2 = 1 ∨ u.2 % 2 = 1) ∧ (v.1 % 2 = 1 ∨ v.2 % 2 = 1) ∧ (v.1 = u.1 + 1 ∧ v.2 = u.2 ∨ v.1 = u.1 ∧ v.2 = u.2 + 1 ∨ v.1 = u.1 + 1 ∧ v.2 = u.2 + 1)
        rw [n.1, n.2, show (v.1 - u.1) / 2 = 0 by omega, show (v.2 - u.2) / 2 = 0 by omega] at this
        --> this : encode ((↑(max x X), ↑(y + Y + 1)), 0, 0) = idx (u, v)
        rw [Opn, ← this] at o
        --> o : randint d (encode ((↑(max x X), ↑(y + Y + 1)), 0, 0)) 2 = 0
        generalize max x X = p at *; generalize y + Y + 1 = q at *
        --> p q : ℕ;  sh : Shut d p q;  o : randint d (encode ((↑p, ↑q), 0, 0)) 2 = 0
        --> n : u.1 + v.1 = ↑p ∧ u.2 + v.2 = ↑q;  this : encode ((↑p, ↑q), 0, 0) = idx (u, v)
        clear * - sh o n he
        obtain _ | _ | _ | sh := sh <;> first | omega | exact sh o
      have a := a u v he o; have he := he.2.2
      --> a : (u ∈ S ↔ v ∈ S) ↔ (ray u v x y ↔ ray u v s 340)
      --> he : (u, v).2.1 = (u, v).1.1 + 1 ∧ (u, v).2.2 = (u, v).1.2 ∨ (u, v).2.1 = (u, v).1.1 ∧ (u, v).2.2 = (u, v).1.2 + 1 ∨ (u, v).2.1 = (u, v).1.1 + 1 ∧ (u, v).2.2 = (u, v).1.2 + 1
      clear * - a he n h
      simp only [Set.mem_setOf, ray] at a he ⊢
      --> a : (u ∈ S ↔ v ∈ S) ↔ (u.2 ≤ ↑y ∧ ↑y < v.2 ∧ ↑x < u.1 + v.1 ↔ u.2 ≤ ↑340 ∧ ↑340 < v.2 ∧ ↑s < u.1 + v.1)
      --> he : v.1 = u.1 + 1 ∧ v.2 = u.2 ∨ v.1 = u.1 ∧ v.2 = u.2 + 1 ∨ v.1 = u.1 + 1 ∧ v.2 = u.2 + 1
      --> ⊢ ((u ∈ S ↔ ¬(↑(min x X) < 2 * u.1 ∧ ↑y + ↑Y + 1 = 2 * u.2)) ↔ (v ∈ S ↔ …)) ↔ (u.2 ≤ ↑Y ∧ ↑Y < v.2 ∧ ↑X < u.1 + v.1 ↔ u.2 ≤ ↑340 ∧ ↑340 < v.2 ∧ ↑s < u.1 + v.1)
      grind (splits := 60)
    --> v : Site;  hv : v ∈ Sq 340 680
    --> ⊢ (v ∈ {v | v ∈ S ↔ ¬(↑(min x X) < 2 * v.1 ∧ ↑y + ↑Y + 1 = 2 * v.2)} ↔ W = 0) ↔ …
    · have a := b v hv
      --> a : (v ∈ S ↔ w = 0) ↔ (x < 680 ∧ 340 ≤ y ∧ ↑y < v.2 ↔ 340 < v.2)
      clear * - a h hv hw w1 e h3
      simp only [Set.mem_setOf, Sq] at hv ⊢
      --> hv : 340 ≤ v.1 ∧ v.1 ≤ 680 ∧ 340 ≤ v.2 ∧ v.2 ≤ 680  ⊢ ((v ∈ S ↔ …) ↔ W = 0) ↔ …
      grind (splits := 60)
    --> v : Site;  hv : v ∉ Sq 1 1019
    --> ⊢ v ∈ {v | v ∈ S ↔ ¬(↑(min x X) < 2 * v.1 ∧ ↑y + ↑Y + 1 = 2 * v.2)} ↔ 1020 ≤ v.1 → (↑Y < v.2 ↔ 340 < v.2)
    · simp only [Set.mem_setOf, c v hv]
      --> ⊢ (1020 ≤ v.1 → (↑y < v.2 ↔ 340 < v.2) ↔ …) ↔ 1020 ≤ v.1 → (↑Y < v.2 ↔ 340 < v.2)
      simp only [Set.mem_setOf, Sq] at hv
      --> hv : ¬(1 ≤ v.1 ∧ v.1 ≤ 1019 ∧ 1 ≤ v.2 ∧ v.2 ≤ 1019)
      obtain ⟨-, e, f, -⟩ := e
      --> e : x < 2040;  f : y < 1020
      clear * - h hv e f h1 h2; grind (splits := 60)

theorem pc_map {V : Type} [Encodable V] (i j : V × V ↪ ℕ) (f : V ≃ V) (E : Multiset _) (B T) :
    pc i E (f ⁻¹' B) (f ⁻¹' T) ≤ pc j (E.map (Prod.map f f)) B T := by
  classical
  have this (i : V × V ↪ ℕ) (B T) : pc i E B T = (Measure.infinitePi fun _ => volume).real
      ((fun (u : V × V → unitInterval) (e : E.toFinset) => ⌊(2 : ℕ) * (u e.1).1⌋₊ % 2) ⁻¹' {o | Conn (fun e => ∀ h, o ⟨e, h⟩ = 0) E B T}) := by
    rw [← Measure.map_infinitePi_infinitePi_of_inj (P := … (left out)
      (fun _ _ => by simp), map_measureReal_apply]
    · simp +contextual [pc, law, Conn, Opn, randint, uniform]
    --> ⊢ Measurable fun ω i_1 => ω ([], i i_1)
    · fun_prop
    --> ⊢ MeasurableSet …
    refine .preimage .of_discrete (measurable_pi_iff.2 fun _ => ?_)
    exact (measurable_from_nat (f := … (left out)
  rw [this, ← this ((f.prodCongr f).toEmbedding.trans j)]
  --> ⊢ pc ((f.prodCongr f).toEmbedding.trans j) E (⇑f ⁻¹' B) (⇑f ⁻¹' T) ≤ pc j (Multiset.map (Prod.map ⇑f ⇑f) E) B T
  refine measureReal_mono fun d h S a b => ?_
  --> d : Draw;  h : d ∈ {d | Conn (Opn ((f.prodCongr f).toEmbedding.trans j) d) E (⇑f ⁻¹' B) (⇑f ⁻¹' T)}
  --> S : Set V;  a : B ⊆ S;  b : ∀ e ∈ Multiset.map (Prod.map ⇑f ⇑f) E, Opn j d e → (e.1 ∈ S ↔ e.2 ∈ S)
  --> ⊢ ∃ v ∈ T, v ∈ S
  obtain ⟨v, h⟩ := h (f ⁻¹' S) (Set.preimage_mono a) fun e m => b _ (Multiset.mem_map_of_mem _ m)
  --> v : V;  h : v ∈ ⇑f ⁻¹' T ∧ v ∈ ⇑f ⁻¹' S
  exact ⟨_, h⟩

def Sub : Prop := ∀ E, (∀ e ∈ E, IsE e) → pc idx E (Sq 1 1019)ᶜ (Sq 340 680) ≤ 0.052

def Far : Set Site := {v | 55900 ≤ (2 * v.1 - v.2).natAbs ∨ 55900 ≤ (2 * v.2 - v.1).natAbs}

def loc (o : Site) : Site ≃ Site := Equiv.addRight (340 - 340 * o.1, 342 - 340 * o.2)

theorem Sub.far (H : Sub) {E : Multiset _} (hn : E.Nodup) (hE : ∀ e ∈ E, IsE e) :
    pc idx E Far (loc 0 ⁻¹' Sq 340 680) ≤ 1.5e-51 := by
  let N : Fin 8 → Site := ![(1, 0), (1, 1), (0, 1), (-1, 1), (-1, 0), (-1, -1), (0, -1), (1, -1)]
  let h o := pc idx E Far (loc o ⁻¹' Sq 340 680)
  have step (o : Site) (ho : ¬(160 ≤ (2 * o.1 - o.2).natAbs ∨ 160 ≤ (2 * o.2 - o.1).natAbs)) : h o ≤ 0.052 * ∑ k, h (o + N k) := by
    refine (pc_mul idx (O := loc o ⁻¹' (Sq 1 1019)ᶜ) (T := loc o ⁻¹' (Sq 0 1020 \ Sq 1 1019)) hn (fun v => ?_)
      (Set.disjoint_left.2 fun v => ?_) (fun e m => ?_) ((pc_map _ _ _ _ _ _).trans (H _ (Multiset.forall_mem_map_iff.2 fun e m => ?_)))).trans ?_
    --> v : Site  ⊢ v ∈ Far → v ∈ ⇑(loc o) ⁻¹' (Sq 1 1019)ᶜ
    · simp [Far, Sq, loc]; /-> ⊢ 55900 ≤ (2 * v.1 - v.2).natAbs ∨ 55900 ≤ (2 * v.2 - v.1).natAbs → 1 ≤ v.1 + (340 - 340 * o.1) → v.1 + (340 - 340 * o.1) ≤ 1019 → 1 ≤ v.2 + (342 - 340 * o.2) → 1019 < v.2 + (342 - 340 * o.2) -/ omega
    --> v : Site  ⊢ v ∈ ⇑(loc o) ⁻¹' Sq 340 680 → v ∉ ⇑(loc o) ⁻¹' (Sq 1 1019)ᶜ
    · simp [Sq]; /-> ⊢ 340 ≤ ((loc o) v).1 → ((loc o) v).1 ≤ 680 → 340 ≤ ((loc o) v).2 → ((loc o) v).2 ≤ 680 → 1 ≤ ((loc o) v).1 ∧ ((loc o) v).1 ≤ 1019 ∧ 1 ≤ ((loc o) v).2 ∧ ((loc o) v).2 ≤ 1019 -/ omega
    --> e : Site × Site;  m : e ∈ E
    --> ⊢ e.1 ∈ ⇑(loc o) ⁻¹' (Sq 1 1019)ᶜ \ ⇑(loc o) ⁻¹' (Sq 0 1020 \ Sq 1 1019) ∨ e.2 ∈ ⇑(loc o) ⁻¹' (Sq 1 1019)ᶜ \ ⇑(loc o) ⁻¹' (Sq 0 1020 \ Sq 1 1019) → e.1 ∈ ⇑(loc o) ⁻¹' (Sq 1 1019)ᶜ ∧ e.2 ∈ ⇑(loc o) ⁻¹' (Sq 1 1019)ᶜ
    · have := (hE e m).2.2; clear ho; simp [Sq, loc]; /-> this : e.2.1 = e.1.1 + 1 ∧ e.2.2 = e.1.2 ∨ e.2.1 = e.1.1 ∧ e.2.2 = e.1.2 + 1 ∨ e.2.1 = e.1.1 + 1 ∧ e.2.2 = e.1.2 + 1  ⊢ (long) -/ omega
    --> e : Site × Site;  m : e ∈ E  ⊢ IsE (Prod.map (⇑(loc o)) (⇑(loc o)) e)
    · have := hE e m; clear ho; simp [IsE, loc] at this ⊢; /-> this : (e.1.1 % 2 = 1 ∨ e.1.2 % 2 = 1) ∧ (e.2.1 % 2 = 1 ∨ e.2.2 % 2 = 1) ∧ (e.2.1 = e.1.1 + 1 ∧ e.2.2 = e.1.2 ∨ e.2.1 = e.1.1 ∧ e.2.2 = e.1.2 + 1 ∨ e.2.1 = e.1.1 + 1 ∧ e.2.2 = e.1.2 + 1)  ⊢ (long) -/ omega
    --> ⊢ 52e-3 * pc idx E Far (⇑(loc o) ⁻¹' (Sq 0 1020 \ Sq 1 1019)) ≤ 52e-3 * ∑ k, h (o + N k)
    gcongr
    --> ⊢ pc idx E Far (⇑(loc o) ⁻¹' (Sq 0 1020 \ Sq 1 1019)) ≤ ∑ k, h (o + N k)
    refine le_trans (measureReal_mono fun d c => ?_) (measureReal_iUnion_fintype_le _)
    --> d : Draw;  c : d ∈ {d | Conn (Opn idx d) E Far (⇑(loc o) ⁻¹' (Sq 0 1020 \ Sq 1 1019))}
    --> ⊢ d ∈ ⋃ b, {d | Conn (Opn idx d) E Far (⇑(loc (o + N b)) ⁻¹' Sq 340 680)}
    simp only [Set.mem_iUnion, Set.mem_setOf, Conn]
    --> ⊢ ∃ i, ∀ (S : Set Site), Far ⊆ S → (∀ e ∈ E, Opn idx d e → (e.1 ∈ S ↔ e.2 ∈ S)) → ∃ v ∈ ⇑(loc (o + N i)) ⁻¹' Sq 340 680, v ∈ S
    by_contra! a
    --> a : ∀ (i : Fin 8), ∃ S, Far ⊆ S ∧ (∀ e ∈ E, Opn idx d e → (e.1 ∈ S ↔ e.2 ∈ S)) ∧ ∀ v ∈ ⇑(loc (o + N i)) ⁻¹' Sq 340 680, v ∉ S
    --> ⊢ False
    choose S a b e using a
    --> S : Fin 8 → Set Site;  a : ∀ (i : Fin 8), Far ⊆ S i
    --> b : ∀ (i : Fin 8), ∀ e ∈ E, Opn idx d e → (e.1 ∈ S i ↔ e.2 ∈ S i)
    --> e : ∀ (i : Fin 8), ∀ v ∈ ⇑(loc (o + N i)) ⁻¹' Sq 340 680, v ∉ S i
    obtain ⟨v, p, q⟩ := c {v | ∀ k, v ∈ S k} (fun v h k => a k h) fun e m o => forall_congr' (b · e m o)
    --> v : Site;  p : v ∈ ⇑(loc o) ⁻¹' (Sq 0 1020 \ Sq 1 1019);  q : v ∈ {v | ∀ (k : Fin 8), v ∈ S k}
    have := fun k h => e k v h (q k)
    --> this : ∀ (k : Fin 8), v ∈ ⇑(loc (o + N k)) ⁻¹' Sq 340 680 → False
    clear * - this p
    simp [Fin.forall_fin_succ, N, Sq, loc] at this p; /-> p : (0 ≤ v.1 + (340 - 340 * o.1) ∧ v.1 + (340 - 340 * o.1) ≤ 1020 ∧ 0 ≤ v.2 + (342 - 340 * o.2) ∧ v.2 + (342 - 340 * o.2) ≤ 1020) ∧ (1 ≤ v.1 + (340 - 340 * o.1) → v.1 + (340 - 340 * o.1) ≤ 1019 → 1 ≤ v.2 + (342 - 340 * o.2) → 1019 < v.2 + (342 - 340 * o.2)) -/ omega
  let f (n : ℤ) : ℝ := (2.1 ^ n + (2.1 ^ n)⁻¹) / 2.1 ^ 160
  have f1 (n : ℤ) (h : 160 ≤ n.natAbs) : 1 ≤ f n := by
    grw [one_le_div (by positivity), h] <;> [skip; norm_num]
    --> ⊢ 2.1 ^ n.natAbs ≤ 2.1 ^ n + (2.1 ^ n)⁻¹
    obtain ⟨n, rfl | rfl⟩ := n.eq_nat_or_neg <;> simp <;> positivity
  have f0 (n) : 0 ≤ f n := by positivity
  have this (m : ℕ) (o) : h o ≤ f (2 * o.1 - o.2) + f (2 * o.2 - o.1) + 0.416 ^ m := by
    induction m generalizing o with
    --> ⊢ h o ≤ f (2 * o.1 - o.2) + f (2 * o.2 - o.1) + 0.416 ^ 0
    | zero => exact measureReal_le_one.trans (le_add_of_nonneg_left (by positivity))
    | succ m ih =>
      --> ih : ∀ (o : Site), h o ≤ f (2 * o.1 - o.2) + f (2 * o.2 - o.1) + 0.416 ^ m
      --> ⊢ h o ≤ f (2 * o.1 - o.2) + f (2 * o.2 - o.1) + 0.416 ^ (m + 1)
      have a := f0 (2 * o.1 - o.2); have b := f0 (2 * o.2 - o.1)
      --> a : 0 ≤ f (2 * o.1 - o.2);  b : 0 ≤ f (2 * o.2 - o.1)
      obtain c | c := or_iff_not_imp_left.2 (step o)
      --> c : 160 ≤ (2 * o.1 - o.2).natAbs ∨ 160 ≤ (2 * o.2 - o.1).natAbs
      · refine measureReal_le_one.trans (le_add_of_le_of_nonneg ?_ (by positivity))
        --> ⊢ 1 ≤ f (2 * o.1 - o.2) + f (2 * o.2 - o.1)
        obtain c | c := c <;> linarith [f1 _ c]
      --> c : h o ≤ 52e-3 * ∑ k, h (o + N k)
      grw [c, ih]
      --> ⊢ 52e-3 * ∑ k, (f (2 * (o + N k).1 - (o + N k).2) + f (2 * (o + N k).2 - (o + N k).1) + 0.416 ^ m) ≤ …
      simp only [Prod.fst_add, Prod.snd_add, mul_add (2 : ℤ), add_sub_add_comm]
      --> ⊢ 52e-3 * ∑ x, (f (2 * o.1 - o.2 + (2 * (N x).1 - (N x).2)) + f (2 * o.2 - o.1 + (2 * (N x).2 - (N x).1)) + 0.416 ^ m) ≤ …
      generalize 2 * o.1 - o.2 = p at *; generalize 2 * o.2 - o.1 = q at *
      --> p : ℤ;  a : 0 ≤ f p;  q : ℤ;  b : 0 ≤ f q
      --> ⊢ 52e-3 * ∑ x, (f (p + (2 * (N x).1 - (N x).2)) + f (q + (2 * (N x).2 - (N x).1)) + 0.416 ^ m) ≤ f p + f q + 0.416 ^ (m + 1)
      simp only [f, zpow_add₀ (show (2.1 : ℝ) ≠ 0 by norm_num), mul_inv] at a b ⊢
      --> a : 0 ≤ (2.1 ^ p + (2.1 ^ p)⁻¹) / 2.1 ^ 160;  b : 0 ≤ (2.1 ^ q + (2.1 ^ q)⁻¹) / 2.1 ^ 160
      --> ⊢ 52e-3 * ∑ x, ((2.1 ^ p * 2.1 ^ (2 * (N x).1 - (N x).2) + (2.1 ^ p)⁻¹ * (2.1 ^ (2 * (N x).1 - (N x).2))⁻¹) / 2.1 ^ 160 + (2.1 ^ q * 2.1 ^ (2 * (N x).2 - (N x).1) + (2.1 ^ q)⁻¹ * (2.1 ^ (2 * (N x).2 - (N x).1))⁻¹) / 2.1 ^ 160 + 0.416 ^ m) ≤ (2.1 ^ p + (2.1 ^ p)⁻¹) / 2.1 ^ 160 + (2.1 ^ q + (2.1 ^ q)⁻¹) / 2.1 ^ 160 + 0.416 ^ (m + 1)
      generalize (2.1 : ℝ) ^ p = x at *; generalize (2.1 : ℝ) ^ q = y at *
      --> x : ℝ;  a : 0 ≤ (x + x⁻¹) / 2.1 ^ 160;  y : ℝ;  b : 0 ≤ (y + y⁻¹) / 2.1 ^ 160
      --> ⊢ 52e-3 * ∑ x_1, ((x * 2.1 ^ (2 * (N x_1).1 - (N x_1).2) + x⁻¹ * (2.1 ^ (2 * (N x_1).1 - (N x_1).2))⁻¹) / 2.1 ^ 160 + (y * 2.1 ^ (2 * (N x_1).2 - (N x_1).1) + y⁻¹ * (2.1 ^ (2 * (N x_1).2 - (N x_1).1))⁻¹) / 2.1 ^ 160 + 0.416 ^ m) ≤ (x + x⁻¹) / 2.1 ^ 160 + (y + y⁻¹) / 2.1 ^ 160 + 0.416 ^ (m + 1)
      norm_num [Fin.sum_univ_succ, N, pow_succ _ m] at a b ⊢; linarith
  exact (this 200 0).trans (by norm_num [f])

end Kag

end
end

section -- K.Limit


/-! The entropy per cell, from squares and from strips. -/
noncomputable section
namespace Kag
set_option maxHeartbeats 400000
open Problem Finset Filter

def tri (a b c : Site) : Multiset (Site × Site) := {(a, b), (a, c), (b, c)}
def up (v : Site) := tri v (v.1, v.2 + 1) (v.1 + 1, v.2 + 1)
def down (v : Site) := tri (v.1 - 1, v.2 - 1) (v.1, v.2 - 1) v
def cell (c : Site) := up (2 * c.1 + 1, 2 * c.2) + down (2 * c.1 + 1, 2 * c.2)
def cellOf (e : Site × Site) : Site := ((e.1.1 + e.2.1) / 4, (e.1.2 + e.2.2 + 2 - e.1.1 % 2) / 4)

theorem mem_cell {e c} : e ∈ cell c ↔ cellOf e = c ∧ IsE e := by
  obtain ⟨⟨x, y⟩, X, Y⟩ := e
  --> x y X Y : ℤ  ⊢ ((x, y), X, Y) ∈ cell c ↔ cellOf ((x, y), X, Y) = c ∧ IsE ((x, y), X, Y)
  simp only [cell, up, down, tri, IsE, cellOf, Multiset.mem_add, Multiset.insert_eq_cons, Multiset.mem_cons,
    Multiset.mem_singleton, Prod.ext_iff]
  refine ⟨by omega, ?_⟩
  rintro ⟨_, _, _, h | h | h⟩ <;> by_cases p : x % 2 = 1 <;> by_cases q : y % 2 = 1 <;>
    repeat first | exact .inl (by omega) | exact .inr (by omega)

theorem mem_cells {e} {S : Finset Site} : e ∈ S.sum cell ↔ cellOf e ∈ S ∧ IsE e := by
  simp only [Multiset.mem_sum, mem_cell]; /-> ⊢ (∃ i ∈ S, cellOf e = i ∧ IsE e) ↔ cellOf e ∈ S ∧ IsE e -/ grind

theorem nodup_cells (S : Finset Site) : (S.sum cell).Nodup := by
  induction S using Finset.cons_induction with
  --> ⊢ (∅.sum cell).Nodup
  | empty => simp
  | cons c S h ih =>
    --> c : Site;  h : c ∉ S;  ih : (S.sum cell).Nodup  ⊢ ((cons c S h).sum cell).Nodup
    rw [sum_cons, Multiset.nodup_add, Multiset.disjoint_left]
    --> ⊢ (cell c).Nodup ∧ (∑ x ∈ S, cell x).Nodup ∧ ∀ {a : Site × Site}, a ∈ cell c → a ∉ ∑ x ∈ S, cell x
    exact ⟨by simp [cell, up, down, tri], ih, fun a b => h ((mem_cell.1 a).1 ▸ (mem_cells.1 b).1)⟩

def lz (E : Multiset (Site × Site)) : ℝ := Real.log (ZF E ⊥)

theorem lz_add (E c) : lz E ≤ lz (E + c) ∧ lz (E + c) ≤ c.card + lz E := by
  have p := ZF_pos E ⊥
  --> p : 0 < ZF E ⊥
  refine ⟨Real.log_le_log p (ZF_add ..).1, (Real.log_le_log (ZF_pos ..) (ZF_add ..).2).trans ?_⟩
  --> ⊢ Real.log (2 ^ c.card * ZF E ⊥) ≤ ↑c.card + lz E
  grw [Real.log_mul (by positivity) p.ne', Real.log_pow, Real.log_le_sub_one_of_pos two_pos]; /-> ⊢ ↑c.card * (2 - 1) + Real.log (ZF E ⊥) ≤ ↑c.card + lz E -/ norm_num [lz]

theorem lz_mono {E E'} (h : E ≤ E') : lz E ≤ lz E' := by obtain ⟨c, rfl⟩ := exists_add_of_le h; /-> c : Multiset (Site × Site);  h : E ≤ E + c  ⊢ lz E ≤ lz (E + c) -/ exact (lz_add ..).1

def Near (c : Site) : Prop := (2 * c.1 - c.2).natAbs < 27990 ∧ (2 * c.2 - c.1).natAbs < 27990
def Bef (c : Site) : Prop := 2 * c.1 < c.2 ∨ 2 * c.1 = c.2 ∧ c.1 < 0

def Loc (K : ℝ) : Prop := (0 ≤ K ∧ K ≤ 6) ∧ ∀ (S : Finset Site) c, (∀ a, Near a → (a + c ∈ S ↔ Bef a)) →
  |lz (S.sum cell + cell c) - lz (S.sum cell) - K| ≤ 1e-49

theorem lz_cell (E c) : 0 ≤ lz (E + cell c) - lz E ∧ lz (E + cell c) - lz E ≤ 6 := by
  simpa [show (cell c).card = 6 from rfl] using lz_add E (cell c)

theorem Sub.loc (H : Sub) : ∃ K, Loc K := by
  obtain ⟨N, hN⟩ := ((Set.finite_Icc (-30000, -30000) (30000, 30000)).subset (t := {a | Near a ∧ Bef a}) fun a h => by
    --> a : ℤ × ℤ;  h : a ∈ {a | Near a ∧ Bef a}  ⊢ a ∈ Set.Icc (-30000, -30000) (30000, 30000)
    obtain ⟨_, _⟩ := h.1; simp only [Set.mem_Icc, Prod.le_def]; omega).exists_finset
  --> N : Finset (ℤ × ℤ);  hN : ∀ (a : ℤ × ℤ), a ∈ N ↔ a ∈ {a | Near a ∧ Bef a}
  refine ⟨_, lz_cell (N.sum cell) 0, fun S c h => ?_⟩
  --> S : Finset Site;  c : Site;  h : ∀ (a : Site), Near a → (a + c ∈ S ↔ Bef a)
  --> ⊢ |lz (S.sum cell + cell c) - lz (S.sum cell) - (lz (N.sum cell + cell 0) - lz (N.sum cell))| ≤ 1e-49
  obtain ⟨S, rfl⟩ := (Equiv.addRight c).finsetCongr.surjective S
  --> h : ∀ (a : Site), Near a → (a + c ∈ (Equiv.finsetCongr (Equiv.addRight c)) S ↔ Bef a)
  --> ⊢ |lz (((Equiv.finsetCongr (Equiv.addRight c)) S).sum cell + cell c) - lz (((Equiv.finsetCongr (Equiv.addRight c)) S).sum cell) - …| ≤ 1e-49
  let f (v : Site) := v + (2 * c.1, 2 * c.2)
  have e (a) : cell (a + c) = Multiset.mapAddMonoidHom (Prod.map f f) (cell a) := by
    simp [cell, up, down, tri, f, mul_add, add_right_comm _ (2 * _ : ℤ) 1, sub_add_eq_add_sub]; ring_nf
  have s : N ⊆ S := fun a m => by simpa using (h a ((hN a).1 m).1).2 ((hN a).1 m).2
  have := (influence idx (c := cell 0) (E' := (S \ N).sum cell) (nodup_cells N) (by simp [Ins, cell, up, down, tri, Sq, Kag.loc, -Prod.forall])
    fun e m => ?_).trans (mul_le_mul_of_nonneg_left (H.far (nodup_cells N) fun _ m => (mem_cells.1 m).2) (by positivity))
  --> this : |rat (cell 0) ((S \ N).sum cell + N.sum cell) ⊥ - rat (cell 0) (N.sum cell) ⊥| ≤ 2 ^ (cell 0).card * 15e-52
  · rw [← zero_add c, e, zero_add]
    --> ⊢ |lz (… + (Multiset.mapAddMonoidHom (Prod.map f f)) (cell 0)) - … - …| ≤ 1e-49
    simp only [Equiv.finsetCongr_apply, sum_map, Equiv.coe_toEmbedding, Equiv.coe_addRight, e, ← map_sum, ← map_add]
    --> ⊢ |lz (… (∑ x ∈ S, cell x + cell 0)) - lz ((Multiset.mapAddMonoidHom (Prod.map f f)) (∑ x ∈ S, cell x)) - …| ≤ 1e-49
    simp only [lz, Multiset.coe_mapAddMonoidHom, ZF_map (f := f) (add_left_injective _), ← Real.log_div (ZF_pos ..).ne' (ZF_pos ..).ne']
    --> ⊢ |Real.log (ZF (∑ x ∈ S, cell x + cell 0) ⊥ / ZF (∑ x ∈ S, cell x) ⊥) - Real.log (ZF (N.sum cell + cell 0) ⊥ / ZF (N.sum cell) ⊥)| ≤ 1e-49
    rw [sum_sdiff s, show (cell 0).card = 6 from rfl] at this
    --> this : |rat (cell 0) (∑ x ∈ S, cell x) ⊥ - rat (cell 0) (N.sum cell) ⊥| ≤ 2 ^ 6 * 15e-52
    have l {x y : ℝ} (a : 1 ≤ x) (b : 1 ≤ y) (h : x - y ≤ 2 ^ 6 * 1.5e-51) : x.log - y.log ≤ 1e-49 := by
      grw [← Real.log_div (by positivity) (by positivity), Real.log_le_sub_one_of_pos (by positivity)]
      --> ⊢ x / y - 1 ≤ 1e-49
      field_simp; /-> ⊢ x - y ≤ y * 1e-49 -/ linarith
    have o (E) : 1 ≤ rat (cell 0) E ⊥ := (one_le_div (ZF_pos ..)).2 (ZF_add ..).1
    exact abs_sub_le_iff.2 ((abs_sub_le_iff.1 this).imp (l (o _) (o _)) (l (o _) (o _)))
  --> e : Site × Site;  m : e ∈ (S \ N).sum cell  ⊢ e.1 ∈ Far ∧ e.2 ∈ Far
  obtain ⟨m, -, -, he⟩ := mem_cells.1 m
  --> m : cellOf e ∈ S \ N
  --> he : e.2.1 = e.1.1 + 1 ∧ e.2.2 = e.1.2 ∨ e.2.1 = e.1.1 ∧ e.2.2 = e.1.2 + 1 ∨ e.2.1 = e.1.1 + 1 ∧ e.2.2 = e.1.2 + 1
  rw [Finset.mem_sdiff, hN] at m
  --> m : cellOf e ∈ S ∧ cellOf e ∉ {a | Near a ∧ Bef a}
  have : ¬Near (cellOf e) := fun n => m.2 ⟨n, (h _ n).1 (by simpa using m.1)⟩
  simp only [Far, Near, cellOf, Set.mem_setOf] at this ⊢; /-> this : ¬((2 * ((e.1.1 + e.2.1) / 4) - (e.1.2 + e.2.2 + 2 - e.1.1 % 2) / 4).natAbs < 27990 ∧ (2 * ((e.1.2 + e.2.2 + 2 - e.1.1 % 2) / 4) - (e.1.1 + e.2.1) / 4).natAbs < 27990)  ⊢ (55900 ≤ (2 * e.1.1 - e.1.2).natAbs ∨ 55900 ≤ (2 * e.1.2 - e.1.1).natAbs) ∧ (55900 ≤ (2 * e.2.1 - e.2.2).natAbs ∨ 55900 ≤ (2 * e.2.2 - e.2.1).natAbs) -/ omega

variable {K : ℝ}

theorem Loc.sum (H : Loc K) (S T D : Finset Site) (h : ∀ c ∈ T, c ∈ D → ∀ a, Near a →
    (a + c ∈ S → Bef a) ∧ (Bef a → a + c ∈ S ∨ a + c ∈ T)) (hd : Disjoint S T) :
    |lz (S.sum cell + T.sum cell) - lz (S.sum cell) - #T * K| ≤ #T * 1e-49 + 6 * #(T \ D) := by
  induction T using induction_on_max_value (fun c : Site => toLex (2 * c.1 - c.2, c.1)) with
  --> h : ∀ c ∈ ∅, c ∈ D → ∀ (a : Site), Near a → (a + c ∈ S → Bef a) ∧ (Bef a → a + c ∈ S ∨ a + c ∈ ∅)
  --> hd : Disjoint S ∅
  --> ⊢ |lz (S.sum cell + ∅.sum cell) - lz (S.sum cell) - ↑(#∅) * K| ≤ ↑(#∅) * 1e-49 + 6 * ↑(#(∅ \ D))
  | empty => simp
  | insert c T m mx ih =>
    --> c : Site;  m : c ∉ T;  mx : ∀ x ∈ T, toLex (2 * x.1 - x.2, x.1) ≤ toLex (2 * c.1 - c.2, c.1)
    --> ih : (∀ c ∈ T, c ∈ D → ∀ (a : Site), Near a → (a + c ∈ S → Bef a) ∧ (Bef a → a + c ∈ S ∨ a + c ∈ T)) → Disjoint S T → |lz (S.sum cell + T.sum cell) - lz (S.sum cell) - ↑(#T) * K| ≤ ↑(#T) * 1e-49 + 6 * ↑(#(T \ D))
    --> h : ∀ c_1 ∈ insert c T, c_1 ∈ D → ∀ (a : Site), Near a → (a + c_1 ∈ S → Bef a) ∧ (Bef a → a + c_1 ∈ S ∨ a + c_1 ∈ insert c T)
    --> hd : Disjoint S (insert c T)
    --> ⊢ |lz (S.sum cell + (insert c T).sum cell) - lz (S.sum cell) - ↑(#(insert c T)) * K| ≤ ↑(#(insert c T)) * 1e-49 + 6 * ↑(#(insert c T \ D))
    simp only [Prod.Lex.toLex_le_toLex] at mx
    --> mx : ∀ x ∈ T, 2 * x.1 - x.2 < 2 * c.1 - c.2 ∨ 2 * x.1 - x.2 = 2 * c.1 - c.2 ∧ x.1 ≤ c.1
    rw [disjoint_insert_right] at hd
    --> hd : c ∉ S ∧ Disjoint S T
    have ih := ih (fun b mb d a n => (h b (by simp [mb]) d a n).imp_right fun h f => (h f).imp_right fun h =>
      mem_of_mem_insert_of_ne h fun e => by have := mx b mb; subst e; simp [Bef] at this f; omega) hd.2
    --> ih : |lz (S.sum cell + T.sum cell) - lz (S.sum cell) - ↑(#T) * K| ≤ ↑(#T) * 1e-49 + 6 * ↑(#(T \ D))
    rw [sum_insert m, card_insert_of_notMem m, add_comm (cell c), ← add_assoc]
    --> ⊢ |lz (S.sum cell + ∑ x ∈ T, cell x + cell c) - lz (S.sum cell) - ↑(#T + 1) * K| ≤ ↑(#T + 1) * 1e-49 + 6 * ↑(#(insert c T \ D))
    by_cases d : c ∈ D
    --> d : c ∈ D
    · have := H.2 (S ∪ T) c fun a n => by
        --> a : Site;  n : Near a  ⊢ a + c ∈ S ∪ T ↔ Bef a
        have := h c (by simp) d a n; have := mx (a + c)
        --> this✝ : (a + c ∈ S → Bef a) ∧ (Bef a → a + c ∈ S ∨ a + c ∈ insert c T)
        --> this : a + c ∈ T → 2 * (a + c).1 - (a + c).2 < 2 * c.1 - c.2 ∨ 2 * (a + c).1 - (a + c).2 = 2 * c.1 - c.2 ∧ (a + c).1 ≤ c.1
        have : a = 0 → a + c ∉ T := by simp +contextual [m]
        clear ih h mx; simp [Bef, Prod.ext_iff] at *; grind
      --> this : |lz ((S ∪ T).sum cell + cell c) - lz ((S ∪ T).sum cell) - K| ≤ 1e-49
      rw [sum_union hd.2] at this
      --> this : |lz (∑ x ∈ S, cell x + ∑ x ∈ T, cell x + cell c) - lz (∑ x ∈ S, cell x + ∑ x ∈ T, cell x) - K| ≤ 1e-49
      rw [insert_sdiff_of_mem _ d]; push_cast; clear * - ih this; /-> ⊢ |… - (↑(#T) + 1) * K| ≤ (↑(#T) + 1) * 1e-49 + 6 * ↑(#(T \ D)) -/ grind
    --> d : c ∉ D
    · have := lz_cell (S.sum cell + T.sum cell) c; have k := H.1
      --> this : 0 ≤ lz (S.sum cell + T.sum cell + cell c) - lz (S.sum cell + T.sum cell) ∧ lz (S.sum cell + T.sum cell + cell c) - lz (S.sum cell + T.sum cell) ≤ 6
      --> k : 0 ≤ K ∧ K ≤ 6
      rw [insert_sdiff_of_notMem _ d, card_insert_of_notMem (by simp [m])]; push_cast; clear * - ih this k; /-> ⊢ |… - (↑(#T) + 1) * K| ≤ (↑(#T) + 1) * 1e-49 + 6 * (↑(#(T \ D)) + 1) -/ grind

def rect (f : ℤ → ℤ) (y : ℤ) (n t : ℕ) : Finset Site := (range t ×ˢ range n).map
  ⟨fun p : ℕ × ℕ => (p.2 + f (p.1 + y), p.1 + y), fun a b h => by simp only [Prod.ext_iff] at *; /-> h : ↑a.2 + f (↑a.1 + y) = ↑b.2 + f (↑b.1 + y) ∧ ↑a.1 + y = ↑b.1 + y  ⊢ a.1 = b.1 ∧ a.2 = b.2 -/ grind⟩

@[simp] theorem card_rect {f y n t} : #(rect f y n t) = t * n := by simp [rect]
@[simp] theorem mem_rect {f y n t c} : c ∈ rect f y n t ↔ y ≤ c.2 ∧ c.2 < y + t ∧ f c.2 ≤ c.1 ∧ c.1 < f c.2 + n := by
  rw [rect, Finset.mem_map]
  --> ⊢ (∃ a ∈ range t ×ˢ range n, { toFun := fun p => (↑p.2 + f (↑p.1 + y), ↑p.1 + y), inj' := ⋯ } a = c) ↔ …
  change (∃ p ∈ _, (_, _) = c) ↔ _
  --> ⊢ (∃ p ∈ range t ×ˢ range n, (↑p.2 + f (↑p.1 + y), ↑p.1 + y) = c) ↔ …
  exact ⟨by grind, fun h => ⟨((c.2 - y).toNat, (c.1 - f c.2).toNat), by simp [h]; /-> h : y ≤ c.2 ∧ c.2 < y + ↑t ∧ f c.2 ≤ c.1 ∧ c.1 < f c.2 + ↑n  ⊢ c.2 - y < ↑t ∧ c.1 - f c.2 < ↑n -/ omega⟩⟩

theorem Loc.square (H : Loc K) (x y L) : |lz ((rect (fun _ => x) y L L).sum cell) - L * L * K| ≤ L * L * 1e-49 + 720000 * L := by
  obtain ⟨R, hR⟩ : ∃ R, R = 60000 := ⟨_, rfl⟩
  have := H.sum ∅ (rect (fun _ => x) y L L) (rect (fun _ => x + 30000) (y + 30000) (L - R) (L - R))
    (by simp [Near]; omega) (by simp)
  --> this : |lz (∅.sum cell + (rect (fun x_1 => x) y L L).sum cell) - lz (∅.sum cell) - ↑(#(rect (fun x_1 => x) y L L)) * K| ≤ ↑(#(rect (fun x_1 => x) y L L)) * 1e-49 + 6 * ↑(#(rect (fun x_1 => x) y L L \ rect (fun x_1 => x + 30000) (y + 30000) (L - R) (L - R)))
  rw [card_sdiff_of_subset fun c => by simp; omega] at this
  --> this : … ≤ … + 6 * ↑(#(rect (fun x_1 => x) y L L) - #(rect (fun x_1 => x + 30000) (y + 30000) (L - R) (L - R)))
  simp only [card_rect, Nat.mul_self_sub_mul_self_eq] at this
  --> this : |… - ↑(L * L) * K| ≤ ↑(L * L) * 1e-49 + 6 * ↑((L + (L - R)) * (L - (L - R)))
  grw [show L - (L - R) ≤ 60000 by omega, L.sub_le] at this
  --> this : … ≤ ↑(L * L) * 1e-49 + 6 * ↑((L + L) * 60000)
  simp [show lz 0 = 0 by simp [lz]] at this; /-> this : |lz ((rect (fun x_1 => x) y L L).sum cell) - ↑L * ↑L * K| ≤ ↑L * ↑L * 1e-49 + 6 * ((↑L + ↑L) * 60000) -/ linarith

def strip (n t : ℕ) := (rect (fun j => (j + 1) / 2) 0 n t).sum cell

theorem strip_eq (n t) : strip n t = ∑ j ∈ range t, ∑ x ∈ range n, cell (x + (j + 1) / 2, j) := by
  rw [strip, rect, sum_map, sum_product]; /-> ⊢ ∑ x ∈ range t, ∑ y ∈ range n, cell ({ toFun := fun p => (↑p.2 + (↑p.1 + 0 + 1) / 2, ↑p.1 + 0), inj' := ⋯ } (x, y)) = … -/ rfl

theorem Loc.strip (H : Loc K) {n} (hn : 14000 ≤ n) (t) : |lz (strip (n + 1) t) - lz (strip n t) - t * K| ≤ t * 1e-49 + 360000 := by
  obtain ⟨R, hR⟩ : ∃ R, R = 60000 := ⟨_, rfl⟩
  have := H.sum (rect (fun j => (j + 1) / 2) 0 n t) (rect (fun j => n + (j + 1) / 2) 0 1 t)
    (rect (fun j => n + (j + 1) / 2) 30000 1 (t - R)) (by simp [Near, Bef]; omega) (by simp [disjoint_left]; /-> ⊢ ∀ (a b : ℤ), 0 ≤ b → b < ↑t → (b + 1) / 2 ≤ a → a < (b + 1) / 2 + ↑n → 0 ≤ b → b < ↑t → ↑n + (b + 1) / 2 ≤ a → ↑n + (b + 1) / 2 < a -/ omega)
  --> this : |lz ((rect (fun j => (j + 1) / 2) 0 n t).sum cell + (rect (fun j => ↑n + (j + 1) / 2) 0 1 t).sum cell) - lz ((rect (fun j => (j + 1) / 2) 0 n t).sum cell) - ↑(#(rect (fun j => ↑n + (j + 1) / 2) 0 1 t)) * K| ≤ ↑(#(rect (fun j => ↑n + (j + 1) / 2) 0 1 t)) * 1e-49 + 6 * ↑(#(rect (fun j => ↑n + (j + 1) / 2) 0 1 t \ rect (fun j => ↑n + (j + 1) / 2) 30000 1 (t - R)))
  rw [card_sdiff_of_subset fun c => by simp; omega] at this
  --> this : … ≤ … + 6 * ↑(#(rect (fun j => ↑n + (j + 1) / 2) 0 1 t) - #(rect (fun j => ↑n + (j + 1) / 2) 30000 1 (t - R)))
  simp only [card_rect, mul_one] at this
  --> this : |… - ↑t * K| ≤ ↑t * 1e-49 + 6 * ↑(t - (t - R))
  grw [show t - (t - R) ≤ 60000 by omega] at this
  --> this : … ≤ ↑t * 1e-49 + 6 * ↑60000
  rw [show Kag.strip (n + 1) t = Kag.strip n t + (rect (fun j => n + (j + 1) / 2) 0 1 t).sum cell by
    rw [rect, sum_map, sum_product]; /-> ⊢ Kag.strip (n + 1) t = Kag.strip n t + ∑ x ∈ range t, ∑ y ∈ range 1, cell ({ toFun := fun p => (↑p.2 + (↑n + (↑p.1 + 0 + 1) / 2), ↑p.1 + 0), inj' := ⋯ } (x, y)) -/ simp [strip_eq, sum_range_succ, sum_add_distrib, DFunLike.coe]]
  --> ⊢ |lz (Kag.strip n t + (rect (fun j => ↑n + (j + 1) / 2) 0 1 t).sum cell) - lz (Kag.strip n t) - ↑t * K| ≤ ↑t * 1e-49 + 360000
  exact this.trans (by norm_num)

theorem count_eq (L : ℕ) : ∃ E, Real.log (count L) = lz E ∧ E.Nodup ∧
    ∀ e, e ∈ E ↔ IsE e ∧ 0 ≤ e.1.1 ∧ 0 ≤ e.1.2 ∧ e.2.1 < 2 * L ∧ e.2.2 < 2 * L := by
  classical
  let E : Finset (patch L × patch L) := {e | e.2.1 - e.1.1 ∈ steps}
  refine ⟨E.1.map (Prod.map (↑) (↑)), ?_, E.2.map (Subtype.val_injective.prodMap Subtype.val_injective), fun e => ?_⟩
  --> ⊢ Real.log ↑(count L) = lz (Multiset.map (Prod.map Subtype.val Subtype.val) E.val)
  · rw [lz, ZF_map Subtype.val_injective, show ⊥ = (⊥ : SimpleGraph (patch L)).reachableSetoid from
      Setoid.ext fun _ _ => SimpleGraph.reachable_bot.symm, ← ZF_count _ _ (grid L) (by simp) (E.2.map_on ?_) (by simp) ?_]
    --> ⊢ Real.log ↑(count L) = Real.log (∑ F, if ⊥ ≤ F ∧ F ≤ grid L ∧ F.IsAcyclic then 1 else 0)
    · simp [count, Fintype.card_subtype]; /-> ⊢ Real.log ↑(#{x | x ≤ grid L ∧ x.IsAcyclic}) = Real.log ↑(#{x | x ≤ grid L ∧ x.IsAcyclic}) -/ congr!
    --> ⊢ ∀ x ∈ E.val, ∀ y ∈ E.val, s(x.1, x.2) = s(y.1, y.2) → x = y
    · simp only [E, Finset.mem_val, mem_filter, steps, mem_insert, mem_singleton, Sym2.eq_iff, Prod.ext_iff,
        Prod.fst_sub, Prod.snd_sub]; grind
    --> ⊢ ∀ (x y : ↥(patch L)), (grid L).Adj x y ↔ ⊥.Adj x y ∨ (x, y) ∈ E.val ∨ (y, x) ∈ E.val
    intro x y; by_cases h : x = y <;> simp [E, grid, h]; /-> x y : ↥(patch L);  h : x = y  ⊢ 0 ∉ steps -/ decide
  --> e : Site × Site  ⊢ e ∈ Multiset.map (Prod.map Subtype.val Subtype.val) E.val ↔ …
  trans e.1 ∈ patch L ∧ e.2 ∈ patch L ∧ e.2 - e.1 ∈ steps
  --> ⊢ e ∈ Multiset.map (Prod.map Subtype.val Subtype.val) E.val ↔ e.1 ∈ patch L ∧ e.2 ∈ patch L ∧ e.2 - e.1 ∈ steps
  · rw [Multiset.mem_map]
    --> ⊢ (∃ a ∈ E.val, Prod.map Subtype.val Subtype.val a = e) ↔ e.1 ∈ patch L ∧ e.2 ∈ patch L ∧ e.2 - e.1 ∈ steps
    exact ⟨by rintro ⟨a, h, rfl⟩; simpa [E] using h, fun ⟨a, b, c⟩ => ⟨(⟨_, a⟩, ⟨_, b⟩), by simpa [E], rfl⟩⟩
  --> ⊢ e.1 ∈ patch L ∧ e.2 ∈ patch L ∧ e.2 - e.1 ∈ steps ↔ …
  simp [patch, steps, IsE, Int.odd_iff, Prod.ext_iff]; omega

theorem Loc.value (H : Loc K) : |3 * value - K| ≤ 2e-49 := by
  have : ∀ᶠ L : ℕ in atTop, (K - 2e-49) / 3 ≤ Real.log (count L) / (3 * L ^ 2) ∧
      Real.log (count L) / (3 * L ^ 2) ≤ (K + 2e-49) / 3 := by
    filter_upwards [tendsto_natCast_atTop_atTop.eventually_ge_atTop (1e60 : ℝ)] with L hL
    --> L : ℕ;  hL : 1e60 ≤ ↑L
    rcases L with _ | L
    --> hL : 1e60 ≤ ↑0
    --> ⊢ (K - 2e-49) / 3 ≤ Real.log ↑(count 0) / (3 * ↑0 ^ 2) ∧ Real.log ↑(count 0) / (3 * ↑0 ^ 2) ≤ (K + 2e-49) / 3
    · norm_num at hL
    --> hL : 1e60 ≤ ↑(L + 1)
    --> ⊢ (K - 2e-49) / 3 ≤ Real.log ↑(count (L + 1)) / (3 * ↑(L + 1) ^ 2) ∧ Real.log ↑(count (L + 1)) / (3 * ↑(L + 1) ^ 2) ≤ (K + 2e-49) / 3
    obtain ⟨E, e, n, m⟩ := count_eq (L + 1)
    --> E : Multiset (Site × Site);  e : Real.log ↑(count (L + 1)) = lz E;  n : E.Nodup
    --> m : ∀ (e : Site × Site), e ∈ E ↔ IsE e ∧ 0 ≤ e.1.1 ∧ 0 ≤ e.1.2 ∧ e.2.1 < 2 * ↑(L + 1) ∧ e.2.2 < 2 * ↑(L + 1)
    have a := lz_mono ((Multiset.le_iff_subset (t := E) (nodup_cells (rect (fun _ => 0) 1 L L))).2 fun e => by
      --> e : Site × Site  ⊢ e ∈ (rect (fun x => 0) 1 L L).sum cell → e ∈ E
      simp +contextual [↓mem_cells, m]; simp only [IsE, cellOf]; /-> ⊢ 1 ≤ (e.1.2 + e.2.2 + 2 - e.1.1 % 2) / 4 → (e.1.2 + e.2.2 + 2 - e.1.1 % 2) / 4 < 1 + ↑L → 0 ≤ (e.1.1 + e.2.1) / 4 → (e.1.1 + e.2.1) / 4 < ↑L → (e.1.1 % 2 = 1 ∨ e.1.2 % 2 = 1) ∧ (e.2.1 % 2 = 1 ∨ e.2.2 % 2 = 1) ∧ (e.2.1 = e.1.1 + 1 ∧ e.2.2 = e.1.2 ∨ e.2.1 = e.1.1 ∧ e.2.2 = e.1.2 + 1 ∨ e.2.1 = e.1.1 + 1 ∧ e.2.2 = e.1.2 + 1) → 0 ≤ e.1.1 ∧ 0 ≤ e.1.2 ∧ e.2.1 < 2 * (↑L + 1) ∧ e.2.2 < 2 * (↑L + 1) -/ omega)
    --> a : lz ((rect (fun x => 0) 1 L L).sum cell) ≤ lz E
    have b := lz_mono ((Multiset.le_iff_subset (t := (rect (fun _ => -1) 0 (L + 2) (L + 2)).sum cell) n).2 fun e => by
      --> e : Site × Site  ⊢ e ∈ E → e ∈ (rect (fun x => -1) 0 (L + 2) (L + 2)).sum cell
      simp +contextual [↓mem_cells, m]; simp only [IsE, cellOf]; /-> ⊢ (e.1.1 % 2 = 1 ∨ e.1.2 % 2 = 1) ∧ (e.2.1 % 2 = 1 ∨ e.2.2 % 2 = 1) ∧ (e.2.1 = e.1.1 + 1 ∧ e.2.2 = e.1.2 ∨ e.2.1 = e.1.1 ∧ e.2.2 = e.1.2 + 1 ∨ e.2.1 = e.1.1 + 1 ∧ e.2.2 = e.1.2 + 1) → 0 ≤ e.1.1 → 0 ≤ e.1.2 → e.2.1 < 2 * (↑L + 1) → e.2.2 < 2 * (↑L + 1) → 0 ≤ (e.1.2 + e.2.2 + 2 - e.1.1 % 2) / 4 ∧ (e.1.2 + e.2.2 + 2 - e.1.1 % 2) / 4 < ↑L + 2 ∧ -1 ≤ (e.1.1 + e.2.1) / 4 ∧ 1 + (e.1.1 + e.2.1) / 4 < ↑L + 2 -/ omega)
    --> b : lz E ≤ lz ((rect (fun x => -1) 0 (L + 2) (L + 2)).sum cell)
    have c := (abs_le.1 (H.square 0 1 L)).1; have d := (abs_le.1 (H.square (-1) 0 (L + 2))).2
    --> c : -(↑L * ↑L * 1e-49 + 720000 * ↑L) ≤ lz ((rect (fun x => 0) 1 L L).sum cell) - ↑L * ↑L * K
    --> d : lz ((rect (fun x => -1) 0 (L + 2) (L + 2)).sum cell) - ↑(L + 2) * ↑(L + 2) * K ≤ ↑(L + 2) * ↑(L + 2) * 1e-49 + 720000 * ↑(L + 2)
    rw [e, le_div_iff₀ (by positivity), div_le_iff₀ (by positivity)]
    --> ⊢ (K - 2e-49) / 3 * (3 * ↑(L + 1) ^ 2) ≤ lz E ∧ lz E ≤ (K + 2e-49) / 3 * (3 * ↑(L + 1) ^ 2)
    have p := L.cast_nonneg (α := ℝ)
    --> p : 0 ≤ ↑L
    push_cast at d hL ⊢
    --> d : … - (↑L + 2) * (↑L + 2) * K ≤ (↑L + 2) * (↑L + 2) * 1e-49 + 720000 * (↑L + 2);  hL : 1e60 ≤ ↑L + 1
    --> ⊢ (K - 2e-49) / 3 * (3 * (↑L + 1) ^ 2) ≤ lz E ∧ lz E ≤ (K + 2e-49) / 3 * (3 * (↑L + 1) ^ 2)
    constructor <;> linarith [mul_le_mul_of_nonneg_left hL p, mul_le_mul_of_nonneg_left H.1.2 p, H.1.2]
  obtain ⟨a, b⟩ := eventually_and.1 this
  --> a : ∀ᶠ (x : ℕ) in atTop, (K - 2e-49) / 3 ≤ Real.log ↑(count x) / (3 * ↑x ^ 2)
  --> b : ∀ᶠ (x : ℕ) in atTop, Real.log ↑(count x) / (3 * ↑x ^ 2) ≤ (K + 2e-49) / 3
  have c : _root_.value ≤ _ := limsup_le_of_le (isCoboundedUnder_le_of_eventually_le _ a) b
  --> c : _root_.value ≤ (K + 2e-49) / 3
  have d : _ ≤ _root_.value := le_limsup_of_frequently_le a.frequently ⟨_, b⟩
  --> d : (K - 2e-49) / 3 ≤ _root_.value
  rw [abs_le]; /-> ⊢ -2e-49 ≤ 3 * _root_.value - K ∧ 3 * _root_.value - K ≤ 2e-49 -/ constructor <;> linarith

end Kag

end
end

section -- K.Strip



/-! A strip as a sequence of gates. -/
noncomputable section
namespace Kag
open Finset Problem
set_option maxHeartbeats 400000

inductive Vx | s (j m : ℕ) | y (j m : ℕ) | k (j m : ℕ)

namespace Vx
instance : Nontrivial Vx := ⟨s 0 0, k 0 0, nofun⟩
variable (n : ℕ)

def gE (j m : ℕ) := bow (k j (m + 1)) (s (j + 1) m) (y j m) (s j (n + 1 - m)) (k j m)
def row (j : ℕ) (E : List (Vx × Vx)) : ℕ → List (Vx × Vx)
  | 0 => E
  | m + 1 => gE n j (m + 1) (row j E m)
def base : ℕ → List (Vx × Vx)
  | 0 => []
  | j + 1 => gE n (j + 1) 0 (row n j (base j) (n + 1))

def Fut (J M : ℕ) : Vx → Prop
  | s j m => j ≤ J ∨ j = J + 1 ∧ m < M
  | y j m => j < J ∨ j = J ∧ m < M
  | k j m => j < J ∨ j = J ∧ m ≤ M ∧ 0 < M

theorem nil {α : Type} {P : α → Prop} : ∀ x ∈ [], P x := by simp

theorem fut_row {J M} (j m) (h : j < J ∨ j = J ∧ m < M) : Eds (Fut J M) (row n j (base n j) m) := by
  induction j using Nat.strong_induction_on generalizing m with | _ j ih
  --> ih : ∀ m < j, ∀ (m_1 : ℕ), m < J ∨ m = J ∧ m_1 < M → Eds (Fut J M) (row n m (base n m) m_1)
  induction m with
  | zero =>
    --> h : j < J ∨ j = J ∧ 0 < M  ⊢ Eds (Fut J M) (row n j (base n j) 0)
    rcases j with _ | j
    --> ih : ∀ m < 0, ∀ (m_1 : ℕ), m < J ∨ m = J ∧ m_1 < M → Eds (Fut J M) (row n m (base n m) m_1)
    --> h : 0 < J ∨ 0 = J ∧ 0 < M  ⊢ Eds (Fut J M) (row n 0 (base n 0) 0)
    · exact nil
    --> ih : ∀ m < j + 1, ∀ (m_1 : ℕ), m < J ∨ m = J ∧ m_1 < M → Eds (Fut J M) (row n m (base n m) m_1)
    --> h : j + 1 < J ∨ j + 1 = J ∧ 0 < M  ⊢ Eds (Fut J M) (row n (j + 1) (base n (j + 1)) 0)
    rw [row, base]; simp [gE, bow, Fut, ih j (by simp) (n + 1) (by omega)]; /-> ⊢ (j + 1 < J ∨ j + 1 = J ∧ 0 < M) ∧ ((j + 1 < J ∨ j + 1 = J ∧ 1 ≤ M ∧ 0 < M) ∧ (j + 1 < J ∨ j + 1 = J ∧ 0 < M)) ∧ ((j + 1 < J ∨ j + 1 = J ∧ 1 ≤ M ∧ 0 < M) ∧ (j < J ∨ j = J ∧ n + 1 < M)) ∧ (j + 1 < J ∨ j + 1 = J ∧ 0 < M) ∧ (j < J ∨ j = J ∧ n + 1 < M) -/ omega
  --> ih : j < J ∨ j = J ∧ m < M → Eds (Fut J M) (row n j (base n j) m);  h : j < J ∨ j = J ∧ m + 1 < M
  --> ⊢ Eds (Fut J M) (row n j (base n j) (m + 1))
  | succ m ih => simp [row, gE, bow, Fut, ih (by omega)]; /-> ⊢ (j < J ∨ j = J ∧ m + 1 < M) ∧ ((j < J ∨ j = J ∧ m + 1 < M) ∧ (j < J ∨ j = J ∧ m < M ∧ 0 < M)) ∧ ((j < J ∨ j = J ∧ m + 1 < M ∧ 0 < M) ∧ (j < J ∨ j = J ∧ m + 1 < M)) ∧ ((j < J ∨ j = J ∧ m + 1 < M ∧ 0 < M) ∧ (j ≤ J ∨ j = J + 1 ∧ n - m < M)) ∧ (j < J ∨ j = J ∧ m + 1 < M) ∧ (j ≤ J ∨ j = J + 1 ∧ n - m < M) -/ omega

def lab (j : ℕ) (T : List (Vx × Ltr)) (a : Ltr) : Word → List (Vx × Ltr)
  | [] => (s j 0, a) :: T
  | A :: L => (s j (L.length + 1), A) :: lab j T a L

theorem lts_lab {P j T a L} (h : Lts P T) (H : ∀ m ≤ L.length, P (s j m)) : Lts P (lab j T a L) := by
  induction L <;> simp [lab] <;> grind

theorem gE_eq {Φ E L R j m} (H : Fer Φ) (h : Ctx (Fut j m) E L R) (K B) :
    Φ (gE n j m E) ((k j (m + 1), K) :: L) ((s (j + 1) m, B) :: R) =
      ∑ N, ∑ A, gate A N K B * Φ E ((k j m, N) :: (s j (n + 1 - m), A) :: L) R := by
  have this (v) (_ : ¬Fut j m v) : Ctx (v ≠ ·) E L R := by unfold Ctx Eds Lts at *; /-> h : (∀ e ∈ E, Fut j m e.1 ∧ Fut j m e.2) ∧ (∀ x ∈ L, Fut j m x.1) ∧ ∀ x ∈ R, Fut j m x.1  ⊢ (∀ e ∈ E, (fun x => v ≠ x) e.1 ∧ (fun x => v ≠ x) e.2) ∧ (∀ x ∈ L, (fun x => v ≠ x) x.1) ∧ ∀ x ∈ R, (fun x => v ≠ x) x.1 -/ grind
  exact H.bow (by refine ⟨this _ ?_, this _ ?_, this _ ?_⟩ <;> simp [Fut]) (by simp) K B

theorem dual {Φ} (H : Fer Φ) (a b) {L W : Word} (h : L.length = W.length) :
    Φ [] (lab 0 [] a L) (lab 0 [] b W) = if L = W ∧ a = b then wp sR L * sR a else 0 := by
  induction L generalizing W <;> rcases W with _ | ⟨B, W⟩ <;> simp at h
  --> h : True  ⊢ Φ [] (lab 0 [] a []) (lab 0 [] b []) = if [] = [] ∧ a = b then wp sR [] * sR a else 0
  · simp [lab, H.cap (E := []) (L := []) (R := []) ⟨nil, nil, nil⟩, H.val]
  --> tail✝ : List Ltr
  --> tail_ih✝ : ∀ {W : Word}, tail✝.length = List.length W → Φ [] (lab 0 [] a tail✝) (lab 0 [] b W) = if tail✝ = W ∧ a = b then wp sR tail✝ * sR a else 0
  --> B : Ltr;  W : List Ltr;  h : tail✝.length = W.length
  --> ⊢ Φ [] (lab 0 [] a (head✝ :: tail✝)) (lab 0 [] b (B :: W)) = if head✝ :: tail✝ = B :: W ∧ a = b then wp sR (head✝ :: tail✝) * sR a else 0
  rw [lab, lab, h, H.cap ⟨nil, lts_lab nil (by grind), lts_lab nil (by grind)⟩, wp_cons]; /-> ⊢ (if head✝ = B then sR head✝ else 0) * Φ [] (lab 0 [] a tail✝) (lab 0 [] b W) = if head✝ :: tail✝ = B :: W ∧ a = b then sR head✝ * wp sR tail✝ * sR a else 0 -/ grind

def geo : Vx → Site
  | s j m => (2 * ((if j % 2 = 0 then m else n + 1 - m : ℤ) + (j + 1) / 2) + 1, 2 * j)
  | y j m => (if j % 2 = 0 then 2 * n + 4 + j - 2 * m else 2 * m + j + 2, 2 * j + 1)
  | k j m => (if j % 2 = 0 then 2 * n + 5 + j - 2 * m else 2 * m + j + 1, 2 * j + 1)

def und : Multiset (Site × Site) →+ Multiset (Sym2 Site) := Multiset.mapAddMonoidHom fun e => s(e.1, e.2)

theorem ZF_und (E r) : ZF ((und E).map Quot.out) r = ZF E r := by
  induction E using Multiset.induction generalizing r with
  --> ⊢ ZF (Multiset.map Quot.out (und 0)) r = ZF 0 r
  | empty => rfl
  | cons e E ih =>
    --> e : Site × Site;  ih : ∀ (r : Setoid Site), ZF (Multiset.map Quot.out (und E)) r = ZF E r
    --> ⊢ ZF (Multiset.map Quot.out (und (e ::ₘ E))) r = ZF (e ::ₘ E) r
    simp only [und, Multiset.coe_mapAddMonoidHom, Multiset.map_cons, ZF_cons] at ih ⊢
    --> ih : ∀ (r : Setoid Site), ZF (Multiset.map Quot.out (Multiset.map (fun e => s(e.1, e.2)) E)) r = ZF E r
    --> ⊢ (ZF (Multiset.map Quot.out (Multiset.map (fun e => s(e.1, e.2)) E)) r + if r (Quot.out s(e.1, e.2)).1 (Quot.out s(e.1, e.2)).2 then 0 else ZF (Multiset.map Quot.out (Multiset.map (fun e => s(e.1, e.2)) E)) (join (Quot.out s(e.1, e.2)) r)) = ZF E r + if r e.1 e.2 then 0 else ZF E (join e r)
    obtain ⟨a, b⟩ := e
    --> a b : Site
    --> ⊢ (… + if r (Quot.out s((a, b).1, (a, b).2)).1 (Quot.out s((a, b).1, (a, b).2)).2 then 0 else ZF … (join (Quot.out s((a, b).1, (a, b).2)) r)) = ZF E r + if r (a, b).1 (a, b).2 then 0 else ZF E (join (a, b) r)
    have h := Quot.out_eq s(a, b)
    --> h : Quot.mk (Sym2.Rel Site) (Quot.out s(a, b)) = s(a, b)
    generalize Quot.out s(a, b) = e at h
    --> h : Quot.mk (Sym2.Rel Site) e = s(a, b)  ⊢ (… + if r e.1 e.2 then 0 else ZF … (join e r)) = …
    obtain ⟨p, k⟩ := ker_ex r; obtain ⟨u, v⟩ := e
    --> p : Site → Quotient r;  k : ∀ (x y : Site), r x y ↔ p x = p y;  u v : Site
    --> h : Quot.mk (Sym2.Rel Site) (u, v) = s(a, b)
    --> ⊢ (… + if r (u, v).1 (u, v).2 then 0 else ZF … (join (u, v) r)) = …
    have h := Sym2.eq_iff.1 h
    --> h : u = a ∧ v = b ∨ u = b ∧ v = a
    rw [ih, ih, show join (u, v) r = join (a, b) r by clear ih; ext; simp only [join_iff, k]; grind]; clear ih; simp only [k]; /-> ⊢ (ZF E r + if r u v then 0 else ZF E (join (a, b) r)) = ZF E r + if r a b then 0 else ZF E (join (a, b) r) -/ grind

theorem base_strip : ∃ C : ℝ, 0 ≤ C ∧ ∀ t, ZF (V := Vx) (base n t) ⊥ ≤ C * ZF (strip (n + 2) t) ⊥ ∧
    ZF (strip (n + 2) t) ⊥ ≤ C * ZF (V := Vx) (base n t) ⊥ := by
  let f (E : List (Vx × Vx)) := Multiset.map (Prod.map (geo n) (geo n)) E
  let G j m := down (geo n (s (j + 1) m)) + up (geo n (s j (n + 1 - m)))
  let D j := ∑ m ∈ range (n + 2), down (geo n (s j m))
  have g (j m E) (h : m ≤ n + 1) : und (f (gE n j m E)) = und (f E) + und (G j m) := by
    simp only [f, G, gE, bow, up, down, tri, und, Multiset.coe_mapAddMonoidHom, Multiset.insert_eq_cons, ← Multiset.cons_coe,
      ← Multiset.singleton_add, Multiset.map_add, Multiset.map_singleton, Prod.map]
    generalize Multiset.map _ _ = X
    --> X : Multiset (Sym2 Site)  ⊢ (long)
    obtain ⟨j, rfl | rfl⟩ := j.even_or_odd' <;>
      simp [geo, h, -Multiset.singleton_add, add_assoc, Int.mul_add_ediv_left] <;> ring_nf <;> simp only [Sym2.eq_swap] <;> abel
  have r (j E) : ∀ m ≤ n + 1, und (f (row n j E m) + G j 0) = und (f E + ∑ i ∈ range (m + 1), G j i) := by
    intro m h
    --> m : ℕ;  h : m ≤ n + 1
    induction m with
    --> h : 0 ≤ n + 1  ⊢ und (f (row n j E 0) + G j 0) = und (f E + ∑ i ∈ range (0 + 1), G j i)
    | zero => simp [row]
    --> ih : m ≤ n + 1 → und (f (row n j E m) + G j 0) = und (f E + ∑ i ∈ range (m + 1), G j i)
    --> h : m + 1 ≤ n + 1  ⊢ und (f (row n j E (m + 1)) + G j 0) = und (f E + ∑ i ∈ range (m + 1 + 1), G j i)
    | succ m ih => rw [map_add, row, g _ _ _ h, add_right_comm, ← map_add, ih (by omega), ← map_add, add_assoc, ← sum_range_succ]
  have e (t) : und (f (base n t) + (G 0 0 + D 0)) = und (strip (n + 2) t + (G t 0 + D t)) := by
    induction t with
    --> ⊢ und (f (base n 0) + (G 0 0 + D 0)) = und (strip (n + 2) 0 + (G 0 0 + D 0))
    | zero => simp [f, base, strip_eq]
    | succ t ih =>
      --> ih : und (f (base n t) + (G 0 0 + D 0)) = und (strip (n + 2) t + (G t 0 + D t))
      --> ⊢ und (f (base n (t + 1)) + (G 0 0 + D 0)) = und (strip (n + 2) (t + 1) + (G (t + 1) 0 + D (t + 1)))
      have : strip (n + 2) (t + 1) = strip (n + 2) t + ∑ m ∈ range (n + 2), (up (geo n (s t m)) + down (geo n (s t m))) := by
        rw [strip_eq, strip_eq, sum_range_succ]; congr 1
        --> ⊢ ∑ x ∈ range (n + 2), cell (↑x + (↑t + 1) / 2, ↑t) = …
        by_cases h : t % 2 = 0 <;> simp only [geo, h, if_true, if_false]
        --> h : t % 2 = 0
        --> ⊢ … = ∑ x ∈ range (n + 2), (up (2 * (↑x + (↑t + 1) / 2) + 1, 2 * ↑t) + down (2 * (↑x + (↑t + 1) / 2) + 1, 2 * ↑t))
        · rfl
        --> h : ¬t % 2 = 0
        --> ⊢ … = ∑ x ∈ range (n + 2), (up (2 * (↑n + 1 - ↑x + (↑t + 1) / 2) + 1, 2 * ↑t) + down (2 * (↑n + 1 - ↑x + (↑t + 1) / 2) + 1, 2 * ↑t))
        rw [← sum_range_reflect]; /-> ⊢ ∑ j ∈ range (n + 2), cell (↑(n + 2 - 1 - j) + (↑t + 1) / 2, ↑t) = … -/ exact sum_congr rfl fun m h => by rw [show (n + 2 - 1 - m : ℕ) = (n + 1 - m : ℤ) by grind]; /-> m : ℕ;  h : m ∈ range (n + 2)  ⊢ cell (↑n + 1 - ↑m + (↑t + 1) / 2, ↑t) = up (2 * (↑n + 1 - ↑m + (↑t + 1) / 2) + 1, 2 * ↑t) + down (2 * (↑n + 1 - ↑m + (↑t + 1) / 2) + 1, 2 * ↑t) -/ rfl
      have r := r t (base n t) _ le_rfl
      --> r : und (f (row n t (base n t) (n + 1)) + G t 0) = und (f (base n t) + ∑ i ∈ range (n + 1 + 1), G t i)
      erw [sum_add_distrib, sum_range_reflect (fun m => up (geo n (s t m))) (n + 2)] at r
      --> r : … = und (f (base n t) + (∑ x ∈ range (n + 1 + 1), down (geo n (s (t + 1) x)) + ∑ j ∈ range (n + 2), up (geo n (s t j))))
      simp only [this, base, g _ 0 _ (by simp), map_add, sum_add_distrib, D] at r ih ⊢
      --> r : und (f (row n t (base n t) (n + 1))) + und (G t 0) = und (f (base n t)) + (und (∑ x ∈ range (n + 1 + 1), down (geo n (s (t + 1) x))) + und (∑ j ∈ range (n + 2), up (geo n (s t j))))
      --> ih : und (f (base n t)) + (und (G 0 0) + und (∑ m ∈ range (n + 2), down (geo n (s 0 m)))) = und (strip (n + 2) t) + (und (G t 0) + und (∑ m ∈ range (n + 2), down (geo n (s t m))))
      --> ⊢ und (f (row n t (base n t) (n + 1))) + und (G (t + 1) 0) + (und (G 0 0) + und (∑ m ∈ range (n + 2), down (geo n (s 0 m)))) = und (strip (n + 2) t) + (und (∑ x ∈ range (n + 2), up (geo n (s t x))) + und (∑ x ∈ range (n + 2), down (geo n (s t x)))) + (und (G (t + 1) 0) + und (∑ m ∈ range (n + 2), down (geo n (s (t + 1) m))))
      ext e; apply_fun Multiset.count e at r ih
      --> e : Sym2 Site;  r : Multiset.count e (… + und (G t 0)) = Multiset.count e (und (f (base n t)) + …)
      --> ih : Multiset.count e (und (f (base n t)) + …) = Multiset.count e (und (strip (n + 2) t) + …)
      --> ⊢ Multiset.count e (… + …) = Multiset.count e (… + …)
      simp only [Multiset.count_add, add_assoc n, Nat.reduceAdd] at r ih ⊢; omega
  have c (t) : (G t 0 + D t).card = 6 + (n + 2) * 3 := by simp [G, D, up, down, tri]; /-> ⊢ (n + 2) * 3 + 1 + 1 + 1 + 1 + 1 + 1 = 6 + (n + 2) * 3 -/ ring
  refine ⟨2 ^ (6 + (n + 2) * 3), by positivity, fun t => ?_⟩
  --> t : ℕ
  --> ⊢ ZF ↑(base n t) ⊥ ≤ 2 ^ (6 + (n + 2) * 3) * ZF (strip (n + 2) t) ⊥ ∧ ZF (strip (n + 2) t) ⊥ ≤ 2 ^ (6 + (n + 2) * 3) * ZF ↑(base n t) ⊥
  rw [← ZF_map (f := geo n) (by rintro (_ | _ | _) (_ | _ | _) <;> simp only [geo, Prod.mk.injEq] <;> grind)]
  --> ⊢ ZF (Multiset.map (Prod.map (geo n) (geo n)) ↑(base n t)) ⊥ ≤ … ∧ ZF (strip (n + 2) t) ⊥ ≤ 2 ^ (6 + (n + 2) * 3) * ZF (Multiset.map (Prod.map (geo n) (geo n)) ↑(base n t)) ⊥
  constructor
  --> ⊢ ZF (Multiset.map (Prod.map (geo n) (geo n)) ↑(base n t)) ⊥ ≤ 2 ^ (6 + (n + 2) * 3) * ZF (strip (n + 2) t) ⊥
  · grw [← c t, ← (ZF_add ..).2, ← ZF_und (_ + _), ← e, ZF_und, ← (ZF_add ..).1]
  --> ⊢ ZF (strip (n + 2) t) ⊥ ≤ 2 ^ (6 + (n + 2) * 3) * ZF (Multiset.map (Prod.map (geo n) (geo n)) ↑(base n t)) ⊥
  · grw [← c 0, ← (ZF_add ..).2, ← ZF_und (_ + _), e, ZF_und, ← (ZF_add ..).1]

end Vx
end Kag

end
end

section -- K.Phys



/-! The machine counts the forests of a strip. -/
noncomputable section
namespace Kag
open Finset Vx
set_option maxHeartbeats 400000

variable {V : Type} [Fintype V] [DecidableEq V] {r : ℝ} {n i j m N : ℕ}

theorem Gr.sum {ι} {s : Finset ι} {f : ι → ℕ → ℝ} (h : ∀ i ∈ s, Gr (f i) r) : Gr (fun t => ∑ i ∈ s, f i t) r := by
  choose! c h using h
  --> c : ι → ℝ;  h : ∀ i ∈ s, ∀ (t : ℕ), f i t ≤ c i * Real.exp (r * ↑t)
  exact ⟨s.sum c, fun t => sum_mul s c _ ▸ sum_le_sum (h · · t)⟩

def Gc (f : ℕ → ℂ) (r : ℝ) : Prop := Gr (‖f ·‖) r
theorem Gc.sum {ι} {s : Finset ι} {f : ι → ℕ → ℂ} (h : ∀ i ∈ s, Gc (f i) r) : Gc (fun t => ∑ i ∈ s, f i t) r :=
  (Gr.sum h).mono 1 zero_le_one (by simp [norm_sum_le])
theorem Gc.mul {f} (h : Gc f r) (c) : Gc (fun t => c * f t) r := h.mono ‖c‖ (by simp) (by simp)

structure Cov (N : ℕ) where
  {Φ : List (Vx × Vx) → List (Vx × Ltr) → List (Vx × Ltr) → ℝ}
  fer : Fer Φ
  (L R : List (Vx × Ltr))
  top : ∀ {j m}, 0 < j + m → Lts (Fut j m) L ∧ Lts (Fut j m) R
  len : L.length + R.length = N

def Cov.mir (c : Cov N) : Cov N := ⟨c.fer.mir, c.R, c.L, fun h => (c.top h).symm, by rw [add_comm, c.len]⟩

def All (r : ℝ) (i j : ℕ) (S : V → V → Prop) (P : ℕ → St (Ctr V)) : Prop :=
  ∀ L ∈ words i, ∀ R ∈ words j, ∀ a k b, S a b → Gc (P · L R (a, k, b)) r

namespace Small
variable (s : Small V)

def dec (g : Word → V → ℂ) : Word → V → ℂ
  | [] => g []
  | t :: W => dec (fun R b => ∑ p, s.D (b, t) p * g (p.1 :: R) p.2) W

theorem dec_sum {ι : Type} [Fintype ι] (c : ι → ℂ) (g : ι → _) (L a) :
    ∑ i, c i * s.dec (g i) L a = s.dec (fun L a => ∑ i, c i * g i L a) L a := by
  induction L generalizing g with
  --> ⊢ ∑ i, c i * s.dec (g i) [] a = s.dec (fun L a => ∑ i, c i * g i L a) [] a
  | nil => rfl
  --> t : Ltr;  W : List Ltr
  --> ih : ∀ (g : ι → Word → V → ℂ), ∑ i, c i * s.dec (g i) W a = s.dec (fun L a => ∑ i, c i * g i L a) W a
  --> ⊢ ∑ i, c i * s.dec (g i) (t :: W) a = s.dec (fun L a => ∑ i, c i * g i L a) (t :: W) a
  | cons t W ih => simp only [dec, ih]; /-> ⊢ s.dec (fun L a => ∑ i, c i * ∑ p, ↑(s.D (a, t) p) * g i (p.1 :: L) p.2) W a = s.dec (fun R b => ∑ x, ↑(s.D (b, t) x) * ∑ i, c i * g i (x.1 :: R) x.2) W a -/ sumeq

theorem dec_surj (n) (g : Word → V → ℂ) : ∃ g', ∀ L ∈ words n, s.dec g' L = g L := by
  induction n generalizing g with
  --> ⊢ ∃ g', ∀ L ∈ words 0, s.dec g' L = g L
  | zero => exact ⟨g, by simp [dec]⟩
  | succ n ih =>
    --> ih : ∀ (g : Word → V → ℂ), ∃ g', ∀ L ∈ words n, s.dec g' L = g L
    --> ⊢ ∃ g', ∀ L ∈ words (n + 1), s.dec g' L = g L
    choose f h using ih
    --> f : (Word → V → ℂ) → Word → V → ℂ;  h : ∀ (g : Word → V → ℂ), ∀ L ∈ words n, s.dec (f g) L = g L
    refine ⟨fun L a => ∑ b, ∑ t, s.S (L.headI, a) (b, t) * f (g ∘ (t :: ·)) L.tail b, ?_⟩
    --> ⊢ ∀ L ∈ words (n + 1), s.dec (fun L a => ∑ b, ∑ t, ↑(s.S (List.headI L, a) (b, t)) * f (g ∘ fun x => t :: x) (List.tail L) b) L = g L
    rintro (_ | ⟨t, W⟩) m <;> simp at m
    --> t : Ltr;  W : List Ltr;  m : W.length = n  ⊢ s.dec … (t :: W) = g (t :: W)
    refine .trans (congrArg (s.dec · W) ?_) (h (g ∘ (t :: ·)) W (by simpa))
    --> ⊢ (fun R b => ∑ p, ↑(s.D (b, t) p) * … (p.1 :: R) p.2) = f (g ∘ fun x => t :: x)
    have h (a t b u) := congrArg Complex.ofReal (s.DS a t b u)
    --> h : ∀ (a : V) (t : Ltr) (b : V) (u : Ltr), ↑(∑ p, s.D (a, t) p * s.S p (b, u)) = ↑(if a = b ∧ t = u then 1 else 0)
    push_cast [apply_ite Complex.ofReal] at h
    --> h : ∀ (a : V) (t : Ltr) (b : V) (u : Ltr), ∑ x, ↑(s.D (a, t) x) * ↑(s.S x (b, u)) = if a = b ∧ t = u then 1 else 0
    ext; spush [List.headI, List.tail]; sumrw [h]; /-> x✝¹ : Word;  x✝ : V  ⊢ (∑ i, ∑ i_1, f (g ∘ fun x => i_1 :: x) x✝¹ i * if x✝ = i ∧ t = i_1 then 1 else 0) = f (g ∘ fun x => t :: x) x✝¹ x✝ -/ sdelta

theorem dec_gr (g : ℕ → Word → V → ℂ) :
    (∀ L ∈ words n, ∀ a, Gc (fun t => s.dec (g t) L a) r) ↔ ∀ L ∈ words n, ∀ a, Gc (g · L a) r := by
  induction n generalizing g with
  --> ⊢ (∀ L ∈ words 0, …) ↔ ∀ L ∈ words 0, ∀ (a : V), Gc (fun x => g x L a) r
  | zero => simp [dec]
  | succ n ih =>
    --> ih : ∀ (g : ℕ → Word → V → ℂ), (∀ L ∈ words n, ∀ (a : V), Gc (fun t => s.dec (g t) L a) r) ↔ ∀ L ∈ words n, ∀ (a : V), Gc (fun x => g x L a) r
    --> ⊢ (∀ L ∈ words (n + 1), …) ↔ ∀ L ∈ words (n + 1), ∀ (a : V), Gc (fun x => g x L a) r
    have e (P : Word → Prop) : (∀ L ∈ words (n + 1), P L) ↔ ∀ A, ∀ L ∈ words n, P (A :: L) :=
      ⟨by simp +contextual, by rintro h (_ | _) <;> simp_all⟩
    simp only [e, dec, ih]
    --> ⊢ (∀ (A : Ltr), ∀ L ∈ words n, ∀ (a : V), Gc (fun x => ∑ p, ↑(s.D (a, A) p) * g x (p.1 :: L) p.2) r) ↔ ∀ (A : Ltr), ∀ L ∈ words n, ∀ (a : V), Gc (fun x => g x (A :: L) a) r
    refine ⟨fun h A L m a => ?_, fun h A L m a => .sum fun _ _ => (h _ L m _).mul _⟩
    --> h : ∀ (A : Ltr), ∀ L ∈ words n, ∀ (a : V), Gc (fun x => ∑ p, ↑(s.D (a, A) p) * g x (p.1 :: L) p.2) r
    --> A : Ltr;  L : Word;  m : L ∈ words n;  a : V
    convert Gc.sum (s := univ) fun q _ => (h q.2 L m q.1).mul (s.S (A, a) q) using 2
    --> ⊢ g x✝ (A :: L) a = ∑ i, ↑(s.S (A, a) i) * ∑ p, ↑(s.D (i.1, i.2) p) * g x✝ (p.1 :: L) p.2
    have h := (Matrix.mul_eq_one_comm_of_equiv (A := .of s.D) (B := .of s.S) (Equiv.prodComm _ _)).1
      (by ext; simp only [Matrix.one_apply, Prod.ext_iff]; /-> i✝ j✝ : V × Ltr  ⊢ (Matrix.of s.D * Matrix.of s.S) i✝ j✝ = if i✝.1 = j✝.1 ∧ i✝.2 = j✝.2 then 1 else 0 -/ exact s.DS ..)
    --> h : Matrix.of s.S * Matrix.of s.D = 1
    have h (A a B b) := congrArg Complex.ofReal (congrFun₂ h (A, a) (B, b))
    --> h : ∀ (A : Ltr) (a : V) (B : Ltr) (b : V), ↑((Matrix.of s.S * Matrix.of s.D) (A, a) (B, b)) = ↑(1 (A, a) (B, b))
    push_cast [Matrix.mul_apply, Matrix.of_apply, Matrix.one_apply, apply_ite Complex.ofReal] at h
    --> h : ∀ (A : Ltr) (a : V) (B : Ltr) (b : V), ∑ x, ↑(s.S (A, a) x) * ↑(s.D x (B, b)) = if (A, a) = (B, b) then 1 else 0
    sumrw [h]; /-> ⊢ g x✝ (A :: L) a = ∑ i, ∑ i_1, g x✝ (i :: L) i_1 * if (A, a) = (i, i_1) then 1 else 0 -/ sdelta

def pstep (P : St (Ctr V)) : St (Ctr V) := fun L R c => ∑ k, ∑ t, s.gb L.headI c.2.1 k t * P L.tail (t :: R) (c.1, k, c.2.2)
def per (f : St (Ctr V) → St (Ctr V)) (n : ℕ) (P : St (Ctr V)) := f^[n] (turn s.M.T P)

def Rel (i j : ℕ) (G P : St (Ctr V)) : Prop := ∀ L ∈ words i, ∀ R ∈ words j, ∀ a k b,
  P L R (a, k, b) = s.dec (fun L a => s.dec (fun R b => G L R (a, k, b)) R b) L a

theorem rel_step {G P} (h : s.Rel i (j + 1) G P) : s.Rel (i + 1) j (s.M.step 1 G) (s.pstep P) := by
  rintro (_ | ⟨A, L⟩) hL R hR a k b <;> simp at hL hR
  --> A : Ltr;  L : List Ltr;  R : Word;  a : V;  k : Ltr;  b : V;  hL : L.length = i
  --> hR : List.length R = j
  --> ⊢ s.pstep P (A :: L) R (a, k, b) = s.dec (fun L a => s.dec (fun R b => (s.M.step 1) G L R (a, k, b)) R b) (A :: L) a
  simp only [pstep, List.tail, List.headI, fun t => h L (by simpa) (t :: R) (by simpa), dec]
  --> ⊢ ∑ x, ∑ t, ↑(s.gb A k x t) * s.dec (fun L a => s.dec (fun R b => ∑ x_1, ↑(s.D (b, t) x_1) * G L (x_1.1 :: R) (a, x, x_1.2)) R b) L a = s.dec (fun R_1 b_1 => ∑ x, ↑(s.D (b_1, A) x) * s.dec (fun R b => (s.M.step 1) G (x.1 :: R_1) R (x.2, k, b)) R b) L a
  rw [← Fintype.sum_prod_type']; simp only [dec_sum]
  --> ⊢ s.dec (fun L a => s.dec (fun L_1 a_1 => ∑ i, ↑(s.gb A k i.1 i.2) * ∑ x, ↑(s.D (a_1, i.2) x) * G L (x.1 :: L_1) (a, i.1, x.2)) R b) L a = s.dec (fun R_1 b_1 => s.dec (fun L a => ∑ i, ↑(s.D (b_1, A) i) * (s.M.step 1) G (i.1 :: R_1) L (i.2, k, a)) R b) L a
  refine congrArg (s.dec · L a) (funext₂ fun L a => congrArg (s.dec · R b) (funext₂ fun R b => ?_))
  --> hL : L✝.length = i;  hR : List.length R✝ = j;  L : Word
  --> ⊢ ∑ i, ↑(s.gb A k i.1 i.2) * ∑ x, ↑(s.D (b, i.2) x) * G L (x.1 :: R) (a, i.1, x.2) = ∑ i, ↑(s.D (a, A) i) * (s.M.step 1) G (i.1 :: L) R (i.2, k, b)
  have h (a t b u) := congrArg Complex.ofReal (s.DS a t b u)
  --> h : ∀ (a : V) (t : Ltr) (b : V) (u : Ltr), ↑(∑ p, s.D (a, t) p * s.S p (b, u)) = ↑(if a = b ∧ t = u then 1 else 0)
  push_cast [apply_ite Complex.ofReal] at h
  --> h : ∀ (a : V) (t : Ltr) (b : V) (u : Ltr), ∑ x, ↑(s.D (a, t) x) * ↑(s.S x (b, u)) = if a = b ∧ t = u then 1 else 0
  spush [Mach.step_cons, Pt.fug_one, s.hΩ, Enc.Om, dotc, Complex.ofReal_sum, Complex.ofReal_mul]
  --> ⊢ ∑ x, ∑ y, ∑ i, ∑ i_1, ↑(s.gb A k x y) * (↑(s.D (b, y) (i, i_1)) * G L (i :: R) (a, x, i_1)) = ∑ x, ∑ y, ∑ i, ∑ i_1, ∑ i_2, ∑ i_3, ∑ i_4, ∑ i_5, ↑(s.D (a, A) (x, y)) * (↑(s.S (x, y) (i_1, i_4)) * ↑(s.gb i_4 k i_2 i_5) * ↑(s.D (b, i_5) (i, i_3)) * G L (i :: R) (i_1, i_2, i_3))
  sumrw [h]; sdelta; /-> ⊢ … = ∑ i, ∑ x, ∑ x_1, ∑ x_2, ↑(s.gb A k x x_2) * ↑(s.D (b, x_2) (i, x_1)) * G L (i :: R) (a, x, x_1) -/ sumeq

theorem gro_all : s.M.Gro n r ↔ ∀ G, All r n 0 ⊤ fun t => (s.per (s.M.step 1) n)^[t] G := by
  have e (t G) : s.M.ev n n t 1 1 s.M.T s.M.T 0 G = (s.per (s.M.step 1) n)^[t] ((s.M.step 1)^[n] G) := by
    have := s.M.row_one (z := 1) (i := 0) (m := n) (by simp)
    --> this : ∀ (G : St (Ctr V)), (s.M.row 1 0 (0 + n)) G = (s.M.step 1 ^ n) G
    simp only [zero_add, Module.End.pow_apply] at this
    --> this : ∀ (G : St (Ctr V)), (s.M.row 1 0 n) G = (⇑(s.M.step 1))^[n] G
    induction t generalizing G <;> simp [Mach.ev, per, *]
  simp only [Mach.Gro, e]
  --> ⊢ (∀ (G : St (Ctr V)), Gr (fun t => √(s.M.tot n 0 ((s.per (⇑(s.M.step 1)) n)^[t] ((⇑(s.M.step 1))^[n] G)))) r) ↔ …
  simp only [Mach.tot, wsum, sum_words_zero, wp_nil, div_one]
  --> ⊢ (∀ (G : St (Ctr V)), Gr (fun t => √(∑ x ∈ words n, wp om x * s.M.n ((s.per (⇑(s.M.step 1)) n)^[t] ((⇑(s.M.step 1))^[n] G) x []))) r) ↔ …
  refine ⟨fun h G L hL R hR a k b _ => ?_, fun h G => ?_⟩
  --> h : ∀ (G : St (Ctr V)), Gr (fun t => √(∑ x ∈ words n, wp om x * s.M.n ((s.per (⇑(s.M.step 1)) n)^[t] ((⇑(s.M.step 1))^[n] G) x []))) r
  --> G : St (Ctr V);  L : Word;  hL : L ∈ words n;  R : Word;  hR : R ∈ words 0;  a : V;  k : Ltr;  b : V
  --> x✝ : ⊤ a b  ⊢ Gc (fun x => (fun t => (s.per (⇑(s.M.step 1)) n)^[t] G) x L R (a, k, b)) r
  · obtain ⟨C, c⟩ := s.P3
    --> C : ℝ;  c : ∀ (y : Ctr V → ℝ) (c : Ctr V), y c ^ 2 ≤ C ^ 2 * sqr s.M.rows y
    obtain rfl : R = [] := by simpa using hR
    --> ⊢ Gc (fun x => (fun t => (s.per (⇑(s.M.step 1)) n)^[t] G) x L [] (a, k, b)) r
    refine .succ ((h (turn s.M.T G)).mono √(C ^ 2) (by simp) fun t => ?_)
    --> t : ℕ
    --> ⊢ ‖… (t + 1)‖ ≤ √(C ^ 2) * √(∑ x ∈ words n, wp om x * s.M.n ((s.per (⇑(s.M.step 1)) n)^[t] ((⇑(s.M.step 1))^[n] ((turn s.M.T) G)) x []))
    rw [← Real.sqrt_mul (sq_nonneg _)]; apply Real.le_sqrt_of_sq_le
    --> ⊢ … ^ 2 ≤ C ^ 2 * ∑ x ∈ words n, …
    grw [← single_le_sum (fun L _ => mul_nonneg (wp_pos L).le (s.M.n_nonneg _)) hL,
      ← le_mul_of_one_le_left (s.M.n_nonneg _) (one_le_wp L), Pt.n_eq, ← cx_sqr, cx, mul_add, nsq]
    --> ⊢ (… (t + 1)).re ^ 2 + ((fun x => (fun t => (s.per (⇑(s.M.step 1)) n)^[t] G) x L [] (a, k, b)) (t + 1)).im ^ 2 ≤ C ^ 2 * sqr s.M.rows (rp ((s.per (⇑(s.M.step 1)) n)^[t] … L [])) + C ^ 2 * sqr s.M.rows (ip ((s.per (⇑(s.M.step 1)) n)^[t] ((⇑(s.M.step 1))^[n] ((turn s.M.T) G)) L []))
    exact add_le_add (c (rp _) _) (c (ip _) _)
  --> h : ∀ (G : St (Ctr V)), All r n 0 ⊤ fun t => (s.per (⇑(s.M.step 1)) n)^[t] G;  G : St (Ctr V)
  --> ⊢ Gr (fun t => √(∑ x ∈ words n, wp om x * s.M.n ((s.per (⇑(s.M.step 1)) n)^[t] ((⇑(s.M.step 1))^[n] G) x []))) r
  have this (L hL c) : Gc (fun t => √(wp om L) * dotc (s.M.rows c) ((s.per (s.M.step 1) n)^[t] ((s.M.step 1)^[n] G) L [])) r :=
    .mul (.sum fun _ _ => (h _ L hL [] (by simp) _ _ _ trivial).mul _) _
  refine (Gr.sum fun L hL => .sum (s := univ) fun c _ => this L hL c).mono 1 zero_le_one fun t => ?_
  --> t : ℕ
  --> ⊢ … ≤ 1 * ∑ i ∈ words n, ∑ i_1, ‖(fun t => ↑√(wp om i) * dotc (s.M.rows i_1) ((s.per (⇑(s.M.step 1)) n)^[t] ((⇑(s.M.step 1))^[n] G) i [])) t‖
  grw [one_mul, Real.sqrt_le_left (by positivity), ← sum_sq_le_sq_sum_of_nonneg fun _ _ => by positivity]
  --> ⊢ ∑ x ∈ words n, … ≤ ∑ i ∈ words n, (∑ i_1, …) ^ 2
  gcongr with L
  --> L : Word;  a✝ : L ∈ words n
  --> ⊢ wp om L * s.M.n ((s.per (⇑(s.M.step 1)) n)^[t] ((⇑(s.M.step 1))^[n] G) L []) ≤ (∑ i, ‖(fun t => ↑√(wp om L) * dotc (s.M.rows i) ((s.per (⇑(s.M.step 1)) n)^[t] ((⇑(s.M.step 1))^[n] G) L [])) t‖) ^ 2
  grw [← sum_sq_le_sq_sum_of_nonneg fun _ _ => by positivity, Pt.n_eq, sqc, mul_sum]
  --> ⊢ ∑ i, wp om L * ‖…‖ ^ 2 ≤ ∑ i, ‖(fun t => ↑√(wp om L) * dotc (s.M.rows i) ((s.per (⇑(s.M.step 1)) n)^[t] ((⇑(s.M.step 1))^[n] G) L [])) t‖ ^ 2
  simp [mul_pow, (wp_pos L).le]

end Small

theorem sweep {Q : ℕ → ℕ → Prop} (h : Q 0 n) (H : ∀ i j, i + j + 1 = n → Q i (j + 1) → Q (i + 1) j) : Q n 0 := by
  suffices ∀ i j, i + j = n → Q i j from this _ _ rfl
  --> ⊢ ∀ (i j : ℕ), i + j = n → Q i j
  intro i; induction i with
  --> ⊢ ∀ (j : ℕ), 0 + j = n → Q 0 j
  | zero => simpa
  --> i : ℕ;  ih : ∀ (j : ℕ), i + j = n → Q i j  ⊢ ∀ (j : ℕ), i + 1 + j = n → Q (i + 1) j
  | succ i ih => exact fun j e => H _ _ (by omega) (ih _ (by omega))

structure Phys (s : Small V) where
  ι : Ltr → V
  π : V → Ltr
  inv : ∀ a, π (ι a) = a
  (c lb : ℝ)
  pos : 0 < c ∧ 0 < lb
  hg : ∀ o n k t, s.gb o n k t = c * gate o n k t
  hT : ∀ y p, s.M.T y p = ∑ A with ι A = p.1, ∑ k, ∑ b, ∑ o, lb * s.gb o 0 k b * s.gb A p.2.1 0 o * y (p.2.2, k, ι b)

namespace Phys
variable {s : Small V} (H : Phys s) (c : Cov N)

def pa (n j i m : ℕ) (P : St (Ctr V)) : ℂ := ∑ L ∈ words i, ∑ R ∈ words m, ∑ a, ∑ K, ∑ b,
  c.Φ (row n j (base n j) m) ((k j (m + 1), K) :: lab j c.L a L) (lab (j + 1) c.R b R) * P L R (H.ι a, K, H.ι b)

theorem ctx {J M a b L} {R : Word} (h : j < J ∨ j = J ∧ m < M ∧ R.length < M) :
    Ctx (Fut J M) (row n j (base n j) m) (lab j c.L a L) (lab (j + 1) c.R b R) := by
  refine ⟨fut_row _ _ _ (by omega), lts_lab (c.top (by omega)).1 ?_, lts_lab (c.top (by omega)).2 ?_⟩ <;> simp only [Fut] <;> omega

theorem pa_step (h : i + m + 1 = n) (P) : H.pa c n j (i + 1) m (s.pstep P) = H.c * H.pa c n j i (m + 1) P := by
  have := sum_congr (s₁ := words i) rfl fun L hL => sum_congr (s₁ := words m) rfl fun R hR => Fintype.sum_congr _ _ fun p : _ × _ × _ × _ =>
    congrArg (fun x : ℝ => H.c * x * P L (p.1 :: R) (H.ι p.2.1, p.2.2.1, H.ι p.2.2.2))
      (gE_eq n c.fer (ctx c (n := n) (j := j) (m := m) (J := j) (M := m + 1) (a := p.2.1) (b := p.2.2.2) (L := L) (R := R) (by simp_all)) p.2.2.1 p.1)
  rw [show n + 1 - (m + 1) = i + 1 by omega] at this
  simp +contextual only [pa, sum_words_succ, lab, fun L => (@mem_words L i).1, fun L => (@mem_words L m).1]
  refine .trans ?_ (this.symm.trans ?_) <;> csum [Small.pstep, List.headI, List.tail, H.hg, row]

theorem sum_T (y K b) (f : Ltr → ℂ) : ∑ A, f A * s.M.T y (H.ι A, K, b) =
    ∑ A, f A * ∑ k, ∑ t, ∑ o, H.lb * s.gb o 0 k t * s.gb A K 0 o * y (b, k, H.ι t) := by
  simp [H.hT, sum_filter, (Function.LeftInverse.injective H.inv).eq_iff]

theorem pa_turn (P) : H.pa c n j 0 n (turn s.M.T P) = H.lb * H.c ^ 2 * H.pa c.mir n (j + 1) n 0 P := by
  simp only [pa, sum_words_zero, mul_sum (words n)]
  --> ⊢ ∑ R ∈ words n, ∑ a, ∑ K, ∑ b, ↑(c.Φ (row n j (base n j) n) ((k j (n + 1), K) :: lab j c.L a []) (lab (j + 1) c.R b R)) * (turn s.M.T) P [] R (H.ι a, K, H.ι b) = ∑ i ∈ words n, ↑H.lb * ↑H.c ^ 2 * ∑ a, ∑ K, ∑ b, ↑(c.mir.Φ (row n (j + 1) (base n (j + 1)) 0) ((k (j + 1) (0 + 1), K) :: lab (j + 1) c.mir.L a i) (lab (j + 1 + 1) c.mir.R b [])) * P i [] (H.ι a, K, H.ι b)
  congr! 1 with R hR; rw [mem_words] at hR
  --> R : Word;  hR : List.length R = n
  --> ⊢ … = ↑H.lb * ↑H.c ^ 2 * ∑ a, ∑ K, ∑ b, ↑(c.mir.Φ (row n (j + 1) (base n (j + 1)) 0) ((k (j + 1) (0 + 1), K) :: lab (j + 1) c.mir.L a R) (lab (j + 1 + 1) c.mir.R b [])) * P R [] (H.ι a, K, H.ι b)
  have t := @c.top (j + 1) 0 (by simp)
  --> t : Lts (Fut (j + 1) 0) c.L ∧ Lts (Fut (j + 1) 0) c.R
  have x (b) := ctx c (n := n) (j := j) (m := n + 1) (J := j + 1) (M := 0) (a := 0) (b := b) (L := []) (R := R) (by simp)
  --> x : ∀ (b : Ltr), Ctx (Fut (j + 1) 0) (row n j (base n j) (n + 1)) (lab j c.L 0 []) (lab (j + 1) c.R b R)
  have y (b) := ctx c (n := n) (j := j) (m := n) (J := j) (M := n + 1) (a := 0) (b := b) (L := []) (R := R) (by omega)
  --> y : ∀ (b : Ltr), Ctx (Fut j (n + 1)) (row n j (base n j) n) (lab j c.L 0 []) (lab (j + 1) c.R b R)
  have z (b o) := c.fer.mir.int (E := row n j (base n j) (n + 1)) (L := (.s (j + 1) (n + 1), o) :: lab (j + 1) c.R b R) (R := c.L)
    (v := k (j + 1) 0) (by
      --> b o : Ltr
      --> ⊢ Ctx (fun x => k (j + 1) 0 ≠ x) (row n j (base n j) (n + 1)) ((Vx.s (j + 1) (n + 1), o) :: lab (j + 1) c.R b R) c.L
      have := x b; have : ¬Fut (j + 1) 0 (k (j + 1) 0) := by simp [Fut]
      clear x y; unfold Ctx Eds Lts at *; grind)
  --> z : ∀ (b o A : Ltr), c.Φ (row n j (base n j) (n + 1)) c.L ((k (j + 1) 0, A) :: (Vx.s (j + 1) (n + 1), o) :: lab (j + 1) c.R b R) = if A = 0 then c.Φ (row n j (base n j) (n + 1)) c.L ((Vx.s (j + 1) (n + 1), o) :: lab (j + 1) c.R b R) else 0
  simp only [Cov.mir, lab, row.eq_1, base, fun b => gE_eq n c.fer.mir ⟨(x b).1, (x b).2.2, t.1⟩, Nat.sub_zero, z]
  --> ⊢ ∑ a, ∑ K, ∑ b, ↑(c.Φ (row n j (base n j) n) ((k j (n + 1), K) :: (Vx.s j 0, a) :: c.L) (lab (j + 1) c.R b R)) * … = ↑H.lb * ↑H.c ^ 2 * ∑ x, ∑ x_1, ∑ x_2, ↑(∑ x_3, ∑ x_4, gate x_4 x_3 x_1 x_2 * if x_3 = 0 then c.Φ (row n j (base n j) (n + 1)) c.L ((Vx.s (j + 1) (n + 1), x_4) :: lab (j + 1) c.R x R) else 0) * P R [] (H.ι x, x_1, H.ι x_2)
  simp only [← c.fer.unit _ c.L _ (k j (n + 1 + 1)), row, fun b => gE_eq n c.fer ⟨(y b).1, (c.top (by omega)).1, (y b).2.2⟩]
  --> ⊢ … = ↑H.lb * ↑H.c ^ 2 * ∑ x, ∑ x_1, ∑ x_2, ↑(∑ x_3, ∑ x_4, gate x_4 x_3 x_1 x_2 * if x_3 = 0 then ∑ N_1, ∑ A, gate A N_1 0 x_4 * c.Φ (row n j (base n j) n) ((k j (n + 1), N_1) :: (Vx.s j (n + 1 - (n + 1)), A) :: c.L) (lab (j + 1) c.R x R) else 0) * P R [] (H.ι x, x_1, H.ι x_2)
  sdelta [turn_apply, H.hT, sum_filter, (Function.LeftInverse.injective H.inv).eq_iff]; /-> ⊢ ∑ a, ∑ K, ∑ b, ∑ i, ∑ i_1, ∑ i_2, … * (↑H.lb * ↑(s.gb i_2 0 i i_1) * ↑(s.gb a K 0 i_2) * P R [] (H.ι b, i, H.ι i_1)) = ∑ i, ∑ i_1, ∑ i_2, ↑H.lb * ↑H.c ^ 2 * (↑(∑ x, ∑ i_3, ∑ i_4, gate x 0 i_1 i_2 * (gate i_4 i_3 0 x * c.Φ (row n j (base n j) n) ((k j (n + 1), i_3) :: (Vx.s j (n + 1 - (n + 1)), i_4) :: c.L) (lab (j + 1) c.R i R))) * P R [] (H.ι i, i_1, H.ι i_2)) -/ csum [H.hg, Nat.sub_self]

theorem pa_per (t P) : H.pa c n 0 n 0 ((s.per s.pstep n)^[t] P) = (H.lb * H.c ^ (n + 2)) ^ t * H.pa (Cov.mir^[t] c) n t n 0 P := by
  induction t generalizing P with
  --> ⊢ H.pa c n 0 n 0 ((s.per s.pstep n)^[0] P) = (↑H.lb * ↑H.c ^ (n + 2)) ^ 0 * H.pa (Cov.mir^[0] c) n 0 n 0 P
  | zero => simp
  | succ t ih =>
    --> ih : ∀ (P : St (Ctr V)), H.pa c n 0 n 0 ((s.per s.pstep n)^[t] P) = (↑H.lb * ↑H.c ^ (n + 2)) ^ t * H.pa (Cov.mir^[t] c) n t n 0 P
    --> ⊢ H.pa c n 0 n 0 ((s.per s.pstep n)^[t + 1] P) = (↑H.lb * ↑H.c ^ (n + 2)) ^ (t + 1) * H.pa (Cov.mir^[t + 1] c) n (t + 1) n 0 P
    rw [Function.iterate_succ_apply, ih, Function.iterate_succ_apply', Small.per]
    --> ⊢ (↑H.lb * ↑H.c ^ (n + 2)) ^ t * H.pa (Cov.mir^[t] c) n t n 0 (s.pstep^[n] ((turn s.M.T) P)) = (↑H.lb * ↑H.c ^ (n + 2)) ^ (t + 1) * H.pa (Cov.mir^[t] c).mir n (t + 1) n 0 P
    generalize Cov.mir^[t] c = c
    --> ih : ∀ (P : St (Ctr V)), H.pa c✝ n 0 n 0 ((s.per s.pstep n)^[t] P) = (↑H.lb * ↑H.c ^ (n + 2)) ^ t * H.pa (Cov.mir^[t] c✝) n t n 0 P
    --> ⊢ (↑H.lb * ↑H.c ^ (n + 2)) ^ t * H.pa c n t n 0 (s.pstep^[n] ((turn s.M.T) P)) = (↑H.lb * ↑H.c ^ (n + 2)) ^ (t + 1) * H.pa c.mir n (t + 1) n 0 P
    rw [sweep (Q := fun i j => H.pa c n t i j (s.pstep^[i] (turn s.M.T P)) = H.c ^ i * H.pa c n t 0 n (turn s.M.T P)) (by simp)
      fun i j e h => by rw [Function.iterate_succ_apply', H.pa_step c e, h]; ring, pa_turn]; /-> ⊢ (↑H.lb * ↑H.c ^ (n + 2)) ^ t * (↑H.c ^ n * (↑H.lb * ↑H.c ^ 2 * H.pa c.mir n (t + 1) n 0 P)) = … -/ ring

theorem all_per {S P} (h : All r n 0 S fun t => (s.per s.pstep n)^[t] P) :
    All r n 0 (fun a b => ∀ A, H.ι A = a → ∀ B, S b (H.ι B)) fun t => (s.per s.pstep n)^[t] P := by
  refine fun L hL R hR a k b e => .succ ?_
  --> L : Word;  hL : L ∈ words n;  R : Word;  hR : R ∈ words 0;  a : V;  k : Ltr;  b : V
  --> e : (fun a b => ∀ (A : Ltr), H.ι A = a → ∀ (B : Ltr), S b (H.ι B)) a b
  --> ⊢ Gr (fun t => ‖(fun x => (fun t => (s.per s.pstep n)^[t] P) x L R (a, k, b)) (t + 1)‖) r
  simp only [Function.iterate_succ_apply']
  --> ⊢ Gr (fun t => ‖s.per s.pstep n ((s.per s.pstep n)^[t] P) L R (a, k, b)‖) r
  revert L R k
  --> ⊢ ∀ L ∈ words n, ∀ R ∈ words 0, ∀ (k : Ltr), …
  refine sweep (Q := fun i j => ∀ L ∈ words i, ∀ R ∈ words j, ∀ k, Gc (fun t => s.pstep^[i] (turn s.M.T ((s.per s.pstep n)^[t] P)) L R (a, k, b)) r) ?_ ?_
  --> ⊢ ∀ L ∈ words 0, ∀ R ∈ words n, ∀ (k : Ltr), Gc (fun t => s.pstep^[0] ((turn s.M.T) ((s.per s.pstep n)^[t] P)) L R (a, k, b)) r
  · intro L hL R hR k
    --> hL : L ∈ words 0;  hR : R ∈ words n
    simp only [Function.iterate_zero_apply, turn_apply, H.hT]
    --> ⊢ Gc (fun t => ∑ x with H.ι x = a, ∑ x_1, ∑ x_2, ∑ x_3, ↑H.lb * ↑(s.gb x_3 0 x_1 x_2) * ↑(s.gb x k 0 x_3) * (s.per s.pstep n)^[t] P R L (b, x_1, H.ι x_2)) r
    exact .sum fun A hA => .sum fun _ _ => .sum fun _ _ => .sum fun _ _ => (h R hR L hL _ _ _ (e A (by simpa using hA) _)).mul _
  --> ⊢ ∀ (i j : ℕ), i + j + 1 = n → (∀ L ∈ words i, ∀ R ∈ words (j + 1), ∀ (k : Ltr), Gc (fun t => s.pstep^[i] ((turn s.M.T) ((s.per s.pstep n)^[t] P)) L R (a, k, b)) r) → ∀ L ∈ words (i + 1), ∀ R ∈ words j, ∀ (k : Ltr), Gc (fun t => s.pstep^[i + 1] ((turn s.M.T) ((s.per s.pstep n)^[t] P)) L R (a, k, b)) r
  · intro i j _ h L hL R hR k
    --> i j : ℕ;  a✝ : i + j + 1 = n
    --> h : ∀ L ∈ words i, ∀ R ∈ words (j + 1), ∀ (k : Ltr), Gc (fun t => s.pstep^[i] ((turn s.M.T) ((s.per s.pstep n)^[t] P)) L R (a, k, b)) r
    --> hL : L ∈ words (i + 1);  hR : R ∈ words j
    simp only [Function.iterate_succ_apply']
    --> ⊢ Gc (fun t => s.pstep (s.pstep^[i] ((turn s.M.T) ((s.per s.pstep n)^[t] P))) L R (a, k, b)) r
    exact .sum fun _ _ => .sum fun _ _ => (h L.tail (by simp [mem_words.1 hL]) (_ :: R) (by simpa using hR) _).mul _

theorem all_base : (∀ P, All r n 0 ⊤ fun t => (s.per s.pstep n)^[t] P) ↔
    Gr (fun t => (H.lb * H.c ^ (n + 2)) ^ t * ZF (V := Vx) (base n t) ⊥) r := by
  obtain ⟨p, q⟩ := H.pos
  --> p : 0 < H.c;  q : 0 < H.lb
  refine ⟨fun h => ?_, fun h P => ?_⟩
  --> h : ∀ (P : St (Ctr V)), All r n 0 ⊤ fun t => (s.per s.pstep n)^[t] P
  --> ⊢ Gr (fun t => (H.lb * H.c ^ (n + 2)) ^ t * ZF ↑(base n t) ⊥) r
  · let P : St (Ctr V) := fun L _ p => if L = zs n ∧ H.π p.1 = 0 ∧ p.2.1 = (0 : Ltr) ∧ H.π p.2.2 = 0 then 1 else 0
    have this (c : Cov 0) : Gc (fun t => H.pa c n 0 n 0 ((s.per s.pstep n)^[t] P)) r :=
      .sum fun L a => .sum fun R b => .sum fun _ _ => .sum fun _ _ => .sum fun _ _ => (h P L a R b _ _ _ trivial).mul _
    refine (this ⟨Gras.fer, [], [], fun _ => ⟨nil, nil⟩, rfl⟩).mono 1 zero_le_one fun t => ?_
    --> t : ℕ
    --> ⊢ … ≤ 1 * ‖(fun t => H.pa { Φ := Gras.Φ, fer := ⋯, L := [], R := [], top := ⋯, len := ⋯ } n 0 n 0 ((s.per s.pstep n)^[t] P)) t‖
    simp only [pa_per]; generalize Cov.mir^[t] _ = c
    --> c : Cov 0
    --> ⊢ (H.lb * H.c ^ (n + 2)) ^ t * ZF ↑(base n t) ⊥ ≤ 1 * ‖(↑H.lb * ↑H.c ^ (n + 2)) ^ t * H.pa c n t n 0 P‖
    have l := c.len; simp at l
    --> l : c.L = [] ∧ c.R = []
    have e (E n) : c.Φ E (lab t [] 0 (zs n)) [] = ZF (V := Vx) E ⊥ := by
      induction n <;> [exact (c.fer.unit ..).trans (c.fer.val _); exact (c.fer.unit ..).trans ‹_›]
    sdelta [pa, P, H.inv, sum_words_zero]
    --> ⊢ … ≤ ‖if zs n ∈ words n then (↑H.lb * ↑H.c ^ (n + 2)) ^ t * ↑(c.Φ (row n t (base n t) 0) ((k t 1, 0) :: lab t c.L 0 (zs n)) (lab (t + 1) c.R 0 [])) else 0‖
    simp [lab, row, c.fer.unit, c.fer.mir.unit, l, e, abs_of_pos, p, q, ZF_pos]
  --> h : Gr (fun t => (H.lb * H.c ^ (n + 2)) ^ t * ZF ↑(base n t) ⊥) r;  P : St (Ctr V)
  --> ⊢ All r n 0 ⊤ fun t => (s.per s.pstep n)^[t] P
  suffices All r n 0 (fun a b => (∃ A, H.ι A = a) ∧ ∃ B, H.ι B = b) fun t => (s.per s.pstep n)^[t] P from
    fun L a R b _ _ _ _ => H.all_per (H.all_per this) L a R b _ _ _ (by grind)
  --> ⊢ All r n 0 (fun a b => (∃ A, H.ι A = a) ∧ ∃ B, H.ι B = b) fun t => (s.per s.pstep n)^[t] P
  rintro W hW R hR _ K _ ⟨⟨a, rfl⟩, b, rfl⟩
  --> W : Word;  hW : W ∈ words n;  R : Word;  hR : R ∈ words 0;  K a b : Ltr
  --> ⊢ Gc (fun x => (fun t => (s.per s.pstep n)^[t] P) x W R (H.ι a, K, H.ι b)) r
  obtain rfl : R = [] := by simpa using hR
  --> ⊢ Gc (fun x => (fun t => (s.per s.pstep n)^[t] P) x W [] (H.ι a, K, H.ι b)) r
  let c : Cov _ := ⟨Gras.fer, [], (.s 1 0, bar b) :: (k 0 1, K) :: lab 0 [] a W, fun _ => ⟨nil, by
    --> x✝ : 0 < j✝ + m✝  ⊢ Lts (Fut j✝ m✝) ((Vx.s 1 0, bar b) :: (k 0 1, K) :: lab 0 [] a W)
    simp only [lts_cons, Fut]; exact ⟨by omega, by omega, lts_lab nil (by simp [Fut])⟩⟩, rfl⟩
  have sg : Sgn sR := ⟨rfl, fun A => by unfold sR; /-> A : Ltr  ⊢ |if ↑A % 2 = 0 then 1 else -1| = 1 -/ split <;> simp⟩
  have e (P : St _) : ‖P W [] (H.ι a, K, H.ι b)‖ = ‖H.pa c n 0 n 0 P‖ := by
    have l (v a L) (h : ∀ m, v ≠ .s 0 m) : Lts (v ≠ ·) (lab 0 [] a L) := lts_lab nil fun _ _ => h _
    have this (L) (hL : L ∈ words n) (A J B) : c.Φ [] ((k 0 1, J) :: lab 0 c.L A L) ((.s 1 0, B) :: c.R) =
        if L = W ∧ A = a ∧ J = K ∧ B = b then wp sR (a :: K :: bar b :: W) else 0 := by
      rw [c.fer.move, c.fer.cap ⟨nil, by simp [c, l]⟩, c.fer.cap ⟨nil, by simp [c, l]⟩, dual c.fer _ _ (by simp_all)]
      --> ⊢ (if bar B = bar b then sR (bar B) else 0) * ((if J = K then sR J else 0) * if L = W ∧ A = a then wp sR L * sR A else 0) = …
      clear * -; simp only [wp_cons, (Function.Involutive.injective bar_bar).eq_iff]; /-> ⊢ (if B = b then sR (bar B) else 0) * … = if L = W ∧ A = a ∧ J = K ∧ B = b then sR a * (sR K * (sR (bar b) * wp sR W)) else 0 -/ grind
    simp +contextual only [pa, sum_words_zero, row, base, lab, zero_add, this]
    --> ⊢ ‖P W [] (H.ι a, K, H.ι b)‖ = ‖∑ x ∈ words n, ∑ x_1, ∑ x_2, ∑ x_3, ↑(if x = W ∧ x_1 = a ∧ x_2 = K ∧ x_3 = b then wp sR (a :: K :: bar b :: W) else 0) * P x [] (H.ι x_1, x_2, H.ι x_3)‖
    sdelta [apply_ite Complex.ofReal, Complex.ofReal_zero, hW]; /-> ⊢ ‖P W [] (H.ι a, K, H.ι b)‖ = ‖↑(wp sR (a :: K :: bar b :: W)) * P W [] (H.ι a, K, H.ι b)‖ -/ simp [sg.abs, sg.2]
  have l (j T a L) : (lab j T a L).length = L.length + 1 + T.length := by induction L <;> simp [lab] <;> omega
  refine h.mono (∑ L ∈ words n, ∑ R ∈ words 0, ∑ a, ∑ K, ∑ b, 2 ^ (L.length + R.length + 3 + c.R.length) * ‖P L R (H.ι a, K, H.ι b)‖)
    (by positivity) fun t => ?_
  --> t : ℕ
  --> ⊢ ‖… t‖ ≤ (∑ L ∈ words n, ∑ R ∈ words 0, ∑ a_1, ∑ K_1, ∑ b_1, 2 ^ (List.length L + List.length R + 3 + c.R.length) * ‖P L R (H.ι a_1, K_1, H.ι b_1)‖) * ((H.lb * H.c ^ (n + 2)) ^ t * ZF ↑(base n t) ⊥)
  rw [e, pa_per, norm_mul, mul_left_comm]
  --> ⊢ ‖(↑H.lb * ↑H.c ^ (n + 2)) ^ t‖ * ‖H.pa (Cov.mir^[t] c) n t n 0 P‖ ≤ (H.lb * H.c ^ (n + 2)) ^ t * (… * ZF ↑(base n t) ⊥)
  gcongr; /-> ⊢ ‖(↑H.lb * ↑H.c ^ (n + 2)) ^ t‖ ≤ (H.lb * H.c ^ (n + 2)) ^ t -/ simp [abs_of_pos, p, q]
  --> ⊢ ‖H.pa (Cov.mir^[t] c) n t n 0 P‖ ≤ … * ZF ↑(base n t) ⊥
  simp only [sum_mul]
  --> ⊢ ‖H.pa (Cov.mir^[t] c) n t n 0 P‖ ≤ ∑ x ∈ words n, ∑ x_1 ∈ words 0, ∑ x_2, ∑ x_3, ∑ i, 2 ^ (List.length x + List.length x_1 + 3 + c.R.length) * ‖P x x_1 (H.ι x_2, x_3, H.ι i)‖ * ZF ↑(base n t) ⊥
  iterate 5 refine norm_sum_le_of_le _ fun _ _ => ?_
  --> x✝⁸ : x✝⁹ ∈ words n;  x✝⁶ : x✝⁷ ∈ words 0;  x✝⁴ : x✝⁵ ∈ univ;  x✝² : x✝³ ∈ univ;  x✝ : x✝¹ ∈ univ
  --> ⊢ ‖↑((Cov.mir^[t] c).Φ (row n t (base n t) 0) ((k t (0 + 1), x✝³) :: lab t (Cov.mir^[t] c).L x✝⁵ x✝⁹) (lab (t + 1) (Cov.mir^[t] c).R x✝¹ x✝⁷)) * P x✝⁹ x✝⁷ (H.ι x✝⁵, x✝³, H.ι x✝¹)‖ ≤ 2 ^ (List.length x✝⁹ + List.length x✝⁷ + 3 + c.R.length) * ‖P x✝⁹ x✝⁷ (H.ι x✝⁵, x✝³, H.ι x✝¹)‖ * ZF ↑(base n t) ⊥
  grw [norm_mul, Complex.norm_real, Real.norm_eq_abs, (Cov.fer _).bd, mul_right_comm]
  --> ⊢ 2 ^ (….length + ….length) * ‖P x✝⁹ x✝⁷ (H.ι x✝⁵, x✝³, H.ι x✝¹)‖ * ZF ↑(row n t (base n t) 0) ⊥ ≤ …
  have := (Cov.mir^[t] c).len
  --> this : (Cov.mir^[t] c).L.length + (Cov.mir^[t] c).R.length = [].length + ((Vx.s 1 0, bar b) :: (k 0 1, K) :: lab 0 [] a W).length
  apply le_of_eq; congr 3; simp [l, c] at this ⊢; omega

include H in
theorem rel_per {G P} (h : s.Rel n 0 G P) (t) : s.Rel n 0 ((s.per (s.M.step 1) n)^[t] G) ((s.per s.pstep n)^[t] P) := by
  induction t generalizing G P with
  --> ⊢ s.Rel n 0 ((s.per (⇑(s.M.step 1)) n)^[0] G) ((s.per s.pstep n)^[0] P)
  | zero => exact h
  | succ t ih =>
    --> ih : ∀ {G P : St (Ctr V)}, s.Rel n 0 G P → s.Rel n 0 ((s.per (⇑(s.M.step 1)) n)^[t] G) ((s.per s.pstep n)^[t] P)
    --> ⊢ s.Rel n 0 ((s.per (⇑(s.M.step 1)) n)^[t + 1] G) ((s.per s.pstep n)^[t + 1] P)
    refine ih (sweep (Q := fun i j => s.Rel i j ((s.M.step 1)^[i] _) (s.pstep^[i] _)) (fun L hL R hR a k b => ?_)
      fun i j _ h => by simpa only [Function.iterate_succ_apply'] using s.rel_step h)
    --> L : Word;  hL : L ∈ words 0;  R : Word;  hR : R ∈ words n;  a : V;  k : Ltr;  b : V
    --> ⊢ s.pstep^[0] ((turn s.M.T) P) L R (a, k, b) = s.dec (fun L a => s.dec (fun R b => (⇑(s.M.step 1))^[0] ((turn s.M.T) G) L R (a, k, b)) R b) L a
    obtain rfl : L = [] := by simpa using hL
    --> ⊢ s.pstep^[0] ((turn s.M.T) P) [] R (a, k, b) = s.dec … [] a
    simp only [Function.iterate_zero_apply, turn_apply, H.hT, h R hR _ hL, Small.dec, ← sum_coe_sort (filter _ _)]
    --> ⊢ ∑ i, ∑ x, ∑ x_1, ∑ x_2, ↑H.lb * ↑(s.gb x_2 0 x x_1) * ↑(s.gb (↑i) k 0 x_2) * s.dec (fun L a => G L [] (a, x, H.ι x_1)) R b = s.dec (fun R b => ∑ i, ∑ x, ∑ x_1, ∑ x_2, ↑H.lb * ↑(s.gb x_2 0 x x_1) * ↑(s.gb (↑i) k 0 x_2) * G R [] (b, x, H.ι x_1)) R b
    iterate 3 rw [← Fintype.sum_prod_type']
    --> ⊢ ∑ x, ↑H.lb * ↑(s.gb x.2 0 x.1.1.2 x.1.2) * ↑(s.gb (↑x.1.1.1) k 0 x.2) * s.dec (fun L a_1 => G L [] (a_1, x.1.1.2, H.ι x.1.2)) R b = …
    rw [s.dec_sum]; /-> ⊢ s.dec (fun L a_1 => ∑ i, ↑H.lb * ↑(s.gb i.2 0 i.1.1.2 i.1.2) * ↑(s.gb (↑i.1.1.1) k 0 i.2) * G L [] (a_1, i.1.1.2, H.ι i.1.2)) R b = … -/ spush

theorem gro : s.M.Gro n r ↔ Gr (fun t => (H.lb * H.c ^ (n + 2)) ^ t * ZF (strip (n + 2) t) ⊥) r := by
  obtain ⟨p, q⟩ := H.pos
  --> p : 0 < H.c;  q : 0 < H.lb
  obtain ⟨C, C0, h⟩ := base_strip n
  --> C : ℝ;  C0 : 0 ≤ C
  --> h : ∀ (t : ℕ), ZF ↑(base n t) ⊥ ≤ C * ZF (strip (n + 2) t) ⊥ ∧ ZF (strip (n + 2) t) ⊥ ≤ C * ZF ↑(base n t) ⊥
  have key {G P} (h : s.Rel n 0 G P) : (All r n 0 ⊤ fun t => (s.per s.pstep n)^[t] P) ↔
      All r n 0 ⊤ fun t => (s.per (s.M.step 1) n)^[t] G := by
    have e (P : ℕ → St (Ctr V)) : All r n 0 ⊤ P ↔ ∀ k b, ∀ L ∈ words n, ∀ a, Gc (P · L [] (a, k, b)) r := by
      exact ⟨fun h k b L m a => h L m [] (by simp) a k b trivial, by simp +contextual [All]⟩
    rw [e, e]; refine forall₂_congr fun k b => .trans ?_ (s.dec_gr _)
    --> k : Ltr;  b : V
    --> ⊢ (∀ L ∈ words n, ∀ (a : V), Gc (fun x => (s.per s.pstep n)^[x] P L [] (a, k, b)) r) ↔ ∀ L ∈ words n, ∀ (a : V), Gc (fun t => s.dec (fun L a => (s.per (⇑(s.M.step 1)) n)^[t] G L [] (a, k, b)) L a) r
    simp +contextual only [fun t L hL => H.rel_per h t L hL [] (by simp), Small.dec]
  refine s.gro_all.trans (.trans ⟨fun h P => ?_, fun h G => ?_⟩ ((H.all_base (n := n)).trans ⟨(·.mono C C0 fun t => ?_), (·.mono C C0 fun t => ?_)⟩))
  --> h : ∀ (G : St (Ctr V)), All r n 0 ⊤ fun t => (s.per (⇑(s.M.step 1)) n)^[t] G;  P : St (Ctr V)
  --> ⊢ All r n 0 ⊤ fun t => (s.per s.pstep n)^[t] P
  · choose f e using s.dec_surj n
    --> f : (Word → V → ℂ) → Word → V → ℂ;  e : ∀ (g : Word → V → ℂ), ∀ L ∈ words n, s.dec (f g) L = g L
    exact (key (G := fun L _ c => f (fun L a => P L [] (a, c.2)) L c.1) fun L hL => by simp [Small.dec, e _ L hL]).2 (h _)
  --> h : ∀ (P : St (Ctr V)), All r n 0 ⊤ fun t => (s.per s.pstep n)^[t] P;  G : St (Ctr V)
  --> ⊢ All r n 0 ⊤ fun t => (s.per (⇑(s.M.step 1)) n)^[t] G
  · exact (key (P := fun L R c => s.dec (fun L a => s.dec (fun R b => G L R (a, c.2.1, b)) R c.2.2) L c.1) (by simp [Small.Rel])).1 (h _)
  --> x✝ : Gr (fun t => (H.lb * H.c ^ (n + 2)) ^ t * ZF ↑(base n t) ⊥) r;  t : ℕ
  --> ⊢ (H.lb * H.c ^ (n + 2)) ^ t * ZF (strip (n + 2) t) ⊥ ≤ C * ((H.lb * H.c ^ (n + 2)) ^ t * ZF ↑(base n t) ⊥)
  · grw [(h t).2, mul_left_comm]
  --> x✝ : Gr (fun t => (H.lb * H.c ^ (n + 2)) ^ t * ZF (strip (n + 2) t) ⊥) r;  t : ℕ
  --> ⊢ (H.lb * H.c ^ (n + 2)) ^ t * ZF ↑(base n t) ⊥ ≤ C * ((H.lb * H.c ^ (n + 2)) ^ t * ZF (strip (n + 2) t) ⊥)
  · grw [(h t).1, mul_left_comm]

theorem rate {K η} (L : Loc K) (h : ∀ r, (s.M.Gro n0 r → s.M.Gro n1 (r + η)) ∧ (s.M.Gro n1 r → s.M.Gro n0 (r + η))) :
    |K + H.c.log| ≤ η + 1e-49 := by
  obtain ⟨p, q⟩ := H.pos
  --> p : 0 < H.c;  q : 0 < H.lb
  have st (t) := abs_le.1 (L.strip (n := n0 + 2) (by omg) t)
  --> st : ∀ (t : ℕ), -(↑t * 1e-49 + 360000) ≤ lz (strip (n0 + 2 + 1) t) - lz (strip (n0 + 2) t) - ↑t * K ∧ lz (strip (n0 + 2 + 1) t) - lz (strip (n0 + 2) t) - ↑t * K ≤ ↑t * 1e-49 + 360000
  simp only [H.gro, show n1 = n0 + 1 by omg] at h
  --> h : ∀ (r : ℝ), (Gr (fun t => (H.lb * H.c ^ (n0 + 2)) ^ t * ZF (strip (n0 + 2) t) ⊥) r → Gr (fun t => (H.lb * H.c ^ (n0 + 1 + 2)) ^ t * ZF (strip (n0 + 1 + 2) t) ⊥) (r + η)) ∧ (Gr (fun t => (H.lb * H.c ^ (n0 + 1 + 2)) ^ t * ZF (strip (n0 + 1 + 2) t) ⊥) r → Gr (fun t => (H.lb * H.c ^ (n0 + 2)) ^ t * ZF (strip (n0 + 2) t) ⊥) (r + η))
  generalize n0 = n at *
  --> n : ℕ
  --> st : ∀ (t : ℕ), -(↑t * 1e-49 + 360000) ≤ lz (strip (n + 2 + 1) t) - lz (strip (n + 2) t) - ↑t * K ∧ lz (strip (n + 2 + 1) t) - lz (strip (n + 2) t) - ↑t * K ≤ ↑t * 1e-49 + 360000
  --> h : ∀ (r : ℝ), (Gr (fun t => (H.lb * H.c ^ (n + 2)) ^ t * ZF (strip (n + 2) t) ⊥) r → Gr (fun t => (H.lb * H.c ^ (n + 1 + 2)) ^ t * ZF (strip (n + 1 + 2) t) ⊥) (r + η)) ∧ (Gr (fun t => (H.lb * H.c ^ (n + 1 + 2)) ^ t * ZF (strip (n + 1 + 2) t) ⊥) r → Gr (fun t => (H.lb * H.c ^ (n + 2)) ^ t * ZF (strip (n + 2) t) ⊥) (r + η))
  let f n t := (H.lb * H.c ^ (n + 2)) ^ t * ZF (strip (n + 2) t) ⊥
  have f0 (n t) : 0 < f n t := mul_pos (by positivity) (ZF_pos ..)
  have e (n t) : (f n t).log = t * (H.lb.log + (n + 2) * H.c.log) + lz (strip (n + 2) t) := by
    simp [f, lz, Real.log_mul, p.ne', q.ne', (ZF_pos ..).ne']
  have key (d) (h : ∀ r, Gr (f n) r → Gr (f n) (r + d)) : 0 ≤ d := by
    have a (k : ℕ) : Gr (f n) (0 + (H.lb.log + (n + 2) * (H.c.log + 6) + k * d)) := by
      induction k with
      --> ih : Gr (f n) (0 + (Real.log H.lb + (↑n + 2) * (Real.log H.c + 6) + ↑k * d))
      --> ⊢ Gr (f n) (0 + (Real.log H.lb + (↑n + 2) * (Real.log H.c + 6) + ↑(k + 1) * d))
      | succ k ih => convert h _ ih using 1; push_cast; /-> ⊢ 0 + (… + (↑k + 1) * d) = 0 + (Real.log H.lb + (↑n + 2) * (Real.log H.c + 6) + ↑k * d) + d -/ ring
      | zero =>
        --> ⊢ Gr (f n) (0 + (Real.log H.lb + (↑n + 2) * (Real.log H.c + 6) + ↑0 * d))
        refine Gr.log (f := 1) (c := 0) ⟨1, by simp⟩ (by simp) fun t => ?_
        --> t : ℕ
        --> ⊢ Real.log (f n t) - Real.log (1 t) ≤ 0 + (Real.log H.lb + (↑n + 2) * (Real.log H.c + 6) + ↑0 * d) * ↑t
        have := (lz_add 0 (strip (n + 2) t)).2
        --> this : lz (0 + strip (n + 2) t) ≤ ↑(strip (n + 2) t).card + lz 0
        rw [show (strip _ t).card = t * ((n + 2) * 6) by simp [strip_eq, show ∀ c, (cell c).card = 6 from fun _ => rfl]] at this
        --> this : lz (0 + strip (n + 2) t) ≤ ↑(t * ((n + 2) * 6)) + lz 0
        simp [e, lz] at this ⊢; /-> this : Real.log (ZF (strip (n + 2) t) ⊥) ≤ ↑t * ((↑n + 2) * 6)  ⊢ ↑t * (Real.log H.lb + (↑n + 2) * Real.log H.c) + Real.log (ZF (strip (n + 2) t) ⊥) ≤ (Real.log H.lb + (↑n + 2) * (Real.log H.c + 6)) * ↑t -/ linarith
    by_contra! d0
    --> d0 : d < 0  ⊢ False
    obtain ⟨k, hk⟩ := exists_lt_nsmul (neg_pos.2 d0) (6 * n + 13)
    --> k : ℕ;  hk : 6 * ↑n + 13 < k • -d
    obtain ⟨c, a⟩ := a k
    --> c : ℝ
    --> a : ∀ (t : ℕ), f n t ≤ c * Real.exp ((0 + (Real.log H.lb + (↑n + 2) * (Real.log H.c + 6) + ↑k * d)) * ↑t)
    obtain ⟨t, ht⟩ := exists_nat_gt c.log
    --> t : ℕ;  ht : Real.log c < ↑t
    have := Real.log_le_log (f0 _ _) (a t)
    --> this : Real.log (f n t) ≤ Real.log (c * Real.exp ((0 + (Real.log H.lb + (↑n + 2) * (Real.log H.c + 6) + ↑k * d)) * ↑t))
    rw [e, Real.log_mul (left_ne_zero_of_mul ((f0 _ _).trans_le (a t)).ne') (by simp), Real.log_exp] at this
    --> this : ↑t * (Real.log H.lb + (↑n + 2) * Real.log H.c) + lz (strip (n + 2) t) ≤ Real.log c + … * ↑t
    rw [nsmul_eq_mul] at hk
    --> hk : 6 * ↑n + 13 < ↑k * -d
    linarith [mul_le_mul_of_nonneg_left hk.le t.cast_nonneg, show 0 ≤ lz (strip (n + 2) t) from Real.log_nonneg (one_le_ZF ..)]
  have a := key (K + H.c.log + 1e-49 + η) fun r g => add_assoc r _ η ▸ (h _).2 (g.log (g := f (n + 1)) (c := 360000) (f0 n)
    fun t => by push_cast [e]; /-> r : ℝ;  g : Gr (f n) r;  t : ℕ  ⊢ ↑t * (Real.log H.lb + (↑n + 1 + 2) * Real.log H.c) + lz (strip (n + 1 + 2) t) - (↑t * (Real.log H.lb + (↑n + 2) * Real.log H.c) + lz (strip (n + 2) t)) ≤ 360000 + (K + Real.log H.c + 1e-49) * ↑t -/ linarith [st t])
  --> a : 0 ≤ K + Real.log H.c + 1e-49 + η
  have b := key (η + (1e-49 - K - H.c.log)) fun r g => add_assoc r η _ ▸ Gr.log (f := f (n + 1)) (c := 360000) ((h _).1 g) (f0 _)
    fun t => by push_cast [e]; /-> r : ℝ;  g : Gr (f n) r;  t : ℕ  ⊢ ↑t * (Real.log H.lb + (↑n + 2) * Real.log H.c) + lz (strip (n + 2) t) - (↑t * (Real.log H.lb + (↑n + 1 + 2) * Real.log H.c) + lz (strip (n + 1 + 2) t)) ≤ 360000 + (1e-49 - K - Real.log H.c) * ↑t -/ linarith [st t]
  --> b : 0 ≤ η + (1e-49 - K - Real.log H.c)
  rw [abs_le]; /-> ⊢ -(η + 1e-49) ≤ K + Real.log H.c ∧ K + Real.log H.c ≤ η + 1e-49 -/ constructor <;> linarith

end Phys
end Kag

end
end

section -- K.Inst




/-! The small certificate. -/
noncomputable section
namespace Kag
open Finset Numerics
set_option maxHeartbeats 1000000

theorem psd_of {I : Type} [Fintype I] {n m} (h : psd n m) (e : I → ℕ) (x : I → ℝ) (l : ∀ i, e i < n := by omega) :
    0 ≤ ∑ i, ∑ j, x i * m (e i) (e j) * x j := by
  refine (h fun k => ∑ i, if e i = k then x i else 0).trans_eq ?_
  --> ⊢ (∑ i ∈ range n, ∑ j ∈ range n, (∑ i_1, if e i_1 = i then x i_1 else 0) * m i j * ∑ i, if e i = j then x i else 0) = ∑ i, ∑ j, x i * m (e i) (e j) * x j
  spush; simp only [sum_comm (s := range _) (t := univ)]; sdelta [mem_range, l]; /-> ⊢ ∑ x_1, ∑ y, x y * m (e y) (e x_1) * x x_1 = ∑ i, ∑ j, x i * m (e i) (e j) * x j -/ sumeq

abbrev Rg := Fin 12
def e3 (c : Ctr Rg) : ℕ := c.1 + 12 * (c.2.2 + 12 * c.2.1)
theorem e3_lt (c) : e3 c < 576 := by unfold e3; /-> ⊢ ↑c.1 + 12 * (↑c.2.2 + 12 * ↑c.2.1) < 576 -/ omega
def c3 (f : ℕ → ℕ → ℕ → ℝ) (c : Ctr Rg) : ℝ := f c.1 c.2.1 c.2.2

theorem zgate_eq (o n k s : Ltr) : zgate o n k s = gate o n k s := by simp only [zgate, zsp, zmg, zhz, sum_range]; /-> ⊢ ∑ i, (∑ i_1, ∑ i_2, zed ↑i_1 * zmu ↑s ↑i_1 ↑i_2 * zvt ↑i_2 * ∑ i_3, zed ↑i_3 * zmu ↑i_1 ↑i_3 ↑i * zmu (↑i_2) (↑i_3) (zbar ↑n)) * ∑ i_1, ∑ i_2, (∑ i_3, zed ↑i_3 * zmu ↑k ↑i_3 ↑i_1 * zmu (zbar ↑i) ↑i_3 ↑i_2) * zvt ↑i_1 * zvt ↑i_2 * zmu (↑i_1) (zbar ↑i_2) ↑o = gate o n k s -/ rfl

theorem zom_eq (A : Ltr) : zom A = om A := by simp [zom, om]

theorem zSk_succ (k A b a s) : zSk (k + 1) A b a s =
    zSk k A b a s - 2 / zvn k * zv k A b * ∑ p : Ltr × Rg, zsL p.1 * zg p.2 * zv k p.1 p.2 * zSk k p.1 p.2 a s := by
  rw [zSk]; /-> ⊢ (if k + 1 = 0 then if b = a ∧ A = s then 1 else 0 else if zv (k + 1 - 1) A b ≠ 0 then zSk (k + 1 - 1) A b a s - 2 / zvn (k + 1 - 1) * zv (k + 1 - 1) A b * ∑ B ∈ range 4, ∑ c ∈ range 12, zsL B * zg c * zv (k + 1 - 1) B c * zSk (k + 1 - 1) B c a s else zSk (k + 1 - 1) A b a s) = … -/ simp +contextual [sum_range, Fintype.sum_prod_type]

theorem sgnL : Sgn (zsL ·) := ⟨rfl, fun A => by simp [zsL, apply_ite]⟩
theorem sgnR : Sgn (zsR ·) := ⟨rfl, fun A => by simp [zsR, apply_ite]⟩
theorem sq1 {x : ℝ} (h : |x| = 1) : x * x = 1 := by grind

variable [Fac]

def Sm (p : Ltr × Rg) (q : Rg × Ltr) : ℝ := zS p.1 p.2 q.1 q.2

theorem orthL : Orth Sm (zsL ·) (zg ·) := by
  refine ⟨sgnL, fun a => (a_sg a a.2).1, fun a s b t => ?_⟩
  --> a : Rg;  s : Ltr;  b : Rg;  t : Ltr
  --> ⊢ ∑ p, zsL ↑p.1 * zg ↑p.2 * Sm p (a, s) * Sm p (b, t) = if a = b ∧ s = t then zg ↑a * zsL ↑s else 0
  simp only [Sm, zS]
  --> ⊢ ∑ p, zsL ↑p.1 * zg ↑p.2 * zSk znv ↑p.1 ↑p.2 ↑a ↑s * zSk znv ↑p.1 ↑p.2 ↑b ↑t = …
  induction znv with
  --> ⊢ ∑ p, zsL ↑p.1 * zg ↑p.2 * zSk 0 ↑p.1 ↑p.2 ↑a ↑s * zSk 0 ↑p.1 ↑p.2 ↑b ↑t = …
  | zero => unfold zSk; sdelta [Fin.val_inj]; /-> ⊢ (if b = a then if t = s then zsL ↑t * zg ↑b else 0 else 0) = if a = b then if s = t then zg ↑a * zsL ↑s else 0 else 0 -/ grind
  | succ k ih =>
    --> k : ℕ
    --> ih : ∑ p, zsL ↑p.1 * zg ↑p.2 * zSk k ↑p.1 ↑p.2 ↑a ↑s * zSk k ↑p.1 ↑p.2 ↑b ↑t = if a = b ∧ s = t then zg ↑a * zsL ↑s else 0
    --> ⊢ ∑ p, zsL ↑p.1 * zg ↑p.2 * zSk (k + 1) ↑p.1 ↑p.2 ↑a ↑s * zSk (k + 1) ↑p.1 ↑p.2 ↑b ↑t = …
    rw [← ih]
    --> ⊢ … = ∑ p, zsL ↑p.1 * zg ↑p.2 * zSk k ↑p.1 ↑p.2 ↑a ↑s * zSk k ↑p.1 ↑p.2 ↑b ↑t
    let u (a s) := ∑ p : Ltr × Rg, zsL p.1 * zg p.2 * zv k p.1 p.2 * zSk k p.1 p.2 a s
    have : (zvn k)⁻¹ * zvn k * (zvn k)⁻¹ = (zvn k)⁻¹ := by grind
    simp only [zSk_succ, div_eq_mul_inv]; generalize (zvn k)⁻¹ = n at *
    --> n : ℝ;  this : n * zvn k * n = n
    --> ⊢ ∑ x, zsL ↑x.1 * zg ↑x.2 * (zSk k ↑x.1 ↑x.2 ↑a ↑s - 2 * n * zv k ↑x.1 ↑x.2 * ∑ p, zsL ↑p.1 * zg ↑p.2 * zv k ↑p.1 ↑p.2 * zSk k ↑p.1 ↑p.2 ↑a ↑s) * (zSk k ↑x.1 ↑x.2 ↑b ↑t - 2 * n * zv k ↑x.1 ↑x.2 * ∑ p, zsL ↑p.1 * zg ↑p.2 * zv k ↑p.1 ↑p.2 * zSk k ↑p.1 ↑p.2 ↑b ↑t) = …
    linear_combination (norm := rsum [u, zvn]) 4 * u a s * u b t * this

theorem parS (A s : Ltr) (b a : Rg) : zsL A * zsR A * zpv b * zS A b a s = zsL s * zsR s * zpv a * zS A b a s := by
  unfold zS
  --> ⊢ zsL ↑A * zsR ↑A * zpv ↑b * zSk znv ↑A ↑b ↑a ↑s = zsL ↑s * zsR ↑s * zpv ↑a * zSk znv ↑A ↑b ↑a ↑s
  generalize h : znv = k; replace h := h.ge
  --> k : ℕ;  h : k ≤ znv
  --> ⊢ zsL ↑A * zsR ↑A * zpv ↑b * zSk k ↑A ↑b ↑a ↑s = zsL ↑s * zsR ↑s * zpv ↑a * zSk k ↑A ↑b ↑a ↑s
  induction k generalizing A b with
  --> h : 0 ≤ znv
  --> ⊢ zsL ↑A * zsR ↑A * zpv ↑b * zSk 0 ↑A ↑b ↑a ↑s = zsL ↑s * zsR ↑s * zpv ↑a * zSk 0 ↑A ↑b ↑a ↑s
  | zero => unfold zSk; grind
  | succ k ih =>
    --> ih : ∀ (A : Ltr) (b : Rg), k ≤ znv → zsL ↑A * zsR ↑A * zpv ↑b * zSk k ↑A ↑b ↑a ↑s = zsL ↑s * zsR ↑s * zpv ↑a * zSk k ↑A ↑b ↑a ↑s
    --> h : k + 1 ≤ znv
    --> ⊢ zsL ↑A * zsR ↑A * zpv ↑b * zSk (k + 1) ↑A ↑b ↑a ↑s = zsL ↑s * zsR ↑s * zpv ↑a * zSk (k + 1) ↑A ↑b ↑a ↑s
    have : ∑ p : Ltr × Rg, zsL p.1 * zg p.2 * zv k A b * zv k p.1 p.2 * zSk k p.1 p.2 a s *
        (zsL A * zsR A * zpv b - zsL s * zsR s * zpv a) = 0 := sum_eq_zero fun p _ => by
      --> p : Ltr × Rg;  x✝ : p ∈ univ
      --> ⊢ zsL ↑p.1 * zg ↑p.2 * zv k ↑A ↑b * zv k ↑p.1 ↑p.2 * zSk k ↑p.1 ↑p.2 ↑a ↑s * (zsL ↑A * zsR ↑A * zpv ↑b - zsL ↑s * zsR ↑s * zpv ↑a) = 0
      have := a_par k h A A.2 b b.2 _ p.1.2 _ p.2.2; have := ih p.1 p.2 (by omega); clear ih; /-> this✝ : zv k ↑A ↑b * zv k ↑p.1 ↑p.2 * (zsL ↑A * zsR ↑A * zpv ↑b - zsL ↑p.1 * zsR ↑p.1 * zpv ↑p.2) = 0;  this : zsL ↑p.1 * zsR ↑p.1 * zpv ↑p.2 * zSk k ↑p.1 ↑p.2 ↑a ↑s = zsL ↑s * zsR ↑s * zpv ↑a * zSk k ↑p.1 ↑p.2 ↑a ↑s -/ grind
    linear_combination (norm := rsum [zSk_succ]) ih A b (by omega) - 2 / zvn k * this

theorem zD_eq (A s : Ltr) (b a : Rg) : zg a * zD a s A b = zsL s * zsL A * zg b * zS A b a s ∧
    zg a * zpv a * zD a s A b = zsR s * zsR A * zg b * zpv b * zS A b a s := by
  have := parS A s b a; have := sq1 (orthL.hg a); have := sq1 (sgnL.2 A); have := sq1 (sgnR.2 s)
  --> this✝² : zsL ↑A * zsR ↑A * zpv ↑b * zS ↑A ↑b ↑a ↑s = zsL ↑s * zsR ↑s * zpv ↑a * zS ↑A ↑b ↑a ↑s
  --> this✝¹ : zg ↑a * zg ↑a = 1;  this✝ : (fun x => zsL ↑x) A * (fun x => zsL ↑x) A = 1
  --> this : (fun x => zsR ↑x) s * (fun x => zsR ↑x) s = 1
  unfold zD; /-> ⊢ zg ↑a * (zg ↑a * zsL ↑s * zsL ↑A * zg ↑b * zS ↑A ↑b ↑a ↑s) = … ∧ zg ↑a * zpv ↑a * (zg ↑a * zsL ↑s * zsL ↑A * zg ↑b * zS ↑A ↑b ↑a ↑s) = … -/ constructor <;> grind

def enc0 : Enc Rg where
  S := Sm
  D q p := zD q.1 q.2 p.1 p.2
  gb o n k s := zgb o n k s
  DS a s b t := by
    --> ⊢ ∑ p, zD ↑(a, s).1 ↑(a, s).2 ↑p.1 ↑p.2 * Sm p (b, t) = if a = b ∧ s = t then 1 else 0
    refine .trans ?_ ((congrArg (zg a * zsL s * ·) (orthL.eq a s b t)).trans ?_)
    --> ⊢ … = zg ↑a * zsL ↑s * ∑ p, zsL ↑p.1 * zg ↑p.2 * Sm p (a, s) * Sm p (b, t)
    · sumeq [zD, Sm]
    --> ⊢ (zg ↑a * zsL ↑s * if a = b ∧ s = t then zg ↑a * zsL ↑s else 0) = if a = b ∧ s = t then 1 else 0
    have := sq1 (orthL.hg a); have := sq1 (sgnL.2 s); /-> this✝ : zg ↑a * zg ↑a = 1;  this : (fun x => zsL ↑x) s * (fun x => zsL ↑x) s = 1 -/ grind

theorem orthR : Orth Sm (zsR ·) fun a => zg a * zpv a := by
  refine ⟨sgnR, fun a => by simp [a_sg a a.2], fun a s b t => .trans ?_ ((congrArg (zg a * zpv a * zsR s * ·) (enc0.DS a s b t)).trans (by simp))⟩
  --> a : Rg;  s : Ltr;  b : Rg;  t : Ltr
  --> ⊢ ∑ p, zsR ↑p.1 * (zg ↑p.2 * zpv ↑p.2) * Sm p (a, s) * Sm p (b, t) = zg ↑a * zpv ↑a * zsR ↑s * ∑ p, enc0.D (a, s) p * enc0.S p (b, t)
  spush [enc0, Sm]; sumrw [fun A b => (zD_eq A s b a).2, sq1 (sgnR.2 s)]; /-> ⊢ ∑ x, ∑ y, zsR ↑x * (zg ↑y * zpv ↑y) * zS ↑x ↑y ↑a ↑s * zS ↑x ↑y ↑b ↑t = ∑ i, ∑ i_1, zS ↑i ↑i_1 ↑b ↑t * zsR ↑i * zg ↑i_1 * zpv ↑i_1 * zS ↑i ↑i_1 ↑a ↑s -/ sumeq

def pt0 : Pt (Ctr Rg) where
  e c := c3 ze0 c / zfe
  f := c3 zf
  L i x := c3 (zL x.1 x.2.1 x.2.2) i
  hf := by rw [← div_self a_fe]; /-> ⊢ (dotr (c3 zf) fun c => c3 ze0 c / zfe) = zfe / zfe -/ rsum [zfe, c3]
  hL i := by linear_combination (norm := rsum [zfe, c3, zL, zLe]) -c3 zLe i * div_self a_fe

def io (A : Ltr) : Rg := A.castLE (by simp)
theorem io_val (A) : (io A).1 = A := rfl
def TM (p q : Ctr Rg) : ℝ := ∑ A, if io A = p.1 ∧ p.2.2 = q.1 then zT A p.2.1 q.2.1 q.2.2 else 0

theorem dot_TM (v y) : dotr v (mv TM y) = ∑ q, ∑ A, ∑ K : Ltr, v (io A, K, q.1) * zT A K q.2.1 q.2.2 * y q := by
  simp only [dotr_mv]; simp only [dotr, mv, tp, TM, sum_mul, sum_comm (γ := Ctr Rg) (α := Ltr)]; /-> ⊢ ∑ y_1, ∑ x, ∑ i, (if io y_1 = i.1 ∧ i.2.2 = x.1 then zT ↑y_1 ↑i.2.1 ↑x.2.1 ↑x.2.2 else 0) * v i * y x = ∑ x, ∑ y_1, ∑ x_1, v (io x, y_1, x_1.1) * zT ↑x ↑y_1 ↑x_1.2.1 ↑x_1.2.2 * y x_1 -/ rsum [c3]

def mach0 : Mach (Ctr Rg) where
  toPt := pt0
  Ω := mkLin (fun y A => mvc (fun c => enc0.Om (A, c)) fun q => y q.1 q.2) fun _ _ _ => by ext; /-> x✝¹ : Ltr;  x✝ : Ctr Rg  ⊢ (mvc fun c => enc0.Om (x✝¹, c)) (fun q => (x✝⁴ + x✝² • x✝³) q.1 q.2) x✝ = ((fun A => (mvc fun c => enc0.Om (A, c)) fun q => x✝⁴ q.1 q.2) + x✝² • fun A => (mvc fun c => enc0.Om (A, c)) fun q => x✝³ q.1 q.2) x✝¹ x✝ -/ csum [c3]
  T := mvc TM
  gate y := by
    have h (y) := psd_of a_p0 (fun q : Ltr × _ => q.1 + 4 * e3 q.2) y (by grind [e3_lt])
    --> h : ∀ (y : Ltr × Ctr Rg → ℝ), 0 ≤ ∑ i, ∑ j, y i * zP0 ((↑i.1 + 4 * e3 i.2) % 4) ((↑i.1 + 4 * e3 i.2) / 4 % 12) ((↑i.1 + 4 * e3 i.2) / 4 / 12 / 12) ((↑i.1 + 4 * e3 i.2) / 4 / 12 % 12) ((↑j.1 + 4 * e3 j.2) % 4) ((↑j.1 + 4 * e3 j.2) / 4 % 12) ((↑j.1 + 4 * e3 j.2) / 4 / 12 / 12) ((↑j.1 + 4 * e3 j.2) / 4 / 12 % 12) * y j
    --> ⊢ (long)
    have g (y) : ∑ A, om A * (dotr pt0.f (mv (fun c => enc0.Om (A, c)) y) ^ 2 + 1.0343 * sqr pt0.L (mv (fun c => enc0.Om (A, c)) y))
        - dotr pt0.f (mv (fun c => enc0.Om (0, c)) y) ^ 2 + 444444 * (dotr pt0.f (mv (fun c => enc0.Om (0, c)) y) - dotr pt0.f fun c => y (0, c)) ^ 2
        ≤ ∑ A, ((dotr pt0.f fun c => y (A, c)) ^ 2 + sqr pt0.L fun c => y (A, c)) / om A - 0.99999775 * (dotr pt0.f fun c => y (0, c)) ^ 2 := by
      rle [e3, dec_mod, dec_div, zP0, zN, zG, zf0, zu, zW6, zW5, zW4, zW3, zW2, zW1, zW, pt0, c3, Enc.Om, enc0, Sm, zom_eq] h y
    simp only [mkLin_apply, Pt.n, nsq, ← cx_sqr, cx, Complex.sub_re, Complex.sub_im, dotc_re, dotc_im, rp_mvc, ip_mvc]
    unfold rp ip; sumle add_le_add (g fun q => (y q.1 q.2).re) (g fun q => (y q.1 q.2).im)
  trn y := by
    --> ⊢ sqc pt0.L ((mvc TM) y) + 160 * ‖dotc pt0.f ((mvc TM) y) - dotc pt0.f y‖ ^ 2 ≤ 0.75 * sqc pt0.L y + 48e-4 * ‖dotc pt0.f y‖ ^ 2
    have g (y) : sqr pt0.L (mv TM y) + 160 * (dotr pt0.f (mv TM y) - dotr pt0.f y) ^ 2 ≤ 0.75 * sqr pt0.L y + 0.0048 * dotr pt0.f y ^ 2 := by
      simp only [sqr, dot_TM]
      --> ⊢ ∑ x, (∑ q, ∑ A, ∑ K, pt0.L x (io A, K, q.1) * zT ↑A ↑K ↑q.2.1 ↑q.2.2 * y q) ^ 2 + 160 * (∑ q, ∑ A, ∑ K, pt0.f (io A, K, q.1) * zT ↑A ↑K ↑q.2.1 ↑q.2.2 * y q - dotr pt0.f y) ^ 2 ≤ 0.75 * ∑ i, dotr (pt0.L i) y ^ 2 + 48e-4 * dotr pt0.f y ^ 2
      rle [e3, dec_mod, dec_div, zPT, zN, zG, zT1, zT2, pt0, c3, io_val] psd_of a_pT e3 y e3_lt
    cplx [← cx_sqr, cx, dotc_re, dotc_im, rp_mvc, ip_mvc] g (rp y), g (ip y)

theorem rows0 (y) : sqr mach0.rows y = ∑ p, ∑ q, y p * c3 (zN 1 1 p.1 p.2.1 p.2.2) q * y q := by
  rsum [Fintype.sum_option, Pt.rows, Option.elim, mach0, pt0, c3, zN, zG]

def small0 : Small Rg where
  toEnc := enc0
  M := mach0
  hΩ _ _ _ := rfl
  H a b := zH 0 a b
  H' a b := zH 1 a b
  w a b := zw 0 a b
  κ a b := zw 1 a b
  κ0 a b := zw 2 a b
  k1 u := by rle [zPk, zww] psd_of (a_pk 0 two_pos) Fin.val u
  k2 u := by rle [zPk, zww, one_ne_zero, if_false] psd_of (a_pk 1 one_lt_two) Fin.val u
  P1 u := by rle [dec_mod, dec_div, zP1, zHH, zww, kr, enc0, Sm, zom_eq] psd_of a_p1 (fun p => p.1.1 + 12 * p.2.1) u
  P2 y := by rw [rows0]; /-> ⊢ ∑ p, ∑ q, y p * c3 (zN 1 1 ↑p.1 ↑p.2.1 ↑p.2.2) q * y q ≤ sqr (kr (fun a b => zH 0 ↑a ↑b) (kr (fun a b => zw 1 ↑a ↑b) fun a b => zH 1 ↑a ↑b)) y -/ rle [e3, dec_mod, dec_div, zP2, zHH, zww, kr, c3] psd_of a_p2 e3 y e3_lt
  P3 := ⟨1000000, fun y c => by
    --> ⊢ y c ^ 2 ≤ 1000000 ^ 2 * sqr mach0.rows y
    grw [rows0, single_le_sum (fun c _ => sq_nonneg (y c)) (mem_univ c)]
    --> ⊢ ∑ x, y x ^ 2 ≤ 1000000 ^ 2 * ∑ p, ∑ q, y p * c3 (zN 1 1 ↑p.1 ↑p.2.1 ↑p.2.2) q * y q
    rle [e3, dec_mod, dec_div, zP3, c3] psd_of a_p3 e3 y e3_lt⟩

def phys0 : Phys small0 where
  ι := io
  π a := .ofNat 4 a
  inv a := by simp [io]
  c := zc
  lb := zlb
  pos := a_pos
  hg _ _ _ _ := congrArg (zc * ·) (zgate_eq ..)
  hT y p := by
    --> ⊢ small0.M.T y p = ∑ A with io A = p.1, ∑ k, ∑ b, ∑ o, ↑zlb * ↑(small0.gb o 0 k b) * ↑(small0.gb A p.2.1 0 o) * y (p.2.2, k, io b)
    have e (b : Ltr) (c : Rg) : b.1 = c ↔ io b = c := Fin.val_inj (a := io b)
    change dotc (TM p) y = _
    --> ⊢ dotc (TM p) y = …
    simp only [dotc, TM, zT, sum_range, e, ite_sum_zero, Complex.ofReal_sum, sum_mul, sum_comm (γ := Ctr Rg) (α := Ltr)]
    --> ⊢ ∑ x, ∑ x_1, ∑ y_1, ∑ x_2, ↑(if io x = p.1 ∧ p.2.2 = x_2.1 then if io x_1 = x_2.2.2 then zlb * zgb (↑y_1) 0 ↑x_2.2.1 ↑x_1 * zgb (↑x) (↑p.2.1) 0 ↑y_1 else 0 else 0) * y x_2 = …
    rsum [apply_ite Complex.ofReal, Complex.ofReal_zero, Complex.ofReal_mul, sum_filter, small0, enc0]

def RM (p q : Ctr Rg) : ℝ := if p.1 = q.2.2 ∧ p.2.2 = q.1 then zg q.1 * zlr * zmu p.2.1 q.2.1 0 * zg q.2.2 * zpv q.2.2 else 0

theorem RM_eq (x y) : bil RM x y = ∑ a : Rg, ∑ k : Ltr, ∑ b : Rg, ∑ l : Ltr,
    zg a * (zlr * zmu l k 0 : ℝ) * (zg b * zpv b : ℝ) * x (b, l, a) * y (a, k, b) := by
  rsum [bil_apply, dotProduct, mvc_apply, dotc, RM, apply_ite Complex.ofReal, Complex.ofReal_zero, Complex.ofReal_mul]

def rot0 : Rot small0 := by
  refine ⟨⟨bil RM, _, _, sgnL, sgnR, fun x y => ?_, fun x y => ?_⟩, _, _, _, RM_eq, orthL, orthR, fun x y => ?_⟩
  pick_goal 3
  --> x y : Ctr Rg → ℂ
  --> ⊢ Geo (({ R := bil RM, s := fun x => zsL ↑x, s' := fun x => zsR ↑x, hs := sgnL, hs' := sgnR, bd := ⋯, sym := ⋯ }.R x) y) (sqc (kr small0.H (kr small0.κ0 small0.H')) x) (sqc (kr small0.H (kr small0.κ0 small0.H')) y)
  · rw [← cx_sqr, ← cx_sqr]
    --> ⊢ Geo … (cx (sqr …) x) (cx (sqr …) y)
    refine (quad_sqr _).geo (fun x y => ?_) x y
    --> x y : Ctr Rg → ℝ  ⊢ 2 * dotr x (mv RM y) ≤ sqr … x + sqr … y
    rle [e3, dec_mod, dec_div, zPQ, zHH, zww, kr, small0, RM, Fin.sum_univ_two, one_ne_zero, zero_ne_one, if_false]
      psd_of a_pQ (fun q : Fin 2 × _ => q.1 + 2 * e3 q.2) (fun q => if q.1 = 0 then x q.2 else y q.2) (by grind [e3_lt])
  --> x y : Ctr Rg → ℂ
  --> ⊢ Geo (((bil RM) x) y - dotc small0.M.f x * dotc small0.M.f y) (1e-4 * ‖dotc small0.M.f x‖ ^ 2 + 1.03 * sqc small0.M.L x) (1e-4 * ‖dotc small0.M.f y‖ ^ 2 + 1.03 * sqc small0.M.L y)
  · convert (((quad_dot pt0.f).mul (c := 0.0001) (by norm_num)).add ((quad_sqr pt0.L).mul (c := 1.03) (by norm_num))).geo
      (R := fun p q => RM p q - pt0.f p * pt0.f q) (fun x y => ?_) x y using 1
    --> ⊢ ((bil RM) x) y - dotc small0.M.f x * dotc small0.M.f y = ((bil fun p q => RM p q - pt0.f p * pt0.f q) x) y
    · csum [bil_apply, small0, mach0]
    --> ⊢ 1e-4 * ‖dotc small0.M.f x‖ ^ 2 + 1.03 * sqc small0.M.L x = cx (fun x => 1e-4 * dotr pt0.f x ^ 2 + 1.03 * sqr pt0.L x) x
    iterate 2 simp only [← cx_sqr, cx, nsq, dotc_re, dotc_im, small0, mach0]; ring
    --> x y : Ctr Rg → ℝ
    --> ⊢ 2 * dotr x (mv (fun p q => RM p q - pt0.f p * pt0.f q) y) ≤ 1e-4 * dotr pt0.f x ^ 2 + 1.03 * sqr pt0.L x + (1e-4 * dotr pt0.f y ^ 2 + 1.03 * sqr pt0.L y)
    rle [e3, dec_mod, dec_div, zPR, zN, zG, pt0, c3, RM, Fin.sum_univ_two, one_ne_zero, zero_ne_one, if_false]
      psd_of a_pR (fun q : Fin 2 × _ => q.1 + 2 * e3 q.2) (fun q => if q.1 = 0 then x q.2 else y q.2) (by grind [e3_lt])
  --> x y : Ltr → Ctr Rg → ℂ
  --> ⊢ ∑ A, ↑(zsL ↑A) * ((bil RM) (x A)) (small0.M.Ω y A) = ∑ A, ↑(zsR ↑A) * ((bil RM) (small0.M.Ω x A)) (y A)
  have h (o t l m : Ltr) := congrArg Complex.ofReal (a_rot o o.2 t t.2 l l.2 m m.2)
  --> h : ∀ (o t l m : Ltr), ↑(∑ k ∈ range 4, zsR ↑t * zmu (↑l) k 0 * zgate (↑o) k ↑m ↑t) = ↑(∑ k ∈ range 4, zsL ↑o * zmu k (↑m) 0 * zgate (↑t) k ↑l ↑o)
  have a (A s b a) := congrArg Complex.ofReal (zD_eq A s b a).1
  --> a : ∀ (A s : Ltr) (b a : Rg), ↑(zg ↑a * zD ↑a ↑s ↑A ↑b) = ↑(zsL ↑s * zsL ↑A * zg ↑b * zS ↑A ↑b ↑a ↑s)
  have b (A s b a) := congrArg Complex.ofReal (zD_eq A s b a).2
  --> b : ∀ (A s : Ltr) (b a : Rg), ↑(zg ↑a * zpv ↑a * zD ↑a ↑s ↑A ↑b) = ↑(zsR ↑s * zsR ↑A * zg ↑b * zpv ↑b * zS ↑A ↑b ↑a ↑s)
  push_cast [sum_range] at h a b
  --> h : ∀ (o t l m : Ltr), ∑ x, ↑(zsR ↑t) * ↑(zmu (↑l) (↑x) 0) * ↑(zgate ↑o ↑x ↑m ↑t) = ∑ x, ↑(zsL ↑o) * ↑(zmu (↑x) (↑m) 0) * ↑(zgate ↑t ↑x ↑l ↑o)
  --> a : ∀ (A s : Ltr) (b a : Rg), ↑(zg ↑a) * ↑(zD ↑a ↑s ↑A ↑b) = ↑(zsL ↑s) * ↑(zsL ↑A) * ↑(zg ↑b) * ↑(zS ↑A ↑b ↑a ↑s)
  --> b : ∀ (A s : Ltr) (b a : Rg), ↑(zg ↑a) * ↑(zpv ↑a) * ↑(zD ↑a ↑s ↑A ↑b) = ↑(zsR ↑s) * ↑(zsR ↑A) * ↑(zg ↑b) * ↑(zpv ↑b) * ↑(zS ↑A ↑b ↑a ↑s)
  simp only [RM_eq, small0.hΩ]
  --> ⊢ (∑ x_1, ↑(zsL ↑x_1) * ∑ x_2, ∑ x_3, ∑ x_4, ∑ x_5, ↑(zg ↑x_2) * ↑(zlr * zmu (↑x_5) (↑x_3) 0) * ↑(zg ↑x_4 * zpv ↑x_4) * x x_1 (x_4, x_5, x_2) * dotc (small0.Om (x_1, x_2, x_3, x_4)) fun q => y q.1 q.2) = ∑ x_1, ↑(zsR ↑x_1) * ∑ x_2, ∑ x_3, ∑ x_4, ∑ x_5, (↑(zg ↑x_2) * ↑(zlr * zmu (↑x_5) (↑x_3) 0) * ↑(zg ↑x_4 * zpv ↑x_4) * dotc (small0.Om (x_1, x_4, x_5, x_2)) fun q => x q.1 q.2) * y x_1 (x_2, x_3, x_4)
  spush [dotc, Enc.Om, small0, enc0, Sm, zgb, Complex.ofReal_sum, Complex.ofReal_mul]
  sumrw [b, a, h]; sumeq

end Kag

end
end

section -- K.Gauss



/-! Gaussian numbers, and a negative moment of the noncentral chi-square distribution. -/
noncomputable section
namespace Kag
open MeasureTheory ProbabilityTheory Chance Real Set
open ENNReal (ofReal)
open scoped ENNReal

def bm (d : Draw) : ℝ := √(-log (uniform d 0)) * cos ((2 * uniform d 1 - 1) * π)

@[fun_prop] theorem measurable_bm : Measurable bm := by unfold bm; /-> ⊢ Measurable fun d => √(-log (uniform d 0)) * cos ((2 * uniform d 1 - 1) * π) -/ fun_prop

theorem tower {S T : Type} [MeasurableSpace S] [MeasurableSpace T] {A : Draw → S} {B : Draw → T} (h : IndepFun A B law)
    (F : S → T → ℝ≥0∞) (hF : Measurable fun p : S × T => F p.1 p.2 := by fun_prop)
    (hA : Measurable A := by fun_prop) (hB : Measurable B := by fun_prop) :
    ∫⁻ d, F (A d) (B d) ∂law = ∫⁻ d, ∫⁻ e, F (A d) (B e) ∂law ∂law := by
  rw [← lintegral_map hF (hA.prodMk hB), (indepFun_iff_map_prod_eq_prod_map_map hA.aemeasurable hB.aemeasurable).1 h,
    Measure.map_prod_map _ _ hA hB, lintegral_map hF (hA.prodMap hB)]
  --> ⊢ ∫⁻ (a : Draw × Draw), F (Prod.map A B a).1 (Prod.map A B a).2 ∂law.prod law = …
  exact lintegral_prod _ (hF.comp (hA.prodMap hB)).aemeasurable

theorem lint_gauss {a : ℝ} (h : 0 < a) (m : ℝ) : ∫⁻ x, ofReal (exp (-a * (x + m) ^ 2)) = ofReal √(π / a) := by
  rw [lintegral_add_right_eq_self (fun x => ofReal (exp (-a * x ^ 2))), ← integral_gaussian,
    ofReal_integral_eq_lintegral_ofReal (integrable_exp_neg_mul_sq h) (.of_forall fun _ => exp_nonneg _)]

theorem lint_unif (j) {s} {f f' g : ℝ → ℝ} (F : ℝ → ℝ≥0∞) (hs : MeasurableSet s) (hd : ∀ x, HasDerivAt f (f' x) x)
    (h1 : ∀ x ∈ s, g (f x) = x) (h2 : ∀ u ∈ Ioo 0 1, g u ∈ s ∧ f (g u) = u) (hF : Measurable fun u => F (g u)) :
    ∫⁻ d, F (g (uniform d j)) ∂law ≤ ∫⁻ x in s, ofReal |f' x| * F x := by
  rw [(law_uniform j).lintegral_comp hF, ← restrict_Ioo_eq_restrict_Icc]
  --> ⊢ ∫⁻ (b : ℝ) in Ioo 0 1, F (g b) ≤ ∫⁻ (x : ℝ) in s, ofReal |f' x| * F x
  refine (lintegral_mono_set (t := f '' s) fun u hu => ⟨_, h2 u hu⟩).trans ?_
  --> ⊢ ∫⁻ (x : ℝ) in f '' s, F (g x) ≤ ∫⁻ (x : ℝ) in s, ofReal |f' x| * F x
  rw [lintegral_image_eq_lintegral_abs_deriv_mul hs (fun x _ => (hd x).hasDerivWithinAt) (LeftInvOn.injOn h1)]
  --> ⊢ ∫⁻ (x : ℝ) in s, ofReal |f' x| * F (g (f x)) ≤ ∫⁻ (x : ℝ) in s, ofReal |f' x| * F x
  exact setLIntegral_mono' hs fun x hx => by rw [h1 x hx]

theorem box_muller {F : ℝ → ℝ≥0∞} (hF : Measurable F) :
    ∫⁻ d, F (bm d) ∂law ≤ (∫⁻ x, ofReal (exp (-x ^ 2) / π) * F x) * ofReal √(π / 1) := by
  unfold bm
  --> ⊢ ∫⁻ (d : Draw), F (√(-log (uniform d 0)) * cos ((2 * uniform d 1 - 1) * π)) ∂law ≤ …
  rw [tower (indep_uniform.indepFun zero_ne_one) fun u v => F (√(-log u) * cos ((2 * v - 1) * π)),
    ← lint_gauss one_pos 0, ← lintegral_prod_mul (by fun_prop) (by fun_prop), ← Measure.volume_eq_prod,
    ← lintegral_comp_polarCoord_symm]
  --> ⊢ ∫⁻ (d : Draw), ∫⁻ (e : Draw), F (√(-log (uniform d 0)) * cos ((2 * uniform e 1 - 1) * π)) ∂law ∂law ≤ ∫⁻ (p : ℝ × ℝ) in polarCoord.target, ofReal p.1 • (ofReal (rexp (-(↑polarCoord.symm p).1 ^ 2) / π) * F (↑polarCoord.symm p).1 * ofReal (rexp (-1 * ((↑polarCoord.symm p).2 + 0) ^ 2)))
  simp only [polarCoord_symm_apply, polarCoord_target]
  --> ⊢ … ≤ ∫⁻ (p : ℝ × ℝ) in Ioi 0 ×ˢ Ioo (-π) π, ofReal p.1 • (ofReal (rexp (-(p.1 * cos p.2) ^ 2) / π) * F (p.1 * cos p.2) * ofReal (rexp (-1 * (p.1 * sin p.2 + 0) ^ 2)))
  rw [Measure.volume_eq_prod, setLIntegral_prod _ (by fun_prop)]
  --> ⊢ … ≤ ∫⁻ (x : ℝ) in Ioi 0, ∫⁻ (y : ℝ) in Ioo (-π) π, ofReal (x, y).1 • (ofReal (rexp (-((x, y).1 * cos (x, y).2) ^ 2) / π) * F ((x, y).1 * cos (x, y).2) * ofReal (rexp (-1 * ((x, y).1 * sin (x, y).2 + 0) ^ 2)))
  have p := pi_pos
  --> p : 0 < π
  refine (lint_unif 0 (s := Ioi 0) (g := fun u => √(-log u)) (fun r => ∫⁻ e, F (r * cos ((2 * uniform e 1 - 1) * π)) ∂law)
    measurableSet_Ioi (fun x => (hasDerivAt_pow 2 x).neg.exp) (fun x hx => by simp [sqrt_sq hx.out.le])
    (fun u hu => by have := log_neg hu.1 hu.2; simp [this, this.le, exp_log hu.1]) (by fun_prop)).trans
    (setLIntegral_mono' measurableSet_Ioi fun r (hr : 0 < r) => ?_)
  --> r : ℝ;  hr : 0 < r
  --> ⊢ ofReal |rexp ((-fun x => x ^ 2) r) * -(↑2 * r ^ (2 - 1))| * ∫⁻ (e : Draw), F (r * cos ((2 * uniform e 1 - 1) * π)) ∂law ≤ ∫⁻ (y : ℝ) in Ioo (-π) π, ofReal (r, y).1 • (ofReal (rexp (-((r, y).1 * cos (r, y).2) ^ 2) / π) * F ((r, y).1 * cos (r, y).2) * ofReal (rexp (-1 * ((r, y).1 * sin (r, y).2 + 0) ^ 2)))
  grw [lint_unif 1 (s := Ioo (-π) π) (g := fun u => (2 * u - 1) * π) (fun t => F (r * cos t)) measurableSet_Ioo
    (fun x => (((hasDerivAt_id' x).div_const π).add_const 1).div_const 2) (fun x _ => by field)
    (fun u hu => ⟨by constructor <;> nlinarith [hu.1, hu.2], by field⟩) (by fun_prop), lintegral_const_mul_le]
  --> ⊢ ∫⁻ (a : ℝ) in Ioo (-π) π, … * (ofReal |1 / π / 2| * F (r * cos a)) ≤ …
  refine lintegral_mono fun t => le_of_eq ?_
  --> t : ℝ
  --> ⊢ … * (ofReal |1 / π / 2| * F (r * cos t)) = ofReal (r, t).1 • (ofReal (rexp (-((r, t).1 * cos (r, t).2) ^ 2) / π) * F ((r, t).1 * cos (r, t).2) * ofReal (rexp (-1 * ((r, t).1 * sin (r, t).2 + 0) ^ 2)))
  rw [mul_right_comm _ (F _), smul_eq_mul]
  --> ⊢ … = ofReal (r, t).1 * (… * … * F ((r, t).1 * cos (r, t).2))
  simp (disch := positivity) only [← mul_assoc, ← ENNReal.ofReal_mul]
  --> ⊢ ofReal (… * |1 / π / 2|) * F (r * cos t) = ofReal (r * (rexp (-(r * cos t) ^ 2) / π) * rexp (-1 * (r * sin t + 0) ^ 2)) * F (r * cos t)
  congr 2
  --> ⊢ … * |1 / π / 2| = r * (rexp (-(r * cos t) ^ 2) / π) * rexp (-1 * (r * sin t + 0) ^ 2)
  simp [show -r ^ 2 = -(r * cos t) ^ 2 + -(r * sin t) ^ 2 by grind [sin_sq], exp_add, abs_of_pos, hr, p]; /-> ⊢ rexp (-(r * cos t) ^ 2) * rexp (-(r * sin t) ^ 2) * (2 * r) * (π⁻¹ / 2) = r * (rexp (-(r * cos t) ^ 2) / π) * rexp (-(r * sin t) ^ 2) -/ ring

theorem laplace1 {t : ℝ} (h : 0 < t) (m : ℝ) :
    ∫⁻ d, ofReal (exp (-t * (m + bm d) ^ 2)) ∂law ≤ ofReal (exp (-log (1 + t) / 2 - t / (1 + t) * m ^ 2)) := by
  have e (x) : ofReal (exp (-x ^ 2) / π) * ofReal (exp (-t * (m + x) ^ 2)) =
      ofReal (exp (-(t / (1 + t) * m ^ 2)) / π) * ofReal (exp (-(1 + t) * (x + t / (1 + t) * m) ^ 2)) := by
    simp only [← ENNReal.ofReal_mul' (exp_nonneg _), div_mul_eq_mul_div _ π, ← exp_add]
    --> ⊢ ofReal (rexp (-x ^ 2 + -t * (m + x) ^ 2) / π) = ofReal (rexp (-(t / (1 + t) * m ^ 2) + -(1 + t) * (x + t / (1 + t) * m) ^ 2) / π)
    congr 3; /-> ⊢ -x ^ 2 + -t * (m + x) ^ 2 = -(t / (1 + t) * m ^ 2) + -(1 + t) * (x + t / (1 + t) * m) ^ 2 -/ field
  grw [box_muller (F := fun x => ofReal (exp (-t * (m + x) ^ 2))) (by fun_prop), lintegral_congr e,
    lintegral_const_mul _ (by fun_prop), lint_gauss (by positivity)]
  --> ⊢ ofReal (rexp (-(t / (1 + t) * m ^ 2)) / π) * ofReal √(π / (1 + t)) * ofReal √(π / 1) ≤ …
  simp only [← ENNReal.ofReal_mul' (sqrt_nonneg _)]
  --> ⊢ ofReal (rexp (-(t / (1 + t) * m ^ 2)) / π * √(π / (1 + t)) * √(π / 1)) ≤ …
  gcongr
  --> ⊢ rexp (-(t / (1 + t) * m ^ 2)) / π * √(π / (1 + t)) * √(π / 1) ≤ rexp (-log (1 + t) / 2 - t / (1 + t) * m ^ 2)
  rw [exp_sub, exp_half, exp_neg, exp_neg, exp_log (by positivity), sqrt_div pi_nonneg, sqrt_inv]
  --> ⊢ (rexp (t / (1 + t) * m ^ 2))⁻¹ / π * (√π / √(1 + t)) * √(π / 1) ≤ (√(1 + t))⁻¹ / rexp (t / (1 + t) * m ^ 2)
  field_simp; /-> ⊢ √π ^ 2 ≤ π -/ rw [sq_sqrt pi_nonneg]

def psi (k : ℕ) (x : ℝ) : ℝ≥0∞ := (ofReal x)⁻¹ ^ k

@[fun_prop] theorem measurable_psi (k) : Measurable (psi k) := by unfold psi; /-> ⊢ Measurable fun x => (ofReal x)⁻¹ ^ k -/ fun_prop
@[gcongr] theorem psi_le {k x y} (h : x ≤ y) : psi k y ≤ psi k x := by unfold psi; /-> ⊢ (ofReal y)⁻¹ ^ k ≤ (ofReal x)⁻¹ ^ k -/ gcongr
theorem psi_pos {k x} (h : 0 < x) : psi k x = ofReal (x⁻¹ ^ k) := by
  rw [ENNReal.ofReal_pow (by positivity), ENNReal.ofReal_inv_of_pos h, psi]
theorem psi_div {k a} (h : 0 < a) (x) : psi k x = psi k a * psi k (x / a) := by
  rw [psi, psi, psi, ← mul_pow, ← ENNReal.mul_inv (by simp) (by simp), ← ENNReal.ofReal_mul h.le, mul_div_cancel₀ _ h.ne']
theorem lint_psi {k a} (h : 0 < a) (f : Draw → ℝ) : ∫⁻ d, psi k (f d) ∂law = psi k a * ∫⁻ d, psi k (f d / a) ∂law := by
  simp only [← lintegral_const_mul' _ _ (psi_pos h ▸ ENNReal.ofReal_ne_top), ← psi_div h]

theorem psi_int (n) {x} (h : 0 < x) : psi (n + 1) x = ∫⁻ t in Ioi 0, ofReal (t ^ n / n.factorial * exp (-t * x)) := by
  have e : ∫ t in Ioi 0, t ^ n / n.factorial * exp (-t * x) = x⁻¹ ^ (n + 1) := by
    have := integral_rpow_mul_exp_neg_mul_Ioi n.cast_add_one_pos h
    --> this : ∫ (t : ℝ) in Ioi 0, t ^ (↑n + 1 - 1) * rexp (-(x * t)) = (1 / x) ^ (↑n + 1) * Gamma (↑n + 1)
    simp only [add_sub_cancel_right, Gamma_nat_eq_factorial] at this
    --> this : ∫ (t : ℝ) in Ioi 0, t ^ ↑n * rexp (-(x * t)) = (1 / x) ^ (↑n + 1) * ↑n.factorial
    simp only [← Nat.cast_succ, rpow_natCast] at this
    --> this : ∫ (t : ℝ) in Ioi 0, t ^ n * rexp (-(x * t)) = (1 / x) ^ n.succ * ↑n.factorial
    simp [div_mul_eq_mul_div, integral_div, mul_comm _ x, this, n.factorial_ne_zero]
  rw [psi_pos h, ← e, ofReal_integral_eq_lintegral_ofReal (.of_integral_ne_zero (by rw [e]; /-> ⊢ x⁻¹ ^ (n + 1) ≠ 0 -/ positivity))]
  --> ⊢ 0 ≤ᵐ[ℙ.restrict (Ioi 0)] fun t => t ^ n / ↑n.factorial * rexp (-t * x)
  exact ae_restrict_of_forall_mem measurableSet_Ioi fun t (h : 0 < t) => by dsimp; /-> t : ℝ;  h : 0 < t  ⊢ 0 ≤ t ^ n / ↑n.factorial * rexp (-t * x) -/ positivity

theorem chi_sq (k : ℕ) {b : ℕ} {c β : ℝ} (hc : 0 < c) (h0 : 0 ≤ β) (hb : b = 2 * (β + k + 1)) (m : Fin b → ℝ) :
    ∫⁻ d, psi k (c + ∑ i, (m i + bm (part d i)) ^ 2) ∂law ≤ psi k (c + ∑ i, m i ^ 2 + β) := by
  rcases k with _ | n
  --> hb : ↑b = 2 * (β + ↑0 + 1)
  --> ⊢ ∫⁻ (d : Draw), psi 0 (c + ∑ i, (m i + bm (part d ↑i)) ^ 2) ∂law ≤ psi 0 (c + ∑ i, m i ^ 2 + β)
  · simp [psi]
  --> n : ℕ;  hb : ↑b = 2 * (β + ↑(n + 1) + 1)
  --> ⊢ ∫⁻ (d : Draw), psi (n + 1) (c + ∑ i, (m i + bm (part d ↑i)) ^ 2) ∂law ≤ psi (n + 1) (c + ∑ i, m i ^ 2 + β)
  simp (disch := positivity) only [psi_int]
  --> ⊢ ∫⁻ (d : Draw), ∫⁻ (t : ℝ) in Ioi 0, ofReal (t ^ n / ↑n.factorial * rexp (-t * …)) ∂law ≤ ∫⁻ (t : ℝ) in Ioi 0, ofReal (t ^ n / ↑n.factorial * rexp (-t * (c + ∑ i, m i ^ 2 + β)))
  rw [lintegral_lintegral_swap (by fun_prop)]
  --> ⊢ ∫⁻ (y : ℝ) in Ioi 0, ∫⁻ (x : Draw), ofReal (y ^ n / ↑n.factorial * rexp (-y * (c + ∑ i, (m i + bm (part x ↑i)) ^ 2))) ∂law ≤ …
  refine le_trans ?_ (lintegral_mono_set (s := (fun t => t / (1 + t)) '' Ioi 0)
    (image_subset_iff.2 fun t (h : 0 < t) => div_pos h (by positivity)))
  --> ⊢ … ≤ ∫⁻ (x : ℝ) in (fun t => t / (1 + t)) '' Ioi 0, ofReal (x ^ n / ↑n.factorial * rexp (-x * (c + ∑ i, m i ^ 2 + β)))
  rw [lintegral_image_eq_lintegral_abs_deriv_mul measurableSet_Ioi
    (fun t (h : 0 < t) => ((hasDerivAt_id' t).fun_div ((hasDerivAt_id' t).const_add 1) (by positivity)).hasDerivWithinAt)
    fun x (_ : 0 < x) y (_ : 0 < y) h => by field_simp at h; /-> x : ℝ;  x✝¹ : 0 < x;  y : ℝ;  x✝ : 0 < y;  h : x * (1 + y) = (1 + x) * y  ⊢ x = y -/ linarith]
  --> ⊢ … ≤ ∫⁻ (x : ℝ) in Ioi 0, ofReal |(1 * (1 + x) - x * 1) / (1 + x) ^ 2| * ofReal ((x / (1 + x)) ^ n / ↑n.factorial * rexp (-(x / (1 + x)) * (c + ∑ i, m i ^ 2 + β)))
  refine setLIntegral_mono' measurableSet_Ioi fun t (h : 0 < t) => ?_
  --> t : ℝ;  h : 0 < t
  --> ⊢ ∫⁻ (x : Draw), ofReal (t ^ n / ↑n.factorial * rexp (-t * …)) ∂law ≤ ofReal |(1 * (1 + t) - t * 1) / (1 + t) ^ 2| * ofReal ((t / (1 + t)) ^ n / ↑n.factorial * rexp (-(t / (1 + t)) * (c + ∑ i, m i ^ 2 + β)))
  have e := lintegral_prod_eq_prod_lintegral_of_indepFun .univ _ ((indep_part.precomp Fin.val_injective).comp
    (fun i d => ofReal (exp (-t * (m i + bm d) ^ 2))) (by fun_prop)) (by fun_prop)
  --> e : ∫⁻ (ω : Draw), ∏ i, ((fun d => ofReal (rexp (-t * (m i + bm d) ^ 2))) ∘ fun d => part d ↑i) ω ∂law = ∏ i, ∫⁻ (ω : Draw), ((fun d => ofReal (rexp (-t * (m i + bm d) ^ 2))) ∘ fun d => part d ↑i) ω ∂law
  have e := e.trans_le (Finset.prod_le_prod' fun i _ =>
    ((law_part i.1).lintegral_comp (by fun_prop)).trans_le (laplace1 h (m i)))
  --> e : … ≤ ∏ i, ofReal (rexp (-log (1 + t) / 2 - t / (1 + t) * m i ^ 2))
  simp only [Function.comp, ← ENNReal.ofReal_prod_of_nonneg fun _ _ => exp_nonneg _, ← exp_sum, ← Finset.mul_sum,
    Finset.sum_sub_distrib, Fin.sum_const, nsmul_eq_mul] at e
  --> e : ∫⁻ (ω : Draw), ofReal (rexp (-t * ∑ i, (m i + bm (part ω ↑i)) ^ 2)) ∂law ≤ ofReal (rexp (↑b * (-log (1 + t) / 2) - t / (1 + t) * ∑ i, m i ^ 2))
  simp only [mul_add _ c, exp_add, ← mul_assoc _ (exp _), ENNReal.ofReal_mul' (exp_nonneg _)]
  --> ⊢ ∫⁻ (x : Draw), ofReal (t ^ n / ↑n.factorial) * ofReal (rexp (-t * c)) * ofReal (rexp (-t * ∑ i, (m i + bm (part x ↑i)) ^ 2)) ∂law ≤ … * (ofReal ((t / (1 + t)) ^ n / ↑n.factorial) * ofReal (rexp …))
  grw [lintegral_const_mul _ (by fun_prop), e]
  --> ⊢ … * ofReal (rexp (↑b * (-log (1 + t) / 2) - t / (1 + t) * ∑ i, m i ^ 2)) ≤ …
  simp (disch := positivity) only [← ENNReal.ofReal_mul]
  --> ⊢ ofReal (t ^ n / ↑n.factorial * rexp (-t * c) * rexp …) ≤ ofReal (… * ((t / (1 + t)) ^ n / ↑n.factorial * rexp …))
  gcongr 1
  --> ⊢ t ^ n / ↑n.factorial * rexp (-t * c) * rexp (↑b * (-log (1 + t) / 2) - t / (1 + t) * ∑ i, m i ^ 2) ≤ |(1 * (1 + t) - t * 1) / (1 + t) ^ 2| * ((t / (1 + t)) ^ n / ↑n.factorial * rexp (-(t / (1 + t)) * (c + ∑ i, m i ^ 2 + β)))
  generalize ∑ i, m i ^ 2 = M
  --> M : ℝ
  --> ⊢ … * rexp (↑b * (-log (1 + t) / 2) - t / (1 + t) * M) ≤ … * ((t / (1 + t)) ^ n / ↑n.factorial * rexp (-(t / (1 + t)) * (c + M + β)))
  have l : t / (1 + t) ≤ log (1 + t) := le_of_eq_of_le (by field) (one_sub_inv_le_log_of_pos (by positivity))
  have l' : t / (1 + t) ≤ t := div_le_self h.le (by linarith)
  rw [mul_assoc, ← exp_add]
  --> ⊢ t ^ n / ↑n.factorial * rexp (-t * c + …) ≤ …
  trans t ^ n / n.factorial * exp (-(t / (1 + t)) * (c + M + β) - (n + 2 : ℕ) * log (1 + t))
  --> ⊢ … ≤ t ^ n / ↑n.factorial * rexp (-(t / (1 + t)) * (c + M + β) - ↑(n + 2) * log (1 + t))
  · gcongr; push_cast [hb]; /-> ⊢ -t * c + (2 * (β + (↑n + 1) + 1) * (-log (1 + t) / 2) - t / (1 + t) * M) ≤ -(t / (1 + t)) * (c + M + β) - (↑n + 2) * log (1 + t) -/ nlinarith
  --> ⊢ t ^ n / ↑n.factorial * rexp (-(t / (1 + t)) * (c + M + β) - ↑(n + 2) * log (1 + t)) ≤ …
  rw [exp_sub, exp_nat_mul, exp_log (by positivity), div_pow]
  --> ⊢ t ^ n / ↑n.factorial * (rexp (-(t / (1 + t)) * (c + M + β)) / (1 + t) ^ (n + 2)) ≤ … * (t ^ n / (1 + t) ^ n / ↑n.factorial * rexp (-(t / (1 + t)) * (c + M + β)))
  simp [abs_of_pos (show 0 < 1 + t by positivity), pow_add]; field_simp; /-> ⊢ 1 ≤ 1 -/ rfl

end Kag

end
end

section -- K.Sketch



/-! Random sketches of quadratic forms. -/
noncomputable section
namespace Kag
open MeasureTheory ProbabilityTheory Chance Finset
open scoped ENNReal
set_option maxHeartbeats 400000

abbrev QF (I : Type) := (I → ℝ) → ℝ

variable {I I' J : Type} {k b : ℕ} {p p' β : ℝ}

/-- Positive affine functionals. -/
inductive Tst : (QF I → ℝ) → Prop
  | const {c} : 0 ≤ c → Tst fun _ => c
  | ev (x) : Tst fun Q => Q x
  | add {T T'} : Tst T → Tst T' → Tst fun Q => T Q + T' Q
  | mul {T c} : Tst T → 0 ≤ c → Tst fun Q => c * T Q

namespace Tst
variable {T : QF I → ℝ} {Q Q' : QF I}

theorem sum {ι} {s : Finset ι} {T : ι → QF I → ℝ} (H : ∀ i, Tst (T i)) : Tst fun x => ∑ i ∈ s, T i x := by
  rw [← sum_fn]; /-> ⊢ Tst (∑ c ∈ s, T c) -/ exact sum_induction _ Tst (fun _ _ => add) (const le_rfl) fun i _ => H i

theorem comp {F : QF J → QF I} (h : Tst T) (hF : ∀ x, Tst (F · x)) : Tst fun Q => T (F Q) := by
  induction h with
  --> c✝ : ℝ;  h : 0 ≤ c✝  ⊢ Tst fun Q => (fun x => c✝) (F Q)
  | const h => exact const h
  --> x : I → ℝ  ⊢ Tst fun Q => (fun Q => Q x) (F Q)
  | ev x => exact hF x
  --> a✝¹ : Tst T✝;  a✝ : Tst T'✝;  a : Tst fun Q => T✝ (F Q);  b : Tst fun Q => T'✝ (F Q)
  --> ⊢ Tst fun Q => (fun Q => T✝ Q + T'✝ Q) (F Q)
  | add _ _ a b => exact a.add b
  --> c✝ : ℝ;  a✝ : Tst T✝;  h : 0 ≤ c✝;  a : Tst fun Q => T✝ (F Q)
  --> ⊢ Tst fun Q => (fun Q => c✝ * T✝ Q) (F Q)
  | mul _ h a => exact a.mul h

theorem mono (h : Tst T) (H : ∀ x, Q x ≤ Q' x) : T Q ≤ T Q' := by induction h <;> beta_reduce <;> first | apply H | gcongr
theorem pos (h : Tst T) (H : ∀ x, 0 ≤ Q x) : 0 ≤ T Q := by induction h <;> first | apply H | positivity
theorem aff (h : Tst T) (Q Q' : QF I) (a) : T (fun x => Q x + a * Q' x) = T Q + a * (T Q' - T 0) := by
  induction h <;> simp [*] <;> ring
@[fun_prop] theorem meas {S} [MeasurableSpace S] (h : Tst T) {G : S → QF I} (H : Measurable G) :
    Measurable fun d => psi k (1 + T (G d)) := by
  suffices Measurable T by fun_prop
  induction h <;> fun_prop

end Tst

def Sk (k : ℕ) (p : ℝ) (G : Draw → QF I) (Q : QF I) : Prop :=
  0 ≤ p ∧ ∀ T, Tst T → ∫⁻ d, psi k (1 + T (G d)) ∂law ≤ psi k (1 + T Q) + .ofReal p

namespace Sk
variable {G G' : Draw → QF I} {Q Q' : QF I}

theorem refl : Sk k 0 (fun _ => Q) Q := by simp [Sk]

theorem mono (h : Sk k p G Q) (hG : ∀ d x, G d x ≤ G' d x) (hQ : ∀ x, Q' x ≤ Q x) : Sk k p G' Q' :=
  ⟨h.1, fun T hT => by grw [hT.mono hQ, ← h.2 T hT]; gcongr; /-> d : Draw  ⊢ T (G d) ≤ T (G' d) -/ exact hT.mono (hG _)⟩

theorem map (h : Sk k p G Q) (F : QF I → QF J) (hF : ∀ x, Tst (F · x)) : Sk k p (fun d => F (G d)) (F Q) :=
  ⟨h.1, fun T hT => h.2 (fun Q => T (F Q)) (hT.comp hF)⟩

theorem trans' {S T : Type} [MeasurableSpace S] [MeasurableSpace T] {A : Draw → S} {B : Draw → T} (h : Sk k p G Q)
    (i : IndepFun A B law) (F : S → T → QF I) (H : ∀ d, Sk k p' (fun e => F (A d) (B e)) (G d))
    (hF : Measurable fun p : S × T => F p.1 p.2) (hA : Measurable A) (hB : Measurable B) :
    Sk k (p + p') (fun d => F (A d) (B d)) Q := by
  refine ⟨add_nonneg h.1 (H 0).1, fun T hT => ?_⟩
  --> B : Draw → T✝;  F : S → T✝ → QF I;  T : QF I → ℝ;  hT : Tst T
  --> ⊢ ∫⁻ (d : Draw), psi k (1 + T ((fun d => F (A d) (B d)) d)) ∂law ≤ psi k (1 + T Q) + ENNReal.ofReal (p + p')
  grw [tower i (fun a b => psi k (1 + T (F a b))) (hT.meas hF), lintegral_mono fun d => (H d).2 T hT,
    lintegral_add_right _ measurable_const, h.2 T hT, ENNReal.ofReal_add h.1 (H 0).1]
  --> ⊢ psi k (1 + T Q) + ENNReal.ofReal p + ∫⁻ (a : Draw), ENNReal.ofReal p' ∂law ≤ psi k (1 + T Q) + (ENNReal.ofReal p + ENNReal.ofReal p')
  simp [add_assoc]

theorem trans (h : Sk k p G Q) {F : Draw → Draw → QF I} (H : ∀ d, Sk k p' (F d) (G d))
    (hF : Measurable fun p : Draw × Draw => F p.1 p.2) : Sk k (p + p') (fun d => F (part d 0) (part d 1)) Q := by
  refine ⟨add_nonneg h.1 (H 0).1, fun T hT => ?_⟩
  --> T : QF I → ℝ;  hT : Tst T
  --> ⊢ ∫⁻ (d : Draw), psi k (1 + T ((fun d => F (part d 0) (part d 1)) d)) ∂law ≤ psi k (1 + T Q) + ENNReal.ofReal (p + p')
  have m := hT.meas (k := k) hF
  --> m : Measurable fun d => psi k (1 + T (F d.1 d.2))
  grw [tower (indep_part.indepFun zero_ne_one) (fun a b => psi k (1 + T (F a b))) m,
    lintegral_congr fun d => (law_part 1).lintegral_comp (f := fun e => psi k (1 + T (F (part d 0) e))) (m.comp measurable_prodMk_left :),
    (law_part 0).lintegral_comp m.lintegral_prod_right', lintegral_mono fun d => (H d).2 T hT,
    lintegral_add_right _ measurable_const, h.2 T hT, ENNReal.ofReal_add h.1 (H 0).1]
  --> ⊢ psi k (1 + T Q) + ENNReal.ofReal p + ∫⁻ (a : Draw), ENNReal.ofReal p' ∂law ≤ psi k (1 + T Q) + (ENNReal.ofReal p + ENNReal.ofReal p')
  simp [add_assoc]

end Sk

variable [Fintype I] [Fintype I']

def Dof (k b : ℕ) (β : ℝ) : Prop := 0 ≤ β ∧ b = 2 * (β + k + 1)

theorem sk_one (hb : Dof k b β) (Y : Fin b → I → ℝ) (v : I → ℝ) :
    Sk k 0 (fun d => sqr (Y + fun c : Fin b => bm (part d c) • v)) fun x => sqr Y x + β * dotr v x ^ 2 := by
  refine ⟨le_rfl, fun T hT => ?_⟩
  --> T : QF I → ℝ;  hT : Tst T
  --> ⊢ ∫⁻ (d : Draw), psi k (1 + T (… d)) ∂law ≤ psi k (1 + T fun x => sqr Y x + β * dotr v x ^ 2) + ENNReal.ofReal 0
  have pos {T} (h : Tst T) : 0 ≤ T (dotr v · ^ 2) - T 0 := sub_nonneg.2 (h.mono fun _ => sq_nonneg _)
  obtain ⟨m, hm⟩ : ∃ m : Fin b → ℝ, ∀ z : Fin b → ℝ, T (sqr (Y + fun c => z c • v)) =
      T (sqr Y) + ∑ c, (2 * ((T (dotr v · ^ 2) - T 0) * m c) * z c + (T (dotr v · ^ 2) - T 0) * z c ^ 2) := by
    induction hT with
    --> a✝ : 0 ≤ c✝
    --> ⊢ ∃ m, ∀ (z : Fin b → ℝ), (fun x => c✝) (sqr (Y + fun c => z c • v)) = (fun x => c✝) (sqr Y) + ∑ c, (2 * ((((fun x => c✝) fun x => dotr v x ^ 2) - (fun x => c✝) 0) * m c) * z c + (((fun x => c✝) fun x => dotr v x ^ 2) - (fun x => c✝) 0) * z c ^ 2)
    | const => simp
    --> x : I → ℝ
    --> ⊢ ∃ m, ∀ (z : Fin b → ℝ), (fun Q => Q x) (sqr (Y + fun c => z c • v)) = (fun Q => Q x) (sqr Y) + ∑ c, (2 * ((((fun Q => Q x) fun x => dotr v x ^ 2) - (fun Q => Q x) 0) * m c) * z c + (((fun Q => Q x) fun x => dotr v x ^ 2) - (fun Q => Q x) 0) * z c ^ 2)
    | ev x => exact ⟨fun c => dotr x (Y c) / dotr x v, fun z => by
        --> z : Fin b → ℝ
        --> ⊢ … = (fun Q => Q x) (sqr Y) + ∑ c, (2 * (… * (fun c => dotr x (Y c) / dotr x v) c) * z c + …)
        simp [sqr, dotr_comm _ x, ← sum_add_distrib]; congr! 1; /-> x✝ : Fin b;  a✝ : x✝ ∈ univ  ⊢ (dotr x (Y x✝) + z x✝ * dotr x v) ^ 2 = dotr x (Y x✝) ^ 2 + (2 * (dotr x v ^ 2 * (dotr x (Y x✝) / dotr x v)) * z x✝ + dotr x v ^ 2 * z x✝ ^ 2) -/ grind⟩
    | @add T T' h h' i i' =>
      --> T' : QF I → ℝ;  h : Tst T;  h' : Tst T'
      --> i : ∃ m, ∀ (z : Fin b → ℝ), T (sqr (Y + fun c => z c • v)) = T (sqr Y) + ∑ c, (2 * (((T fun x => dotr v x ^ 2) - T 0) * m c) * z c + ((T fun x => dotr v x ^ 2) - T 0) * z c ^ 2)
      --> i' : ∃ m, ∀ (z : Fin b → ℝ), T' (sqr (Y + fun c => z c • v)) = T' (sqr Y) + ∑ c, (2 * (((T' fun x => dotr v x ^ 2) - T' 0) * m c) * z c + ((T' fun x => dotr v x ^ 2) - T' 0) * z c ^ 2)
      --> ⊢ ∃ m, ∀ (z : Fin b → ℝ), (fun Q => T Q + T' Q) (sqr (Y + fun c => z c • v)) = (fun Q => T Q + T' Q) (sqr Y) + ∑ c, (2 * ((((fun Q => T Q + T' Q) fun x => dotr v x ^ 2) - (fun Q => T Q + T' Q) 0) * m c) * z c + (((fun Q => T Q + T' Q) fun x => dotr v x ^ 2) - (fun Q => T Q + T' Q) 0) * z c ^ 2)
      obtain ⟨m, i⟩ := i; obtain ⟨m', i'⟩ := i'
      --> m : Fin b → ℝ
      --> i : ∀ (z : Fin b → ℝ), T (sqr (Y + fun c => z c • v)) = T (sqr Y) + ∑ c, (2 * (((T fun x => dotr v x ^ 2) - T 0) * m c) * z c + ((T fun x => dotr v x ^ 2) - T 0) * z c ^ 2)
      --> m' : Fin b → ℝ
      --> i' : ∀ (z : Fin b → ℝ), T' (sqr (Y + fun c => z c • v)) = T' (sqr Y) + ∑ c, (2 * (((T' fun x => dotr v x ^ 2) - T' 0) * m' c) * z c + …)
      have a := pos h; have a' := pos h'
      --> a : 0 ≤ (T fun x => dotr v x ^ 2) - T 0;  a' : 0 ≤ (T' fun x => dotr v x ^ 2) - T' 0
      simp only [add_sub_add_comm (T _) (T' _), i, i']
      generalize T _ - T 0 = s at *; generalize T' _ - T' 0 = s' at *
      --> s : ℝ
      --> i : ∀ (z : Fin b → ℝ), T (sqr (Y + fun c => z c • v)) = T (sqr Y) + ∑ c, (2 * (s * m c) * z c + s * z c ^ 2)
      --> a : 0 ≤ s;  s' : ℝ
      --> i' : ∀ (z : Fin b → ℝ), T' (sqr (Y + fun c => z c • v)) = T' (sqr Y) + ∑ c, (2 * (s' * m' c) * z c + s' * z c ^ 2)
      --> a' : 0 ≤ s'
      --> ⊢ ∃ m_1, ∀ (z : Fin b → ℝ), T (sqr Y) + ∑ c, (2 * (s * m c) * z c + s * z c ^ 2) + (T' (sqr Y) + ∑ c, (2 * (s' * m' c) * z c + s' * z c ^ 2)) = T (sqr Y) + T' (sqr Y) + ∑ x, (2 * ((s + s') * m_1 x) * z x + (s + s') * z x ^ 2)
      refine ⟨fun c => (s * m c + s' * m' c) / (s + s'), fun z => ?_⟩
      --> z : Fin b → ℝ
      --> ⊢ … = T (sqr Y) + T' (sqr Y) + ∑ x, (2 * ((s + s') * (fun c => (s * m c + s' * m' c) / (s + s')) x) * z x + (s + s') * z x ^ 2)
      have this (c) := mul_div_cancel_of_imp' (a := s * m c + s' * m' c) (b := s + s') fun h => by
        --> c : Fin b;  h : s + s' = 0  ⊢ s * m c + s' * m' c = 0
        simp [(add_eq_zero_iff_of_nonneg a a').1 h]
      --> this : ∀ (c : Fin b), (s + s') * ((s * m c + s' * m' c) / (s + s')) = s * m c + s' * m' c
      simp only [this]; /-> ⊢ … = T (sqr Y) + T' (sqr Y) + ∑ x, (2 * (s * m x + s' * m' x) * z x + (s + s') * z x ^ 2) -/ sumeq
    --> a✝¹ : Tst T✝;  a✝ : 0 ≤ c✝
    --> i : ∃ m, ∀ (z : Fin b → ℝ), T✝ (sqr (Y + fun c => z c • v)) = T✝ (sqr Y) + ∑ c, (2 * (((T✝ fun x => dotr v x ^ 2) - T✝ 0) * m c) * z c + ((T✝ fun x => dotr v x ^ 2) - T✝ 0) * z c ^ 2)
    --> ⊢ ∃ m, ∀ (z : Fin b → ℝ), (fun Q => c✝ * T✝ Q) (sqr (Y + fun c => z c • v)) = (fun Q => c✝ * T✝ Q) (sqr Y) + ∑ c, (2 * ((((fun Q => c✝ * T✝ Q) fun x => dotr v x ^ 2) - (fun Q => c✝ * T✝ Q) 0) * m c) * z c + (((fun Q => c✝ * T✝ Q) fun x => dotr v x ^ 2) - (fun Q => c✝ * T✝ Q) 0) * z c ^ 2)
    | mul _ _ i => obtain ⟨m, i⟩ := i; /-> m : Fin b → ℝ;  i : ∀ (z : Fin b → ℝ), T✝ (sqr (Y + fun c => z c • v)) = T✝ (sqr Y) + ∑ c, (2 * (((T✝ fun x => dotr v x ^ 2) - T✝ 0) * m c) * z c + ((T✝ fun x => dotr v x ^ 2) - T✝ 0) * z c ^ 2) -/ exact ⟨m, fun z => by sumeq [i]⟩
  have c0 := hT.pos (sqr_nonneg (Y + fun c => -m c • v))
  --> c0 : 0 ≤ T (sqr (Y + fun c => -m c • v))
  simp only [hm, hT.aff, ENNReal.ofReal_zero, add_zero] at c0 ⊢
  --> c0 : 0 ≤ T (sqr Y) + ∑ c, (2 * (((T fun x => dotr v x ^ 2) - T 0) * m c) * -m c + ((T fun x => dotr v x ^ 2) - T 0) * (-m c) ^ 2)
  --> ⊢ ∫⁻ (d : Draw), psi k (1 + (T (sqr Y) + ∑ c, (2 * (((T fun x => dotr v x ^ 2) - T 0) * m c) * bm (part d ↑c) + ((T fun x => dotr v x ^ 2) - T 0) * bm (part d ↑c) ^ 2))) ∂law ≤ psi k (1 + (T (sqr Y) + β * ((T fun x => dotr v x ^ 2) - T 0)))
  obtain a | a := (pos hT).eq_or_lt
  --> a : 0 = (T fun x => dotr v x ^ 2) - T 0
  · simp [← a]
  --> a : 0 < (T fun x => dotr v x ^ 2) - T 0
  generalize T _ - T 0 = s at *
  --> s : ℝ
  --> hm : ∀ (z : Fin b → ℝ), T (sqr (Y + fun c => z c • v)) = T (sqr Y) + ∑ c, (2 * (s * m c) * z c + s * z c ^ 2)
  --> c0 : 0 ≤ T (sqr Y) + ∑ c, (2 * (s * m c) * -m c + s * (-m c) ^ 2);  a : 0 < s
  --> ⊢ ∫⁻ (d : Draw), psi k (1 + (T (sqr Y) + ∑ c, (2 * (s * m c) * bm (part d ↑c) + s * bm (part d ↑c) ^ 2))) ∂law ≤ psi k (1 + (T (sqr Y) + β * s))
  rw [lint_psi a, psi_div a (1 + _)]; gcongr 1
  --> ⊢ ∫⁻ (d : Draw), psi k (… / s) ∂law ≤ psi k ((1 + (T (sqr Y) + β * s)) / s)
  refine le_of_eq_of_le (lintegral_congr fun _ => congrArg _ ?_)
    ((chi_sq k (div_pos (add_pos_of_pos_of_nonneg one_pos c0) a) hb.1 hb.2 m).trans_eq (congrArg _ ?_)) <;>
    simp only [div_add' _ _ _ a.ne'] <;> sumeq [sq]

def xi (d : Draw) (j c : ℕ) : ℝ := bm (part (part d j) c)

@[fun_prop] theorem measurable_xi (j c) : Measurable (xi · j c) := by unfold xi; /-> ⊢ Measurable fun x => bm (part (part x j) c) -/ fun_prop
@[fun_prop] theorem measurable_sqr (x : I → ℝ) : Measurable fun Y : Fin b → I → ℝ => sqr Y x := by unfold sqr dotr; /-> ⊢ Measurable fun Y => ∑ i, (∑ c, Y i c * x c) ^ 2 -/ fun_prop

def mix (n : J → ℕ) (s : Finset J) (Y : Fin b → I → ℝ) (v : J → I → ℝ) (d : Draw) (c : Fin b) (i : I) : ℝ :=
  Y c i + ∑ j ∈ s, xi d (n j) c * v j i

theorem sk_mix (hb : Dof k b β) {n : J → ℕ} (hn : n.Injective) (s) (Y : Fin b → I → ℝ) (v) :
    Sk k 0 (fun d => sqr (mix n s Y v d)) fun x => sqr Y x + β * ∑ j ∈ s, dotr (v j) x ^ 2 := by
  induction s using Finset.cons_induction with
  --> ⊢ Sk k 0 (fun d => sqr (mix n ∅ Y v d)) fun x => sqr Y x + β * ∑ j ∈ ∅, dotr (v j) x ^ 2
  | empty => unfold mix; /-> ⊢ Sk k 0 (fun d => sqr fun c i => Y c i + ∑ j ∈ ∅, xi d (n j) ↑c * v j i) … -/ simpa using Sk.refl
  | cons j s hj ih =>
    --> j : J;  hj : j ∉ s
    --> ih : Sk k 0 (fun d => sqr (mix n s Y v d)) fun x => sqr Y x + β * ∑ j ∈ s, dotr (v j) x ^ 2
    --> ⊢ Sk k 0 (fun d => sqr (mix n (cons j s hj) Y v d)) fun x => sqr Y x + β * ∑ j ∈ cons j s hj, dotr (v j) x ^ 2
    have := hb.1
    --> this : 0 ≤ β
    have i := ((indep_part.precomp hn).comp (fun j d (c : Fin b) => bm (part d c) • v j) (by fun_prop)).indepFun_finsetSum_of_notMem (by fun_prop) hj
    --> i : (∑ j ∈ s, (fun d c => bm (part d ↑c) • v j) ∘ fun d => part d (n j)) ⟂ᵢ[law] (fun d c => bm (part d ↑c) • v j) ∘ fun d => part d (n j)
    rw [sum_fn] at i
    --> i : (fun a => ∑ c ∈ s, ((fun d c_1 => bm (part d ↑c_1) • v c) ∘ fun d => part d (n c)) a) ⟂ᵢ[law] …
    convert (ih.map (fun Q x => Q x + β * dotr (v j) x ^ 2) fun x => .add (.ev x) (.const (by positivity))).trans' (p' := 0) i
      (fun A B => sqr (Y + A + B)) (fun d => ⟨le_rfl, fun T hT => ?_⟩) (by rw [measurable_pi_iff]; fun_prop) (by fun_prop) (by fun_prop) using 2
    --> ⊢ 0 = 0 + 0
    · simp
    --> x✝ : Draw
    --> ⊢ sqr (mix n (cons j s hj) Y v x✝) = sqr (Y + ∑ c ∈ s, ((fun d c_1 => bm (part d ↑c_1) • v c) ∘ fun d => part d (n c)) x✝ + ((fun d c => bm (part d ↑c) • v j) ∘ fun d => part d (n j)) x✝)
    · congr 1; ext; simp [mix, xi]; /-> x✝¹ : Fin b;  x✝ : I  ⊢ Y x✝¹ x✝ + (bm (part (part x✝² (n j)) ↑x✝¹) * v j x✝ + ∑ j ∈ s, bm (part (part x✝² (n j)) ↑x✝¹) * v j x✝) = Y x✝¹ x✝ + ∑ j ∈ s, bm (part (part x✝² (n j)) ↑x✝¹) * v j x✝ + bm (part (part x✝² (n j)) ↑x✝¹) * v j x✝ -/ ring
    --> x✝ : I → ℝ
    --> ⊢ sqr Y x✝ + β * ∑ j ∈ cons j s hj, dotr (v j) x✝ ^ 2 = sqr Y x✝ + β * ∑ j ∈ s, dotr (v j) x✝ ^ 2 + β * dotr (v j) x✝ ^ 2
    · simp; /-> ⊢ sqr Y x✝ + β * (dotr (v j) x✝ ^ 2 + ∑ j ∈ s, dotr (v j) x✝ ^ 2) = … -/ ring
    --> d : Draw;  T : QF I → ℝ;  hT : Tst T
    --> ⊢ ∫⁻ (d_1 : Draw), psi k (1 + T ((fun e => sqr (Y + ∑ c ∈ s, ((fun d c_1 => bm (part d ↑c_1) • v c) ∘ fun d => part d (n c)) d + ((fun d c => bm (part d ↑c) • v j) ∘ fun d => part d (n j)) e)) d_1)) ∂law ≤ psi k (1 + T fun x => sqr (mix n s Y v d) x + β * dotr (v j) x ^ 2) + ENNReal.ofReal 0
    · rw [show Y + _ = mix n s Y v d by ext; /-> x✝¹ : Fin b;  x✝ : I  ⊢ (Y + ∑ c ∈ s, ((fun d c_1 => bm (part d ↑c_1) • v c) ∘ fun d => part d (n c)) d) x✝¹ x✝ = mix n s Y v d x✝¹ x✝ -/ simp [mix, xi]]
      --> ⊢ ∫⁻ (d_1 : Draw), psi k (1 + T ((fun e => sqr (mix n s Y v d + …)) d_1)) ∂law ≤ …
      have := (sk_one hb (mix n s Y v d) (v j)).2 T hT
      --> this : ∫⁻ (d_1 : Draw), psi k (1 + T ((fun d_2 => sqr (mix n s Y v d + fun c => bm (part d_2 ↑c) • v j)) d_1)) ∂law ≤ psi k (1 + T fun x => sqr (mix n s Y v d) x + β * dotr (v j) x ^ 2) + ENNReal.ofReal 0
      rwa [← (law_part (n j)).lintegral_comp] at this
      --> ⊢ Measurable fun d_1 => psi k (1 + T ((fun d_2 => sqr (mix n s Y v d + fun c => bm (part d_2 ↑c) • v j)) d_1))
      exact hT.meas (by rw [measurable_pi_iff]; /-> ⊢ ∀ (a : I → ℝ), Measurable fun x => sqr (mix n s Y v d + fun c => bm (part x ↑c) • v j) a -/ fun_prop)

def noise (m n : I → ℕ) (d : Draw) (e : Fin b) (i : I) : ℝ :=
  ∑ c : Fin b, xi (part d 1) (n i * b + c) e * xi (part d 0) (m i) c

theorem sk_noise (hb : Dof k b β) {m n : I → ℕ} (h : ∀ i j, m i = m j → n i = n j → i = j) (Y : Fin b → I → ℝ) (σ : ℝ) :
    Sk k 0 (fun d => sqr fun e i => Y e i + σ * noise m n d e i) fun x => sqr Y x + (σ * β) ^ 2 * nn x := by
  have a := (sk_mix hb Function.injective_id (univ.image m) 0 fun j i => if m i = j then 1 else 0).map
    (fun Q x => sqr Y x + β * ∑ j ∈ univ.image n, Q fun i => if n i = j then σ * x i else 0)
    fun x => .add (.const (sqr_nonneg _ _)) (.mul (.sum fun _ => .ev _) hb.1)
  --> a : Sk k 0 (fun d x => sqr Y x + β * ∑ j ∈ image n univ, sqr (mix id (image m univ) 0 (fun j i => if m i = j then 1 else 0) d) fun i => if n i = j then σ * x i else 0) fun x => sqr Y x + β * ∑ j ∈ image n univ, (fun x => sqr 0 x + β * ∑ j ∈ image m univ, dotr (fun i => if m i = j then 1 else 0) x ^ 2) fun i => if n i = j then σ * x i else 0
  have mem (n : I → ℕ) (i) : n i ∈ univ.image n := by simp
  have c (d) := sk_mix hb (n := fun p : ℕ × Fin b => p.1 * b + p.2)
    (fun p q h => have := p.2.neZero; (Nat.divModEquiv b).symm.injective h) (univ.image n ×ˢ univ) Y
    fun p i => if n i = p.1 then σ * xi d (m i) p.2 else 0
  --> c : ∀ (d : Draw), Sk k 0 (fun d_1 => sqr (mix (fun p => p.1 * b + ↑p.2) (image n univ ×ˢ univ) Y (fun p i => if n i = p.1 then σ * xi d (m i) ↑p.2 else 0) d_1)) fun x => sqr Y x + β * ∑ j ∈ image n univ ×ˢ univ, dotr (fun i => if n i = j.1 then σ * xi d (m i) ↑j.2 else 0) x ^ 2
  convert a.trans (fun d => (c d).mono (fun _ _ => le_rfl) fun x => le_of_eq ?_) ?_ using 2
  --> ⊢ 0 = 0 + 0
  · simp
  --> x✝ : Draw
  --> ⊢ (sqr fun e i => Y e i + σ * noise m n x✝ e i) = sqr (mix (fun p => p.1 * b + ↑p.2) (image n univ ×ˢ univ) Y (fun p i => if n i = p.1 then σ * xi (part x✝ 0) (m i) ↑p.2 else 0) (part x✝ 1))
  · congr 1; ext; sdelta [mix, noise, sum_product, mem]; /-> x✝¹ : Fin b;  x✝ : I  ⊢ Y x✝¹ x✝ + ∑ i, σ * (xi (part x✝² 1) (n x✝ * b + ↑i) ↑x✝¹ * xi (part x✝² 0) (m x✝) ↑i) = Y x✝¹ x✝ + ∑ x, xi (part x✝² 1) (n x✝ * b + ↑x) ↑x✝¹ * (σ * xi (part x✝² 0) (m x✝) ↑x) -/ sumeq
  --> x✝ : I → ℝ
  --> ⊢ sqr Y x✝ + (σ * β) ^ 2 * nn x✝ = sqr Y x✝ + β * ∑ j ∈ image n univ, (fun x => sqr 0 x + β * ∑ j ∈ image m univ, dotr (fun i => if m i = j then 1 else 0) x ^ 2) fun i => if n i = j then σ * x✝ i else 0
  · have this (x : I → ℝ) (a b) : (∑ i, if n i = a then if m i = b then x i else 0 else 0) ^ 2 =
        ∑ i, if n i = a then if m i = b then x i ^ 2 else 0 else 0 := by
      rw [sq, sum_mul_sum]; congr! 1 with i; /-> i : I;  a✝ : i ∈ univ  ⊢ (∑ j, (if n i = a then if m i = b then x i else 0 else 0) * if n j = a then if m j = b then x j else 0 else 0) = … -/ rw [Fintype.sum_eq_single i] <;> grind
    sdelta [dotr, sqr, this, nn, Pi.zero_apply, zero_pow two_ne_zero, ite_self]
    --> ⊢ ∑ i, (∑ c, Y i c * x✝ c) ^ 2 + ∑ i, (σ * β) ^ 2 * x✝ i ^ 2 = ∑ i, (∑ c, Y i c * x✝ c) ^ 2 + ∑ i ∈ image n univ, ∑ i_1 ∈ image m univ, ∑ i_2, if n i_2 = i then if m i_2 = i_1 then β * (β * (σ * x✝ i_2) ^ 2) else 0 else 0
    simp only [sum_comm (s := image _ _) (t := univ)]; sdelta [mem]; /-> ⊢ … = ∑ i, (∑ c, Y i c * x✝ c) ^ 2 + ∑ y, β * (β * (σ * x✝ y) ^ 2) -/ sumeq [mul_pow]
  --> d : Draw;  x : I → ℝ
  --> ⊢ (sqr Y x + β * ∑ j ∈ image n univ, sqr (mix id (image m univ) 0 (fun j i => if m i = j then 1 else 0) d) fun i => if n i = j then σ * x i else 0) = sqr Y x + β * ∑ j ∈ image n univ ×ˢ univ, dotr (fun i => if n i = j.1 then σ * xi d (m i) ↑j.2 else 0) x ^ 2
  · simp [sqr, sum_product, dotr, mix, mul_assoc, mul_left_comm σ]
  --> ⊢ Measurable fun p => sqr (mix (fun p => p.1 * b + ↑p.2) (image n univ ×ˢ univ) Y (fun p_1 i => if n i = p_1.1 then σ * xi p.1 (m i) ↑p_1.2 else 0) p.2)
  · unfold mix; simp only [measurable_pi_iff, ← boole_mul _ (σ * _)]; /-> ⊢ ∀ (a : I → ℝ), Measurable fun x => sqr (fun c i => Y c i + ∑ x_1 ∈ image n univ ×ˢ univ, xi x.2 (x_1.1 * b + ↑x_1.2) ↑c * ((if n i = x_1.1 then 1 else 0) * (σ * xi x.1 (m i) ↑x_1.2))) a -/ fun_prop

/-- Measurable, with countably many values. -/
def Disc {Ω S : Type} (_ : MeasurableSpace Ω) (X : Ω → S) : Prop := ∃ (n : Ω → ℕ) (f : ℕ → S), Measurable n ∧ X = f ∘ n

namespace Disc
variable {Ω Ω' S S' T : Type} {μ : MeasurableSpace Ω} {μ' : MeasurableSpace Ω'} {X : Ω → S} {X' : Ω → S'}

theorem const (s : S) : Disc μ fun _ : Ω => s := ⟨0, fun _ => s, measurable_const, rfl⟩
theorem map₂ (h : Disc μ X) (h' : Disc μ X') (F : S → S' → T) : Disc μ fun d => F (X d) (X' d) := by
  obtain ⟨n, f, m, rfl⟩ := h; obtain ⟨n', f', m', rfl⟩ := h'
  --> n : Ω → ℕ;  f : ℕ → S;  m : Measurable n;  n' : Ω → ℕ;  f' : ℕ → S';  m' : Measurable n'
  --> ⊢ Disc μ fun d => F ((f ∘ n) d) ((f' ∘ n') d)
  exact ⟨fun d => (n d).pair (n' d), fun n => F (f n.unpair.1) (f' n.unpair.2),
    (measurable_of_countable Nat.pair.uncurry).comp (m.prodMk m'), by ext; /-> x✝ : Ω  ⊢ F ((f ∘ n) x✝) ((f' ∘ n') x✝) = ((fun n => F (f (Nat.unpair n).1) (f' (Nat.unpair n).2)) ∘ fun d => Nat.pair (n d) (n' d)) x✝ -/ simp⟩
theorem comp (h : Disc μ X) {g : Ω' → Ω} (hg : Measurable g) : Disc μ' fun d => X (g d) := by
  obtain ⟨n, f, m, rfl⟩ := h; /-> n : Ω → ℕ;  f : ℕ → S;  m : Measurable n  ⊢ Disc μ' fun d => (f ∘ n) (g d) -/ exact ⟨n ∘ g, f, m.comp hg, rfl⟩
theorem meas [MeasurableSpace S] (h : Disc μ X) : Measurable X := by
  obtain ⟨n, f, m, rfl⟩ := h; /-> n : Ω → ℕ;  f : ℕ → S;  m : Measurable n  ⊢ Measurable (f ∘ n) -/ exact measurable_from_nat.comp m
theorem tab {X : Ω → ℕ → ℕ} (h : Measurable X) (N) : Disc μ fun d i => if i < N then X d i else 0 :=
  ⟨fun d => Encodable.encode fun i : Fin N => X d i,
    fun n i => if h : i < N then (Encodable.decode (α := Fin N → ℕ) n).getD 0 ⟨i, h⟩ else 0,
    (measurable_of_countable Encodable.encode).comp (by fun_prop), by ext; /-> x✝¹ : Ω  ⊢ (if x✝ < N then X x✝¹ x✝ else 0) = ((fun n i => if h : i < N then (Encodable.decode n).getD 0 ⟨i, h⟩ else 0) ∘ fun d => Encodable.encode fun i => X d ↑i) x✝¹ x✝ -/ simp⟩

end Disc
end Kag

end
end

section -- K.Full


/-! A sketch with no deterministic part loses less. -/
noncomputable section
namespace Kag
open MeasureTheory ProbabilityTheory Chance Finset Real Filter
open ENNReal (ofReal)
set_option maxHeartbeats 400000

variable {I J : Type} [Fintype I] {n : J → ℕ}

theorem lapM (hn : n.Injective) (v : J → ℝ) (s : Finset J) {t} (t0 : 0 < t) :
    ∫⁻ d, ofReal (exp (-t * ∑ c : Fin 26, (∑ i ∈ s, xi d (n i) c * v i) ^ 2)) ∂law ≤ ofReal (exp (13 * -log (1 + t * ∑ i ∈ s, v i ^ 2))) := by
  induction s using Finset.cons_induction generalizing t with
  --> ⊢ ∫⁻ (d : Draw), ofReal (rexp (-t * ∑ c, (∑ i ∈ ∅, xi d (n i) ↑c * v i) ^ 2)) ∂law ≤ ofReal (rexp (13 * -log (1 + t * ∑ i ∈ ∅, v i ^ 2)))
  | empty => simp
  | cons j s hj ih =>
    --> j : J;  hj : j ∉ s
    --> ih : ∀ {t : ℝ}, 0 < t → ∫⁻ (d : Draw), ofReal (rexp (-t * ∑ c, (∑ i ∈ s, xi d (n i) ↑c * v i) ^ 2)) ∂law ≤ ofReal (rexp (13 * -log (1 + t * ∑ i ∈ s, v i ^ 2)))
    --> ⊢ ∫⁻ (d : Draw), ofReal (rexp (-t * ∑ c, (∑ i ∈ cons j s hj, xi d (n i) ↑c * v i) ^ 2)) ∂law ≤ ofReal (rexp (13 * -log (1 + t * ∑ i ∈ cons j s hj, v i ^ 2)))
    obtain e | e := eq_or_ne (v j) 0
    --> e : v j = 0
    · simpa [e] using ih t0
    --> e : v j ≠ 0
    have i := ((indep_part.precomp hn).comp (fun j d (c : Fin 26) => bm (part d c) * v j) (by fun_prop)).indepFun_finsetSum_of_notMem (by fun_prop) hj
    --> i : (∑ j ∈ s, (fun d c => bm (part d ↑c) * v j) ∘ fun d => part d (n j)) ⟂ᵢ[law] (fun d c => bm (part d ↑c) * v j) ∘ fun d => part d (n j)
    simp only [sum_fn] at i
    --> i : (fun a a_1 => ∑ c ∈ s, ((fun d c_1 => bm (part d ↑c_1) * v c) ∘ fun d => part d (n c)) a a_1) ⟂ᵢ[law] …
    have a (x : Fin 26 → ℝ) : ∫⁻ d, ofReal (exp (-t * ∑ c : Fin 26, (bm (part d c) * v j + x c) ^ 2)) ∂law ≤
        ofReal (exp (13 * -log (1 + t * v j ^ 2))) * ofReal (exp (-(t / (1 + t * v j ^ 2)) * ∑ c, x c ^ 2)) := by
      have a := lintegral_prod_eq_prod_lintegral_of_indepFun .univ _ ((indep_part.precomp Fin.val_injective).comp
        (fun i d => ofReal (exp (-(t * v j ^ 2) * (x i / v j + bm d) ^ 2))) (by fun_prop)) (by fun_prop)
      --> a : ∫⁻ (ω : Draw), ∏ i, ((fun d => ofReal (rexp (-(t * v j ^ 2) * (x i / v j + bm d) ^ 2))) ∘ fun d => part d ↑i) ω ∂law = ∏ i, ∫⁻ (ω : Draw), ((fun d => ofReal (rexp (-(t * v j ^ 2) * (x i / v j + bm d) ^ 2))) ∘ fun d => part d ↑i) ω ∂law
      have a := a.trans_le (prod_le_prod' fun i _ => ((law_part i.1).lintegral_comp (by fun_prop)).trans_le (laplace1 (t := t * v j ^ 2) (by positivity) (x i / v j)))
      --> a : … ≤ ∏ i, ofReal (rexp (-log (1 + t * v j ^ 2) / 2 - t * v j ^ 2 / (1 + t * v j ^ 2) * (x i / v j) ^ 2))
      simp only [Function.comp, ← ENNReal.ofReal_prod_of_nonneg fun _ _ => exp_nonneg _, ← exp_sum, sum_sub_distrib, Fin.sum_const, nsmul_eq_mul] at a
      --> a : ∫⁻ (ω : Draw), ofReal (rexp (∑ x_1, -(t * v j ^ 2) * (x x_1 / v j + bm (part ω ↑x_1)) ^ 2)) ∂law ≤ ofReal (rexp (↑26 * (-log (1 + t * v j ^ 2) / 2) - ∑ x_1, t * v j ^ 2 / (1 + t * v j ^ 2) * (x x_1 / v j) ^ 2))
      rw [← ENNReal.ofReal_mul (exp_nonneg _), ← exp_add]
      --> ⊢ … ≤ ofReal (rexp (13 * -log (1 + t * v j ^ 2) + -(t / (1 + t * v j ^ 2)) * ∑ c, x c ^ 2))
      convert a using 3
      --> x✝ : Draw
      --> ⊢ ofReal (rexp (-t * ∑ c, (bm (part x✝ ↑c) * v j + x c) ^ 2)) = ofReal (rexp (∑ x_1, -(t * v j ^ 2) * (x x_1 / v j + bm (part x✝ ↑x_1)) ^ 2))
      · rw [mul_sum]; congr 3; ext; /-> x✝ : Fin 26  ⊢ -t * (bm (part x✝¹ ↑x✝) * v j + x x✝) ^ 2 = -(t * v j ^ 2) * (x x✝ / v j + bm (part x✝¹ ↑x✝)) ^ 2 -/ field
      --> ⊢ 13 * -log (1 + t * v j ^ 2) + … = ↑26 * (-log (1 + t * v j ^ 2) / 2) - ∑ x_1, t * v j ^ 2 / (1 + t * v j ^ 2) * (x x_1 / v j) ^ 2
      · simp only [div_pow, ← mul_sum, ← sum_div]; push_cast; /-> ⊢ … = 26 * (-log (1 + t * v j ^ 2) / 2) - t * v j ^ 2 / (1 + t * v j ^ 2) * ((∑ i, x i ^ 2) / v j ^ 2) -/ field
    have a (x) := ((law_part (n j)).lintegral_comp (by fun_prop)).trans_le (a x)
    --> a : ∀ (x : Fin 26 → ℝ), ∫⁻ (a : Draw), ofReal (rexp (-t * ∑ c, (bm (part (part a (n j)) ↑c) * v j + x c) ^ 2)) ∂law ≤ …
    simp only [sum_cons]
    --> ⊢ ∫⁻ (d : Draw), ofReal (rexp (-t * ∑ x, (xi d (n j) ↑x * v j + ∑ i ∈ s, xi d (n i) ↑x * v i) ^ 2)) ∂law ≤ ofReal (rexp (13 * -log (1 + t * (v j ^ 2 + ∑ i ∈ s, v i ^ 2))))
    refine (tower i fun a b => ofReal (exp (-t * ∑ c, (b c + a c) ^ 2))).trans_le ((lintegral_mono fun _ => a _).trans ?_)
    --> ⊢ ∫⁻ (a : Draw), ofReal (rexp (13 * -log (1 + t * v j ^ 2))) * ofReal (rexp (-(t / (1 + t * v j ^ 2)) * ∑ c, (∑ c_1 ∈ s, ((fun d c => bm (part d ↑c) * v c_1) ∘ fun d => part d (n c_1)) a c) ^ 2)) ∂law ≤ …
    simp only [Function.comp, xi] at ih ⊢
    --> ih : ∀ {t : ℝ}, 0 < t → ∫⁻ (d : Draw), ofReal (rexp (-t * ∑ c, (∑ i ∈ s, bm (part (part d (n i)) ↑c) * v i) ^ 2)) ∂law ≤ …
    --> ⊢ ∫⁻ (a : Draw), … * ofReal (rexp (-(t / (1 + t * v j ^ 2)) * ∑ x, (∑ x_1 ∈ s, bm (part (part a (n x_1)) ↑x) * v x_1) ^ 2)) ∂law ≤ …
    grw [lintegral_const_mul' _ _ (by simp), ih (by positivity), ← ENNReal.ofReal_mul (exp_nonneg _), ← exp_add, ← mul_add,
      ← neg_add, ← log_mul (by positivity) (by positivity)]
    --> ⊢ ofReal (rexp (13 * -log ((1 + t * v j ^ 2) * (1 + t / (1 + t * v j ^ 2) * ∑ i ∈ s, v i ^ 2)))) ≤ …
    apply le_of_eq; congr 5; /-> ⊢ (1 + t * v j ^ 2) * (1 + t / (1 + t * v j ^ 2) * ∑ i ∈ s, v i ^ 2) = 1 + t * (v j ^ 2 + ∑ i ∈ s, v i ^ 2) -/ field

theorem beta_int {s : ℝ} (h : 0 < s) : ∫⁻ t in .Ioi 0, ofReal (t ^ 3 / 6 * (1 + t * s)⁻¹ ^ 13) ≤ psi 4 (10.44 * s) := by
  let P (u : ℝ) := (u ^ 12 / 12 - u ^ 11 / (11 / 3) + u ^ 10 / (10 / 3) - u ^ 9 / 9) / (6 * s ^ 4)
  have d (t : ℝ) (_ : 0 ≤ t) : HasDerivAt (fun t => P (1 + t * s)⁻¹) (t ^ 3 / 6 * (1 + t * s)⁻¹ ^ 13) t := by
    have d (n) := (((((hasDerivAt_id' t).mul_const s).const_add 1).fun_inv (by positivity)).fun_pow n).div_const
    --> d : ∀ (n : ℕ) (d : ℝ), HasDerivAt (fun x => (1 + x * s)⁻¹ ^ n / d) (↑n * (1 + t * s)⁻¹ ^ (n - 1) * (-(1 * s) / (1 + t * s) ^ 2) / d) t
    exact (((((d _ _).fun_sub (d _ _)).fun_add (d _ _)).fun_sub (d _ _)).div_const _).congr_deriv (by norm_num; /-> ⊢ (12 * ((1 + t * s) ^ 11)⁻¹ * (-s / (1 + t * s) ^ 2) / 12 - 11 * ((1 + t * s) ^ 10)⁻¹ * (-s / (1 + t * s) ^ 2) / (11 / 3) + 10 * ((1 + t * s) ^ 9)⁻¹ * (-s / (1 + t * s) ^ 2) / (10 / 3) - 9 * ((1 + t * s) ^ 8)⁻¹ * (-s / (1 + t * s) ^ 2) / 9) / (6 * s ^ 4) = t ^ 3 / 6 * ((1 + t * s) ^ 13)⁻¹ -/ field)
  have l := ((show Continuous P by fun_prop).tendsto _).comp (tendsto_atTop_add_const_left _ 1 (tendsto_id.atTop_mul_const h)).inv_tendsto_atTop
  --> l : Tendsto (P ∘ (fun x => 1 + id x * s)⁻¹) atTop (nhds (P 0))
  have p (t : ℝ) (_ : 0 < t) : 0 ≤ t ^ 3 / 6 * (1 + t * s)⁻¹ ^ 13 := by positivity
  rw [← ofReal_integral_eq_lintegral_ofReal (integrableOn_Ioi_deriv_of_nonneg' d p l) (ae_restrict_of_forall_mem measurableSet_Ioi p),
    integral_Ioi_of_hasDerivAt_of_nonneg' d p l, psi_pos (by positivity)]
  --> ⊢ ofReal (P 0 - P (1 + 0 * s)⁻¹) ≤ ofReal ((10.44 * s)⁻¹ ^ 4)
  gcongr; norm_num [P]; field_simp; /-> ⊢ 261 ^ 4 ≤ 1980 * 6 * 25 ^ 4 -/ norm_num

theorem psi_full (hn : n.Injective) (v : J → ℝ) (s : Finset J) :
    ∫⁻ d, psi 4 (∑ c : Fin 26, (∑ i ∈ s, xi d (n i) c * v i) ^ 2) ∂law ≤ psi 4 (10.44 * ∑ i ∈ s, v i ^ 2) := by
  obtain e | e := (sum_nonneg (s := s) fun i _ => sq_nonneg (v i)).eq_or_lt
  --> e : 0 = ∑ i ∈ s, v i ^ 2
  · simp [← e, psi]
  --> e : 0 < ∑ i ∈ s, v i ^ 2
  have this {x} (h : 0 ≤ x) : psi 4 x ≤ ∫⁻ t in .Ioi 0, ofReal (t ^ 3 / 6 * exp (-t * x)) := by
    have c : Continuous (psi 4) := (ENNReal.continuous_pow 4).comp ENNReal.continuous_ofReal.inv
    refine le_of_tendsto c.continuousWithinAt (eventually_nhdsWithin_of_forall (s := .Ioi x) fun y (l : x < y) => ?_)
    --> y : ℝ;  l : x < y  ⊢ psi 4 y ≤ ∫⁻ (t : ℝ) in Set.Ioi 0, ofReal (t ^ 3 / 6 * rexp (-t * x))
    exact (psi_int 3 (h.trans_lt l)).trans_le (setLIntegral_mono' measurableSet_Ioi fun t (_ : 0 < t) => by norm_num [Nat.factorial]; /-> t : ℝ;  x✝ : 0 < t  ⊢ ofReal (t ^ 3 / 6 * rexp (-(t * y))) ≤ ofReal (t ^ 3 / 6 * rexp (-(t * x))) -/ gcongr)
  refine (lintegral_mono fun _ => this (by positivity)).trans (le_trans ?_ (beta_int e))
  --> ⊢ ∫⁻ (a : Draw), ∫⁻ (t : ℝ) in Set.Ioi 0, ofReal (t ^ 3 / 6 * rexp (-t * ∑ c, (∑ i ∈ s, xi a (n i) ↑c * v i) ^ 2)) ∂law ≤ ∫⁻ (t : ℝ) in Set.Ioi 0, ofReal (t ^ 3 / 6 * (1 + t * ∑ i ∈ s, v i ^ 2)⁻¹ ^ 13)
  rw [lintegral_lintegral_swap (by fun_prop)]
  --> ⊢ ∫⁻ (y : ℝ) in Set.Ioi 0, ∫⁻ (x : Draw), ofReal (y ^ 3 / 6 * rexp (-y * ∑ c, (∑ i ∈ s, xi x (n i) ↑c * v i) ^ 2)) ∂law ≤ …
  refine setLIntegral_mono' measurableSet_Ioi fun t (h : 0 < t) => ?_
  --> t : ℝ;  h : 0 < t  ⊢ ∫⁻ (x : Draw), ofReal (t ^ 3 / 6 * rexp (-t * …)) ∂law ≤ …
  simp only [ENNReal.ofReal_mul (show 0 ≤ t ^ 3 / 6 by positivity)]
  --> ⊢ ∫⁻ (x : Draw), ofReal (t ^ 3 / 6) * ofReal (rexp …) ∂law ≤ ofReal (t ^ 3 / 6) * ofReal ((1 + t * ∑ i ∈ s, v i ^ 2)⁻¹ ^ 13)
  grw [lintegral_const_mul' _ _ (by simp), lapM hn v s h, show (13 : ℝ) = (13 : ℕ) from rfl, exp_nat_mul, exp_neg, exp_log (by positivity)]

theorem psi_cvx {x y p q} (x0 : 0 ≤ x) (y0 : 0 ≤ y) (p0 : 0 < p) (q0 : 0 < q) (e : p + q = 1) :
    psi 4 (x + y) ≤ ofReal p * psi 4 (p⁻¹ * x) + ofReal q * psi 4 (q⁻¹ * y) := by
  obtain rfl | x0 := x0.eq_or_lt; /-> x0 : 0 ≤ 0  ⊢ psi 4 (0 + y) ≤ ofReal p * psi 4 (p⁻¹ * 0) + ofReal q * psi 4 (q⁻¹ * y) -/ · simp [psi, p0]
  --> x0 : 0 < x
  obtain rfl | y0 := y0.eq_or_lt; /-> y0 : 0 ≤ 0  ⊢ psi 4 (x + 0) ≤ ofReal p * psi 4 (p⁻¹ * x) + ofReal q * psi 4 (q⁻¹ * 0) -/ · simp [psi, q0]
  --> y0 : 0 < y
  simp (disch := positivity) only [psi_pos, ← ENNReal.ofReal_mul, ← ENNReal.ofReal_add]
  --> ⊢ ofReal ((x + y)⁻¹ ^ 4) ≤ ofReal (p * (p⁻¹ * x)⁻¹ ^ 4 + q * (q⁻¹ * y)⁻¹ ^ 4)
  gcongr; simp only [inv_pow]; /-> ⊢ ((x + y) ^ 4)⁻¹ ≤ p * ((p⁻¹ * x) ^ 4)⁻¹ + q * ((q⁻¹ * y) ^ 4)⁻¹ -/ simpa [p0.ne', q0.ne', zpow_ofNat] using (convexOn_zpow (-4)).2 (mul_pos (inv_pos.2 p0) x0) (mul_pos (inv_pos.2 q0) y0) p0.le q0.le e

theorem sk_full (hn : n.Injective) (s) (v : J → I → ℝ) :
    Sk 4 0 (fun d => sqr (mix (b := 26) n s 0 v d)) fun x => 10.44 * ∑ j ∈ s, dotr (v j) x ^ 2 := by
  have sc {f : Draw → ℝ} {a} (h : ∫⁻ d, psi 4 (f d) ∂law ≤ psi 4 a) {c} (p : 0 ≤ c) : ∫⁻ d, psi 4 (c * f d) ∂law ≤ psi 4 (c * a) := by
    obtain rfl | p := p.eq_or_lt; /-> p : 0 ≤ 0  ⊢ ∫⁻ (d : Draw), psi 4 (0 * f d) ∂law ≤ psi 4 (0 * a) -/ · simp [psi]
    --> p : 0 < c
    rw [lint_psi p, psi_div p (c * a)]; gcongr 1; /-> ⊢ ∫⁻ (d : Draw), psi 4 (c * f d / c) ∂law ≤ psi 4 (c * a / c) -/ simpa [p.ne']
  generalize hQ : (fun x => 10.44 * _ : QF I) = Q
  --> Q : (I → ℝ) → ℝ;  hQ : (fun x => 10.44 * ∑ j ∈ s, dotr (v j) x ^ 2) = Q
  --> ⊢ Sk 4 0 (fun d => sqr (mix n s 0 v d)) Q
  have q (x) : 0 ≤ Q x := by subst Q; /-> ⊢ 0 ≤ (fun x => 10.44 * ∑ j ∈ s, dotr (v j) x ^ 2) x -/ positivity
  suffices ∀ T, Tst T → ∫⁻ d, psi 4 (T (sqr (mix (b := 26) n s 0 v d))) ∂law ≤ psi 4 (T Q) from
    ⟨le_rfl, fun T h => le_add_right (this _ (.add (.const zero_le_one) h))⟩
  --> ⊢ ∀ (T : QF I → ℝ), Tst T → ∫⁻ (d : Draw), psi 4 (T (sqr (mix n s 0 v d))) ∂law ≤ psi 4 (T Q)
  intro T h
  --> T : QF I → ℝ;  h : Tst T
  induction h with
  --> c✝ : ℝ;  a✝ : 0 ≤ c✝
  --> ⊢ ∫⁻ (d : Draw), psi 4 ((fun x => c✝) (sqr (mix n s 0 v d))) ∂law ≤ psi 4 ((fun x => c✝) Q)
  | const => simp
  --> x : I → ℝ
  --> ⊢ ∫⁻ (d : Draw), psi 4 ((fun Q => Q x) (sqr (mix n s 0 v d))) ∂law ≤ psi 4 ((fun Q => Q x) Q)
  | ev x => subst Q; refine le_of_eq_of_le ?_ (psi_full hn _ s); simp only [sqr]; congr! 5; /-> q : ∀ (x : I → ℝ), 0 ≤ (fun x => 10.44 * ∑ j ∈ s, dotr (v j) x ^ 2) x;  x✝¹ : Draw;  x✝ : Fin 26;  a✝ : x✝ ∈ univ  ⊢ dotr (mix n s 0 v x✝¹ x✝) x = ∑ i ∈ s, xi x✝¹ (n i) ↑x✝ * dotr (v i) x -/ sumeq [dotr, mix, Pi.zero_apply]
  --> c✝ : ℝ;  a✝ : Tst T✝;  p : 0 ≤ c✝
  --> i : ∫⁻ (d : Draw), psi 4 (T✝ (sqr (mix n s 0 v d))) ∂law ≤ psi 4 (T✝ Q)
  --> ⊢ ∫⁻ (d : Draw), psi 4 ((fun Q => c✝ * T✝ Q) (sqr (mix n s 0 v d))) ∂law ≤ psi 4 ((fun Q => c✝ * T✝ Q) Q)
  | mul _ p i => exact sc i p
  | @add T T' h h' i i' =>
    --> T' : QF I → ℝ;  h' : Tst T';  i : ∫⁻ (d : Draw), psi 4 (T (sqr (mix n s 0 v d))) ∂law ≤ psi 4 (T Q)
    --> i' : ∫⁻ (d : Draw), psi 4 (T' (sqr (mix n s 0 v d))) ∂law ≤ psi 4 (T' Q)
    --> ⊢ ∫⁻ (d : Draw), psi 4 ((fun Q => T Q + T' Q) (sqr (mix n s 0 v d))) ∂law ≤ psi 4 ((fun Q => T Q + T' Q) Q)
    have p {T} (h : Tst T) (d) := h.pos (sqr_nonneg (mix (b := 26) n s 0 v d))
    --> p : ∀ {T : QF I → ℝ}, Tst T → ∀ (d : Draw), 0 ≤ T (sqr (mix n s 0 v d))
    dsimp only
    --> ⊢ ∫⁻ (d : Draw), psi 4 (T (sqr (mix n s 0 v d)) + T' (sqr (mix n s 0 v d))) ∂law ≤ psi 4 (T Q + T' Q)
    obtain a | a := (h.pos q).eq_or_lt
    --> a : 0 = T Q
    · grw [← a, zero_add, ← i']; gcongr; /-> d : Draw  ⊢ T' (sqr (mix n s 0 v d)) ≤ T (sqr (mix n s 0 v d)) + T' (sqr (mix n s 0 v d)) -/ simp [p h]
    --> a : 0 < T Q
    obtain b | b := (h'.pos q).eq_or_lt
    --> b : 0 = T' Q
    · grw [← b, add_zero, ← i]; gcongr; /-> d : Draw  ⊢ T (sqr (mix n s 0 v d)) ≤ T (sqr (mix n s 0 v d)) + T' (sqr (mix n s 0 v d)) -/ simp [p h']
    --> b : 0 < T' Q
    have e : T Q / (T Q + T' Q) + T' Q / (T Q + T' Q) = 1 := by field
    have m : Measurable T := by clear * - h; induction h <;> fun_prop
    have m : Measurable fun d => T (sqr (mix (b := 26) n s 0 v d)) := m.comp (by unfold mix; rw [measurable_pi_iff]; /-> ⊢ ∀ (a : I → ℝ), Measurable fun x => sqr (fun c i => 0 c i + ∑ j ∈ s, xi x (n j) ↑c * v j i) a -/ fun_prop)
    grw [lintegral_mono fun d => psi_cvx (p h d) (p h' d) (by positivity) (by positivity) e,
      lintegral_add_left (((measurable_psi 4).fun_comp (m.const_mul _)).const_mul _), lintegral_const_mul' _ _ (by simp),
      lintegral_const_mul' _ _ (by simp), sc i (by positivity), sc i' (by positivity)]
    --> ⊢ ofReal (T Q / (T Q + T' Q)) * psi 4 ((T Q / (T Q + T' Q))⁻¹ * T Q) + ofReal (T' Q / (T Q + T' Q)) * psi 4 ((T' Q / (T Q + T' Q))⁻¹ * T' Q) ≤ psi 4 (T Q + T' Q)
    simp (disch := positivity) only [inv_div, div_mul_cancel₀, ← add_mul, ← ENNReal.ofReal_add, e]; /-> ⊢ ofReal 1 * psi 4 (T Q + T' Q) ≤ psi 4 (T Q + T' Q) -/ simp

end Kag

end
end

section -- K.Prob


/-! Two sketches in step, with adversarial rounding. Random tests of identities. -/
noncomputable section
namespace Kag
open MeasureTheory ProbabilityTheory Chance Finset
open scoped ENNReal
set_option maxHeartbeats 400000

variable {I I' J J' ι : Type} [Fintype I] [Fintype I'] [Fintype J] [Fintype J'] [Fintype ι] {k b n n' : ℕ} {β : ℝ}
  {Q h : QF I} {Q' : QF I'}

def tr2 (Q h : QF I) : ℝ := ∑ r, h (fam Q r)

theorem Quad.tr2_sqr (H : Quad h) (Y : ι → I → ℝ) : tr2 (sqr Y) h = ∑ c, h (Y c) := by
  obtain ⟨a, rfl⟩ := H; /-> a : (n : ℕ) × (Fin n → I → ℝ)  ⊢ tr2 (sqr Y) (sqr a.snd) = ∑ c, sqr a.snd (Y c) -/ exact ((quad_sqr Y).swap _).trans (sqr_swap _ _)
theorem Quad.tr2_comm (H : Quad h) (q : Quad Q) : tr2 Q h = tr2 h Q := by
  obtain ⟨a, rfl⟩ := q; rw [H.tr2_sqr]; /-> a : (n : ℕ) × (Fin n → I → ℝ)  ⊢ ∑ c, h (a.snd c) = tr2 h (sqr a.snd) -/ exact (H.swap _).symm

open scoped Classical in
theorem tr2_meas {Ω} {_ : MeasurableSpace Ω} {G H : Ω → QF I} (g : ∀ d, Quad (G d)) (h : ∀ d, Quad (H d))
    (a : Measurable G) (b : Measurable H) : Measurable fun d => tr2 (G d) (H d) := by
  let m (Q : QF I) (i j : I) := (Q (Pi.single i 1 + Pi.single j 1) - Q (Pi.single i 1) - Q (Pi.single j 1)) / 2
  suffices ∀ d, tr2 (G d) (H d) = ∑ i, ∑ j, m (G d) i j * m (H d) i j by simp only [this, m]; /-> this : ∀ (d : Ω), tr2 (G d) (H d) = ∑ i, ∑ j, m (G d) i j * m (H d) i j  ⊢ Measurable fun d => ∑ x, ∑ x_1, (G d (Pi.single x 1 + Pi.single x_1 1) - G d (Pi.single x 1) - G d (Pi.single x_1 1)) / 2 * ((H d (Pi.single x 1 + Pi.single x_1 1) - H d (Pi.single x 1) - H d (Pi.single x_1 1)) / 2) -/ fun_prop
  intro d
  --> d : Ω
  have this {n} (Y : Fin n → I → ℝ) (i j) : m (sqr Y) i j = ∑ c, Y c i * Y c j := by
    simp only [m, sqr, dotr_add]; simp [dotr, Pi.single_apply]; /-> ⊢ (∑ x, (Y x i + Y x j) ^ 2 - ∑ x, Y x i ^ 2 - ∑ x, Y x j ^ 2) / 2 = ∑ c, Y c i * Y c j -/ sumeq [sq]
  rw [tr2]; conv_rhs => rw [← (g d).eq]
  --> ⊢ ∑ r, H d (fam (G d) r) = ∑ i, ∑ j, m (sqr (fam (G d))) i j * m (H d) i j
  rw [← (h d).eq]; simp only [this]; /-> ⊢ ∑ r, sqr (fam (H d)) (fam (G d) r) = ∑ x, ∑ x_1, (∑ c, fam (G d) c x * fam (G d) c x_1) * ∑ c, fam (H d) c x * fam (H d) c x_1 -/ sumeq [sqr, dotr, sq]

def Biq (R : (I → ℝ) → QF I') : Prop := (∀ x, Quad (R x)) ∧ ∀ y, Quad (R · y)
def bi (R : (I → ℝ) → QF I') (Q : QF I) (Q' : QF I') : ℝ := tr2 Q fun x => tr2 Q' (R x)

@[reducible] def past (n : ℕ) : MeasurableSpace Draw := ⨆ i ∈ Set.Iio n, .comap (part · i) inferInstance
theorem past_le : past n ≤ .pi := iSup₂_le fun i _ => (measurable_part i).comap_le
theorem past_mono (h : n ≤ n') : past n ≤ past n' := biSup_mono fun _ => h.trans_lt'
theorem past_part (i) (h : i < n) : Measurable[past n] (part · i) := .of_comap_le (le_iSup₂_of_le i h le_rfl)

theorem resample {S : Type} [MeasurableSpace S] {A : Draw → S} {ok : Set Draw} (hA : Measurable[past n] A)
    (ho : MeasurableSet[past n] ok) (F : S → Draw → ℝ≥0∞) (hF : Measurable fun p : S × Draw => F p.1 p.2) :
    ∫⁻ d in ok, F (A d) (part d n) ∂law = ∫⁻ d in ok, ∫⁻ e, F (A d) e ∂law ∂law := by
  have m : Measurable[past n] fun d => (A d, ok.indicator (fun _ => (1 : ℝ≥0∞)) d) := hA.prodMk (.indicator measurable_const ho)
  --> m : Measurable fun d => (A d, ok.indicator (fun x => 1) d)
  have i := indep_iSup_of_disjoint (fun i => (measurable_part i).comap_le) indep_part (S := Set.Iio n) (T := {n}) (by simp)
  --> i : Indep (⨆ i ∈ Set.Iio n, MeasurableSpace.comap (fun x => part x i) MeasurableSpace.pi) (⨆ i ∈ {n}, MeasurableSpace.comap (fun x => part x i) MeasurableSpace.pi) law
  rw [_root_.iSup_singleton] at i
  --> i : Indep … (MeasurableSpace.comap (fun x => part x n) MeasurableSpace.pi) law
  have := tower (indep_of_indep_of_le_left i m.comap_le) (fun a e => a.2 * F a.1 e) (by fun_prop) (m.le past_le)
  --> this : ∫⁻ (d : Draw), (A d, ok.indicator (fun x => 1) d).2 * F (A d, ok.indicator (fun x => 1) d).1 (part d n) ∂law = ∫⁻ (d : Draw), ∫⁻ (e : Draw), (A d, ok.indicator (fun x => 1) d).2 * F (A d, ok.indicator (fun x => 1) d).1 (part e n) ∂law ∂law
  simp only [← lintegral_indicator (past_le _ ho)]
  --> ⊢ ∫⁻ (a : Draw), ok.indicator (fun d => F (A d) (part d n)) a ∂law = ∫⁻ (a : Draw), ok.indicator (fun d => ∫⁻ (e : Draw), F (A d) e ∂law) a ∂law
  convert this using 3 with d d <;> by_cases h : d ∈ ok <;> simp [h]
  --> d : Draw;  h : d ∈ ok  ⊢ ∫⁻ (e : Draw), F (A d) e ∂law = ∫⁻ (e : Draw), F (A d) (part e n) ∂law
  exact ((law_part n).lintegral_comp (hF.comp measurable_prodMk_left)).symm

def AdQ (n : ℕ) (G : Draw → QF I) : Prop := Measurable[past n] G ∧ ∀ d, Quad (G d)
theorem AdQ.le {G : Draw → QF I} (H : AdQ n G) (h : n ≤ n') : AdQ n' G := ⟨H.1.le (past_mono h), H.2⟩

theorem Quad.tr2_mono {Q₂} (H : Quad h) (q : Quad Q) (q₂ : Quad Q₂) (le : Q ≤ Q₂) : tr2 Q h ≤ tr2 Q₂ h := by
  rw [H.tr2_comm q, H.tr2_comm q₂]; /-> ⊢ tr2 h Q ≤ tr2 h Q₂ -/ exact sum_le_sum fun _ _ => le _

def Aff (T : QF I → ℝ) : Prop := ∃ T', Tst T' ∧ ∀ Q, Quad Q → T Q = T' Q

structure Bi (T : QF I → QF I' → ℝ) : Prop where
  l : ∀ {Q'}, Quad Q' → Aff (T · Q')
  r : ∀ {Q}, Quad Q → Aff (T Q)
  m : Measurable fun p : {Q : QF I // Quad Q} × {Q : QF I' // Quad Q} => T p.1 p.2

theorem Bi.meas {T} (H : Bi T) {Ω} {_ : MeasurableSpace Ω} {G : Ω → QF I} {G' : Ω → QF I'} (g : ∀ d, Quad (G d))
    (g' : ∀ d, Quad (G' d)) (a : Measurable G) (b : Measurable G') : Measurable fun d => T (G d) (G' d) :=
  H.m.comp ((a.subtype_mk (h := g)).prodMk (b.subtype_mk (h := g')))

theorem Biq.bi {R : (I → ℝ) → QF I'} (H : Biq R) : Bi (bi R) :=
  have h (Q') : Quad fun x => tr2 Q' (R x) := .sum fun _ => H.2 _
  ⟨fun _ => ⟨_, .sum fun _ => .ev _, fun _ => (h _).tr2_comm⟩,
    fun {Q} _ => ⟨fun Q' => tr2 Q fun x => tr2 (R x) Q', .sum fun _ => .sum fun _ => .ev _, fun _ q => congrArg (tr2 Q) (funext fun _ => (H.1 _).tr2_comm q)⟩,
    tr2_meas (·.1.2) (fun _ => h _) (by fun_prop) (measurable_pi_iff.2 fun x =>
      tr2_meas (·.2.2) (fun _ => H.1 x) (by fun_prop) measurable_const)⟩

def Pos (F : QF I → QF J) : Prop := (∀ x, Tst (F · x)) ∧ ∀ {Q}, Quad Q → Quad (F Q)

theorem Pos.meas {F : QF I → QF J} (H : Pos F) : Measurable F := measurable_pi_iff.2 fun x => by
  --> ⊢ Measurable fun x_1 => F x_1 x
  have h := H.1 x; generalize (F · x) = T at *; /-> T : QF I → ℝ;  h : Tst T  ⊢ Measurable T -/ induction h <;> fun_prop

theorem pos_lin {a : ℝ} (a0 : 0 ≤ a) (H : Quad h) : Pos fun (Q : QF I) x => a * Q x + h x :=
  ⟨fun x => .add (.mul (.ev x) a0) (.const (H.pos x)), fun q => (q.mul a0).add H⟩

structure Pr (k n : ℕ) (ok : Set Draw) (G : Draw → QF I) (G' : Draw → QF I') (Q : QF I) (Q' : QF I') : Prop where
  (g : AdQ n G) (g' : AdQ n G') (q : Quad Q) (q' : Quad Q')
  le : ∃ o ⊇ ok, MeasurableSet[past n] o ∧
    ∀ T, Bi T → ∫⁻ d in o, psi k (1 + T (G d) (G' d)) ∂law ≤ psi k (1 + T Q Q')

namespace Pr
variable {ok : Set Draw} {G G₂ : Draw → QF I} {G' : Draw → QF I'} (H : Pr k n ok G G' Q Q')
include H

theorem symm : Pr k n ok G' G Q' Q :=
  let ⟨o, a, b, c⟩ := H.le
  ⟨H.g', H.g, H.q', H.q, o, a, b, fun T h => c (flip T) ⟨h.r, h.l, h.m.comp measurable_swap⟩⟩

theorem map {F : QF I → QF J} (p : Pos F) : Pr k n ok (fun d => F (G d)) G' (F Q) Q' := by
  obtain ⟨o, a, b, c⟩ := H.le
  --> o : Set Draw;  a : o ⊇ ok;  b : MeasurableSet o
  --> c : ∀ (T : QF I → QF I' → ℝ), Bi T → ∫⁻ (d : Draw) in o, psi k (1 + T (G d) (G' d)) ∂law ≤ psi k (1 + T Q Q')
  refine ⟨⟨p.meas.comp H.g.1, fun d => p.2 (H.g.2 d)⟩, H.g', p.2 H.q, H.q', o, a, b, fun T h => c (T ∘ F)
    ⟨fun q => ?_, fun q => h.r (p.2 q), h.meas (p.2 ·.1.2) (·.2.2) (p.meas.comp (by fun_prop)) (by fun_prop)⟩⟩
  --> T : QF J → QF I' → ℝ;  h : Bi T;  Q'✝ : (I' → ℝ) → ℝ;  q : Quad Q'✝  ⊢ Aff fun x => (T ∘ F) x Q'✝
  obtain ⟨T, t, e⟩ := h.l q
  --> h : Bi T✝;  T : QF J → ℝ;  t : Tst T;  e : ∀ (Q : (J → ℝ) → ℝ), Quad Q → (fun x => T✝ x Q'✝) Q = T Q
  --> ⊢ Aff fun x => (T✝ ∘ F) x Q'✝
  exact ⟨_, t.comp p.1, fun _ q => e _ (p.2 q)⟩

theorem mono {Q₂} (g : AdQ n G₂) (q : Quad Q₂) (hG : ∀ d ∈ ok, G d ≤ G₂ d) (hQ : Q₂ ≤ Q) : Pr k n ok G₂ G' Q₂ Q' := by
  obtain ⟨o, a, b, c⟩ := H.le
  --> o : Set Draw;  a : o ⊇ ok;  b : MeasurableSet o
  --> c : ∀ (T : QF I → QF I' → ℝ), Bi T → ∫⁻ (d : Draw) in o, psi k (1 + T (G d) (G' d)) ∂law ≤ psi k (1 + T Q Q')
  have ct {Q : QF I} (h : Quad Q) : Continuous Q := by rw [← h.eq]; unfold sqr dotr; /-> ⊢ Continuous fun y => ∑ i, (∑ c, fam Q i c * y c) ^ 2 -/ fun_prop
  obtain ⟨u, hu⟩ := TopologicalSpace.exists_dense_seq (I → ℝ)
  --> u : ℕ → I → ℝ;  hu : DenseRange u
  refine ⟨g, H.g', q, H.q', o ∩ ⋂ i, {d | G d (u i) ≤ G₂ d (u i)}, fun d h => ⟨a h, by simp [hG d h _]⟩,
    b.inter (.iInter fun _ => measurableSet_le ((measurable_pi_apply _).comp H.g.1) ((measurable_pi_apply _).comp g.1)), fun T h => ?_⟩
  --> T : QF I → QF I' → ℝ;  h : Bi T
  --> ⊢ ∫⁻ (d : Draw) in o ∩ ⋂ i, {d | G d (u i) ≤ G₂ d (u i)}, psi k (1 + T (G₂ d) (G' d)) ∂law ≤ psi k (1 + T Q₂ Q')
  have this {Q Q₂ Q'} (a : Quad Q) (b : Quad Q₂) (c : Quad Q') (le : Q ≤ Q₂) : T Q Q' ≤ T Q₂ Q' := by
    obtain ⟨T, t, e⟩ := h.l c; /-> h : Bi T✝;  T : QF I → ℝ;  t : Tst T;  e : ∀ (Q : (I → ℝ) → ℝ), Quad Q → (fun x => T✝ x Q') Q = T Q  ⊢ T✝ Q Q' ≤ T✝ Q₂ Q' -/ simpa only [e, a, b] using t.mono le
  grw [this q H.q H.q' hQ, ← c T h, ← lintegral_mono_set (t := o) Set.inter_subset_left]
  --> ⊢ … ≤ ∫⁻ (x : Draw) in o ∩ ?m.428, psi k (1 + T (G x) (G' x)) ∂law
  refine setLIntegral_mono ((measurable_psi k).comp ((h.meas H.g.2 H.g'.2 (H.g.1.le past_le) (H.g'.1.le past_le)).const_add 1))
    fun d hd => ?_
  --> d : Draw;  hd : d ∈ o ∩ ⋂ i, {d | G d (u i) ≤ G₂ d (u i)}
  --> ⊢ psi k (1 + T (G₂ d) (G' d)) ≤ psi k (1 + T (G d) (G' d))
  grw [this (H.g.2 d) (g.2 d) (H.g'.2 d) (isClosed_property hu (isClosed_le (ct (H.g.2 d)) (ct (g.2 d))) (by simpa using hd.2))]

theorem wait (h : n ≤ n') : Pr k n' ok G G' Q Q' :=
  ⟨H.g.le h, H.g'.le h, H.q, H.q', H.le.imp fun _ o => ⟨o.1, past_mono h _ o.2.1, o.2.2⟩⟩

theorem draw {S : Type} [MeasurableSpace S] {A : Draw → S} (hA : Measurable[past n] A) (Y : S → Draw → QF I)
    (m : Measurable fun p : S × Draw => Y p.1 p.2) (q : ∀ a e, Quad (Y a e)) (s : ∀ d, Sk k 0 (Y (A d)) (G d)) :
    Pr k (n + 1) ok (fun d => Y (A d) (part d n)) G' Q Q' := by
  obtain ⟨o, a, mo, c⟩ := H.le
  --> o : Set Draw;  a : o ⊇ ok;  mo : MeasurableSet o
  --> c : ∀ (T : QF I → QF I' → ℝ), Bi T → ∫⁻ (d : Draw) in o, psi k (1 + T (G d) (G' d)) ∂law ≤ psi k (1 + T Q Q')
  have le := past_mono n.le_succ
  --> le : past n ≤ past n.succ
  refine ⟨⟨m.comp ((hA.le le).prodMk (past_part n (by simp))), fun _ => q _ _⟩, H.g'.le n.le_succ, H.q, H.q',
    o, a, le _ mo, fun T h => ?_⟩
  --> T : QF I → QF I' → ℝ;  h : Bi T
  --> ⊢ ∫⁻ (d : Draw) in o, psi k (1 + T (Y (A d) (part d n)) (G' d)) ∂law ≤ psi k (1 + T Q Q')
  refine (resample (hA.prodMk (H.g'.1.subtype_mk (h := H.g'.2))) mo (fun a e => psi k (1 + T (Y a.1 e) a.2))
    ((measurable_psi k).comp (.const_add (h.meas (fun _ => q _ _) (·.1.2.2)
      (m.comp (measurable_fst.prodMap measurable_id)) (by fun_prop)) 1))).trans_le
    ((lintegral_mono fun d => ?_).trans (c T h))
  --> d : Draw
  --> ⊢ ∫⁻ (e : Draw), psi k (1 + T (Y (A d, ⟨G' d, ⋯⟩).1 e) ↑(A d, ⟨G' d, ⋯⟩).2) ∂law ≤ psi k (1 + T (G d) (G' d))
  obtain ⟨T, t, e⟩ := h.l (H.g'.2 d)
  --> h : Bi T✝;  T : QF I → ℝ;  t : Tst T
  --> e : ∀ (Q : (I → ℝ) → ℝ), Quad Q → (fun x => T✝ x (G' d)) Q = T Q
  --> ⊢ ∫⁻ (e : Draw), psi k (1 + T✝ (Y (A d, ⟨G' d, ⋯⟩).1 e) ↑(A d, ⟨G' d, ⋯⟩).2) ∂law ≤ psi k (1 + T✝ (G d) (G' d))
  simpa [e, q, H.g.2] using (s d).2 T t

theorem test {R} (r : Biq R) {θ Λ p : ℝ} (hP : p < law.real ok) (θ0 : 0 < θ) (Λ0 : 0 < Λ)
    (hΛ : (999 * Λ)⁻¹ ^ k ≤ 1000⁻¹ ^ k * p) (h : ∀ d ∈ ok, bi R (G d) (G' d) ≤ θ) : bi R Q Q' ≤ Λ * θ := by
  obtain ⟨o, s, mo, a⟩ := H.le
  --> o : Set Draw;  s : o ⊇ ok;  mo : MeasurableSet o
  --> a : ∀ (T : QF I → QF I' → ℝ), Bi T → ∫⁻ (d : Draw) in o, psi k (1 + T (G d) (G' d)) ∂law ≤ psi k (1 + T Q Q')
  have t : 0 ≤ 999 / θ := by positivity
  have r := Biq.bi (R := (999 / θ * R · ·)) ⟨fun _ => (r.1 _).mul t, fun _ => (r.2 _).mul t⟩
  --> r : Bi (bi fun x1 x2 => 999 / θ * R x1 x2)
  have e (Q Q') : bi (999 / θ * R · ·) Q Q' = 999 / θ * bi R Q Q' := by simp [bi, tr2, mul_sum]
  have a := (setLIntegral_mono (f := fun _ => psi k 1000) ((measurable_psi k).comp ((r.meas H.g.2 H.g'.2 (H.g.1.le past_le)
    (H.g'.1.le past_le)).const_add 1)) fun d hd => psi_le (by dsimp; grw [e, h d hd]; field_simp; norm_num)).trans
    ((lintegral_mono_set s).trans (a _ r))
  --> a : ∫⁻ (x : Draw) in ok, psi k 1000 ∂law ≤ psi k (1 + bi (fun x1 x2 => 999 / θ * R x1 x2) Q Q')
  by_contra! c
  --> c : Λ * θ < bi R Q Q'  ⊢ False
  grw [e, ← c, ← le_add_of_nonneg_left zero_le_one, show 999 / θ * (Λ * θ) = 999 * Λ by field, setLIntegral_const,
    psi_pos (by positivity), psi_pos (by positivity), ← ofReal_measureReal, ← ENNReal.ofReal_mul (by positivity),
    ENNReal.ofReal_le_ofReal_iff (by positivity), hΛ] at a
  --> a : 1000⁻¹ ^ k * law.real ok ≤ 1000⁻¹ ^ k * p
  exact hP.not_ge (le_of_mul_le_mul_left a (by positivity))

end Pr

/-- A completely positive map plus a constant. -/
structure Stp (I J : Type) where
  n : ℕ
  K : Fin (n + 1) → I → J → ℝ
  f : Fin (n + 1) → J → ℝ

def Xi (b : ℕ) (β : ℝ) (d : Draw) (A c' c : ℕ) : ℝ :=
  if A = 0 ∧ c' < b ∧ β < 9 then if c' = c then 1 else 0 else xi d (c' + (b + 1) * A) c / √β

namespace Stp
variable (S : Stp I J)

def F (Q : QF I) (x : J → ℝ) : ℝ := sqr S.f x + cp S.K Q x
theorem pos : Pos S.F := ⟨fun _ => .add (.const (sqr_nonneg _ _)) (.sum fun _ => .ev _), fun q => (quad_sqr _).add (q.cp _)⟩

def app (β : ℝ) (Y : Fin b → I → ℝ) (d : Draw) (c : Fin b) (j : J) : ℝ :=
  ∑ A : Fin _, (∑ c' : Fin b, Xi b β d A c' c * mv (tp (S.K A)) (Y c') j + Xi b β d A b c * S.f A j)

theorem meas : Measurable fun p : (Fin b → I → ℝ) × Draw => S.app β p.1 p.2 := by
  have this (A c' c) : Measurable (Xi b β · A c' c) := by unfold Xi; /-> ⊢ Measurable fun x => if A = 0 ∧ c' < b ∧ β < 9 then if c' = c then 1 else 0 else xi x (c' + (b + 1) * A) c / √β -/ split <;> fun_prop
  unfold app mv dotr; /-> ⊢ Measurable fun p c j => ∑ A, (∑ c', Xi b β p.2 ↑A ↑c' ↑c * ∑ c, tp (S.K A) j c * p.1 c' c + Xi b β p.2 (↑A) b ↑c * S.f A j) -/ fun_prop

theorem sk' (Y : Fin 26 → I → ℝ) (e : β = 10.44) : Sk 4 0 (fun d => sqr (S.app β Y d)) (S.F (sqr Y)) := by
  obtain ⟨β0, l⟩ : 0 < β ∧ ¬β < 9 := by norm_num [e]
  let v (p : _ × Fin (26 + 1)) (j) := (√β)⁻¹ * p.2.lastCases (S.f p.1 j) fun c => mv (tp (S.K p.1)) (Y c) j
  have := sk_full (Fin.val_injective.comp finProdFinEquiv.injective) univ v
  --> this : Sk 4 0 (fun d => sqr (mix (Fin.val ∘ ⇑finProdFinEquiv) univ 0 v d)) fun x => 10.44 * ∑ j, dotr (v j) x ^ 2
  simp only [← e, v] at this; clear v e
  --> this : Sk 4 0 (fun d => sqr (mix (Fin.val ∘ ⇑finProdFinEquiv) univ 0 (fun p j => (√β)⁻¹ * Fin.lastCases (S.f p.1 j) (fun c => mv (tp (S.K p.1)) (Y c) j) p.2) d)) fun x => β * ∑ x_1, dotr (fun j => (√β)⁻¹ * Fin.lastCases (S.f x_1.1 j) (fun c => mv (tp (S.K x_1.1)) (Y c) j) x_1.2) x ^ 2
  generalize 26 = b at *
  --> b : ℕ;  Y : Fin b → I → ℝ
  convert this using 2
  --> x✝ : Draw
  --> ⊢ sqr (S.app β Y x✝) = sqr (mix (Fin.val ∘ ⇑finProdFinEquiv) univ 0 (fun p j => (√β)⁻¹ * Fin.lastCases (S.f p.1 j) (fun c => mv (tp (S.K p.1)) (Y c) j) p.2) x✝)
  · congr 1; ext c j
    --> c : Fin b;  j : J  ⊢ S.app β Y x✝ c j = mix (Fin.val ∘ ⇑finProdFinEquiv) univ 0 … x✝ c j
    simp only [app, mix, Fintype.sum_prod_type, Fin.sum_univ_castSucc (n := b)]
    --> ⊢ ∑ A, (∑ c', Xi b β x✝ ↑A ↑c' ↑c * mv (tp (S.K A)) (Y c') j + Xi b β x✝ (↑A) b ↑c * S.f A j) = 0 c j + ∑ x, (∑ i, xi x✝ ((Fin.val ∘ ⇑finProdFinEquiv) (x, i.castSucc)) ↑c * ((√β)⁻¹ * Fin.lastCases (S.f x j) (fun c => mv (tp (S.K x)) (Y c) j) i.castSucc) + xi x✝ ((Fin.val ∘ ⇑finProdFinEquiv) (x, Fin.last b)) ↑c * ((√β)⁻¹ * Fin.lastCases (S.f x j) (fun c => mv (tp (S.K x)) (Y c) j) (Fin.last b)))
    simp [Xi, l]; /-> ⊢ ∑ x, (∑ x_1, xi x✝ (↑x_1 + (b + 1) * ↑x) ↑c / √β * mv (tp (S.K x)) (Y x_1) j + xi x✝ (b + (b + 1) * ↑x) ↑c / √β * S.f x j) = ∑ x, (∑ x_1, xi x✝ (↑x_1 + (b + 1) * ↑x) ↑c * ((√β)⁻¹ * mv (tp (S.K x)) (Y x_1) j) + xi x✝ (b + (b + 1) * ↑x) ↑c * ((√β)⁻¹ * S.f x j)) -/ sumeq
  --> x✝ : J → ℝ
  --> ⊢ S.F (sqr Y) x✝ = β * ∑ x, dotr (fun j => (√β)⁻¹ * Fin.lastCases (S.f x.1 j) (fun c => mv (tp (S.K x.1)) (Y c) j) x.2) x✝ ^ 2
  · simp only [F, cp, sqr, dotr_mv, Fintype.sum_prod_type, Fin.sum_univ_castSucc (n := b)]
    --> ⊢ ∑ i, dotr (S.f i) x✝ ^ 2 + ∑ c, ∑ x, dotr (mv (tp (S.K c)) (Y x)) x✝ ^ 2 = β * ∑ x, (∑ i, dotr (fun j => (√β)⁻¹ * Fin.lastCases (S.f x j) (fun c => mv (tp (S.K x)) (Y c) j) i.castSucc) x✝ ^ 2 + dotr (fun j => (√β)⁻¹ * Fin.lastCases (S.f x j) (fun c => mv (tp (S.K x)) (Y c) j) (Fin.last b)) x✝ ^ 2)
    simp [dotr, mul_assoc, ← mul_sum, mul_pow, β0.le, ← mul_add, β0.ne']; /-> ⊢ ∑ i, (∑ c, S.f i c * x✝ c) ^ 2 + ∑ c, ∑ x, (∑ c_1, mv (tp (S.K c)) (Y x) c_1 * x✝ c_1) ^ 2 = ∑ i, (∑ i_1, (∑ i_2, mv (tp (S.K i)) (Y i_1) i_2 * x✝ i_2) ^ 2 + (∑ i_1, S.f i i_1 * x✝ i_1) ^ 2) -/ sumeq

theorem sk (hb : Dof k b β) (l : β < 9) (β0 : 0 < β) (Y : Fin b → I → ℝ) : Sk k 0 (fun d => sqr (S.app β Y d)) (S.F (sqr Y)) := by
  let v (p : _ × Fin (b + 1)) (j) := (√β)⁻¹ * p.2.lastCases (S.f p.1 j) fun c => if p.1 = 0 then 0 else mv (tp (S.K p.1)) (Y c) j
  convert sk_mix hb (Fin.val_injective.comp finProdFinEquiv.injective) univ (fun c => mv (tp (S.K 0)) (Y c)) v using 2
  --> x✝ : Draw
  --> ⊢ sqr (S.app β Y x✝) = sqr (mix (Fin.val ∘ ⇑finProdFinEquiv) univ (fun c => mv (tp (S.K 0)) (Y c)) v x✝)
  · congr 1; ext c j
    --> c : Fin b;  j : J
    --> ⊢ S.app β Y x✝ c j = mix (Fin.val ∘ ⇑finProdFinEquiv) univ (fun c => mv (tp (S.K 0)) (Y c)) v x✝ c j
    simp only [app, mix, Fintype.sum_prod_type, Fin.sum_univ_castSucc (n := b), Fin.sum_univ_succ (n := S.n)]
    simp [v, Xi, l, Fin.val_inj]; sumeq
  --> x✝ : J → ℝ  ⊢ S.F (sqr Y) x✝ = sqr (fun c => mv (tp (S.K 0)) (Y c)) x✝ + β * ∑ j, dotr (v j) x✝ ^ 2
  · simp only [F, cp, sqr, dotr_mv, Fintype.sum_prod_type, Fin.sum_univ_castSucc (n := b), Fin.sum_univ_succ (n := S.n)]
    --> ⊢ dotr (S.f 0) x✝ ^ 2 + ∑ i, dotr (S.f i.succ) x✝ ^ 2 + (∑ x, dotr (mv (tp (S.K 0)) (Y x)) x✝ ^ 2 + ∑ i, ∑ x, dotr (mv (tp (S.K i.succ)) (Y x)) x✝ ^ 2) = ∑ x, dotr (mv (tp (S.K 0)) (Y x)) x✝ ^ 2 + β * (∑ i, dotr (v (0, i.castSucc)) x✝ ^ 2 + dotr (v (0, Fin.last b)) x✝ ^ 2 + ∑ i, (∑ i_1, dotr (v (i.succ, i_1.castSucc)) x✝ ^ 2 + dotr (v (i.succ, Fin.last b)) x✝ ^ 2))
    simp [v, dotr, mul_assoc, ← mul_sum, mul_pow, β0.le, ← mul_add, β0.ne']; /-> ⊢ (∑ c, S.f 0 c * x✝ c) ^ 2 + ∑ i, (∑ c, S.f i.succ c * x✝ c) ^ 2 + (∑ x, (∑ c, mv (tp (S.K 0)) (Y x) c * x✝ c) ^ 2 + ∑ i, ∑ x, (∑ c, mv (tp (S.K i.succ)) (Y x) c * x✝ c) ^ 2) = ∑ x, (∑ c, mv (tp (S.K 0)) (Y x) c * x✝ c) ^ 2 + ((∑ i, S.f 0 i * x✝ i) ^ 2 + ∑ i, (∑ i_1, (∑ i_2, mv (tp (S.K i.succ)) (Y i_1) i_2 * x✝ i_2) ^ 2 + (∑ i_1, S.f i.succ i_1 * x✝ i_1) ^ 2)) -/ sumeq

end Stp

theorem Pos.comp {F : QF I → QF J} {D : QF I' → QF I} (h : Pos F) (g : Pos D) : Pos fun Q => F (D Q) :=
  ⟨fun x => (h.1 x).comp g.1, fun q => h.2 (g.2 q)⟩
theorem Pos.add {F D : QF I → QF J} (h : Pos F) (g : Pos D) : Pos fun Q => F Q + D Q :=
  ⟨fun x => (h.1 x).add (g.1 x), fun q => (h.2 q).add (g.2 q)⟩
theorem pos_id : Pos fun Q : QF I => Q := ⟨.ev, id⟩
theorem pos_mul {f : (J → ℝ) → I → ℝ} (l : IsL f) (a : ℝ) (a0 : 0 ≤ a := by positivity) : Pos fun Q x => a * Q (f x) :=
  ⟨fun _ => .mul (.ev _) a0, fun q => (q.comp l).mul a0⟩
theorem isL_mul (a : J → ℝ) : IsL (a * ·) := fun _ _ _ => by simp [mul_add]
theorem isL_id : IsL fun x : I → ℝ => x := fun _ _ _ => rfl

theorem round_le {Y W : Fin b → J → ℝ} {s ε : ℝ} (p : 0 < ε) (h : ∀ z, sqr (tp (Y - W)) z ≤ ε * nn z) (x) :
    0.995 * sqr Y x + (s - 200 * ε) * nn x ≤ sqr W x + s * nn x := by
  have a : sqr Y x ≤ 1 / 0.995 * sqr W x + 200 * nn (mv (Y - W) x) := by
    sumle [nn, sqr, mv, dotr, Pi.add_apply, Pi.sub_apply] quad_nn.cvx (mv W x) (mv (Y - W) x) (p := 1 / 0.995) (q := 200) (by norm_num) (by norm_num)
  have n := nn_nonneg x
  --> n : 0 ≤ nn x
  have c := (dotr_sq _ x).trans (mul_le_mul_of_nonneg_right (a := nn x) (b := nn (mv _ _)) (h (mv (Y - W) x)) n)
  --> c : dotr (mv (tp (Y - W)) (mv (Y - W) x)) x ^ 2 ≤ ε * nn (mv (Y - W) x) * nn x
  rw [← dotr_mv, show ∀ z : Fin b → ℝ, dotr z z = nn z by simp [nn, dotr, sq]] at c
  --> c : nn (mv (Y - W) x) ^ 2 ≤ ε * nn (mv (Y - W) x) * nn x
  have : nn (mv (Y - W) x) ≤ ε * nn x := not_lt.1 fun l => by linarith only [c, mul_lt_mul_of_pos_left l ((mul_nonneg p.le n).trans_lt l)]
  linarith [mul_nonneg p.le n]

theorem gram_le {V B D : J → I → ℝ} {p} (p0 : 0 < p) (h : ∀ j c, |V j c - B j c| ≤ D j c) (z) :
    sqr V z ≤ ((1 + p) * √(∑ c, ∑ e, (∑ j, B j c * B j e) ^ 2) + (1 + 1 / p) * ∑ j, nn (D j)) * nn z := by
  have n := nn_nonneg z
  --> n : 0 ≤ nn z
  have a : nn (mv B z) ≤ √((∑ c, ∑ e, (∑ j, B j c * B j e) ^ 2) * nn z ^ 2) := Real.le_sqrt_of_sq_le (by
    --> ⊢ nn (mv B z) ^ 2 ≤ (∑ c, ∑ e, (∑ j, B j c * B j e) ^ 2) * nn z ^ 2
    sumle [nn, mv, dotr, sq] dotr_sq (fun c : I × I => ∑ j, B j c.1 * B j c.2) fun c => z c.1 * z c.2)
  rw [Real.sqrt_mul' _ (sq_nonneg _), Real.sqrt_sq n] at a
  --> a : nn (mv B z) ≤ √(∑ c, ∑ e, (∑ j, B j c * B j e) ^ 2) * nn z
  have c : nn (mv (V - B) z) ≤ ∑ j, nn (D j) * nn z :=
    ∑≤ j : _, (dotr_sq _ _).trans (mul_le_mul_of_nonneg_right (∑≤ c : _, sq_le_sq.2 ((h j c).trans (le_abs_self _))) n)
  grw [add_mul, mul_assoc, mul_assoc, sum_mul, ← a, ← c, ← quad_nn.cvx _ _ (by simpa) (by simp [p0.ne'])]
  --> ⊢ sqr V z ≤ nn (mv B z + mv (V - B) z)
  apply le_of_eq; /-> ⊢ sqr V z = nn (mv B z + mv (V - B) z) -/ sumeq [nn, sqr, mv, dotr, Pi.add_apply, Pi.sub_apply]

section
variable {ok : Set Draw} {G G₂ G₃ : Draw → QF I} {D : QF I → QF J} {C : Draw → QF J} {W : Draw → Fin b → I → ℝ}

theorem AdQ.map (H : AdQ n G) (p : Pos D) : AdQ n fun d => D (G d) := ⟨p.meas.comp H.1, fun d => p.2 (H.2 d)⟩
theorem AdQ.add (H : AdQ n G) (h : AdQ n G₂) : AdQ n fun d => G d + G₂ d :=
  let _ := past n
  ⟨measurable_pi_iff.2 fun _ => H.1.eval.add h.1.eval, fun d => (H.2 d).add (h.2 d)⟩
theorem AdQ.const (q : Quad Q) : AdQ n fun _ => Q := ⟨measurable_const, fun _ => q⟩
theorem AdQ.sqr (m : Measurable[past n] W) : AdQ n fun d => sqr (W d) :=
  ⟨(measurable_pi_iff.2 measurable_sqr).comp m, fun _ => quad_sqr _⟩

/-- `G` at time `n` can be replaced by `G₂` at time `n'`, in any context. -/
structure Cx (k n n' : ℕ) (ok : Set Draw) (G G₂ : Draw → QF I) : Prop where
  le : n ≤ n'
  imp {J J' : Type} [Fintype J] [Fintype J'] {C} {D : QF I → QF J} {G' Q} {Q' : QF J'} : AdQ n C → Pos D →
    Pr k n ok (fun d => C d + D (G d)) G' Q Q' → Pr k n' ok (fun d => C d + D (G₂ d)) G' Q Q'

theorem Pr.use {G' m} (H : Pr k m ok G G' Q Q') (h : Cx k n n' ok G G₂) (l : m ≤ n := by omega) : Pr k n' ok G₂ G' Q Q' := by
  simpa [← Pi.zero_def] using h.imp (.const .zero) pos_id (by simpa [← Pi.zero_def] using H.wait l)

namespace Cx
theorem trans {m m'} (H : Cx k n n' ok G G₂) (h : Cx k m m' ok G₂ G₃) (l : n' ≤ m := by omega) : Cx k n m' ok G G₃ :=
  ⟨(H.le.trans l).trans h.le, fun c p a => h.imp (c.le (H.le.trans l)) p ((H.imp c p a).wait l)⟩
theorem wait (l : n ≤ n') : Cx k n n' ok G G := ⟨l, fun _ _ a => a.wait l⟩
theorem map (H : Cx k n n' ok G G₂) (p : Pos D) : Cx k n n' ok (fun d => D (G d)) fun d => D (G₂ d) :=
  ⟨H.le, fun c q => H.imp c (q.comp p)⟩
theorem mono (g : AdQ n G₂) (h : ∀ d ∈ ok, ∀ x, G d x ≤ G₂ d x) : Cx k n n ok G G₂ :=
  ⟨le_rfl, fun c p a => a.mono (c.add (g.map p)) a.q (fun d o x => add_le_add le_rfl ((p.1 x).mono (h d o))) le_rfl⟩

theorem draw {S : Type} [MeasurableSpace S] {A : Draw → S} (hA : Measurable[past n] A) (Y : S → Draw → Fin b → I → ℝ)
    (m : Measurable fun p : S × Draw => Y p.1 p.2) (s : ∀ d, Sk k 0 (fun e => sqr (Y (A d) e)) (G d)) :
    Cx k n (n + 1) ok G fun d => sqr (Y (A d) (part d n)) := by
  refine ⟨n.le_succ, fun {J _ _ _ _ D _ _ _} c p a => a.draw (hA.prodMk (c.1.subtype_mk (h := c.2))) (fun a e => a.2.1 + D (sqr (Y a.1 e))) ?_
    (fun a _ => a.2.2.add (p.2 (quad_sqr _))) fun d => (s d).map (_ + D ·) fun x => .add (.const ((c.2 d).pos x)) (p.1 x)⟩
  --> J : Type;  x✝⁵ : Fintype J;  x✝⁴ : Fintype x✝⁶;  x✝³ : Draw → QF J;  D : QF I → QF J
  --> x✝² : Draw → QF x✝⁶;  x✝¹ : QF J;  x✝ : QF x✝⁶;  c : AdQ n x✝³;  p : Pos D
  --> a : Pr k n ok (fun d => x✝³ d + D (G d)) x✝² x✝¹ x✝
  --> ⊢ Measurable fun p => ↑p.1.2 + D (sqr (Y p.1.1 p.2))
  exact measurable_pi_iff.2 fun x => measurable_fst.snd.subtype_val.eval.add
    (p.meas.comp (((measurable_pi_iff.2 measurable_sqr).comp m).comp (measurable_fst.prodMap measurable_id))).eval
end Cx

def noisy (m ℓ : J → ℕ) (s : J → ℝ) (W : Fin b → J → ℝ) (d : Draw) (c : Fin b) (j : J) : ℝ := s j * (W c j + noise m ℓ d c j)
theorem noisy_meas (m ℓ s) : Measurable fun p : (Fin b → J → ℝ) × Draw => noisy m ℓ s p.1 p.2 := by
  unfold noisy noise; /-> ⊢ Measurable fun p c j => s j * (p.1 c j + ∑ c_1, xi (part p.2 1) (ℓ j * b + ↑c_1) ↑c * xi (part p.2 0) (m j) ↑c_1) -/ fun_prop

theorem Cx.noise (hb : Dof k b β) {m ℓ : I → ℕ} (inj : ∀ i j, m i = m j → ℓ i = ℓ j → i = j) (s) (hW : Measurable[past n] W)
    (h : ∀ d ∈ ok, ∀ x, G d x ≤ sqr (W d) (s * x) + β ^ 2 * nn (s * x)) : Cx k n (n + 1) ok G fun d => sqr (noisy m ℓ s (W d) (part d n)) := by
  have p := (pos_mul (isL_mul s) 1).comp (pos_lin zero_le_one (quad_nn.mul (sq_nonneg β)))
  --> p : Pos fun Q x => 1 * (1 * Q (s * x) + β ^ 2 * nn (s * x))
  refine (mono ((AdQ.sqr hW).map p) (by simpa)).trans (draw hW _ (noisy_meas m ℓ s) fun d => ?_)
  --> d : Draw
  --> ⊢ Sk k 0 (fun e => sqr (noisy m ℓ s (W d) e)) fun x => 1 * (1 * sqr (W d) (s * x) + β ^ 2 * nn (s * x))
  convert (sk_noise hb inj (W d) 1).map (fun Q x => Q (s * x)) fun _ => .ev _ using 1 <;> ext <;> sumeq [sqr, dotr, noisy, Pi.mul_apply]

theorem Pr.init (q : Quad Q) : Pr k 0 ok (fun _ => Q) (fun _ => Q) Q Q := ⟨.const q, .const q, q, q, .univ, by simp⟩

end

section
open Real
open ENNReal (ofReal)

theorem laplaceN {m} (v : Fin m → ℝ) (s : Finset (Fin m)) {t} (t0 : 0 < t) :
    ∫⁻ d, ofReal (exp (-t * (∑ i ∈ s, bm (part d i.1) * v i) ^ 2)) ∂law ≤ ofReal (exp (-log (1 + t * ∑ i ∈ s, v i ^ 2) / 2)) := by
  induction s using Finset.cons_induction generalizing t with
  --> ⊢ ∫⁻ (d : Draw), ofReal (rexp (-t * (∑ i ∈ ∅, bm (part d ↑i) * v i) ^ 2)) ∂law ≤ ofReal (rexp (-log (1 + t * ∑ i ∈ ∅, v i ^ 2) / 2))
  | empty => simp
  | cons j s hj ih =>
    --> j : Fin m;  hj : j ∉ s
    --> ih : ∀ {t : ℝ}, 0 < t → ∫⁻ (d : Draw), ofReal (rexp (-t * (∑ i ∈ s, bm (part d ↑i) * v i) ^ 2)) ∂law ≤ ofReal (rexp (-log (1 + t * ∑ i ∈ s, v i ^ 2) / 2))
    --> ⊢ ∫⁻ (d : Draw), ofReal (rexp (-t * (∑ i ∈ cons j s hj, bm (part d ↑i) * v i) ^ 2)) ∂law ≤ ofReal (rexp (-log (1 + t * ∑ i ∈ cons j s hj, v i ^ 2) / 2))
    obtain e | e := eq_or_ne (v j) 0
    --> e : v j = 0
    · simpa [e, hj] using ih t0
    --> e : v j ≠ 0
    have i := ((indep_part.precomp Fin.val_injective).comp (fun j d => bm d * v j) (by fun_prop)).indepFun_finsetSum_of_notMem (by fun_prop) hj
    --> i : (∑ j ∈ s, (fun d => bm d * v j) ∘ fun d => part d ↑j) ⟂ᵢ[law] (fun d => bm d * v j) ∘ fun d => part d ↑j
    rw [sum_fn] at i
    --> i : (fun a => ∑ c ∈ s, ((fun d => bm d * v c) ∘ fun d => part d ↑c) a) ⟂ᵢ[law] …
    have a (x : ℝ) : ∫⁻ d, ofReal (exp (-t * (bm (part d j) * v j + x) ^ 2)) ∂law ≤
        ofReal (exp (-log (1 + t * v j ^ 2) / 2)) * ofReal (exp (-(t / (1 + t * v j ^ 2)) * x ^ 2)) := by
      rw [← ENNReal.ofReal_mul (exp_nonneg _), ← exp_add]
      --> ⊢ … ≤ ofReal (rexp (-log (1 + t * v j ^ 2) / 2 + -(t / (1 + t * v j ^ 2)) * x ^ 2))
      convert ((law_part j).lintegral_comp (by fun_prop)).trans_le (laplace1 (t := t * v j ^ 2) (by positivity) (x / v j)) using 3
      --> x✝ : Draw
      --> ⊢ ofReal (rexp (-t * (bm (part x✝ ↑j) * v j + x) ^ 2)) = ofReal (rexp (-(t * v j ^ 2) * (x / v j + bm (part x✝ ↑j)) ^ 2))
      · congr 2; /-> ⊢ -t * (bm (part x✝ ↑j) * v j + x) ^ 2 = -(t * v j ^ 2) * (x / v j + bm (part x✝ ↑j)) ^ 2 -/ field
      --> ⊢ -log (1 + t * v j ^ 2) / 2 + -(t / (1 + t * v j ^ 2)) * x ^ 2 = -log (1 + t * v j ^ 2) / 2 - t * v j ^ 2 / (1 + t * v j ^ 2) * (x / v j) ^ 2
      · field
    simp only [sum_cons]
    --> ⊢ ∫⁻ (d : Draw), ofReal (rexp (-t * (bm (part d ↑j) * v j + ∑ i ∈ s, bm (part d ↑i) * v i) ^ 2)) ∂law ≤ ofReal (rexp (-log (1 + t * (v j ^ 2 + ∑ i ∈ s, v i ^ 2)) / 2))
    refine (tower i fun a b => ofReal (exp (-t * (b + a) ^ 2))).trans_le ((lintegral_mono fun _ => a _).trans ?_)
    --> ⊢ ∫⁻ (a : Draw), ofReal (rexp (-log (1 + t * v j ^ 2) / 2)) * ofReal (rexp (-(t / (1 + t * v j ^ 2)) * (∑ c ∈ s, ((fun d => bm d * v c) ∘ fun d => part d ↑c) a) ^ 2)) ∂law ≤ …
    dsimp only [Function.comp]
    --> ⊢ ∫⁻ (a : Draw), … * ofReal (rexp (-(t / (1 + t * v j ^ 2)) * (∑ c ∈ s, bm (part a ↑c) * v c) ^ 2)) ∂law ≤ …
    grw [lintegral_const_mul' _ _ (by simp), ih (by positivity), ← ENNReal.ofReal_mul (exp_nonneg _), ← exp_add, ← add_div,
      ← neg_add, ← log_mul (by positivity) (by positivity)]
    --> ⊢ ofReal (rexp (-log ((1 + t * v j ^ 2) * (1 + t / (1 + t * v j ^ 2) * ∑ i ∈ s, v i ^ 2)) / 2)) ≤ …
    apply le_of_eq; congr 5; field

variable {m : ι → ℕ}

def fv (R : ℕ) (v : ∀ a, Fin (m a) → ℝ) (d : Draw) : ℝ := ∑ r : Fin R, ∑ a, (∑ i : Fin _, xi d r i.1 * v a i) ^ 2

@[fun_prop] theorem fv_meas (R) : Measurable fun p : (∀ a, Fin (m a) → ℝ) × Draw => fv R p.1 p.2 := by unfold fv; /-> ⊢ Measurable fun p => ∑ r, ∑ a, (∑ i, xi p.2 ↑r ↑i * p.1 a i) ^ 2 -/ fun_prop

theorem laplaceR (R) (v : ∀ a, Fin (m a) → ℝ) {t} (t0 : 0 < t) :
    ∫⁻ d, ofReal (exp (-t * fv R v d)) ∂law ≤ ofReal (exp (-log (1 + t * ∑ a, nn (v a)) / 2) ^ R) := by
  have n0 (a) := nn_nonneg (v a)
  --> n0 : ∀ (a : ι), 0 ≤ nn (v a)
  obtain e | e := (sum_nonneg (s := univ) fun a _ => n0 a).eq_or_lt
  --> e : 0 = ∑ i, nn (v i)
  · exact lintegral_le_const (.of_forall fun d => by simp [← e, fv]; /-> d : Draw  ⊢ 0 ≤ t * ∑ r, ∑ a, (∑ i, xi d ↑r ↑i * v a i) ^ 2 -/ positivity)
  --> e : 0 < ∑ i, nn (v i)
  set S := ∑ a, nn (v a)
  --> ⊢ ∫⁻ (d : Draw), ofReal (rexp (-t * fv R v d)) ∂law ≤ ofReal (rexp (-log (1 + t * S) / 2) ^ R)
  have s1 : ∑ a, nn (v a) / S = 1 := by rw [← sum_div, div_self e.ne']
  have w0 (a) := div_nonneg (n0 a) e.le
  --> w0 : ∀ (a : ι), 0 ≤ nn (v a) / S
  let F d := ofReal (exp (-t * ∑ a, (∑ i : Fin _, bm (part d i.1) * v a i) ^ 2))
  have a : ∫⁻ d, F d ∂law ≤ ofReal (exp (-log (1 + t * S) / 2)) := by
    trans ∫⁻ d, ∑ a, ofReal (nn (v a) / S) * ofReal (exp (-(t * S / nn (v a)) * (∑ i : Fin _, bm (part d i.1) * v a i) ^ 2)) ∂law
    --> ⊢ ∫⁻ (d : Draw), F d ∂law ≤ ∫⁻ (d : Draw), ∑ a, ofReal (nn (v a) / S) * ofReal (rexp (-(t * S / nn (v a)) * (∑ i, bm (part d ↑i) * v a i) ^ 2)) ∂law
    · refine lintegral_mono fun d => ?_
      --> d : Draw
      --> ⊢ F d ≤ ∑ a, ofReal (nn (v a) / S) * ofReal (rexp (-(t * S / nn (v a)) * (∑ i, bm (part d ↑i) * v a i) ^ 2))
      simp only [← ENNReal.ofReal_mul (w0 _), ← ENNReal.ofReal_sum_of_nonneg fun a _ => mul_nonneg (w0 a) (exp_nonneg _), F]
      --> ⊢ ofReal (rexp (-t * ∑ a, (∑ i, bm (part d ↑i) * v a i) ^ 2)) ≤ ofReal (∑ i, nn (v i) / S * rexp (-(t * S / nn (v i)) * (∑ i_1, bm (part d ↑i_1) * v i i_1) ^ 2))
      refine ENNReal.ofReal_le_ofReal (le_trans ?_ (convexOn_exp.map_sum_le (fun a _ => w0 a) s1 (by simp)))
      --> ⊢ rexp … ≤ rexp (∑ i, (nn (v i) / S) • …)
      rw [mul_sum]; gcongr with a
      --> a : ι;  a✝ : a ∈ univ
      --> ⊢ -t * (∑ i, bm (part d ↑i) * v a i) ^ 2 ≤ (nn (v a) / S) • (-(t * S / nn (v a)) * (∑ i, bm (part d ↑i) * v a i) ^ 2)
      obtain h | h := (n0 a).eq_or_lt <;> [(simp [← h]; positivity); (apply le_of_eq; /-> h : 0 < nn (v a)  ⊢ -t * (∑ i, bm (part d ↑i) * v a i) ^ 2 = (nn (v a) / S) • (-(t * S / nn (v a)) * (∑ i, bm (part d ↑i) * v a i) ^ 2) -/ simp [field])]
    --> ⊢ ∫⁻ (d : Draw), ∑ a, ofReal (nn (v a) / S) * ofReal (rexp (-(t * S / nn (v a)) * (∑ i, bm (part d ↑i) * v a i) ^ 2)) ∂law ≤ …
    rw [lintegral_finsetSum _ (by fun_prop), ← one_mul (ofReal _), ← ENNReal.ofReal_one]
    --> ⊢ ∑ b, ∫⁻ (a : Draw), ofReal (nn (v b) / S) * ofReal (rexp (-(t * S / nn (v b)) * (∑ i, bm (part a ↑i) * v b i) ^ 2)) ∂law ≤ ofReal 1 * …
    nth_rw 1 [← s1]
    --> ⊢ … ≤ ofReal (∑ a, nn (v a) / S) * …
    rw [ENNReal.ofReal_sum_of_nonneg fun a _ => w0 a, sum_mul]
    --> ⊢ … ≤ ∑ i, ofReal (nn (v i) / S) * …
    refine sum_le_sum fun a _ => ?_
    --> a : ι;  x✝ : a ∈ univ
    --> ⊢ ∫⁻ (a_1 : Draw), ofReal (nn (v a) / S) * ofReal (rexp (-(t * S / nn (v a)) * (∑ i, bm (part a_1 ↑i) * v a i) ^ 2)) ∂law ≤ ofReal (nn (v a) / S) * …
    obtain h | h := (n0 a).eq_or_lt
    --> h : 0 = nn (v a)
    · simp [← h]
    --> h : 0 < nn (v a)
    grw [lintegral_const_mul' _ _ (by simp), laplaceN _ _ (by positivity), ← nn, div_mul_cancel₀ _ h.ne']
  have b := lintegral_prod_eq_prod_lintegral_of_indepFun .univ _ ((indep_part.precomp (@Fin.val_injective R)).comp
    (fun _ => F) (by fun_prop)) (by fun_prop)
  --> b : ∫⁻ (ω : Draw), ∏ i, (F ∘ fun d => part d ↑i) ω ∂law = ∏ i, ∫⁻ (ω : Draw), (F ∘ fun d => part d ↑i) ω ∂law
  convert b.trans_le (prod_le_prod' fun i _ => ((law_part i.1).lintegral_comp (by fun_prop)).trans_le a) using 1 <;>
    simp only [Function.comp, F, ← ENNReal.ofReal_prod_of_nonneg fun _ _ => exp_nonneg _, ← exp_sum, ← mul_sum]
  --> ⊢ … = ∫⁻ (ω : Draw), ofReal (rexp (-t * ∑ i, ∑ a, (∑ i_1, bm (part (part ω ↑i) ↑i_1) * v a i_1) ^ 2)) ∂law
  · rfl
  --> ⊢ ofReal (rexp (-log (1 + t * S) / 2) ^ R) = ofReal (rexp (∑ x, -log (1 + t * S) / 2))
  rw [exp_sum]; /-> ⊢ ofReal (rexp (-log (1 + t * S) / 2) ^ R) = ofReal (∏ x, rexp (-log (1 + t * S) / 2)) -/ simp

theorem laplace2 (v : ∀ a, Fin (m a) → ℝ) {t} (t0 : 0 < t) :
    ∫⁻ d, ofReal (exp (-t * fv 2 v d)) ∂law ≤ ofReal (1 + t * ∑ a, nn (v a))⁻¹ := by
  grw [laplaceR 2 v t0, sq, ← exp_add, add_halves, exp_neg, exp_log (by unfold nn; /-> ⊢ 0 < 1 + t * ∑ a, ∑ i, v a i ^ 2 -/ positivity)]

theorem small_ballR (R) (v : ∀ a, Fin (m a) → ℝ) {ε ν} (ε0 : 0 < ε) (ν0 : 0 < ν) (l : ε < ∑ a, nn (v a)) :
    law {d | fv R v d ≤ R * ν ^ 2 * ε / 5.44} ≤ ofReal (ν ^ R) := by
  have t : 0 < 2.72 / ν ^ 2 / ε := by positivity
  have : exp (1 / 2) * exp (-log (1 + 2.72 / ν ^ 2 / ε * ∑ a, nn (v a)) / 2) ≤ ν := by
    grw [← l, div_mul_cancel₀ _ ε0.ne', ← le_add_of_nonneg_left zero_le_one, ← show exp 1 ≤ 2.72 by linarith [exp_one_lt_d9],
      log_div (by simp) (by positivity), ← exp_add, ← le_log_iff_exp_le ν0, log_exp, log_pow]
    --> ⊢ 1 / 2 + -(1 - ↑2 * log ν) / 2 ≤ log ν
    push_cast; /-> ⊢ 1 / 2 + -(1 - 2 * log ν) / 2 ≤ log ν -/ linarith
  grw [← pow_le_pow_left₀ (by positivity) this R, mul_pow, ENNReal.ofReal_mul (by positivity), ← laplaceR R v t, ← lintegral_const_mul' _ _ (by simp)]
  --> ⊢ … ≤ ∫⁻ (a : Draw), ofReal (rexp (1 / 2) ^ R) * ofReal (rexp (-(2.72 / ν ^ 2 / ε) * fv R v a)) ∂law
  refine meas_le_lintegral₀ (by fun_prop) fun d (h : fv R v d ≤ _) => ?_
  --> d : Draw;  h : fv R v d ≤ ↑R * ν ^ 2 * ε / 5.44
  --> ⊢ 1 ≤ ofReal (rexp (1 / 2) ^ R) * ofReal (rexp (-(2.72 / ν ^ 2 / ε) * fv R v d))
  grw [neg_mul, h, ← ENNReal.ofReal_mul (by positivity), ← exp_nat_mul, ← exp_add, ENNReal.one_le_ofReal, one_le_exp_iff]
  --> ⊢ 0 ≤ ↑R * (1 / 2) + -(2.72 / ν ^ 2 / ε * (↑R * ν ^ 2 * ε / 5.44))
  apply le_of_eq; /-> ⊢ 0 = ↑R * (1 / 2) + -(2.72 / ν ^ 2 / ε * (↑R * ν ^ 2 * ε / 5.44)) -/ field

theorem small_ball (v : ∀ a, Fin (m a) → ℝ) {ε} (ε0 : 0 < ε) : law {d | fv 2 v d ≤ ε} ≤ ofReal (3 / (1 + ε⁻¹ * ∑ a, nn (v a))) := by
  grw [div_eq_mul_inv, ENNReal.ofReal_mul (by simp), ← laplace2 v (inv_pos.2 ε0), ← lintegral_const_mul' _ _ (by simp)]
  --> ⊢ law {d | fv 2 v d ≤ ε} ≤ ∫⁻ (a : Draw), ofReal 3 * ofReal (rexp (-ε⁻¹ * fv 2 v a)) ∂law
  refine meas_le_lintegral₀ (by fun_prop) fun d (h : _ ≤ ε) => ?_
  --> d : Draw;  h : fv 2 v d ≤ ε  ⊢ 1 ≤ ofReal 3 * ofReal (rexp (-ε⁻¹ * fv 2 v d))
  grw [neg_mul, h, inv_mul_cancel₀ ε0.ne', ← exp_neg_one_gt_d9, ← ENNReal.ofReal_mul] <;> norm_num

theorem freivalds {ι : ℕ → Type} [∀ t, Fintype (ι t)] {m : ∀ t, ι t → ℕ} (v : ∀ t, Draw → ∀ a, Fin (m t a) → ℝ)
    {N : ℕ → Prop} (hv : ∀ t, N t → Measurable[past n] (v t)) (ε ν : ℕ → ℝ) (R : ℕ → ℕ) {P : Set Draw} (hP : 1 / 10 ^ 9 < law.real P)
    (p : ∀ t, N t → 0 < ε t ∧ 0 < ν t ∧ ν t ^ R t ≤ 1e-10)
    (h : ∀ d ∈ P, ∀ t, N t → fv (R t) (v t d) (part d n) ≤ R t * ν t ^ 2 * ε t / 5.44) :
    9e-10 < law.real {d ∈ P | ∀ t, N t → ∑ a, nn (v t d a) ≤ ε t} := by
  let B t := {d | N t ∧ ε t < ∑ a, nn (v t d a)}
  have mB := MeasurableSet.disjointed (f := B) fun t =>
    have : Measurable fun v : ∀ a, Fin (m t a) → ℝ => ∑ a, nn (v a) := by unfold nn; /-> ⊢ Measurable fun v => ∑ a, ∑ i, v a i ^ 2 -/ fun_prop
    show MeasurableSet[past n] _ from (em (N t)).elim (fun h => (MeasurableSet.const _).inter (hv t h (this (measurableSet_Ioi (a := ε t))))) fun h => by simp [B, h]
  --> mB : ∀ (n_1 : ℕ), MeasurableSet (disjointed B n_1)
  have key (t) : law ({d | fv (R t) (v t d) (part d n) ≤ R t * ν t ^ 2 * ε t / 5.44} ∩ disjointed B t) ≤ ofReal 1e-10 * law (disjointed B t) := by
    have s := measurableSet_le (fv_meas (m := m t) (R t)) (measurable_const (a := R t * ν t ^ 2 * ε t / 5.44))
    --> s : MeasurableSet {a | fv (R t) a.1 a.2 ≤ ↑(R t) * ν t ^ 2 * ε t / 5.44}
    by_cases l : N t; swap; /-> l : ¬N t -/ simp [Set.subset_eq_empty (disjointed_subset B t) (by simp [B, l])]
    --> l : N t
    rw [← Measure.restrict_apply' (past_le _ (mB t)), ← setLIntegral_const]
    --> ⊢ (law.restrict (disjointed B t)) … ≤ ∫⁻ (x : Draw) in disjointed B t, ofReal 1e-10 ∂law
    refine ((lintegral_indicator_one (((hv t l).le past_le).prodMk (measurable_part n) s)).symm.trans
      (resample (hv t l) (mB t) (fun a e => Set.indicator _ 1 (a, e)) (measurable_const.indicator s))).trans_le
      (setLIntegral_mono measurable_const fun d hd => ?_)
    --> d : Draw;  hd : d ∈ disjointed B t
    --> ⊢ ∫⁻ (e : Draw), Set.indicator (Membership.mem {a | fv (R t) a.1 a.2 ≤ ↑(R t) * ν t ^ 2 * ε t / 5.44}) 1 (v t d, e) ∂law ≤ ofReal 1e-10
    obtain ⟨e, h⟩ := disjointed_subset _ _ hd
    --> e : N t;  h : ε t < ∑ a, nn (v t d a)
    exact (lintegral_indicator_one_le _).trans ((small_ballR _ (v t d) (p t e).1 (p t e).2.1 h).trans (ENNReal.ofReal_le_ofReal (p t e).2.2))
  have := (measure_iUnion_le _).trans (ENNReal.tsum_le_tsum key)
  --> this : law (⋃ i, {d | fv (R i) (v i d) (part d n) ≤ ↑(R i) * ν i ^ 2 * ε i / 5.44} ∩ disjointed B i) ≤ ∑' (a : ℕ), ofReal 1e-10 * law (disjointed B a)
  grw [ENNReal.tsum_mul_left, ← measure_iUnion (disjoint_disjointed _) fun t => past_le _ (mB t), prob_le_one (s := ⋃ t, disjointed B t), mul_one] at this
  --> this : law (⋃ i, {d | fv (R i) (v i d) (part d n) ≤ ↑(R i) * ν i ^ 2 * ε i / 5.44} ∩ disjointed B i) ≤ ofReal 1e-10
  have : law.real _ ≤ _ := ENNReal.toReal_le_of_le_ofReal (by norm_num) this
  --> this : law.real (⋃ i, {d | fv (R i) (v i d) (part d n) ≤ ↑(R i) * ν i ^ 2 * ε i / 5.44} ∩ disjointed B i) ≤ 1e-10
  by_contra! c
  --> c : law.real {d | d ∈ P ∧ ∀ (t : ℕ), N t → ∑ a, nn (v t d a) ≤ ε t} ≤ 9e-10  ⊢ False
  refine hP.not_ge ((measureReal_mono fun d hd => ?_).trans (((measureReal_union_le _ _).trans (add_le_add c this)).trans (by norm_num)))
  --> d : Draw;  hd : d ∈ P
  --> ⊢ d ∈ {d | d ∈ P ∧ ∀ (t : ℕ), N t → ∑ a, nn (v t d a) ≤ ε t} ∪ ⋃ i, {d | fv (R i) (v i d) (part d n) ≤ ↑(R i) * ν i ^ 2 * ε i / 5.44} ∩ disjointed B i
  refine or_iff_not_imp_left.2 fun c => ?_
  --> c : d ∉ {d | d ∈ P ∧ ∀ (t : ℕ), N t → ∑ a, nn (v t d a) ≤ ε t}
  --> ⊢ d ∈ ⋃ i, {d | fv (R i) (v i d) (part d n) ≤ ↑(R i) * ν i ^ 2 * ε i / 5.44} ∩ disjointed B i
  simp [hd] at c
  --> c : ∃ x, N x ∧ ε x < ∑ a, nn (v x d a)
  obtain ⟨t, a, b⟩ := c
  --> c : law.real {d | d ∈ P ∧ ∀ (t : ℕ), N t → ∑ a, nn (v t d a) ≤ ε t} ≤ 9e-10;  t : ℕ;  a : N t
  --> b : ε t < ∑ a, nn (v t d a)
  obtain ⟨t, a⟩ := Set.mem_iUnion.1 ((iUnion_disjointed (f := B)).ge (Set.mem_iUnion.2 ⟨t, a, b⟩))
  --> a✝ : N t✝;  b : ε t✝ < ∑ a, nn (v t✝ d a);  a : d ∈ disjointed B t
  exact Set.mem_iUnion.2 ⟨t, (h d hd t (disjointed_subset B _ a).1), a⟩

theorem test1 (v : ∀ a, Fin (m a) → ℝ) {ε} (ε0 : 0 < ε) {P : Set Draw} (hP : 1 / 10 ^ 9 < law.real P)
    (h : ∀ d ∈ P, fv 2 v d ≤ ε) : ∑ a, nn (v a) ≤ 3e9 * ε := by
  by_contra! c
  --> c : 3e9 * ε < ∑ a, nn (v a)  ⊢ False
  refine hP.not_ge (ENNReal.toReal_le_of_le_ofReal (by simp) ((measure_mono h).trans ((small_ball v ε0).trans ?_)))
  --> ⊢ ofReal (3 / (1 + ε⁻¹ * ∑ a, nn (v a))) ≤ ofReal (1 / 10 ^ 9)
  grw [← c]; gcongr 1; field_simp; /-> ⊢ 3 * 10 ^ 9 ≤ 1 + 3e9 -/ norm_num

theorem test2 (M : Fin n → Fin n → ℝ) {ε} (ε0 : 0 < ε) {P : Set Draw} (hP : 1 / 10 ^ 9 < law.real P)
    (h : ∀ d ∈ P, fv 2 (fun (r : Fin 2) a => ∑ i : Fin _, xi (part d 0) r i.1 * M a i) (part d 1) ≤ ε) : ∑ a, nn (M a) ≤ 720000000000 * ε := by
  by_contra! c
  --> c : 720000000000 * ε < ∑ a, nn (M a)  ⊢ False
  let v d (r : Fin 2) a := ∑ i : Fin _, xi d r i.1 * M a i
  have s := measurableSet_le (fv_meas (m := fun _ : Fin 2 => n) 2) (measurable_const (a := ε))
  --> s : MeasurableSet {a | fv 2 a.1 a.2 ≤ ε}
  have m := (show Measurable v by fun_prop).comp (past_part 0 one_pos)
  --> m : Measurable (v ∘ fun x => part x 0)
  have r := resample m .univ (fun a e => Set.indicator _ 1 (a, e)) (measurable_const.indicator s)
  --> r : ∫⁻ (d : Draw) in Set.univ, {a | fv 2 a.1 a.2 ≤ ε}.indicator 1 ((v ∘ fun x => part x 0) d, part d 1) ∂law = ∫⁻ (d : Draw) in Set.univ, ∫⁻ (e : Draw), {a | fv 2 a.1 a.2 ≤ ε}.indicator 1 ((v ∘ fun x => part x 0) d, e) ∂law ∂law
  rw [Measure.restrict_univ] at r
  --> r : ∫⁻ (d : Draw), … ∂law = ∫⁻ (d : Draw), … ∂law
  have k (N : ℕ) (x : ℝ) (x0 : 0 ≤ x) : 3 / (1 + ε⁻¹ * x) ≤ 3 / 2 ^ N + ∑ i ∈ range N, 9 / 2 ^ i * exp (-(ε * 2 ^ (i + 1))⁻¹ * x) := by
    induction N with
    --> ⊢ 3 / (1 + ε⁻¹ * x) ≤ 3 / 2 ^ 0 + ∑ i ∈ range 0, 9 / 2 ^ i * rexp (-(ε * 2 ^ (i + 1))⁻¹ * x)
    | zero => grw [sum_range_zero, ← x0]; /-> ⊢ 3 / (1 + ε⁻¹ * 0) ≤ 3 / 2 ^ 0 + 0 -/ simp
    | succ N ih =>
      --> ih : 3 / (1 + ε⁻¹ * x) ≤ 3 / 2 ^ N + ∑ i ∈ range N, 9 / 2 ^ i * rexp (-(ε * 2 ^ (i + 1))⁻¹ * x)
      --> ⊢ 3 / (1 + ε⁻¹ * x) ≤ 3 / 2 ^ (N + 1) + ∑ i ∈ range (N + 1), 9 / 2 ^ i * rexp (-(ε * 2 ^ (i + 1))⁻¹ * x)
      obtain a | a := le_total x (ε * 2 ^ (N + 1))
      --> a : x ≤ ε * 2 ^ (N + 1)
      · refine ih.trans ?_; grw [sum_range_succ_comm, ← le_add_of_nonneg_left (b := 3 / 2 ^ (N + 1)) (by positivity)]
        --> ⊢ 3 / 2 ^ N + ∑ i ∈ range N, … ≤ 9 / 2 ^ N * rexp (-(ε * 2 ^ (N + 1))⁻¹ * x) + ∑ x_1 ∈ range N, 9 / 2 ^ x_1 * rexp (-(ε * 2 ^ (x_1 + 1))⁻¹ * x)
        gcongr 1; grw [neg_mul, inv_mul_le_one_of_le₀ a (by positivity), ← exp_neg_one_gt_d9]; field_simp; /-> ⊢ 3 ≤ 9 * 0.36787944116 -/ norm_num
      --> a : ε * 2 ^ (N + 1) ≤ x
      · refine le_add_of_le_of_nonneg ?_ (by positivity)
        --> ⊢ 3 / (1 + ε⁻¹ * x) ≤ 3 / 2 ^ (N + 1)
        grw [← a]; gcongr; /-> ⊢ 2 ^ (N + 1) ≤ 1 + ε⁻¹ * (ε * 2 ^ (N + 1)) -/ simp [ε0.ne']
  refine hP.not_ge (ENNReal.toReal_le_of_le_ofReal (by simp) ((measure_mono h).trans
    (((lintegral_indicator_one ((m.le past_le).prodMk (measurable_part 1) s)).symm.trans r).trans_le ?_)))
  --> ⊢ ∫⁻ (d : Draw), ∫⁻ (e : Draw), {a | fv 2 a.1 a.2 ≤ ε}.indicator 1 ((v ∘ fun x => part x 0) d, e) ∂law ∂law ≤ ofReal (1 / 10 ^ 9)
  trans ∫⁻ d, ofReal (3 / 2 ^ 35) + ∑ i ∈ range 35, ofReal (9 / 2 ^ i) * ofReal (exp (-(ε * 2 ^ (i + 1))⁻¹ * fv 2 M d)) ∂law
  --> ⊢ … ≤ ∫⁻ (d : Draw), ofReal (3 / 2 ^ 35) + ∑ i ∈ range 35, ofReal (9 / 2 ^ i) * ofReal (rexp (-(ε * 2 ^ (i + 1))⁻¹ * fv 2 M d)) ∂law
  · refine le_trans (lintegral_mono fun d => ?_) ((law_part 0).lintegral_comp (by fun_prop)).le
    --> d : Draw
    --> ⊢ … ≤ ofReal (3 / 2 ^ 35) + ∑ i ∈ range 35, ofReal (9 / 2 ^ i) * ofReal (rexp (-(ε * 2 ^ (i + 1))⁻¹ * fv 2 M (part d 0)))
    refine (lintegral_indicator_one_le _).trans ((small_ball (v (part d 0)) ε0).trans ?_)
    --> ⊢ ofReal (3 / (1 + ε⁻¹ * ∑ a, nn (v (part d 0) a))) ≤ …
    grw [show ∑ a, nn (v _ a) = fv 2 M (part d 0) from rfl, k 35 _ (by unfold fv; positivity), ENNReal.ofReal_add_le,
      ENNReal.ofReal_sum_of_nonneg fun _ _ => by positivity]
    --> ⊢ ofReal (3 / 2 ^ 35) + ∑ i ∈ range 35, ofReal (9 / 2 ^ i * rexp …) ≤ ofReal (3 / 2 ^ 35) + ∑ i ∈ range 35, ofReal (9 / 2 ^ i) * ofReal (rexp (-(ε * 2 ^ (i + 1))⁻¹ * fv 2 M (part d 0)))
    simp only [ENNReal.ofReal_mul' (exp_nonneg _), le_rfl]
  --> ⊢ ∫⁻ (d : Draw), ofReal (3 / 2 ^ 35) + ∑ i ∈ range 35, ofReal (9 / 2 ^ i) * ofReal (rexp (-(ε * 2 ^ (i + 1))⁻¹ * fv 2 M d)) ∂law ≤ ofReal (1 / 10 ^ 9)
  grw [lintegral_add_left measurable_const, lintegral_finsetSum _ (by fun_prop), sum_le_card_nsmul _ _ (ofReal 25e-12),
    lintegral_const, measure_univ, mul_one, ← ENNReal.ofReal_nsmul, ← ENNReal.ofReal_add]
  --> ⊢ ofReal (3 / 2 ^ 35 + #(range 35) • 25e-12) ≤ ofReal (1 / 10 ^ 9)
  · gcongr; /-> ⊢ 3 / 2 ^ 35 + #(range 35) • 25e-12 ≤ 1 / 10 ^ 9 -/ norm_num
  --> ⊢ 0 ≤ 3 / 2 ^ 35
  any_goals positivity
  --> ⊢ ∀ x ∈ range 35, ∫⁻ (a : Draw), ofReal (9 / 2 ^ x) * ofReal (rexp (-(ε * 2 ^ (x + 1))⁻¹ * fv 2 M a)) ∂law ≤ ofReal 25e-12
  intro i _
  --> i : ℕ;  a✝ : i ∈ range 35
  --> ⊢ ∫⁻ (a : Draw), ofReal (9 / 2 ^ i) * ofReal (rexp (-(ε * 2 ^ (i + 1))⁻¹ * fv 2 M a)) ∂law ≤ ofReal 25e-12
  grw [lintegral_const_mul' _ _ (by simp), laplace2 M (by positivity), ← ENNReal.ofReal_mul (by positivity), ← c,
    ← le_add_of_nonneg_left (b := (1 : ℝ)) zero_le_one]
  --> ⊢ ofReal (9 / 2 ^ i * ((ε * 2 ^ (i + 1))⁻¹ * (720000000000 * ε))⁻¹) ≤ ofReal 25e-12
  gcongr; rw [pow_succ]; field_simp; /-> ⊢ 9 * 2 ≤ 720000000000 * 25e-12 -/ norm_num

end
end Kag

end
end

section -- K.Red



/-! Reduction of the Lyapunov recursion by an approximate symmetry. -/
noncomputable section
namespace Kag
open Finset
set_option maxHeartbeats 400000

variable {I J M : Type} [Fintype I] [Fintype J] [Fintype M] {Q Q' : QF J}

def fro (K : J → I → ℝ) : ℝ := ∑ j, nn (K j)
theorem nn_mv (K : J → I → ℝ) (x) : nn (mv K x) ≤ fro K * nn x := sum_mul .. |>.ge.trans' (∑≤ j : J, dotr_sq (K j) x)

theorem Quad.dmaj (H : Quad Q) {w : I → ℝ} {A : I → M → ℝ} {v : M → ℝ} (le : ∀ x, ∑ i, w i * dotr (A i) x ^ 2 ≤ ∑ m, v m * x m ^ 2)
    (z : M → J → ℝ) : ∑ i, w i * Q (mv (tp z) (A i)) ≤ ∑ m, v m * Q (z m) := by
  obtain ⟨a, rfl⟩ := H
  --> a : (n : ℕ) × (Fin n → J → ℝ)  ⊢ ∑ i, w i * sqr a.snd (mv (tp z) (A i)) ≤ ∑ m, v m * sqr a.snd (z m)
  rle [tp] ∑≤ r : _, le (mv z (a.2 r))

theorem Quad.pert (H : Quad Q) {P} (h : ∀ y, Q y ≤ P * nn y) (x y) : Q x ≤ 1.0001 * Q y + 10001 * (P * nn (x - y)) := by
  grw [← h, ← H.cvx, add_sub_cancel] <;> norm_num

theorem Quad.le_tr (H : Quad Q) (x) : Q x ≤ tr2 Q nn * nn x := (congrFun H.eq x).ge.trans (nn_mv _ x)

def prj (e f x : J → ℝ) : J → ℝ := x - dotr f x • e
theorem Quad.prj (H : Quad Q) (e f) : Quad fun y => Q (prj e f y) := H.comp fun _ _ _ => by simp [Kag.prj]; /-> ⊢ x✝² + x✝ • x✝¹ - (dotr f x✝² + x✝ * dotr f x✝¹) • e = x✝² - dotr f x✝² • e + x✝ • (x✝¹ - dotr f x✝¹ • e) -/ module

structure Red (L : Lya I) (J M : Type) [Fintype J] [Fintype M] [DecidableEq M] [Zero M] where
  P : M → J → I → ℝ
  (e f : J → ℝ)
  E : Ltr → J → J → ℝ
  C : ℝ
  C0 : 0 < C
  h1 : ∀ m x, dotr f (mv (P m) x) = if m = 0 then dotr L.f x else 0
  h2 : C * ∑ m, nn (mv (P m) L.e - if m = 0 then e else 0) ≤ 9e-8
  h3 : ∀ x, nn x ≤ 2 * cp P nn x
  h4 : ∀ {G}, Quad G → (∀ y, G y ≤ (nn f + 2 * C * (1 + nn f * nn e)) * nn y) → ∀ x,
    ∑ A, L.ρ A * cp P G (mv (L.E A) x) ≤ 1.000110001 * cp P (fun y => ∑ A, L.ρ A * G (mv (E A) y)) x + L.σ * nn x

namespace Red
variable [DecidableEq M] [Zero M] {L : Lya I} (R : Red L J M)

def G (Q : QF J) (y : J → ℝ) : ℝ := dotr R.f y ^ 2 + Q (prj R.e R.f y)
def F (Q : QF J) (y : J → ℝ) : ℝ := 1.03452 * ∑ A, L.ρ A * R.G Q (mv (R.E A) y) + 5 * L.σ * nn y
def up (Q : QF J) (x : I → ℝ) : ℝ := 1.034404 * cp R.P (fun y => Q (prj R.e R.f y)) x

theorem quad_G (q : Quad Q) : Quad (R.G Q) := (quad_dot _).add (q.prj _ _)
theorem quad_S (q : Quad Q) : Quad fun y => ∑ A, L.ρ A * R.G Q (mv (R.E A) y) := .sum fun A => ((R.quad_G q).comp (isL_mv _)).mul (L.ρ0 A)
theorem quad_F (q : Quad Q) (n) : Quad (R.F^[n] Q) := Function.Iterate.rec Quad q
  (fun _ q => ((R.quad_S q).mul (by norm_num)).add (quad_nn.mul (by linarith [L.hσ]))) n
theorem quad_up (q : Quad Q) : Quad (R.up Q) := ((q.prj _ _).cp _).mul (by norm_num)

theorem vac_le (q : Quad Q) (h : ∀ y, Q y ≤ R.C * nn y) (x) : L.vac (cp R.P Q) x ≤ 1.001 * dotr L.f x ^ 2 + R.up Q x := by
  have := ∑≤ m : M, q.pert h (mv (R.P m) (L.pi x)) (prj R.e R.f (mv (R.P m) x))
  --> this : ∑ i, Q (mv (R.P i) (L.pi x)) ≤ ∑ i, (1.0001 * Q (prj R.e R.f (mv (R.P i) x)) + 10001 * (R.C * nn (mv (R.P i) (L.pi x) - prj R.e R.f (mv (R.P i) x))))
  have e (m) : mv (R.P m) (L.pi x) - prj R.e R.f (mv (R.P m) x) = -dotr L.f x • (mv (R.P m) L.e - if m = 0 then R.e else 0) := by
    ext; rw [prj, R.h1]; split <;> simp [mv, Lya.pi]; /-> x✝ : J;  h✝ : m = 0  ⊢ dotr L.f x * R.e x✝ - dotr L.f x * dotr (R.P m x✝) L.e = -(dotr L.f x * (dotr (R.P m x✝) L.e - R.e x✝)) -/ ring
  simp only [e, quad_nn.smul, sum_add_distrib, ← mul_sum] at this
  --> this : ∑ i, Q (mv (R.P i) (L.pi x)) ≤ 1.0001 * ∑ i, Q (prj R.e R.f (mv (R.P i) x)) + 10001 * (R.C * ((-dotr L.f x) ^ 2 * ∑ i, nn (mv (R.P i) L.e - if i = 0 then R.e else 0)))
  have p := ((q.prj R.e R.f).cp R.P).pos x
  --> p : 0 ≤ cp R.P (fun y => Q (prj R.e R.f y)) x
  simp only [Lya.vac, up, cp] at p ⊢
  --> p : 0 ≤ ∑ x_1, Q (prj R.e R.f (mv (R.P x_1) x))
  --> ⊢ dotr L.f x ^ 2 + 1.0343 * ∑ c, Q (mv (R.P c) (L.pi x)) ≤ 1.001 * dotr L.f x ^ 2 + 1.034404 * ∑ x_1, Q (prj R.e R.f (mv (R.P x_1) x))
  linarith [mul_le_mul_of_nonneg_left R.h2 (sq_nonneg (dotr L.f x)), sq_nonneg (dotr L.f x)]

theorem adv_le (q : Quad Q) (h : ∀ y, Q y ≤ R.C * nn y) : L.adv (L.vac (cp R.P Q)) ≤ cp R.P (R.F Q) := by
  have a (x) : L.vac (cp R.P Q) x ≤ 1.034404 * cp R.P (R.G Q) x := by
    grw [R.vac_le q h]; simp [up, cp, G, R.h1, sum_add_distrib]; /-> ⊢ 1.001 * dotr L.f x ^ 2 + 1.034404 * ∑ x_1, Q (prj R.e R.f (mv (R.P x_1) x)) ≤ 1.034404 * (dotr L.f x ^ 2 + ∑ x_1, Q (prj R.e R.f (mv (R.P x_1) x))) -/ linarith [sq_nonneg (dotr L.f x)]
  refine (L.adv_mono a).trans fun x => ?_
  --> x : I → ℝ  ⊢ L.adv (fun i => 1.034404 * cp R.P (R.G Q) i) x ≤ cp R.P (R.F Q) x
  have b := R.h4 (R.quad_G q) (fun y => ?_) x
  --> b : ∑ A, L.ρ A * cp R.P (R.G Q) (mv (L.E A) x) ≤ 1.000110001 * cp R.P (fun y => ∑ A, L.ρ A * R.G Q (mv (R.E A) y)) x + L.σ * nn x
  · have c := ((R.quad_S q).cp R.P).pos x
    --> c : 0 ≤ cp R.P (fun y => ∑ A, L.ρ A * R.G Q (mv (R.E A) y)) x
    have d := mul_le_mul_of_nonneg_left (R.h3 x) L.hσ.le
    --> d : L.σ * nn x ≤ L.σ * (2 * cp R.P nn x)
    simp only [Lya.adv, cp, F, sum_add_distrib, mul_left_comm _ (1.034404 : ℝ), ← mul_sum] at b c d ⊢
    --> d : L.σ * nn x ≤ L.σ * (2 * ∑ c, nn (mv (R.P c) x))
    --> b : ∑ A, L.ρ A * ∑ c, R.G Q (mv (R.P c) (mv (L.E A) x)) ≤ 1.000110001 * ∑ x_1, ∑ A, L.ρ A * R.G Q (mv (R.E A) (mv (R.P x_1) x)) + L.σ * nn x
    --> c : 0 ≤ ∑ x_1, ∑ A, L.ρ A * R.G Q (mv (R.E A) (mv (R.P x_1) x))
    --> ⊢ 1.034404 * ∑ i, L.ρ i * ∑ c, R.G Q (mv (R.P c) (mv (L.E i) x)) + L.σ * nn x ≤ 1.03452 * ∑ i, ∑ A, L.ρ A * R.G Q (mv (R.E A) (mv (R.P i) x)) + 5 * L.σ * ∑ i, nn (mv (R.P i) x)
    linarith [mul_nonneg L.hσ.le (nn_nonneg x)]
  --> y : J → ℝ  ⊢ R.G Q y ≤ (nn R.f + 2 * R.C * (1 + nn R.f * nn R.e)) * nn y
  have := R.C0; have := nn_nonneg R.e
  --> this✝ : 0 < R.C;  this : 0 ≤ nn R.e
  grw [G, h, prj, sub_eq_add_neg, ← neg_smul, quad_nn.cvx _ _ one_lt_two (q := 2), quad_nn.smul, neg_sq, dotr_sq] <;> linarith

theorem F_mono : Monotone R.F := fun _ _ h x => by unfold F G; gcongr; exacts [L.ρ0 _, h _]
theorem it_mono : Monotone (R.F^[·] 0) := R.F_mono.monotone_iterate_of_le_map (R.quad_F .zero 1).pos

structure Sub (Q : QF J) : Prop where
  (q : Quad Q) (bd : ∀ y, Q y ≤ R.C * nn y) (le : Q ≤ R.F Q)

theorem sub (h : ∀ Q, R.Sub Q → tr2 Q nn < R.C) (n) : R.Sub (R.F^[n] 0) := by
  have q := R.quad_F (Q := 0) .zero n
  --> q : Quad (R.F^[n] 0)
  have l := R.it_mono n.le_succ
  --> l : (fun x => R.F^[x] 0) n ≤ (fun x => R.F^[x] 0) n.succ
  simp only [Function.iterate_succ_apply'] at l
  --> l : R.F^[n] 0 ≤ R.F (R.F^[n] 0)
  generalize R.F^[n] 0 = Q at *
  --> Q : QF J;  q : Quad Q;  l : Q ≤ R.F Q  ⊢ R.Sub Q
  have s {Q} (q : Quad Q) (l) (h : tr2 Q nn ≤ R.C) : R.Sub Q := ⟨q, fun x => (q.le_tr x).trans (mul_le_mul_of_nonneg_right h (nn_nonneg x)), l⟩
  refine s q l (not_lt.1 fun c => ?_)
  --> c : R.C < tr2 Q nn  ⊢ False
  have p := R.C0.trans c
  --> p : 0 < tr2 Q nn
  obtain ⟨a, a0, a1, e⟩ : ∃ a, 0 ≤ a ∧ a ≤ 1 ∧ a * tr2 Q nn = R.C := ⟨_, (div_pos R.C0 p).le, (div_le_one p).2 c.le, div_mul_cancel₀ _ p.ne'⟩
  rw [quad_nn.tr2_comm q, tr2, mul_sum] at e
  --> e : ∑ i, a * Q (fam nn i) = R.C
  have e := (quad_nn.tr2_comm (q.mul a0)).trans e
  --> e : tr2 (fun x => a * Q x) nn = R.C
  refine (h _ (s (q.mul a0) (fun x => ?_) e.le)).ne e
  --> x : J → ℝ  ⊢ a * Q x ≤ R.F (fun x => a * Q x) x
  dsimp only; grw [l x, F, mul_add, mul_left_comm, mul_sum, F]
  --> ⊢ 1.03452 * ∑ i, a * (L.ρ i * R.G Q (mv (R.E i) x)) + a * (5 * L.σ * nn x) ≤ 1.03452 * ∑ A, L.ρ A * R.G (fun x => a * Q x) (mv (R.E A) x) + 5 * L.σ * nn x
  gcongr _ * ∑ A, ?_ + ?_ with A
  --> A : Ltr;  a✝ : A ∈ univ
  --> ⊢ a * (L.ρ A * R.G Q (mv (R.E A) x)) ≤ L.ρ A * R.G (fun x => a * Q x) (mv (R.E A) x)
  · have := L.ρ0 A; grw [mul_left_comm, G, mul_add, mul_le_of_le_one_left (sq_nonneg _) a1]; /-> this : 0 ≤ L.ρ A  ⊢ L.ρ A * (dotr R.f (mv (R.E A) x) ^ 2 + a * Q (prj R.e R.f (mv (R.E A) x))) ≤ … -/ rfl
  --> ⊢ a * (5 * L.σ * nn x) ≤ 5 * L.σ * nn x
  exact mul_le_of_le_one_left (by linarith [mul_nonneg L.hσ.le (nn_nonneg x)]) a1

theorem main (h : ∀ n, R.Sub (R.F^[n] 0)) (n) : L.seq n ≤ L.vac (cp R.P (R.F^[n + 1] 0)) := by
  induction n <;> rw [Function.iterate_succ_apply'] <;> refine L.vac_mono ((L.adv_mono ?_).trans (R.adv_le (h _).q (h _).bd))
  --> ⊢ (fun x => 0) ≤ L.vac (cp R.P (R.F^[0] 0))
  exacts [(L.quad_vac ((h 0).q.cp _)).pos, ‹_›]

end Red
end Kag

end
end

section -- K.Mid



/-! The big matrix product state. -/
noncomputable section
namespace Kag
open Finset Numerics
set_option maxHeartbeats 400000

abbrev Ix (n : ℕ → ℕ) := Σ j : Fin 6, Fin (n j) × Fin (zm j)
abbrev Sp (n : ℕ → ℕ) (d : ℕ) := Ix n × Fin d
variable {n n' : ℕ → ℕ} {m m' : ℕ}

def vec (F : ℕ → ℕ → ℕ → ℕ → ℝ) (p : Sp n m) : ℝ := F p.1.1 p.1.2.1 p.1.2.2 p.2
def op (o : ℕ) (K : ℕ → ℕ → ℕ → ℕ → ℕ → ℕ → ℕ → ℝ) (p : Sp n m) (q : Sp n' m') : ℝ :=
  ∑ k ∈ range (znb o p.1.1 q.1.1), zU o p.1.1 q.1.1 k p.1.2.2 q.1.2.2 * K p.1.1 q.1.1 k p.1.2.1 p.2 q.1.2.1 q.2
def site (U : ℕ → ℕ → ℕ → ℕ → ℕ → ℝ) (c : ℕ → ℕ → ℕ → ℕ → ℕ → ℕ → ℝ) (t : Ltr) (p q : Ix (zn 1)) : ℝ :=
  ∑ k ∈ range (znb0 p.1 q.1), U p.1 q.1 k p.2.2 q.2.2 * c t p.1 q.1 k p.2.1 q.2.1

theorem nbU (j J) : znb 0 = znb0 ∧ znb 2 = znb0 ∧ znb 1 j J = znb0 J j ∧ znb 3 j J = znb0 J j := ⟨rfl, rfl, rfl, rfl⟩
theorem zUm_eq (o j J k i I x) : zUm o j J k i I x = zU o j J k i I * x := by
  rcases o with _ | _ | _ | _ | o <;> simp +arith [zUm, zUn, zU, zUb, zZb, mul_comm]
theorem zUe : znb 0 = znb0 ∧ znb 2 = znb0 ∧ zU 0 = zUb ∧ zU 2 = zZb ∧ zd 0 = 1 ∧ zd 1 = 12 ∧ zd 2 = 4 ∧ zd 3 = 1 ∧ zn 2 = zn 1 ∧ zn 3 = zn 1 ∧
    ∀ j J k i I, zU 1 j J k i I = zUb J j k I i ∧ zU 3 j J k i I = zZb J j k I i := by repeat' first | constructor | intro

@[simp] theorem zrd_eq (x B) : zrd x B = x ∧ zrl x B = x := by simp [zrl, zrd]
@[simp] theorem zxb_eq (d j c B) : zxb d j c B = zxi d j c := by simp only [zxb, zxi, zrd_eq]
theorem ite_nz (x y : ℝ) : (if x ≠ 0 then x * y else 0) = x * y := by grind
theorem ite_nz' (x y : ℝ) : (if x ≠ 0 then y * x else 0) = y * x := by grind

open scoped Classical in
def ivs (p : Prop) : ℝ := if p then 1 else 0
theorem ite_ivs (p) [Decidable p] (x : ℝ) : (if p then x else 0) = ivs p * x := by simp [ivs]
theorem ivs_sq (p) : ivs p * ivs p = ivs p := by simp +contextual [ivs]
theorem ivs_sum (a : Fin m) : ∑ i, ivs (a = i) = 1 := by rw [Fintype.sum_eq_single a] <;> simp [ivs, eq_comm]

open SumTac in
def sumsOf : Lean.Expr → List Lean.Expr
  | e@(.app (.app _ a) b) => if isBin e then sumsOf a ++ sumsOf b else if isUn e then sumsOf b else if e.nat?.isSome then [] else [e]
  | _ => []

open Lean Meta Elab Tactic SumTac in
elab "sumdiff" : tactic => withMainContext do
  let some (_, a, b) := (← Core.betaReduce (← getMainTarget)).consumeMData.eq? | failure
  let r ← (cluster (prove 30) (← mkSub a b)).run' []
  let l := (sumsOf r.expr).toArray
  throwError "{((l.filter (l.count · == 1)).qsort (·.sizeWithoutSharing < ·.sizeWithoutSharing)).take 4} IN {l.size} {r.expr.replace fun x => if isSum x then (l.idxOf? x).map (mkStrLit ∘ toString) else none}"

macro "gpush" " [" ls:Lean.Parser.Tactic.simpLemma,* "]" : tactic =>
  `(tactic| sdelta [sum_range, Fin.val_inj, Fin.val_eq_zero_iff, Fin.val_zero, dotr, mv, tp, sqr, nn, sq, Fin.sum_univ_one,
    Pi.add_apply, Pi.sub_apply, Pi.smul_apply, smul_eq_mul, vec, op, site, zrd_eq, zxb_eq, ↓ite_nz, nbU, zUm_eq, ite_nz', zUe, Fin.is_lt, if_false, one_ne_zero, $ls,*] <;>
    try dsimp +instances only)
macro "gsum" " [" ls:Lean.Parser.Tactic.simpLemma,* "]" : tactic => `(tactic| gpush [$ls,*] <;> spush [ite_ivs] <;> first | sumeq1 | sumdiff)
macro "gle" " [" ls:Lean.Parser.Tactic.simpLemma,* "] " h:term : tactic =>
  `(tactic| (refine sub_nonneg.1 ((sub_nonneg.2 $h).trans_eq ?_); gsum [$ls,*]))


theorem sum_lt (h : m ≤ m') (g : ℕ → ℝ) : ∑ i ∈ range m, g i = ∑ i ∈ range m', if i < m then g i else 0 := by
  rw [← sum_filter]; congr 1; grind

theorem op4 (K) (x : Sp n' m' → ℝ) (p : Sp n m) :
    mv (op 4 K) x p = ∑ S : Fin _, ∑ b : Fin _, K p.1.1 p.1.1 0 p.1.2.1 p.2 S.1 b.1 * x (⟨p.1.1, S, p.1.2.2⟩, b) := by
  rw [mv, dotr, Fintype.sum_prod_type, Fintype.sum_sigma, Fintype.sum_eq_single p.1.1] <;>
    simp +contextual [op, znb, zU, Fin.val_inj, Fintype.sum_prod_type, eq_comm (a := p.1.1)]

theorem fro_op (K) : fro (op 0 K : Sp n m → Sp n' m' → ℝ) ≤ ∑ j : Fin 6, ∑ J : Fin 6, zUF j J *
    ∑ k ∈ range (znb0 j J), ∑ s : Fin (n j), ∑ a : Fin m, ∑ S : Fin (n' J), ∑ b : Fin m', K j J k s a S b ^ 2 := by
  refine (∑≤ p : _, ∑≤ q : _, sum_mul_sq_le_sq_mul_sq _ _ _).trans_eq ?_; /-> ⊢ ∑ i, ∑ i_1, (∑ i_2 ∈ range (znb 0 ↑i.1.fst ↑i_1.1.fst), zU 0 (↑i.1.fst) (↑i_1.1.fst) i_2 ↑i.1.snd.2 ↑i_1.1.snd.2 ^ 2) * ∑ i_2 ∈ range (znb 0 ↑i.1.fst ↑i_1.1.fst), K (↑i.1.fst) (↑i_1.1.fst) i_2 ↑i.1.snd.1 ↑i.2 ↑i_1.1.snd.1 ↑i_1.2 ^ 2 = … -/ gsum [zUF]

variable [Fac]

def lya0 : Lya (Sp (zn 1) 12) where
  e := vec ze
  f := vec (zfv 1)
  E A := op 0 (zkf A)
  ρ A := zrho A
  σ := zsig
  hf := by rw [← div_self a_res.1]; nth_rw 1 [znrm]; /-> ⊢ dotr (vec (zfv 1)) (vec ze) = (∑ j ∈ range 6, ∑ i ∈ range (zm j), ∑ s ∈ range (zn 1 j), ∑ a ∈ range (zd 1), zfv 1 j s i a * zfv 0 j s i a) / znrm -/ gsum [ze]
  hρ A := zom_eq A ▸ a_rho.1 A A.2
  hσ := a_rho.2.1

def big0 : Big small0 (Ix (zn 1)) := ⟨lya0, site zUb zcg, site zZb zcz, fun A => by ext; /-> x✝¹ x✝ : Ix (zn 1) × Rg  ⊢ lya0.E A x✝¹ x✝ = ten (site zUb zcg) (fun a b σ => small0.S (A, b) (a, σ)) x✝¹ x✝ -/ gsum [lya0, ten, zkf, small0, enc0, Sm]⟩

theorem E_e (A) : mv (lya0.E A) lya0.e = znrm⁻¹ • vec (zE3 0 A) := by ext p; /-> p : Sp (zn 1) 12  ⊢ mv (lya0.E A) lya0.e p = (znrm⁻¹ • vec (zE3 0 ↑A)) p -/ gsum [lya0, ze, zfv, zE3, zE2, zE1]
theorem E_f : mv (tp (lya0.E 0)) lya0.f = vec (zE3 1 0) := by ext; /-> x✝ : Sp (zn 1) 12  ⊢ mv (tp (lya0.E 0)) lya0.f x✝ = vec (zE3 1 0) x✝ -/ gsum [lya0, zfv, zE3, zE2, zE1, one_ne_zero]

theorem sum6 (j : Fin 6) (g : ℕ → ℝ) : ∑ i ∈ range 6, g i = ∑ i ∈ range (zn 0 j), if i < 6 then g i else 0 := sum_lt (a_size.1 j j.2).1 g

def PP (m : Fin 8 × Fin 8) : Sp (zn 0) 1 → Sp (zn 1) 12 → ℝ := op 4 fun j _ _ s _ S b => if zJ j s = m.1 then zPi j s m.2 S b else 0
def spin (j s : ℕ) : Fin 8 := ⟨zJ j s, Nat.mod_lt _ (by simp)⟩
theorem zJ_eq (j s) : zJ j s = spin j s := by rfl
theorem PP_mv (m x p) : mv (PP m) x p = if spin p.1.1 p.1.2.1 = m.1 then
    ∑ u : Fin _, ∑ b : Fin _, zPi p.1.1 p.1.2.1 m.2 u.1 b.1 * x (⟨p.1.1, u, p.1.2.2⟩, b) else 0 := by rw [PP, op4]; /-> ⊢ ∑ S, ∑ b, (if zJ ↑p.1.fst ↑p.1.snd.1 = ↑m.1 then zPi ↑p.1.fst ↑p.1.snd.1 ↑m.2 ↑S ↑b else 0) * x (⟨p.1.fst, (S, p.1.snd.2)⟩, b) = … -/ gsum [zJ_eq]
theorem PP_sr (A m) : mv (PP m) (vec (zsr A)) = vec (zPs A m.1 m.2) := by ext; rw [PP_mv]; /-> x✝ : Sp (zn 0) 1  ⊢ (if spin ↑x✝.1.fst ↑x✝.1.snd.1 = m.1 then ∑ u, ∑ b, zPi ↑x✝.1.fst ↑x✝.1.snd.1 ↑m.2 ↑u ↑b * vec (zsr A) (⟨x✝.1.fst, (u, x✝.1.snd.2)⟩, b) else 0) = vec (zPs A ↑m.1 ↑m.2) x✝ -/ simp +contextual [vec, zPs, zJ_eq, zPi, Fin.val_inj, ite_and, sum_range]

def Er (A : Ltr) : Sp (zn 0) 1 → Sp (zn 0) 1 → ℝ := op 0 fun j J k s _ S _ => zkr A j J k s S

theorem PP_E {G} (q : Quad G) {C} (C0 : 0 ≤ C) (h : ∀ y, G y ≤ C * nn y) (x) :
    ∑ A : Ltr, zrho A * cp PP G (mv (lya0.E A) x) ≤ 1.000110001 * cp PP (fun y => ∑ A : Ltr, zrho A * G (mv (Er A) y)) x +
    10001 * C * (∑ j ∈ range 6, ∑ J ∈ range 6, zUF j J * ∑ k ∈ range (znb 0 j J), ∑ s ∈ range (zn 0 j), ∑ v ∈ range (zn 1 J),
      ∑ b ∈ range 12, zdf j J k s v b) * nn x := by
  let z (J : Fin 8) (p : Fin 8 × Ltr) := mv (Er p.2) (mv (PP (J + .ofNat 8 (zdJ p.2), p.1)) x)
  let c (J : Fin 8) (p q : Fin 8 × Ltr) := zcc J p.1 p.2 q.1 q.2
  let K (L : Fin 8) (p : Fin 8 × Ltr) (j J k s _ v b : ℕ) := if spin j s = L then
    ∑ u ∈ range (zn 1 j), ∑ a ∈ range 12, zPi j s p.1 u a * zkf p.2 j J k u a v b -
      ∑ q, c (spin j s) p q * ∑ S ∈ range (zn 0 J), zkr q.2 j J k s S * zPi J S q.1 v b else 0
  have e (L p) : mv (PP (L, p.1)) (mv (lya0.E p.2) x) - mv (tp (z L)) (c L p) = mv (op 0 (K L p)) x := by
    have this (B j J k s S) : ivs (spin J S = L + .ofNat 8 (zdJ B)) * zkr B j J k s S = ivs (spin j s = L) * zkr B j J k s S := by
      simp only [zkr, ← ite_ivs, zJ_eq, Fin.ext_iff, Fin.val_add, Fin.val_ofNat]; /-> ⊢ (if ↑(spin J S) = (↑L + zdJ B % 8) % 8 then if ↑(spin J S) = (↑(spin j s) + zdJ B) % 8 then zkr0 B j J k s S else 0 else 0) = if ↑(spin j s) = ↑L then if ↑(spin J S) = (↑(spin j s) + zdJ B) % 8 then zkr0 B j J k s S else 0 else 0 -/ split_ifs <;> first | rfl | omega
    ext r; gpush [z, K, ↓PP_mv, Er, lya0, ite_ivs]; sumrw [this]
    --> r : Sp (zn 0) 1  ⊢ (long)
    by_cases h : spin r.1.1 r.1.2.1 = L <;> sumeq [h, ivs, if_false]
  have a (L) (p : Fin 8 × Ltr) := q.pert h (mv (PP (L, p.1)) (mv (lya0.E p.2) x)) (mv (tp (z L)) (c L p))
  --> a : ∀ (L : Fin 8) (p : Fin 8 × Ltr), G (mv (PP (L, p.1)) (mv (lya0.E p.2) x)) ≤ 1.0001 * G (mv (tp (z L)) (c L p)) + 10001 * (C * nn (mv (PP (L, p.1)) (mv (lya0.E p.2) x) - mv (tp (z L)) (c L p)))
  simp only [e] at a
  --> a : ∀ (L : Fin 8) (p : Fin 8 × Ltr), … ≤ 1.0001 * G (mv (tp (z L)) (c L p)) + 10001 * (C * nn (mv (op 0 (K L p)) x))
  have f (L p) := (nn_mv (J := Sp (zn 0) 1) _ x).trans (mul_le_mul_of_nonneg_right (fro_op (K L p)) (nn_nonneg x))
  --> f : ∀ (L : Fin 8) (p : Fin 8 × Ltr), nn (mv (op 0 (K L p)) x) ≤ (∑ j, ∑ J, zUF ↑j ↑J * ∑ k ∈ range (znb0 ↑j ↑J), ∑ s, ∑ a, ∑ S, ∑ b, K L p (↑j) (↑J) k ↑s ↑a ↑S ↑b ^ 2) * nn x
  have a (L p) := mul_le_mul_of_nonneg_left (add_le_add (a L p) (mul_le_mul_of_nonneg_left (f L p) (show 0 ≤ 10001 * C by positivity)))
    (show 0 ≤ zrho p.2 from lya0.ρ0 p.2)
  --> a : ∀ (L : Fin 8) (p : Fin 8 × Ltr), zrho ↑p.2 * (… + 10001 * C * nn (mv (op 0 (K L p)) x)) ≤ zrho ↑p.2 * (… + 10001 * C * ((∑ j, ∑ J, zUF ↑j ↑J * ∑ k ∈ range (znb0 ↑j ↑J), ∑ s, ∑ a, ∑ S, ∑ b, K L p (↑j) (↑J) k ↑s ↑a ↑S ↑b ^ 2) * nn x))
  have b (L : Fin 8) := q.dmaj (w := (zrho ·.2)) (A := c L) (v := (1.00001 * zrho ·.2)) (fun y => by
    --> L : Fin 8;  y : Fin 8 × Ltr → ℝ
    --> ⊢ ∑ i, zrho ↑i.2 * dotr (c L i) y ^ 2 ≤ ∑ m, 1.00001 * zrho ↑m.2 * y m ^ 2
    gle [dec_mod, dec_div, zP5, c] psd_of (a_cc L L.2) (fun p => p.2.1 + 4 * p.1.1) y) (z L)
  --> b : ∀ (L : Fin 8), ∑ i, zrho ↑i.2 * G (mv (tp (z L)) (c L i)) ≤ ∑ m, 1.00001 * zrho ↑m.2 * G (z L m)
  have e (m B) : ∑ L, G (z L (m, B)) = ∑ L, G (mv (Er B) (mv (PP (L, m)) x)) := Fintype.sum_equiv (.addRight (.ofNat 8 (zdJ B))) _ _ fun _ => by simp only [z, Equiv.coe_addRight]
  refine sub_nonneg.1 ((sub_nonneg.2 (add_le_add (∑≤ L : _, ∑≤ p : _, a L p)
    (mul_le_mul_of_nonneg_left (∑≤ L : _, b L) (show 0 ≤ 1.0001 by norm_num)))).trans_eq ?_)
  simp only [K, ite_pow, zero_pow two_ne_zero]
  spush [cp, zdf, c, zJ_eq, ite_ivs, sum_range, zUe, Fin.sum_univ_one]
  sumrw [e, @ivs_sum 8]; sumeq

def red0 : Red lya0 (Sp (zn 0) 1) (Fin 8 × Fin 8) where
  P := PP
  e := vec zer
  f := vec zfr
  E := Er
  C := zP
  C0 := a_rho.2.2.2
  h1 m x := by
    --> ⊢ dotr (vec zfr) (mv (PP m) x) = if m = 0 then dotr lya0.f x else 0
    have this (j : Fin 6) (u : Fin (zn 1 j)) (i : Fin (zm j)) (a) : zfv 1 j u i a = _ := (if_pos ⟨u.2, i.2⟩).trans (sum6 j _)
    --> this : ∀ (j : Fin 6) (u : Fin (zn 1 ↑j)) (i : Fin (zm ↑j)) (a : ℕ), zfv 1 (↑j) (↑u) (↑i) a = ∑ i_1 ∈ range (zn 0 ↑j), if i_1 < 6 then zP00 (↑j) i_1 (↑u) a * zev 1 (↑j) i_1 ↑i else 0
    have e (j s u a) : ivs (spin j s = 0) * ivs (spin j s = m.1) * zPi j s m.2 u a = ivs (spin j s = 0) * ivs (m.1 = 0) * ivs (m.2 = 0) * zPi j s 0 u a := by
      by_cases h : spin j s = 0 <;> simp +contextual [ivs, zPi, zJ_eq, h, eq_comm (a := m.1)]
    gpush [↓PP_mv, lya0, this, zfr, zP00, zJ_eq, Prod.ext_iff, Prod.fst_zero, Prod.snd_zero]; spush [ite_ivs]; sumrw [e]; /-> ⊢ ∑ x_1, ∑ x_2, ∑ i, ∑ i_1, ∑ i_2, ivs (↑x_2 < 6) * zev 1 ↑x_1 ↑x_2 ↑i * x (⟨x_1, (i_1, i)⟩, i_2) * (ivs (spin ↑x_1 ↑x_2 = 0) * ivs (m.1 = 0) * ivs (m.2 = 0) * zPi (↑x_1) (↑x_2) 0 ↑i_1 ↑i_2) = ∑ i, ∑ i_1, ∑ i_2, ∑ i_3, ∑ i_4, ivs (m.1 = 0) * (ivs (m.2 = 0) * (ivs (↑i_4 < 6) * (ivs (spin ↑i ↑i_4 = 0) * (zPi (↑i) (↑i_4) 0 ↑i_1 ↑i_3 * zev 1 ↑i ↑i_4 ↑i_2 * x (⟨i, (i_1, i_2)⟩, i_3))))) -/ sumeq
  h2 := by
    --> ⊢ zP * ∑ m, nn (mv (PP m) lya0.e - if m = 0 then vec zer else 0) ≤ 9e-8
    rw [show lya0.e = vec (zsr 4) by ext; /-> x✝ : Sp (zn 1) 12  ⊢ lya0.e x✝ = vec (zsr 4) x✝ -/ simp [lya0, vec, zsr]]
    --> ⊢ zP * ∑ m, nn (mv (PP m) (vec (zsr 4)) - if m = 0 then vec zer else 0) ≤ 9e-8
    gle [PP_sr, ite_apply, Pi.zero_apply, Prod.mk_eq_zero] a_h2
  h3 x := by
    --> ⊢ nn x ≤ 2 * cp PP nn x
    refine sub_nonneg.1 ((sum_nonneg (s := univ) fun (j : Fin 6) _ => sum_nonneg (s := univ) fun i _ =>
      psd_of (a_h3 j j.2) (fun p : Fin (zn 1 j) × Rg => p.2.1 + 12 * p.1.1) fun p => x (⟨j, p.1, i⟩, p.2)).trans_eq ?_)
    --> ⊢ ∑ i, ∑ i_1, ∑ i_2, ∑ j, x (⟨i, (i_2.1, i_1)⟩, i_2.2) * zP4 (↑i) ((↑i_2.2 + 12 * ↑i_2.1) / 12) ((↑i_2.2 + 12 * ↑i_2.1) % 12) ((↑j.2 + 12 * ↑j.1) / 12) ((↑j.2 + 12 * ↑j.1) % 12) * x (⟨i, (j.1, i_1)⟩, j.2) = 2 * cp PP nn x - nn x
    gpush [cp, ↓PP_mv, zP4, dec_mod, dec_div]; spush [ite_ivs]; sumrw [ivs_sq, @ivs_sum 8]; sumeq
  h4 q h x := by
    --> ⊢ ∑ A, lya0.ρ A * cp PP G✝ (mv (lya0.E A) x) ≤ 1.000110001 * cp PP (fun y => ∑ A, lya0.ρ A * G✝ (mv (Er A) y)) x + lya0.σ * nn x
    refine (PP_E q ?_ h x).trans (add_le_add_right (mul_le_mul_of_nonneg_right (le_of_eq_of_le ?_ a_h4) (nn_nonneg x)) _)
    --> ⊢ 0 ≤ nn (vec zfr) + 2 * zP * (1 + nn (vec zfr) * nn (vec zer))
    · have := a_rho.2.2.2; unfold nn; /-> this : 0 < zP  ⊢ 0 ≤ ∑ i, vec zfr i ^ 2 + 2 * zP * (1 + (∑ i, vec zfr i ^ 2) * ∑ i, vec zer i ^ 2) -/ positivity
    congr 2; /-> ⊢ nn (vec zfr) + 2 * zP * (1 + nn (vec zfr) * nn (vec zer)) = znf + 2 * zP * (1 + znf * ∑ j ∈ range 6, ∑ i ∈ range (zm j), ∑ s ∈ range (zn 0 j), ∑ a ∈ range (zd 0), zer j s i a ^ 2) -/ gsum [znf]

abbrev Low (p : Sp (zn 0) 1) := p.1.2.2 < zlo p.1.1
def lpos (n : Fin znl) : Sp (zn 0) 1 := (⟨⟨_, (a_lo n n.2).1⟩, ⟨_, (a_lo n n.2).2.1⟩, ⟨_, (a_lo n n.2).2.2⟩⟩, 0)
def lo (y : Sp (zn 0) 1 → ℝ) (p) := if Low p then y p else 0
def hi (y : Sp (zn 0) 1 → ℝ) := ∑ p : Sp _ _, if zlo p.1.1 ≤ p.1.2.2 then y p ^ 2 else 0
def Vl (y : Sp (zn 0) 1 → ℝ) := ∑ r : Fin znl, (∑ n : Fin _, zLv r n.1 * y (lpos n)) ^ 2

theorem lpos_eq (n : Fin _) (p : Sp (zn 0) 1) : lpos n = p ↔ zpos n 2 = p.1.2.2 ∧ zpos n 1 = p.1.2.1 ∧ zpos n 0 = p.1.1 := by
  refine ⟨by rintro rfl; simp [lpos], ?_⟩
  --> ⊢ zpos (↑n) 2 = ↑p.1.snd.2 ∧ zpos (↑n) 1 = ↑p.1.snd.1 ∧ zpos (↑n) 0 = ↑p.1.fst → lpos n = p
  obtain ⟨⟨⟨j, _⟩, ⟨s, _⟩, i, _⟩, a⟩ := p
  --> a : Fin 1;  j : ℕ;  isLt✝² : j < 6;  s : ℕ;  isLt✝¹ : s < zn 0 ↑⟨j, isLt✝²⟩;  i : ℕ
  --> isLt✝ : i < zm ↑⟨j, isLt✝²⟩
  --> ⊢ zpos (↑n) 2 = ↑(⟨⟨j, isLt✝²⟩, (⟨s, isLt✝¹⟩, ⟨i, isLt✝⟩)⟩, a).1.snd.2 ∧ zpos (↑n) 1 = ↑(⟨⟨j, isLt✝²⟩, (⟨s, isLt✝¹⟩, ⟨i, isLt✝⟩)⟩, a).1.snd.1 ∧ zpos (↑n) 0 = ↑(⟨⟨j, isLt✝²⟩, (⟨s, isLt✝¹⟩, ⟨i, isLt✝⟩)⟩, a).1.fst → lpos n = (⟨⟨j, isLt✝²⟩, (⟨s, isLt✝¹⟩, ⟨i, isLt✝⟩)⟩, a)
  dsimp only; rintro ⟨rfl, rfl, rfl⟩; /-> isLt✝² : zpos (↑n) 0 < 6;  isLt✝¹ : zpos (↑n) 2 < zm ↑⟨zpos (↑n) 0, isLt✝²⟩;  isLt✝ : zpos (↑n) 1 < zn 0 ↑⟨zpos (↑n) 0, isLt✝²⟩  ⊢ lpos n = (⟨⟨zpos (↑n) 0, isLt✝²⟩, (⟨zpos (↑n) 1, isLt✝⟩, ⟨zpos (↑n) 2, isLt✝¹⟩)⟩, a) -/ exact Prod.ext rfl (Subsingleton.elim _ _)

theorem dot_lo (v y) : dotr v (lo y) = ∑ n, v (lpos n) * y (lpos n) := by
  rw [← sum_fiberwise' _ lpos fun p => v p * y p]
  --> ⊢ dotr v (lo y) = ∑ j, ∑ i with lpos i = j, v j * y j
  refine sum_congr rfl fun p _ => ?_
  --> p : Sp (zn 0) 1;  x✝ : p ∈ univ  ⊢ v p * lo y p = ∑ i with lpos i = p, v p * y p
  have := a_cnt _ p.1.1.2 _ p.1.2.2.2 _ p.1.2.1.2
  --> this : (∑ n ∈ range znl, if zpos n 2 = ↑p.1.snd.2 ∧ zpos n 1 = ↑p.1.snd.1 ∧ zpos n 0 = ↑p.1.fst then 1 else 0) = if ↑p.1.snd.2 < zlo ↑p.1.fst then 1 else 0
  simp only [sum_range, ← lpos_eq] at this
  --> this : (∑ x, if lpos x = p then 1 else 0) = if ↑p.1.snd.2 < zlo ↑p.1.fst then 1 else 0
  rw [sum_const, card_filter, this]; /-> ⊢ v p * lo y p = (if ↑p.1.snd.2 < zlo ↑p.1.fst then 1 else 0) • (v p * y p) -/ simp [lo]

theorem lo_le {Q} (q : Quad Q) (h : ∀ y, Q y ≤ zP * nn y) (l : ∀ y, Q (lo y) ≤ Vl y) {p} (hp : 1 < p) (y) :
    Q y ≤ p * Vl y + (1 + 1 / (p - 1)) * (zP * hi y) := by
  have := sub_pos.2 hp
  --> this : 0 < p - 1
  grw [show hi y = nn (y - lo y) from sum_congr rfl fun _ _ => by dsimp [lo]; grind, ← h, ← l, ← q.cvx _ _ hp] <;> simp [this.ne']

theorem lo_step {Q} (q : Quad Q) (h : ∀ y, Q y ≤ zP * nn y) (l : ∀ y, Q (lo y) ≤ Vl y) (y) : red0.F Q (lo y) ≤ Vl y := by
  have e (x) : hi (prj (vec zer) (vec zfr) x) = hi x := by simp +contextual [hi, prj, vec, zer, ← not_le (a := zlo _)]
  have a (A : Ltr) := mul_le_mul_of_nonneg_left (lo_le q h l (p := 1.02) (by norm_num) (prj (vec zer) (vec zfr) (mv (Er A) (lo y))))
    (mul_nonneg (b := zrho A) (show 0 ≤ 1.03452 by norm_num) (lya0.ρ0 A))
  --> a : ∀ (A : Ltr), 1.03452 * zrho ↑A * Q (prj (vec zer) (vec zfr) (mv (Er A) (lo y))) ≤ 1.03452 * zrho ↑A * (1.02 * Vl (prj (vec zer) (vec zfr) (mv (Er A) (lo y))) + (1 + 1 / (1.02 - 1)) * (zP * hi (prj (vec zer) (vec zfr) (mv (Er A) (lo y)))))
  have n : nn (lo y) = ∑ n, ∑ l, (if lpos l = lpos n then 1 else 0) * y (lpos l) * y (lpos n) := by
    have this (q) := dot_lo (fun p => if p = q then 1 else 0) y
    --> this : ∀ (q : Sp (zn 0) 1), dotr (fun p => if p = q then 1 else 0) (lo y) = ∑ n, (if lpos n = q then 1 else 0) * y (lpos n)
    simp only [← sum_mul, ← this]; /-> ⊢ nn (lo y) = ∑ x, dotr (fun p => if p = lpos x then 1 else 0) (lo y) * y (lpos x) -/ simp [dotr, ← dot_lo (lo y), nn, sq]
  have m (A p) : mv (Er A) (lo y) p = _ := dot_lo _ y
  --> m : ∀ (A : Ltr) (p : Sp (zn 0) 1), mv (Er A) (lo y) p = ∑ n, Er A p (lpos n) * y (lpos n)
  simp only [e, show (1 + 1 / (1.02 - 1) : ℝ) = 51 by norm_num] at a
  --> a : ∀ (A : Ltr), … ≤ 1.03452 * zrho ↑A * (… + 51 * (zP * hi (mv (Er A) (lo y))))
  simp only [Red.F, Red.G, n, lpos_eq, red0, lya0, Vl, prj, Pi.sub_apply, m] at a ⊢
  --> a : ∀ (A : Ltr), 1.03452 * zrho ↑A * Q (mv (Er A) (lo y) - dotr (vec zfr) (mv (Er A) (lo y)) • vec zer) ≤ 1.03452 * zrho ↑A * (1.02 * ∑ x, (∑ x_1, zLv ↑x ↑x_1 * (∑ n, Er A (lpos x_1) (lpos n) * y (lpos n) - (dotr (vec zfr) (mv (Er A) (lo y)) • vec zer) (lpos x_1))) ^ 2 + 51 * (zP * hi (mv (Er A) (lo y))))
  --> ⊢ 1.03452 * ∑ A, zrho ↑A * (dotr (vec zfr) (mv (Er A) (lo y)) ^ 2 + Q (mv (Er A) (lo y) - dotr (vec zfr) (mv (Er A) (lo y)) • vec zer)) + 5 * zsig * ∑ x, ∑ x_1, (if zpos (↑x_1) 2 = ↑(lpos x).1.snd.2 ∧ zpos (↑x_1) 1 = ↑(lpos x).1.snd.1 ∧ zpos (↑x_1) 0 = ↑(lpos x).1.fst then 1 else 0) * y (lpos x_1) * y (lpos x) ≤ ∑ r, (∑ n, zLv ↑r ↑n * y (lpos n)) ^ 2
  have b (n : Fin znl) := (a_lo n n.2).2.2
  --> b : ∀ (n : Fin znl), zpos (↑n) 2 < zm (zpos (↑n) 0)
  have c (n : Fin _) : (lpos n).1.1 = zpos n 0 ∧ (lpos n).1.2.1 = zpos n 1 ∧ (lpos n).1.2.2 = zpos n 2 ∧ (lpos n).2 = 0 := by simp [lpos]
  gle [↓m, Vl, hi, prj, Er, ↓c, zP6, zph, zph1, zLK, zKl, zGU, zGK, b] add_le_add (∑≤ A : _, a A) (psd_of a_low Fin.val (y <| lpos ·) Fin.is_lt)

theorem ok0 (h : ∀ n, red0.Sub (red0.F^[n] 0)) : lya0.OK := by
  have l : dotr (vec (zE3 1 0)) lya0.e = zl0 := by gsum [lya0, zl0]
  refine ⟨⟨(zmuA ·), fun A => ?_, fun n => le_trans ?_ a_src.2⟩, ⟨zl0, le_of_eq_of_le ?_ a_res.2.1⟩,
    by rw [E_f, l]; exact a_res.2.2.1, by gle [lya0] a_res.2.2.2⟩
  --> A : Ltr  ⊢ 1 ≤ (lya0.ρ A / om A - 1) * ((fun x => zmuA ↑x) A - 1)
  · have : 1 < zrho A / om A := (one_lt_div (om_pos A)).2 (lya0.hρ A)
    simp [zmuA, zom_eq, lya0, sub_ne_zero.2 this.ne']
  swap; rw [E_f]; /-> ⊢ nn (vec (zE3 1 0) - zl0 • lya0.f) = ∑ j ∈ range 6, ∑ i ∈ range (zm j), ∑ s ∈ range (zn 1 j), ∑ a ∈ range (zd 1), (zE3 1 0 j s i a - zl0 * zfv 1 j s i a) ^ 2 -/ gsum [lya0]
  --> n : ℕ
  --> ⊢ ∑ A, om A * (fun x => zmuA ↑x) A * lya0.seq n (lya0.src A) ≤ ∑ A ∈ range 4, zom A * zmuA A * ((zfE A - if A = 0 then 1 else 0) ^ 2 + 1.0343 * ∑ J ∈ range 8, ∑ m ∈ range 8, zsb A J m)
  have b (n) : ∀ y, red0.F^[n] 0 (lo y) ≤ Vl y := by
    induction n; /-> ⊢ ∀ (y : Sp (zn 0) 1 → ℝ), red0.F^[0] 0 (lo y) ≤ Vl y -/ exact fun _ => sum_nonneg fun _ _ => sq_nonneg _
    --> a✝ : ∀ (y : Sp (zn 0) 1 → ℝ), red0.F^[n✝] 0 (lo y) ≤ Vl y
    --> ⊢ ∀ (y : Sp (zn 0) 1 → ℝ), red0.F^[n✝ + 1] 0 (lo y) ≤ Vl y
    rw [Function.iterate_succ_apply']; /-> ⊢ ∀ (y : Sp (zn 0) 1 → ℝ), red0.F (red0.F^[n✝] 0) (lo y) ≤ Vl y -/ exact lo_step (h _).q (h _).bd ‹_›
  have c := red0.main h n; have b := b (n + 1); obtain ⟨q, a, -⟩ := h (n + 1)
  --> c : lya0.seq n ≤ lya0.vac (cp red0.P (red0.F^[n + 1] 0))
  --> b : ∀ (y : Sp (zn 0) 1 → ℝ), red0.F^[n + 1] 0 (lo y) ≤ Vl y;  q : Quad (red0.F^[n + 1] 0)
  --> a : ∀ (y : Sp (zn 0) 1 → ℝ), red0.F^[n + 1] 0 y ≤ red0.C * nn y
  generalize red0.F^[n + 1] 0 = Q at *
  --> Q : QF (Sp (zn 0) 1);  c : lya0.seq n ≤ lya0.vac (cp red0.P Q)
  --> b : ∀ (y : Sp (zn 0) 1 → ℝ), Q (lo y) ≤ Vl y;  q : Quad Q
  --> a : ∀ (y : Sp (zn 0) 1 → ℝ), Q y ≤ red0.C * nn y
  rw [sum_range]
  --> ⊢ … ≤ ∑ i, zom ↑i * zmuA ↑i * ((zfE ↑i - if ↑i = 0 then 1 else 0) ^ 2 + 1.0343 * ∑ J ∈ range 8, ∑ m ∈ range 8, zsb (↑i) J m)
  refine sum_le_sum fun A _ => ?_
  --> A : Ltr;  x✝ : A ∈ univ
  --> ⊢ … ≤ zom ↑A * zmuA ↑A * ((zfE ↑A - if ↑A = 0 then 1 else 0) ^ 2 + 1.0343 * ∑ J ∈ range 8, ∑ m ∈ range 8, zsb (↑A) J m)
  have o := om_pos A
  --> o : 0 < om A
  have : 0 < zrho A / om A - 1 := sub_pos.2 ((one_lt_div o).2 (lya0.hρ A))
  rw [zom_eq]; dsimp only; refine mul_le_mul_of_nonneg_left ((c _).trans ?_) (by rw [zmuA, zom_eq]; /-> ⊢ 0 ≤ om A * (1 + 1 / (zrho ↑A / om A - 1)) -/ positivity)
  --> ⊢ lya0.vac (cp red0.P Q) (lya0.src A) ≤ … + …
  have f : dotr lya0.f (lya0.src A) = zfE A - if A.1 = 0 then 1 else 0 := by
    rw [Lya.src, dotr_sub, dotr_smul, lya0.hf, E_e]; /-> ⊢ dotr lya0.f (znrm⁻¹ • vec (zE3 0 ↑A)) - (if A = 0 then 1 else 0) * 1 = zfE ↑A - if ↑A = 0 then 1 else 0 -/ gsum [lya0, zfE]
  rw [Lya.vac, show lya0.pi (lya0.src A) = vec (zsr A) by rw [Lya.pi, f, Lya.src, E_e]; ext; gsum [zsr, lya0], f, cp, Fintype.sum_prod_type]
  --> ⊢ … + 1.0343 * ∑ x, ∑ y, Q (mv (red0.P (x, y)) (vec (zsr ↑A))) ≤ (zfE ↑A - if ↑A = 0 then 1 else 0) ^ 2 + …
  simp only [sum_range]; gcongr with J _ m
  --> J : Fin 8;  a✝¹ : J ∈ univ;  m : Fin 8;  a✝ : m ∈ univ
  --> ⊢ Q (mv (red0.P (J, m)) (vec (zsr ↑A))) ≤ zsb ↑A ↑J ↑m
  gle [red0, PP_sr, Vl, hi, zsb, zPl, lpos] lo_le q a b (a_src.1 A A.2) (vec (zPs A J m))

end Kag

end
end

section -- K.Lift



/-! Names for the local functions of the numerical program, and what they depend on. -/
noncomputable section
namespace Kag
open Numerics Chance

theorem meas_if {Ω S} [MeasurableSpace Ω] [MeasurableSpace S] {f g : Ω → S} (p) [Decidable p] (a : Measurable f) (b : Measurable g) :
    Measurable fun d => if p then f d else g d := by split <;> assumption

theorem zbs_meas (n h k) : Measurable (zbs · n h k) := by
  induction k generalizing n h with
  --> ⊢ Measurable fun x => zbs x n h 0
  | zero => unfold zbs; /-> ⊢ Measurable fun x => if 0 = 0 then n else zbs x (if x < ↑(n + h) then n else n + h) (h / 2) (0 - 1) -/ simp
  | succ k ih =>
    --> ih : ∀ (n h : ℕ), Measurable fun x => zbs x n h k  ⊢ Measurable fun x => zbs x n h (k + 1)
    unfold zbs; simp only [show ∀ x a b c h k, zbs x (if x < a then b else c) h k = if x < a then zbs x b h k else zbs x c h k by grind]
    --> ⊢ Measurable fun x => if k + 1 = 0 then n else if x < ↑(n + h) then zbs x n (h / 2) (k + 1 - 1) else zbs x (n + h) (h / 2) (k + 1 - 1)
    exact meas_if _ measurable_const (.ite measurableSet_Iio (ih _ _) (ih _ _))

@[fun_prop] theorem zq6_meas : Measurable zq6 :=
  .ite (measurableSet_lt (by fun_prop) measurable_const) measurable_const ((zbs_meas ..).comp (by fun_prop))

theorem zqd_meas (l) : Measurable (zqd · l) := by
  induction l <;> unfold zqd
  --> ⊢ Measurable fun x => if 0 = 0 then zq6 x else zqd ((x + 1) * 4503599627370496 - ↑((zq6 x + 512) / 1024)) (0 - 1)
  · exact zq6_meas
  --> a✝ : Measurable fun x => zqd x n✝
  --> ⊢ Measurable fun x => if n✝ + 1 = 0 then zq6 x else zqd ((x + 1) * 4503599627370496 - ↑((zq6 x + 512) / 1024)) (n✝ + 1 - 1)
  rename_i ih
  --> ih : Measurable fun x => zqd x n✝
  have := (measurable_of_countable (f := fun n => (((n + 512) / 1024 : ℕ) : ℝ))).comp zq6_meas
  --> this : Measurable ((fun n => ↑((n + 512) / 1024)) ∘ zq6)
  exact meas_if _ zq6_meas (ih.comp (.sub (by fun_prop) this))

theorem meas_nat (N) (p : ℕ → Prop) [DecidablePred p] (g : ℕ → ℕ → ℕ) {f} (h : Measurable f) :
    Measurable fun d => if p (randint d 0 N) then g (randint d 0 N) (randint d 1 N) else f d :=
  have a := measurable_randint 0 N
  .ite (a (MeasurableSet.of_discrete (s := {u | p u}))) ((measurable_of_countable g.uncurry).comp (a.prodMk (measurable_randint 1 N)) :) h

@[fun_prop] theorem zgr_meas (n) : Measurable (zgr · n) := by
  unfold zgr zgs
  --> ⊢ Measurable fun x => if n = 0 ∧ 36028797018963968 < randint x 0 4611686018427387904 ∧ randint x 0 4611686018427387904 < 4575657221408423936 then zgn (randint x 0 4611686018427387904) (randint x 1 4611686018427387904) else zqd (√(-Real.log (uniform x 0)) * Real.cos ((2 * uniform x 1 - 1) * Real.pi) / 8) (n - 1)
  exact meas_nat _ (fun u => _ ∧ _ < u ∧ u < _) zgn ((zqd_meas _).fun_comp (by fun_prop))

def Dp (n : ℕ) {S : Type} (X : Draw → S) : Prop := Disc (past n) X
theorem Dp.le {n m S} {X : Draw → S} (h : Dp m X) (l : m ≤ n) : Dp n X := Disc.comp h (measurable_id'' (past_mono l))
theorem Dp.const (n) {S} (s : S) : Dp n fun _ => s := Disc.const s
theorem Dp.seq {n m S T} {f : Draw → S → T} {x} (a : Dp n f) (b : Dp m x) (l : m.ble n = true) : Dp n fun d => f d (x d) :=
  Disc.map₂ a (b.le (Nat.le_of_ble_eq_true l)) id
theorem Dp.gq (n) : Dp (n + 1) fun d => zgq (part d n) :=
  Disc.comp (X := zgq) (by unfold zgq; exact .tab (measurable_pi_iff.2 fun _ => by split <;> fun_prop) _) (past_part n (by simp))

def Ad (a : ℕ) (Y : Draw → ℕ → ℕ → ℕ → ℕ) : Prop := ∀ t ≥ a, Dp (4 * t) (Y · t)
theorem Ad.leaf (a) {X} (h : Dp (4 * a) X) : Ad a fun d _ => X d := fun _ _ => h.le (by omega)
theorem Ad.node {a m X Y} (x : Ad a X) (y : Ad m Y) : Ad a fun d t w n => if t < m then X d t w n else Y d t w n := fun t h => by
  --> ⊢ Dp (4 * t) fun x => (fun d t w n => if t < m then X d t w n else Y d t w n) x t
  dsimp only; split; /-> h✝ : t < m  ⊢ Dp (4 * t) fun x w n => X x t w n -/ exacts [x t h, y t (by omega)]

namespace Lifter
open Lean Meta

abbrev Known := Std.HashMap Expr (Nat × Expr)

def atoms (d : Expr) (k : Known) (e : Expr) : MetaM (List (Expr × Nat × Expr)) := do
  let r ← IO.mkRef ({} : Known)
  e.forEach' fun x => do
    if !x.hasFVar then return false
    if let some p := k[x]? then r.modify (·.insert x p)
    if x.isAppOfArity ``zgq 1 then r.modify (·.insert x ((← (evalNat x.appArg!.appArg!).run).get! + 1, mkApp (mkConst ``Dp.gq) x.appArg!.appArg!))
    return true
  return (← r.get).toList

def lam (xs : List Expr) (e : Expr) : MetaM Expr := do
  let ys ← xs.mapM fun _ => Expr.fvar <$> mkFreshFVarId
  xs.foldrM (fun x e => return .lam `x (← inferType x) e .default)
    ((e.replace fun x => if x.hasFVar then (xs.zip ys).lookup x else x).abstract ys.toArray)

def dp (d : Expr) (k : Known) (n e : Expr) : MetaM Expr := do
  let l ← atoms d k e
  let mut f ← lam (l.map (·.1)) e
  let mut t ← inferType f
  let mut p := mkApp3 (mkConst ``Dp.const) n t f
  for (x, m, q) in l do
    p := mkAppN (mkConst ``Dp.seq) #[n, mkNatLit m, t.bindingDomain!, t.bindingBody!, ← mkLambdaFVars #[d] f, ← mkLambdaFVars #[d] x, p, q, reflBoolTrue]
    f := .app f x; t := t.bindingBody!
  return p

def ad (d : Expr) (k : Known) (xs : Array Expr) (a e : Expr) : Nat → MetaM Expr
  | 0 => failure
  | n + 1 => do
    let f e := mkLambdaFVars (#[d] ++ xs) e
    if e.isAppOf ``ite then
      let m := (e.getArg! 1).appArg!
      return mkApp6 (mkConst ``Ad.node) a m (← f (e.getArg! 3)) (← f e.appArg!) (← ad d k xs a (e.getArg! 3) n) (← ad d k xs m e.appArg! n)
    let e ← mkLambdaFVars (xs.drop 1) e
    return mkApp3 (mkConst ``Ad.leaf) a (← mkLambdaFVars #[d] e) (← dp d k (mkNatMul (mkNatLit 4) a) e)

def fam (n : Name) : Bool := n.getPrefix.isStr && n.getPrefix.getString! == "Op" && n.getString!.startsWith "P"

def defn (ps : Array Expr) (n : Name) (t v : Expr) : MetaM Expr := do
  let value ← mkLambdaFVars ps v
  addDecl (.defnDecl ⟨⟨`Kag ++ n, [], ← mkForallFVars ps t⟩, value, .regular (getMaxHeight (← getEnv) value + 1), .safe, [`Kag ++ n]⟩)
  modifyEnv (addNoncomputable · (`Kag ++ n)); enableRealizationsForConst (`Kag ++ n)
  return mkAppN (mkConst (`Kag ++ n)) ps

def thm (n : Name) (t v : Expr) : MetaM Expr := do
  addDecl (.thmDecl ⟨⟨`Kag ++ n, [], t⟩, v, [`Kag ++ n]⟩); return mkConst (`Kag ++ n)

def fams (d e : Expr) : Nat → Known → MetaM Known
  | 0, _ => failure
  | n + 1, k => do
    let r ← IO.mkRef k
    e.forEach fun x => do
      let .app (.app (.const c _) _) t := x | return
      if !fam c || (← r.get).contains x then return
      let u := (← getConstInfo c).value!.beta #[d, t]
      let k ← fams d u n (← r.get)
      let a := (← atoms d k u).foldl (max · ·.2.1) 0
      r.set (k.insert x (a, ← thm (c.appendIndexAfter (← (evalNat t).run).get!)
        (mkApp3 (mkConst ``Dp) (mkNatLit a) (← inferType x) (← mkLambdaFVars #[d] x)) (← dp d k (mkNatLit a) u)))
    r.get

def inner (ps : Array Expr) : Nat → Expr → MetaM Expr
  | k + 1, .letE n t v b _ => do inner ps k (b.instantiate1 (← if t.isForall then defn ps n t (← inner ps k v) else pure v))
  | k + 1, e@(.lam ..) => lambdaTelescope e fun xs b => do mkLambdaFVars xs (← inner (ps ++ xs) k b)
  | _, e => pure e

/-- Gives the body in terms of the new constants, and a proof that it is equal. -/
def chain (d : Expr) (k : Known) (m : Std.HashMap Expr (Expr × Expr)) (xs all : Array Expr) : Expr → MetaM (Expr × Expr) := fun e =>
  let conv (v : Expr) : MetaM (Expr × Expr) := do
    let l := ((collectFVars {} v).fvarIds.toList.map Expr.fvar).filter m.contains
    return (v.replace fun x => if x.hasFVar then m[x]?.map (·.1) else x, ← l.foldlM (mkCongr · m[·]!.2) (← mkEqRefl (← lam l v)))
  match e with
  | .letE n t v b _ => do
    let v := v.instantiateRev xs
    let (u, p) ← conv v
    let o := n.toString.startsWith "x" || n.toString.startsWith "y"
    let n := if n.toString.front.isUpper then `Op ++ n else n
    let c ← defn #[d] n t (← inner #[d] (if o then 99 else 0) u)
    let k ← if o || fam n then pure k else do
      let k ← fams d u 30 k
      let a := (← atoms d k u).foldl (max · ·.2.1) 0
      if n == `zY then discard <| lambdaTelescope u fun ys e => do
        thm `zY_ad (mkApp2 (mkConst ``Ad) (mkNatLit 0) c.appFn!) (← ad d k ys (mkNatLit 0) e 20)
      pure (k.insert c (a, ← thm (n.appendAfter "_dp") (mkApp3 (mkConst ``Dp) (mkNatLit a) t c.appFn!) (← dp d k (mkNatLit a) u)))
    withLetDecl `x t v fun x => chain d k (m.insert x (c, mkApp2 (mkConst ``id [0]) (mkApp3 (mkConst ``Eq [1]) t x c) p)) (xs.push x) (all.push x) b
  | e => do let (u, p) ← conv (e.instantiateRev xs); return (u, (← getLCtx).mkLambda all p)

def run (n : Name) : MetaM Unit := do
  let v := (← getConstInfo (`Numerics ++ n)).value!
  withLocalDeclD `d v.bindingDomain! fun d => do
    let (u, p) ← chain d {} {} #[d] #[] v.bindingBody!
    let t ← mkEq (.app (mkConst (`Numerics ++ n)) d) u
    discard <| thm (n.appendAfter "_eq") (← mkForallFVars #[d] t) ((← getLCtx).mkLambda #[d] (mkApp2 (mkConst ``id [0]) t p))

end Lifter

set_option maxHeartbeats 0 in
run_meta do Lifter.run `zfirst; Lifter.run `zmain

end Kag

end
end

section -- K.Chk



/-! The random test of one step of the sketch. -/
noncomputable section
namespace Kag
open Finset Numerics Chance MeasureTheory
set_option maxHeartbeats 400000

variable {n n' : ℕ → ℕ} {m m' : ℕ} {d : Draw}

def eY (y : ℕ) : Sp n m → ℝ := vec fun j s i a => if y < 4 then zer j s i a else 0
def KY (y A : ℕ) : Sp n m → Sp n' m' → ℝ := op (zo y) (zK y A)
abbrev stp (y : ℕ) : Stp (Sp n m) (Sp n' m') := ⟨znA y, fun A p q => KY y A p q - eY y p * ∑ r : Sp n m, vec (zff y) r * KY y A r q,
  fun A q => zgf y * ∑ r : Sp n m, vec (zff y) r * KY y A r q⟩

abbrev Sz (p : ℕ) := Sp (zn p) (zd p)
def sv (t : ℕ) (p : Sp n m) : ℝ := Numerics.zs t p.1.1 p.1.2.2
def av (t y : ℕ) (p : Sp n m) : ℝ := za t (zo y) p.1.1 p.1.2.2
def WW (t w : ℕ) (d : Draw) (c : Fin zb) : Sp n m → ℝ := vec (yW d t w c)
def XN (t w d c j s i a) := Numerics.zs t j i * (yW d t w c j s i a + ∑ e : Fin zb, yg1 d t w j s a c e * yg0 d t w i e)
def XX (t w : ℕ) (d : Draw) (c : Fin zb) : Sp n m → ℝ := vec (XN t w d c)
def XI (u w : ℕ) (d : Draw) (c : Fin zb) : Sp n m → ℝ := vec fun j s i a => XN (zsrc u (a / 4 + 1)) w d c j s i (a % 4)
def AP (y u w : ℕ) (d : Draw) : Fin zb → Sz (zq y) → ℝ := (stp y).app (I := Sz (zp y)) (zbet y) (XI u w d) (part d (4 * u + w - 2))
def err (y u w : ℕ) (d : Draw) (c : Fin zb) := av u y * AP y u w d c - WW u w d c

theorem fast_mul (V Y : ℕ) : |(V * Y - zp1 V Y * 2 ^ 40 : ℝ)| ≤ 2 ^ 41 := by
  have m (x B : ℕ) : ((x % B : ℕ) : ℝ) = x - B * (x / B : ℕ) := eq_sub_of_add_eq (mod_cast x.mod_add_div _)
  have this (B C : ℕ) (b : 0 < B) (c : 0 < C) : let u := V / B * Y + V % B * Y / B; |(V * Y - ↑(u / C) * (B * C) : ℝ)| ≤ B + B * C := by
    intro u
    --> u : ℕ  ⊢ |↑V * ↑Y - ↑(u / C) * (↑B * ↑C)| ≤ ↑B + ↑B * ↑C
    trans |(↑(V % B * Y % B) + B * ↑(u % C) : ℝ)|
    --> ⊢ |↑V * ↑Y - ↑(u / C) * (↑B * ↑C)| ≤ |↑(V % B * Y % B) + ↑B * ↑(u % C)|
    · simp only [m, u, Nat.cast_add, Nat.cast_mul]; /-> ⊢ |↑V * ↑Y - ↑((V / B * Y + V % B * Y / B) / C) * (↑B * ↑C)| ≤ |(↑V - ↑B * ↑(V / B)) * ↑Y - ↑B * ↑(V % B * Y / B) + ↑B * (↑(V / B) * ↑Y + ↑(V % B * Y / B) - ↑C * ↑((V / B * Y + V % B * Y / B) / C))| -/ exact (congrArg abs (by ring)).le
    --> ⊢ |↑(V % B * Y % B) + ↑B * ↑(u % C)| ≤ ↑B + ↑B * ↑C
    grw [abs_of_nonneg (by positivity), Nat.mod_lt _ b, u.mod_lt c]
  refine le_of_eq_of_le (congrArg abs ?_) ((this 2147483648 512 (by simp) (by simp)).trans (by norm_num))
  --> ⊢ ↑V * ↑Y - ↑(zp1 V Y) * 2 ^ 40 = ↑V * ↑Y - ↑((V / 2147483648 * Y + V % 2147483648 * Y / 2147483648) / 512) * (↑2147483648 * ↑512)
  unfold zp1; simp only [Nat.cast_ofNat]; /-> ⊢ ↑V * ↑Y - … * 2 ^ 40 = ↑V * ↑Y - ↑((V / 2147483648 * Y + V % 2147483648 * Y / 2147483648) / 512) * (2147483648 * 512) -/ ring

theorem sum_ivl {a b N} (h : b ≤ N) (g : ℕ → ℝ) : ∑ i ∈ range (b - a), g (a + i) = ∑ i ∈ range N, if a ≤ i ∧ i < b then g i else 0 := by
  rw [← sum_Ico_eq_sum_range, ← sum_filter]; congr 1; /-> ⊢ Ico a b = {a_1 ∈ range N | a ≤ a_1 ∧ a_1 < b} -/ grind

theorem abs_mul_le {x y c : ℝ} (h : |y| ≤ c) : |x * y| ≤ |x| * c := by grw [abs_mul, h]
theorem abs_sum_le {ι} [Fintype ι] {f g : ι → ℝ} (h : ∀ i, |f i| ≤ g i) : |∑ i, f i| ≤ ∑ i, g i := norm_sum_le_of_le (f := f) _ fun i _ => h i

theorem nb_le (o j J) : znb o j J ≤ 2 := by unfold znb znb0; /-> ⊢ (if o = 4 then if j = J then 1 else 0 else if o % 2 = 0 then min j J + 1 - (max j J - 1) else min J j + 1 - (max J j - 1)) ≤ 2 -/ grind
theorem zd_le (p) : 0 < zd p ∧ zd p ≤ 12 := by grind [zd]
theorem of_if {p} [Decidable p] {x : ℕ} (h : (if p then x else 0) = 1) : p ∧ x = 1 := by grind
def mainOf (h : Passes d) := (of_if ((zmain_eq d).symm.trans (p_main h))).imp_right fun h => (of_if h).1

theorem cl_dec (d y u w r) (J j : Fin 6) {h k o p} (a : 4 * h < zd p + 4) (b : k < znb o j J) : letI l := cl d y u w r J h j k
    l / 288 = r ∧ l / 72 % 4 = h ∧ l / 12 % 6 = J ∧ l / 2 % 6 = j ∧ l % 2 = k ∧ l % 288 / 72 = h ∧ l % 288 / 12 % 6 = J ∧ l % 288 / 2 % 6 = j ∧ l % 288 % 2 = k := by
  have := nb_le o j J; have := zd_le p; unfold cl; /-> this✝ : znb o ↑j ↑J ≤ 2;  this : 0 < zd p ∧ zd p ≤ 12  ⊢ (long) -/ omega

theorem Dp.fn {k S T} [MeasurableSpace (T : Type)] {X : Draw → S} (h : Dp k X) (F : S → T) : Measurable[past k] fun d => F (X d) :=
  (Disc.map₂ h h fun _ => F).meas

variable [Fac]

theorem yW_meas {t k} (w c j s i a) (h : 4 * t ≤ k) : Measurable[past k] (yW · t w c j s i a) := by
  have a := (zY_ad t t.zero_le).le h
  --> a : Dp k fun x => zY x t  ⊢ Measurable fun x => yW x t w c j s i a✝
  let _ := past k
  unfold yW yA; generalize _ + i = n
  --> n : ℕ
  --> ⊢ Measurable fun x => if i < zmk t j then zsc t j i * if zfa t = 1 then ↑(zY x t w n % 2147483648) - 1073741824 else if t < zTT + 9 then ↑(zY x t w n) - 4611686018427387904 else zA x t n else 0
  refine meas_if _ (.const_mul (meas_if _ (.sub_const (a.fn fun Y => ((Y w n % _ : ℕ) : ℝ)) _) ?_) _) measurable_const
  --> ⊢ Measurable fun x => if t < zTT + 9 then ↑(zY x t w n) - 4611686018427387904 else zA x t n
  split; /-> h✝ : t < zTT + 9  ⊢ Measurable fun x => ↑(zY x t w n) - 4611686018427387904 -/ exact (a.fn fun Y => (Y w n : ℝ)).sub_const _
  --> h✝ : ¬t < zTT + 9  ⊢ Measurable fun x => zA x t n
  exact (zA_dp.le (by have := a_T; omega)).fn (· t n)

theorem XN_meas {t w k} (c j s i a) (h : 4 * t + w < k) : Measurable[past k] (XN t w · c j s i a) :=
  have this (x y z) := (measurable_xi y z).comp ((measurable_part x).comp (past_part _ h))
  ((yW_meas w c j s i a (by omega)).add (measurable_sum _ fun _ _ => (this ..).mul (this ..))).const_mul _

abbrev Act (y u w : ℕ) := w < 2 ∧ zact u w = 1 ∧ zty u = y
theorem Act.rg {y u w} (h : Act y u w) : 0 < u ∧ u < zTT + 13 ∧ w < 2 := ⟨(of_if h.2.1).1.1, (of_if h.2.1).1.2.1, h.1⟩

theorem XI_meas {y u w} (h : Act y u w) : Measurable[past (4 * u + w - 2)] (XI u w : _ → _ → Sz (zp y) → ℝ) := by
  let _ := past (4 * u + w - 2)
  refine measurable_pi_iff.2 fun _ => measurable_pi_iff.2 fun ⟨p, a, l⟩ => XN_meas _ _ _ _ _ ?_
  --> x✝¹ : Fin zb;  x✝ : Sp (zn (zp y)) (zd (zp y));  p : Ix (zn (zp y));  a : ℕ;  l : a < zd (zp y)
  --> ⊢ 4 * zsrc u (↑(p, ⟨a, l⟩).2 / 4 + 1) + w < 4 * u + w - 2
  have := h.rg; have := h.2.2
  --> this✝ : 0 < u ∧ u < zTT + 13 ∧ w < 2;  this : zty u = y
  have : zsrc u (a / 4 + 1) < u := by grind (splits := 30) [zsrc, zd, zp, zty]
  dsimp only; /-> ⊢ 4 * zsrc u (a / 4 + 1) + w < 4 * u + w - 2 -/ omega

section
variable (d : Draw) (y u w r : ℕ) (J j : Fin 6) {h k : ℕ} (ha : 4 * h < zd (zp y) + 4)
include ha

theorem cdot_le (hb : k < znb (if h = 0 then 4 else zo y) j J) (s a c) :
    |∑ i ∈ range (zm j), cv1 d y u (cl d y u w r J h j k) i * (if h = 0 then 1 else Numerics.zs (zsrc u h) j i) * yW d (zsrc u h) w c j s i a -
      cdot d y u w (cl d y u w r J h j k) h j s a c| ≤ cE d y u (cl d y u w r J h j k) := by
  have e := cl_dec d y u w r J j ha hb
  --> e : cl d y u w r (↑J) h (↑j) k / 288 = r ∧ cl d y u w r (↑J) h (↑j) k / 72 % 4 = h ∧ cl d y u w r (↑J) h (↑j) k / 12 % 6 = ↑J ∧ cl d y u w r (↑J) h (↑j) k / 2 % 6 = ↑j ∧ cl d y u w r (↑J) h (↑j) k % 2 = k ∧ cl d y u w r (↑J) h (↑j) k % 288 / 72 = h ∧ cl d y u w r (↑J) h (↑j) k % 288 / 12 % 6 = ↑J ∧ cl d y u w r (↑J) h (↑j) k % 288 / 2 % 6 = ↑j ∧ cl d y u w r (↑J) h (↑j) k % 288 % 2 = k
  generalize cl .. = l at *; generalize ht : zsrc u h = t
  --> l : ℕ
  --> e : l / 288 = r ∧ l / 72 % 4 = h ∧ l / 12 % 6 = ↑J ∧ l / 2 % 6 = ↑j ∧ l % 2 = k ∧ l % 288 / 72 = h ∧ l % 288 / 12 % 6 = ↑J ∧ l % 288 / 2 % 6 = ↑j ∧ l % 288 % 2 = k
  --> t : ℕ;  ht : zsrc u h = t
  --> ⊢ |∑ i ∈ range (zm ↑j), (cv1 d y u l i * if h = 0 then 1 else Numerics.zs t (↑j) i) * yW d t w c (↑j) s i a - cdot d y u w l h (↑j) s a c| ≤ cE d y u l
  have o : cok d y u (l % 288) = zmk t j := by simp only [cok, e, ha, hb, ht]; /-> ⊢ (if True ∧ True then zmk t ↑j else 0) = zmk t ↑j -/ rfl
  rw [show ∑ i ∈ range (zm j), _ = ∑ i : Fin (zmk t j), cvs d y u l i * yA d t w (zbase t c j s a + i) by
    rw [← sum_range fun i => cvs d y u l i * yA d t w (_ + i), sum_lt (m := zmk t j) (min_le_right ..)]
    --> ⊢ … = ∑ i ∈ range (zm ↑j), if i < zmk t ↑j then cvs d y u l i * yA d t w (zbase t c (↑j) s a + i) else 0
    refine sum_congr rfl fun i _ => ?_
    --> i : ℕ;  x✝ : i ∈ range (zm ↑j)
    --> ⊢ (cv1 d y u l i * if h = 0 then 1 else Numerics.zs t (↑j) i) * yW d t w c (↑j) s i a = if i < zmk t ↑j then cvs d y u l i * yA d t w (zbase t c (↑j) s a + i) else 0
    simp only [cvs, o, e, ht, yW]; /-> ⊢ (… * if i < zmk t ↑j then zsc t (↑j) i * yA d t w (zbase t c (↑j) s a + i) else 0) = if i < zmk t ↑j then (if i < zmk t ↑j then cv1 d y u l i * zsc t (↑j) i * if h = 0 then 1 else Numerics.zs t (↑j) i else 0) * yA d t w (zbase t c (↑j) s a + i) else 0 -/ split_ifs <;> ring]
  --> ⊢ |∑ i, cvs d y u l ↑i * yA d t w (zbase t c (↑j) s a + ↑i) - cdot d y u w l h (↑j) s a c| ≤ cE d y u l
  simp only [cdot, cE, cSV, cn, e, o, ht, cS, cSY]
  by_cases f : h < 2 ∧ zfa t = 1; swap; simp only [f, if_false, sum_range]; /-> f : ¬(h < 2 ∧ zfa t = 1)  ⊢ |… - ∑ i, cvs d y u l ↑i * yA d t w (zbase t c (↑j) s a + ↑i)| ≤ ∑ i, (|cvs d y u l ↑i - cR d y u l * (↑(cV d y u l ↑i) - 2305843009213693952)| * 1073741824 + |cR d y u l| * 2199023255552) -/ simp
  --> f : h < 2 ∧ zfa t = 1  ⊢ (long)
  simp only [f, and_self, if_true, sum_range]
  --> ⊢ |… - cR d y u l * (↑(∑ i, cmul d y u w (l * zmx) h (zbase t c (↑j) s a) ↑i) * 1099511627776 - ↑(∑ i, cY d y u w (h + 2 * (zbase t c (↑j) s a + ↑i))) * 2305843009213693952 - (∑ i, (↑(cV d y u l ↑i) - 2305843009213693952)) * 1073741824)| ≤ ∑ i, (|cvs d y u l ↑i - cR d y u l * (↑(cV d y u l ↑i) - 2305843009213693952)| * 1073741824 + |cR d y u l| * 2199023255552)
  have m (n) : (h + 2 * n) % 2 = h ∧ (h + 2 * n) / 2 = n := by omega
  have Y (n) : |yA d t w n| ≤ 1073741824 := by
    rw [yA, if_pos f.2]; /-> ⊢ |↑(zY d t w n % 2147483648) - 1073741824| ≤ 1073741824 -/ exact_mod_cast show |((zY d t w n % 2147483648 : ℕ) - 1073741824 : ℤ)| ≤ 1073741824 by rw [abs_le]; /-> ⊢ -1073741824 ≤ ↑(zY d t w n % 2147483648) - 1073741824 ∧ ↑(zY d t w n % 2147483648) - 1073741824 ≤ 1073741824 -/ omega
  refine le_of_eq_of_le (congrArg _ ?_) ((abs_sum_le fun i : Fin (zmk t j) => norm_add_le_of_le (E := ℝ)
    (abs_mul_le (x := cvs d y u l i - cR d y u l * (cV d y u l i - 2305843009213693952)) (Y (zbase t c j s a + i)))
    (abs_mul_le (x := cR d y u l) (fast_mul (cV d y u l i) (cY d y u w (h + 2 * (zbase t c j s a + i)))))).trans_eq (by norm_num))
  --> ⊢ … = ∑ i, ((cvs d y u l ↑i - …) * yA d t w (zbase t c (↑j) s a + ↑i) + cR d y u l * (↑(cV d y u l ↑i) * ↑(cY d y u w (h + 2 * (zbase t c (↑j) s a + ↑i))) - ↑(zp1 (cV d y u l ↑i) (cY d y u w (h + 2 * (zbase t c (↑j) s a + ↑i)))) * 2 ^ 40))
  simp only [cmul, cY, m]; gsum [cV, yA, cY, ht, f, Nat.cast_sum, Nat.reduceEqDiff]

theorem cv_eq (h0 : h ≠ 0) (hr : r < zro (zo y)) (hb : k < znb (zo y) j J) (i : Fin (zm j)) :
    cv1 d y u (cl d y u w r J h j k) i = ∑ I : Fin (zm J), zU (zo y) j J k i I * (yr d r I * za u (zo y) J I) := by
  simp only [cv1, cv0, cl_dec d y u w r J j ha hb, h0, ha, hb, i.2, and_self, ↓reduceIte, yv, yv0, yv1, zUm_eq, mul_sum,
    a_dec (zo y) (by grind [zo]) r hr j j.2 J J.2 k hb i i.2, Nat.reduceLT, Nat.reduceEqDiff]
  --> ⊢ ∑ x ∈ range zbn, ∑ i_1 ∈ range (zbd (↑J) (x + 1) - zbd (↑J) x), zab u x * (zU (zo y) (↑j) (↑J) k (↑i) (zbd (↑J) x + i_1) * yrw d (zo y) r (↑J) (zbd (↑J) x + i_1)) = …
  have B := a_band J J.2
  --> B : (∀ i < zm ↑J, zba (↑J) i < zbn) ∧ ∀ l < zbn, zbd (↑J) (l + 1) ≤ zm ↑J ∧ ∀ i < zm ↑J, if zbd (↑J) l ≤ i ∧ i < zbd (↑J) (l + 1) then zba (↑J) i = l else zba (↑J) i ≠ l
  rw [sum_congr rfl fun l m => sum_ivl (B.2 l (mem_range.1 m)).1 fun I => zab u l * (zU (zo y) j J k i I * yrw d (zo y) r J I), sum_comm, sum_range]
  --> ⊢ (∑ i_1, ∑ x ∈ range zbn, if zbd (↑J) x ≤ ↑i_1 ∧ ↑i_1 < zbd (↑J) (x + 1) then zab u x * (zU (zo y) (↑j) (↑J) k ↑i ↑i_1 * yrw d (zo y) r ↑J ↑i_1) else 0) = …
  refine sum_congr rfl fun I _ => ?_
  --> I : Fin (zm ↑J);  x✝ : I ∈ univ
  --> ⊢ (∑ x ∈ range zbn, if zbd (↑J) x ≤ ↑I ∧ ↑I < zbd (↑J) (x + 1) then zab u x * (zU (zo y) (↑j) (↑J) k ↑i ↑I * yrw d (zo y) r ↑J ↑I) else 0) = …
  have e (l) (m : l ∈ range zbn) : zbd J l ≤ I ∧ I < zbd J (l + 1) ↔ zba J I = l := by have := (B.2 l (mem_range.1 m)).2 I I.2; clear B; /-> this : if zbd (↑J) l ≤ ↑I ∧ ↑I < zbd (↑J) (l + 1) then zba ↑J ↑I = l else zba ↑J ↑I ≠ l -/ grind
  simp +contextual only [e]; simp [B.1, za, yrw]; /-> ⊢ zab u (zba ↑J ↑I) * (zU (zo y) (↑j) (↑J) k ↑i ↑I * (yr d r ↑I * zwt (zo y) ↑J ↑I)) = zU (zo y) (↑j) (↑J) k ↑i ↑I * (yr d r ↑I * (zab u (zba ↑J ↑I) * zwt (zo y) ↑J ↑I)) -/ ring

omit ha in
theorem cK_eq (hy : y < 10) (S : Fin (zn (zq y) J)) (b : Fin (zd (zq y))) (A : Fin (znA y + 1)) (e) : cK d y u w r J S b A e =
    ∑ j : Fin 6, ∑ k : Fin (znb (zo y) j J), ∑ s ∈ range (zn (zp y) j), cK0 d y u w r J S b A e j k s := by
  rw [cK, (zrd_eq ..).1, ite_sum_zero, sum_range]; refine sum_congr rfl fun j _ => ?_
  --> j : Fin 6;  x✝ : j ∈ univ
  --> ⊢ (if zKa y ↑A ↑J ↑S ↑b = 1 then ∑ k ∈ range (znb (zo y) ↑j ↑J), cK1 d y u w r (↑J) (↑S) (↑b) (↑A) e (↑j) k (zKr y ↑A ↑j ↑J ↑S ↑b) else 0) = …
  rw [ite_sum_zero, sum_range]; refine sum_congr rfl fun k _ => ?_
  --> k : Fin (znb (zo y) ↑j ↑J);  x✝ : k ∈ univ
  --> ⊢ (if zKa y ↑A ↑J ↑S ↑b = 1 then cK1 d y u w r (↑J) (↑S) (↑b) (↑A) e (↑j) (↑k) (zKr y ↑A ↑j ↑J ↑S ↑b) else 0) = …
  obtain ⟨p, q⟩ := a_rng y hy A A.2 J J.2 S S.2 b b.2 j j.2 k k.2
  --> p : zKr y ↑A ↑j ↑J ↑S ↑b / 32 ≤ zn (zp y) ↑j
  --> q : ∀ s < zn (zp y) ↑j, zKa y ↑A ↑J ↑S ↑b = 1 ∧ zKr y ↑A ↑j ↑J ↑S ↑b % 32 ≤ s ∧ s < zKr y ↑A ↑j ↑J ↑S ↑b / 32 ∨ ∀ a < zd (zp y), zK y (↑A) (↑j) (↑J) (↑k) s a ↑S ↑b = 0
  rw [cK1, sum_ivl p, ite_sum_zero]; refine sum_congr rfl fun s m => ?_
  --> s : ℕ;  m : s ∈ range (zn (zp y) ↑j)
  --> ⊢ (if zKa y ↑A ↑J ↑S ↑b = 1 then if zKr y ↑A ↑j ↑J ↑S ↑b % 32 ≤ s ∧ s < zKr y ↑A ↑j ↑J ↑S ↑b / 32 then … else 0 else 0) = cK0 d y u w r (↑J) (↑S) (↑b) (↑A) e (↑j) (↑k) s
  obtain q | q := q s (mem_range.1 m); simp [q]; /-> q : ∀ a < zd (zp y), zK y (↑A) (↑j) (↑J) (↑k) s a ↑S ↑b = 0 -/ simp [cK0, sum_range, q]
end

def ev0 (y u w z d) (a : Σ j : Fin 6, Fin (zn (zq y) j) × Fin (zd (zq y))) (i) := dotr (tp (err y u w d) (⟨a.1, a.2.1, i⟩, a.2.2)) z

theorem cB_le (y u w) (hy : y < 10) (hr : zr u ≤ zro (zo y)) (r : Fin (zr u)) (J S b c) :
    |∑ i : Fin _, xi (part d (4 * zTT + 52)) r i.1 * err y u w d c (⟨J, S, i⟩, b) - cB d y u w r J S b c| ≤ cD d y u w r J S b c := by
  simp only [cB, cD, zrd_eq, sum_range]
  --> ⊢ |… - ((∑ i, if zKa y ↑i ↑J ↑S ↑b = 1 then ∑ i_1, cXi d y u w ↑i ↑c ↑i_1 * cK d y u w ↑r ↑J ↑S ↑b ↑i ↑i_1 else 0) - cdot d y u w (cl d y u w (↑r) (↑J) 0 (↑J) 0) 0 ↑J ↑S ↑b ↑c)| ≤ ∑ i, cXa d y u w ↑i ↑c * cK d y u w (↑r) (↑J) (↑S) (↑b) (↑i) (zb + 1) + cE d y u (cl d y u w (↑r) (↑J) 0 (↑J) 0)
  have ha (a : Fin (zd (zp y))) : 4 * (a / 4 + 1) < zd (zp y) + 4 := by omega
  have hv (j : Fin 6) (k : Fin _) (a : Fin _) := cv_eq d y u w r J j (ha a) (by simp) (r.2.trans_le hr) k.2
  --> hv : ∀ (j : Fin 6) (k : Fin (znb (zo y) ↑j ↑J)) (a : Fin (zd (zp y))) (i : Fin (zm ↑j)), cv1 d y u (cl d y u w (↑r) (↑J) (↑a / 4 + 1) ↑j ↑k) ↑i = ∑ I, zU (zo y) ↑j ↑J ↑k ↑i ↑I * (yr d ↑r ↑I * za u (zo y) ↑J ↑I)
  let V (j : Fin 6) (k i) := ∑ I : Fin (zm J), zU (zo y) j J k i I * (yr d r I * za u (zo y) J I)
  have hf (j : Fin 6) (k : Fin (znb (zo y) j J)) (s a) : cvf d y u w r J j k s = ∑ i : Fin (zm j), V j k i * zff y j s i a := by
    gsum [cvf, cv_eq d y u w r J j (h := 1) (by simp [zd_le]) (by simp) (r.2.trans_le hr) k.2, V, zff, zfr]
  have he (c : Fin zb) : ceY d y u w c = dotr (C := Sz (zp y)) (eY y) (XI u w d c) := by
    by_cases h : y < 4; swap; /-> h : ¬y < 4 -/ gsum [ceY, eY, h]
    --> h : y < 4
    have e : zp y = 0 := if_pos h
    rw [e, ceY, sum_range, sum_congr rfl fun j _ => sum6 j _]; change _ = dotr (C := Sp _ 1) _ _
    --> ⊢ (if y < 4 then ∑ j, ∑ i ∈ range (zn 0 ↑j), if i < 6 then ∑ i_1 ∈ range (zlo ↑j), zev 0 (↑j) i i_1 * (Numerics.zs (zsrc u 1) (↑j) i_1 * yW d (zsrc u 1) w (↑c) (↑j) i i_1 0 + ∑ e ∈ range zb, cg1 d y u w (↑j) i 0 (↑c) e * cgs d y u w 0 (↑j) e i_1) else 0 else 0) = dotr (eY y) (XI u w d c)
    gsum [↓fun (j : Fin 6) => sum_lt (a_size.1 j j.2).2.1, h, eY, XI, XN, zer, yg0, yg1, cg0, cg1, cgs, e, Nat.zero_div, Nat.zero_mod, Nat.reduceAdd, Nat.reduceLT]
  have hI (j : Fin 6) (k : Fin (znb (zo y) j J)) (s : Fin (zn (zp y) j)) (a : Fin (zd (zp y))) (e : Fin zb) :
      |∑ i : Fin _, V j k i.1 * XI u w d e (⟨j, s, i⟩, a) - dotr (C := Sz (zp y)) (eY y) (XI u w d e) * ∑ i : Fin (zm j), V j k i * zff y j s i a -
        cI d y u w r J j k s a e| ≤ cE d y u (cl d y u w r J (a / 4 + 1) j k) := by
    refine le_of_eq_of_le (congrArg _ ?_) (cdot_le d y u w r J j (ha a) k.2 s (a % 4) e)
    --> ⊢ … = ∑ i ∈ range (zm ↑j), (cv1 d y u … i * if ↑a / 4 + 1 = 0 then 1 else Numerics.zs (zsrc u (↑a / 4 + 1)) (↑j) i) * yW d (zsrc u (↑a / 4 + 1)) w (↑e) (↑j) (↑s) i (↑a % 4) - cdot d y u w (cl d y u w (↑r) (↑J) (↑a / 4 + 1) ↑j ↑k) (↑a / 4 + 1) (↑j) (↑s) (↑a % 4) ↑e
    rw [← he, ← hf]; /-> ⊢ … - ceY d y u w ↑e * cvf d y u w ↑r ↑J ↑j ↑k ↑s - cI d y u w ↑r ↑J ↑j ↑k ↑s ↑a ↑e = … -/ gsum [cI, cvg, cvz, yg0, yg1, ha, hv, V, XI, XN, cg0, cg1, cgs, Nat.add_one_ne_zero]
  --> hI : ∀ (j : Fin 6) (k : Fin (znb (zo y) ↑j ↑J)) (s : Fin (zn (zp y) ↑j)) (a : Fin (zd (zp y))) (e : Fin zb), |∑ i, V j ↑k ↑i * XI u w d e (⟨j, (s, i)⟩, a) - dotr (eY y) (XI u w d e) * ∑ i, V j ↑k ↑i * zff y ↑j ↑s ↑i ↑a - cI d y u w ↑r ↑J ↑j ↑k ↑s ↑a ↑e| ≤ cE d y u (cl d y u w (↑r) (↑J) (↑a / 4 + 1) ↑j ↑k)
  have hO := cdot_le d y u w r J J (h := 0) (k := 0) (by simp) (by simp [znb]) S b c
  --> hO : |∑ i ∈ range (zm ↑J), (cv1 d y u (cl d y u w (↑r) (↑J) 0 (↑J) 0) i * if 0 = 0 then 1 else Numerics.zs (zsrc u 0) (↑J) i) * yW d (zsrc u 0) w (↑c) (↑J) (↑S) i ↑b - cdot d y u w (cl d y u w (↑r) (↑J) 0 (↑J) 0) 0 ↑J ↑S ↑b ↑c| ≤ cE d y u (cl d y u w (↑r) (↑J) 0 (↑J) 0)
  simp only [cv1, cv0, cl_dec d y u w r J J (h := 0) (k := 0) (o := 4) (p := 0) (by simp) (by simp [znb]), zsrc, if_true] at hO
  --> hO : |∑ x ∈ range (zm ↑J), yr d (↑r) x * 1 * yW d u w (↑c) (↑J) (↑S) x ↑b - …| ≤ …
  have hb (j : Fin 6) (k : Fin (znb (zo y) j J)) (s : Fin (zn (zp y) j)) (a) : cI d y u w r J j k s a zb =
    zgf y * ∑ i : Fin (zm j), V j k i * zff y j s i a := by simp [cI, ← hf]
  have e (A) (f : Fin (zb + 1) → ℝ) : (if zKa y A J S b = 1 then ∑ e, f e * cK d y u w r J S b A e else 0) = ∑ e, f e * cK d y u w r J S b A e := by
    simp +contextual [cK]
  simp only [e, err, AP]; simp only [Fin.sum_univ_castSucc (n := zb), Fin.val_castSucc, Fin.val_last, cK_eq, hy, cK0, lt_irrefl, lt_add_one,
    fun e : Fin zb => Nat.lt_add_right 1 e.2, ↓reduceIte, hb]
  refine le_of_eq_of_le (congrArg _ ?_) ((norm_sub_le_of_le (E := ℝ) (abs_sum_le fun A : Fin (znA y + 1) => abs_sum_le fun j : Fin 6 => abs_sum_le fun k : Fin _ =>
    abs_sum_le fun s : Fin _ => abs_sum_le fun a : Fin _ => abs_sum_le fun e : Fin _ =>
      abs_mul_le (x := zK y A j J k.1 s.1 a.1 S b * cXi d y u w A c e.1) (hI j k s a e)) hO).trans_eq ?_)
  · have this (A c e) : cXi d y u w A c e = Xi zb (zbet y) (part d (4 * u + w - 2)) A e c := by simp only [cXi, zrd_eq, zxb_eq]; /-> ⊢ (if A = 0 ∧ e < zb ∧ zbet y < 9 then if e = c then 1 else 0 else zxi (part d (4 * u + w - 2)) (e + (zb + 1) * A) c / √(zbet y)) = … -/ rfl
    gsum [Stp.app, this, hb, KY, WW, av, Pi.mul_apply, V, yr, show zxi = xi from rfl]
  --> ⊢ ∑ i, ∑ i_1, ∑ i_2, ∑ i_3, ∑ i_4, ∑ i_5, |zK y ↑i ↑i_1 ↑J ↑i_2 ↑i_3 ↑i_4 ↑S ↑b * cXi d y u w ↑i ↑c ↑i_5| * cE d y u (cl d y u w (↑r) (↑J) (↑i_4 / 4 + 1) ↑i_1 ↑i_2) + … = ∑ x, cXa d y u w ↑x ↑c * ∑ x_1, ∑ x_2, ∑ s ∈ range (zn (zp y) ↑x_1), ∑ x_3 ∈ range (zd (zp y)), |zK y (↑x) (↑x_1) (↑J) (↑x_2) s x_3 ↑S ↑b| * cE d y u (cl d y u w (↑r) (↑J) (x_3 / 4 + 1) ↑x_1 ↑x_2) + cE d y u (cl d y u w (↑r) (↑J) 0 (↑J) 0)
  · gsum [cXa, abs_mul]

theorem chk_le (y u w z) (hy : y < 10) (hr : zr u ≤ zro (zo y)) : fv (zr u) (ev0 y u w z d) (part d (4 * zTT + 52)) ≤ cres d y u w * nn z := by
  simp only [fv, cres, Fintype.sum_sigma, sum_range, sum_mul]
  --> ⊢ ∑ x, ∑ x_1, ∑ x_2, (∑ x_3, xi (part d (4 * zTT + 52)) ↑x ↑x_3 * ev0 y u w z d ⟨x_1, x_2⟩ x_3) ^ 2 ≤ ∑ x, ∑ i, crow d y u w ↑x ↑i * nn z
  refine ∑≤ r : _, ∑≤ J : _, ?_
  --> r : Fin (zr u);  x✝¹ : r ∈ univ;  J : Fin 6;  x✝ : J ∈ univ
  --> ⊢ ∑ x, (∑ x_1, xi (part d (4 * zTT + 52)) ↑r ↑x_1 * ev0 y u w z d ⟨J, x⟩ x_1) ^ 2 ≤ crow d y u w ↑r ↑J * nn z
  refine le_of_eq_of_le ?_ ((gram_le (p := zqq1 y) (by unfold zqq1; positivity) (fun p : _ × _ => cB_le (d := d) y u w hy hr r J p.1 p.2) z).trans_eq ?_)
  --> ⊢ … = sqr (fun p c => ∑ i, xi (part d (4 * zTT + 52)) ↑r ↑i * err y u w d c (⟨J, (p.1, i)⟩, p.2)) z
  · sumeq [ev0, sqr, dotr, tp]
  --> ⊢ ((1 + zqq1 y) * √(∑ c, ∑ e, (∑ j, cB d y u w ↑r ↑J ↑j.1 ↑j.2 ↑c * cB d y u w ↑r ↑J ↑j.1 ↑j.2 ↑e) ^ 2) + (1 + 1 / zqq1 y) * ∑ j, nn fun c => cD d y u w ↑r ↑J ↑j.1 ↑j.2 ↑c) * nn z = crow d y u w ↑r ↑J * nn z
  simp only [crow, sum_comm (s := range (zd _)) (t := range (zn _ _))]; simp only [sum_range]; /-> ⊢ … = ((1 + zqq1 y) * √(∑ i, ∑ i_1, (∑ i_2, ∑ i_3, cB d y u w ↑r ↑J ↑i_2 ↑i_3 ↑i * cB d y u w ↑r ↑J ↑i_2 ↑i_3 ↑i_1) ^ 2) + (1 + 1 / zqq1 y) * ∑ i, ∑ i_1, ∑ i_2, cD d y u w ↑r ↑J ↑i ↑i_1 ↑i_2 ^ 2) * nn z -/ sumeq [nn]

def Fine : Set Draw := {d | Passes d ∧ ∀ y u w, Act y u w → ∀ z, sqr (tp (err y u w d)) z ≤ zeps u * nn z}

theorem fine : 9e-10 < law.real Fine := by
  let u (x : ℕ) := x.unpair.1; let w (x : ℕ) := x.unpair.2.unpair.1
  obtain ⟨Z, hZ⟩ := TopologicalSpace.exists_dense_seq (Fin zb → ℝ)
  --> Z : ℕ → Fin zb → ℝ;  hZ : DenseRange Z
  let z (x : ℕ) := Z x.unpair.2.unpair.2
  have E {y u w} (h : Act y u w) := a_eps u h.rg.2.1
  --> E : ∀ {y u w : ℕ}, Act y u w → 0 < zeps u ∧ 0 < znu u ∧ 0 < zr u ∧ znu u ^ zr u ≤ 1e-10 ∧ zr u ≤ zro (zo (zty u)) ∧ 0 ≤ zsi u ∧ zeps u ≤ 1
  refine (freivalds (n := 4 * zTT + 52) (fun x => ev0 (zty (u x)) (u x) (w x) (z x)) (fun x ⟨a, _⟩ => ?_) (fun x => zeps (u x) * nn (z x)) (znu ∘ u) (zr ∘ u)
    (N := fun x => Act (zty (u x)) (u x) (w x) ∧ 0 < nn (z x)) a_law (fun x a => by simp [E a.1, a.2]) fun d h x ⟨a, _⟩ => ?_).trans_le
    (measureReal_mono fun d h => ⟨h.1, ?_⟩)
  --> x : ℕ;  x✝ : Act (zty (u x)) (u x) (w x) ∧ 0 < nn (z x);  a : Act (zty (u x)) (u x) (w x)
  --> right✝ : 0 < nn (z x)  ⊢ Measurable (ev0 (zty (u x)) (u x) (w x) (z x))
  · have := a.rg
    --> this : 0 < u x ∧ u x < zTT + 13 ∧ w x < 2
    let _ := past (4 * zTT + 52)
    have a := (@stp _ (zn (zq (zty (u x)))) _ (zd (zq (zty (u x)))) (zty (u x))).meas (β := zbet (zty (u x))).comp
      (((XI_meas a).le (past_mono (by omega))).prodMk (past_part (n := 4 * zTT + 52) (4 * u x + w x - 2) (by omega)))
    --> a : Measurable ((fun p => (stp (zty (u x))).app (zbet (zty (u x))) p.1 p.2) ∘ fun a => (XI (u x) (w x) a, part a (4 * u x + w x - 2)))
    unfold ev0 dotr tp
    --> ⊢ Measurable fun d a i => ∑ c, err (zty (u x)) (u x) (w x) d c (⟨a.fst, (a.snd.1, i)⟩, a.snd.2) * z x c
    refine measurable_pi_iff.2 fun _ => measurable_pi_iff.2 fun _ => measurable_sum _ fun _ _ => .mul_const ?_ _
    --> x✝³ : (j : Fin 6) × Fin (zn (zq (zty (u x))) ↑j) × Fin (zd (zq (zty (u x))));  x✝² : Fin (zm ↑x✝³.fst)
    --> x✝¹ : Fin zb;  x✝ : x✝¹ ∈ univ
    --> ⊢ Measurable fun x_1 => err (zty (u x)) (u x) (w x) x_1 x✝¹ (⟨x✝³.fst, (x✝³.snd.1, x✝²)⟩, x✝³.snd.2)
    exact (a.eval.eval.const_mul _).sub (yW_meas _ _ _ _ _ _ (by omega))
  --> d : Draw;  h : d ∈ {d | Passes d};  x : ℕ;  x✝ : Act (zty (u x)) (u x) (w x) ∧ 0 < nn (z x)
  --> a : Act (zty (u x)) (u x) (w x);  right✝ : 0 < nn (z x)
  --> ⊢ fv ((zr ∘ u) x) (ev0 (zty (u x)) (u x) (w x) (z x) d) (part d (4 * zTT + 52)) ≤ ↑((zr ∘ u) x) * (znu ∘ u) x ^ 2 * (zeps (u x) * nn (z x)) / 5.44
  · have := a.rg
    --> this : 0 < u x ∧ u x < zTT + 13 ∧ w x < 2
    have h := (mainOf h).2.2 _ this.2.1
    --> h : yres d (zTT + 12 - u x) ≤ ztol (u x)
    rw [yres, Nat.sub_sub_self (by omega), ychk, max_le_iff] at h
    --> h : (if zact (u x) 0 = 1 then cres d (zty (u x)) (u x) 0 else 0) ≤ ztol (u x) ∧ (if zact (u x) 1 = 1 then cres d (zty (u x)) (u x) 1 else 0) ≤ ztol (u x)
    refine (chk_le _ _ _ _ (by grind [zty]) (E a).2.2.2.2.1).trans
      ((mul_le_mul_of_nonneg_right (c := ztol (u x)) ?_ (nn_nonneg _)).trans_eq (by dsimp only [ztol, Function.comp]; /-> ⊢ ↑(zr (u x)) * znu (u x) ^ 2 * zeps (u x) / 5.44 * nn (z x) = ↑(zr (u x)) * znu (u x) ^ 2 * (zeps (u x) * nn (z x)) / 5.44 -/ ring))
    --> ⊢ cres d (zty (u x)) (u x) (w x) ≤ ztol (u x)
    obtain e | e : w x = 0 ∨ w x = 1 := by omega
    all_goals rw [e] at a ⊢; rw [if_pos a.2.1] at h
    --> a : Act (zty (u x)) (u x) 0;  h : cres d (zty (u x)) (u x) 0 ≤ ztol (u x) ∧ …
    --> ⊢ cres d (zty (u x)) (u x) 0 ≤ ztol (u x)
    exacts [h.1, h.2]
  --> d : Draw
  --> h : d ∈ {d | d ∈ {d | Passes d} ∧ ∀ (t : ℕ), Act (zty (u t)) (u t) (w t) ∧ 0 < nn (z t) → ∑ a, nn (ev0 (zty (u t)) (u t) (w t) (z t) d a) ≤ zeps (u t) * nn (z t)}
  --> ⊢ ∀ (y u w : ℕ), Act y u w → ∀ (z : Fin zb → ℝ), sqr (tp (err y u w d)) z ≤ zeps u * nn z
  rintro _ t v ⟨a, b, rfl⟩
  --> t v : ℕ;  a : v < 2;  b : zact t v = 1
  --> ⊢ ∀ (z : Fin zb → ℝ), sqr (tp (err (zty t) t v d)) z ≤ zeps t * nn z
  refine isClosed_property hZ (isClosed_le (by unfold sqr dotr; fun_prop) (by unfold nn; fun_prop)) fun n => ?_
  --> n : ℕ  ⊢ sqr (tp (err (zty t) t v d)) (Z n) ≤ zeps t * nn (Z n)
  obtain e | e := (nn_nonneg (Z n)).eq_or_lt
  --> e : 0 = nn (Z n)
  · exact (nn_mv _ _).trans (by simp [← e])
  --> e : 0 < nn (Z n)
  obtain ⟨x, rfl, rfl, rfl⟩ : ∃ x, u x = t ∧ w x = v ∧ x.unpair.2.unpair.2 = n := ⟨t.pair (v.pair n), by simp [u, w]⟩
  --> ⊢ sqr (tp (err (zty (u x)) (u x) (w x) d)) (Z (Nat.unpair (Nat.unpair x).2).2) ≤ zeps (u x) * nn (Z (Nat.unpair (Nat.unpair x).2).2)
  gle [ev0, z] h.2 x ⟨⟨a, b, rfl⟩, e⟩

end Kag

end
end

section -- K.Run


/-! The two sketches, step by step. -/
noncomputable section
namespace Kag
open Finset Numerics Chance MeasureTheory
set_option maxHeartbeats 400000

variable {n n' : ℕ → ℕ} {m m' : ℕ} {d : Draw}

theorem stp_F (y) (Q : QF (Sp n m)) (x : Sp n' m' → ℝ) : (stp y).F Q x = ∑ A ∈ range (znA y + 1),
    ((zgf y * dotr (vec (zff y) : Sp n m → ℝ) (mv (KY y A) x)) ^ 2 + Q (prj (eY y) (vec (zff y)) (mv (KY y A) x))) := by
  rw [sum_range, sum_add_distrib, Stp.F, cp]; congr 1
  --> ⊢ sqr (stp y).f x = ∑ x_1, (zgf y * dotr (vec (zff y)) (mv (KY y ↑x_1) x)) ^ 2
  · gsum [eY]
  --> ⊢ ∑ c, Q (mv ((stp y).K c) x) = ∑ x_1, Q (prj (eY y) (vec (zff y)) (mv (KY y ↑x_1) x))
  congr! 2; ext; /-> x✝¹ : Fin ((stp y).n + 1);  a✝ : x✝¹ ∈ univ;  x✝ : Sp n m  ⊢ mv ((stp y).K x✝¹) x x✝ = prj (eY y) (vec (zff y)) (mv (KY y ↑x✝¹) x) x✝ -/ gsum [prj]

theorem sum_divmod (a b) (g : ℕ → ℝ) : ∑ A ∈ range (a * b), g A = ∑ p : Fin a × Fin b, g (p.2 + b * p.1) := by
  rw [sum_range, ← finProdFinEquiv.sum_comp]; /-> ⊢ ∑ i, g ↑(finProdFinEquiv i) = ∑ p, g (↑p.2 + b * ↑p.1) -/ rfl

theorem prj_smul {J} [Fintype J] (e f x : J → ℝ) (c : ℝ) : prj e f (c • x) = c • prj e f x := by simp [prj]; /-> ⊢ c • x - (c * dotr f x) • e = c • (x - dotr f x • e) -/ module
theorem prj_eY {y} (h : ¬y < 4) (f x : Sp n m → ℝ) : prj (eY y) f x = x := by ext; /-> x✝ : Sp n m  ⊢ prj (eY y) f x x✝ = x x✝ -/ gsum [prj, eY, h]

theorem Biq.tr {I} [Fintype I] {R : (I → ℝ) → QF I} (r : Biq R) (Q) : Quad fun x => tr2 Q (R x) := .sum fun _ => r.2 _

variable [Fac]

def SS (y) (Q : QF (Sp n m)) (x : Sp n' m' → ℝ) := 0.995 * (stp y).F Q x
theorem pos_SS (y) : Pos (@SS n n' m m' y) := (pos_mul isL_id 0.995).comp (stp y).pos

theorem F0 {Q} (q : Quad Q) (x) : red0.F Q x ≤ SS 0 Q x + 5 * zsig * nn x := by
  rw [SS, stp_F, show znA 0 + 1 = 4 from rfl, sum_range, Red.F, mul_sum, mul_sum]
  --> ⊢ ∑ i, 1.03452 * (lya0.ρ i * red0.G Q (mv (red0.E i) x)) + 5 * lya0.σ * nn x ≤ ∑ i, 0.995 * ((zgf 0 * dotr (vec (zff 0)) (mv (KY 0 ↑i) x)) ^ 2 + Q (prj (eY 0) (vec (zff 0)) (mv (KY 0 ↑i) x))) + 5 * zsig * nn x
  refine add_le_add_left (∑≤ A : _, ?_) _
  --> A : Ltr;  x✝ : A ∈ univ
  --> ⊢ 1.03452 * (lya0.ρ A * red0.G Q (mv (red0.E A) x)) ≤ 0.995 * ((zgf 0 * dotr (vec (zff 0)) (mv (KY 0 ↑A) x)) ^ 2 + Q (prj (eY 0) (vec (zff 0)) (mv (KY 0 ↑A) x)))
  have r : 0 ≤ zrho A := lya0.ρ0 A
  have := mul_nonneg r ((red0.quad_G q).pos (mv (Er A) x))
  --> this : 0 ≤ zrho ↑A * red0.G Q (mv (Er A) x)
  rw [show mv (KY 0 A) x = √(1.03972 * zrho A) • mv (Er A) x by ext; simp [mv, dotr, KY, op, zK, zo]; /-> x✝ : Sp (zn 0) 1  ⊢ ∑ x_1, (∑ x ∈ range (znb 0 ↑x✝.1.fst ↑x_1.1.fst), zU 0 (↑x✝.1.fst) (↑x_1.1.fst) x ↑x✝.1.snd.2 ↑x_1.1.snd.2 * zkq (↑A) (↑x✝.1.fst) (↑x_1.1.fst) x ↑x✝.1.snd.1 ↑x_1.1.snd.1) * x x_1 = √(1.03972 * zrho ↑A) * ∑ c, Er A x✝ c * x c -/ gsum [zkq, Er],
    prj_smul, q.smul, dotr_smul, mul_pow, mul_pow, Real.sq_sqrt (by positivity)]
  --> ⊢ … ≤ 0.995 * (zgf 0 ^ 2 * (1.03972 * zrho ↑A * dotr (vec (zff 0)) (mv (Er A) x) ^ 2) + 1.03972 * zrho ↑A * Q (prj (eY 0) (vec (zff 0)) (mv (Er A) x)))
  simp [Red.G, red0, lya0, eY, zgf, show zff 0 = zfr from rfl] at this ⊢; /-> this : 0 ≤ zrho ↑A * (dotr (vec zfr) (mv (Er A) x) ^ 2 + Q (prj (vec zer) (vec zfr) (mv (Er A) x)))  ⊢ 1.03452 * (zrho ↑A * (dotr (vec zfr) (mv (Er A) x) ^ 2 + Q (prj (vec zer) (vec zfr) (mv (Er A) x)))) ≤ 0.995 * (1.03972 * zrho ↑A * dotr (vec zfr) (mv (Er A) x) ^ 2 + 1.03972 * zrho ↑A * Q (prj (vec fun j s i a => zer j s i a) (vec zfr) (mv (Er A) x))) -/ linarith

theorem F1 {Q} (q : Quad Q) (x) : red0.up Q x ≤ SS 1 Q x := by
  rw [SS, stp_F, show znA 1 + 1 = 8 * 8 from rfl, sum_divmod, Red.up, cp, mul_sum, mul_sum]
  --> ⊢ ∑ i, 1.034404 * Q (prj red0.e red0.f (mv (red0.P i) x)) ≤ ∑ i, 0.995 * ((zgf 1 * dotr (vec (zff 1)) (mv (KY 1 (↑i.2 + 8 * ↑i.1)) x)) ^ 2 + Q (prj (eY 1) (vec (zff 1)) (mv (KY 1 (↑i.2 + 8 * ↑i.1)) x)))
  refine ∑≤ p : _, ?_
  --> p : Fin 8 × Fin 8;  x✝ : p ∈ univ
  --> ⊢ 1.034404 * Q (prj red0.e red0.f (mv (red0.P p) x)) ≤ 0.995 * ((zgf 1 * dotr (vec (zff 1)) (mv (KY 1 (↑p.2 + 8 * ↑p.1)) x)) ^ 2 + Q (prj (eY 1) (vec (zff 1)) (mv (KY 1 (↑p.2 + 8 * ↑p.1)) x)))
  rw [show mv (KY 1 _) x = (1.021 : ℝ) • mv (PP p) x by
    ext; simp [mv, dotr, KY, op, zK, zo, ↓dec_mod, dec_div]; gsum [PP], prj_smul, q.smul]
  --> ⊢ … ≤ 0.995 * ((zgf 1 * dotr (vec (zff 1)) (1.021 • mv (PP p) x)) ^ 2 + 1.021 ^ 2 * Q (prj (eY 1) (vec (zff 1)) (mv (PP p) x)))
  simp [red0, eY, zgf, show zff 1 = zfr from rfl]; /-> ⊢ 1.034404 * Q (prj (vec zer) (vec zfr) (mv (PP p) x)) ≤ 0.995 * (1.021 ^ 2 * Q (prj (vec fun j s i a => zer j s i a) (vec zfr) (mv (PP p) x))) -/ linarith [q.pos (prj (vec zer) (vec zfr) (mv (PP p) x))]

def Qf (Q : QF (Sp (zn 1) 12)) (x) := 1.001 * dotr lya0.f x ^ 2 + Q x

theorem F2 {w Q} (h : w < 2) (q : Quad Q) (x) : cnv (fun a b : Rg => zH w a b) (fun a b => zw w a b) (Qf (red0.up Q)) x ≤ SS (2 + w) Q x := by
  have e : znA (2 + w) + 1 = 8 * 8 * (12 * 4) ∧ zgf (2 + w) = 1 ∧ zff (2 + w) = zfr ∧ zo (2 + w) = 4 ∧ eY (2 + w) = red0.e ∧
    zK (2 + w) = fun A j _ _ s _ S b => if zJ j s = A / (12 * 4) / 8 then zPH w j s (A / (12 * 4) % 8) S (A % (12 * 4) / 4) * zw w (A % (12 * 4) % 4) b else 0 := by
    interval_cases w <;> repeat constructor
  --> e : znA (2 + w) + 1 = 8 * 8 * (12 * 4) ∧ zgf (2 + w) = 1 ∧ zff (2 + w) = zfr ∧ zo (2 + w) = 4 ∧ eY (2 + w) = red0.e ∧ zK (2 + w) = fun A j x x_1 s x_2 S b => if zJ j s = A / (12 * 4) / 8 then zPH w j s (A / (12 * 4) % 8) S (A % (12 * 4) / 4) * zw w (A % (12 * 4) % 4) b else 0
  simp only [SS, stp_F, e, sum_divmod (8 * 8), Fintype.sum_prod_type_right]
  --> ⊢ … ≤ 0.995 * ∑ x_1, ∑ x_2, ((1 * dotr (vec zfr) (mv (KY (2 + w) (↑x_1 + 12 * 4 * ↑x_2)) x)) ^ 2 + Q (prj red0.e (vec zfr) (mv (KY (2 + w) (↑x_1 + 12 * 4 * ↑x_2)) x)))
  rw [← finProdFinEquiv.sum_comp, cnv, mul_sum]
  --> ⊢ (∑ c, Qf (red0.up Q) fun p => ∑ k, kr (fun a b => zH w ↑a ↑b) (fun a b => zw w ↑a ↑b) c (p.2, k) * x (p.1, k)) ≤ ∑ i, 0.995 * ∑ x_1, ((1 * dotr (vec zfr) (mv (KY (2 + w) (↑(finProdFinEquiv i) + 12 * 4 * ↑x_1)) x)) ^ 2 + Q (prj red0.e (vec zfr) (mv (KY (2 + w) (↑(finProdFinEquiv i) + 12 * 4 * ↑x_1)) x)))
  refine ∑≤ p : _, ?_
  --> p : Rg × Ltr;  x✝ : p ∈ univ
  --> ⊢ (Qf (red0.up Q) fun p_1 => ∑ k, kr (fun a b => zH w ↑a ↑b) (fun a b => zw w ↑a ↑b) p (p_1.2, k) * x (p_1.1, k)) ≤ 0.995 * ∑ x_1, ((1 * dotr (vec zfr) (mv (KY (2 + w) (↑(finProdFinEquiv p) + 12 * 4 * ↑x_1)) x)) ^ 2 + Q (prj red0.e (vec zfr) (mv (KY (2 + w) (↑(finProdFinEquiv p) + 12 * 4 * ↑x_1)) x)))
  rw [← finProdFinEquiv.sum_comp]
  --> ⊢ … ≤ 0.995 * ∑ i, ((1 * dotr (vec zfr) (mv (KY (2 + w) (↑(finProdFinEquiv p) + 12 * 4 * ↑(finProdFinEquiv i))) x)) ^ 2 + Q (prj red0.e (vec zfr) (mv (KY (2 + w) (↑(finProdFinEquiv p) + 12 * 4 * ↑(finProdFinEquiv i))) x)))
  generalize hz : (fun _ : Sp (zn 1) 12 => _) = z
  --> z : Sp (zn 1) 12 → ℝ
  --> hz : (fun x_1 => ∑ k, kr (fun a b => zH w ↑a ↑b) (fun a b => zw w ↑a ↑b) p (x_1.2, k) * x (x_1.1, k)) = z
  --> ⊢ Qf (red0.up Q) z ≤ …
  have this (m : Fin 8 × Fin 8) : mv (KY (2 + w) (finProdFinEquiv p + 12 * 4 * finProdFinEquiv m)) x = (1.02 : ℝ) • mv (red0.P m) z := by
    ext; simp only [KY, e, red0, Pi.smul_apply, PP_mv, op4, dec_mod, dec_div]; /-> x✝ : Sp (zn 0) 1  ⊢ ∑ S, ∑ b, (if zJ ↑x✝.1.fst ↑x✝.1.snd.1 = ↑(finProdFinEquiv m) / 8 then zPH w (↑x✝.1.fst) (↑x✝.1.snd.1) (↑(finProdFinEquiv m) % 8) (↑S) (↑(finProdFinEquiv p) / 4) * zw w (↑(finProdFinEquiv p) % 4) ↑b else 0) * x (⟨x✝.1.fst, (S, x✝.1.snd.2)⟩, b) = 1.02 • if spin ↑x✝.1.fst ↑x✝.1.snd.1 = m.1 then ∑ u, ∑ b, zPi ↑x✝.1.fst ↑x✝.1.snd.1 ↑m.2 ↑u ↑b * z (⟨x✝.1.fst, (u, x✝.1.snd.2)⟩, b) else 0 -/ gsum [← hz, kr, zPH, zJ_eq, finProdFinEquiv_apply_val, dec_mod, dec_div]
  simp only [this, prj_smul, q.smul, dotr_smul, show vec zfr = red0.f from rfl, red0.h1, sum_add_distrib, ← mul_sum, Qf, Red.up]
  --> ⊢ 1.001 * dotr lya0.f z ^ 2 + 1.034404 * cp red0.P (fun y => Q (prj red0.e red0.f y)) z ≤ 0.995 * (∑ x, (1 * (1.02 * if x = 0 then dotr lya0.f z else 0)) ^ 2 + 1.02 ^ 2 * ∑ i, Q (prj red0.e red0.f (mv (red0.P i) z)))
  have := ((q.prj red0.e red0.f).cp red0.P).pos z
  --> this : 0 ≤ cp red0.P (fun y => Q (prj red0.e red0.f y)) z
  simp [cp] at this ⊢; /-> this : 0 ≤ ∑ x, Q (prj red0.e red0.f (mv (red0.P x) z))  ⊢ 1.001 * dotr lya0.f z ^ 2 + 1.034404 * ∑ x, Q (prj red0.e red0.f (mv (red0.P x) z)) ≤ 0.995 * ((1.02 * dotr lya0.f z) ^ 2 + 1.02 ^ 2 * ∑ x, Q (prj red0.e red0.f (mv (red0.P x) z))) -/ linarith [sq_nonneg (dotr lya0.f z)]

theorem F4 (Q c) : SS 4 (c * Q ·) = (0.995 * c * big0.look Q ·) := by
  ext
  --> x✝ : Sp (zn 1) 4 → ℝ  ⊢ SS 4 (fun x => c * Q x) x✝ = 0.995 * c * big0.look Q x✝
  have this (A : Ltr) : KY 4 A = ten big0.U fun l k t => ∑ o, small0.w A o * small0.gb o l k t := by
    ext; simp [KY, op, zK, zo]; /-> x✝¹ x✝ : Sp (zn 1) 4  ⊢ ∑ x ∈ range (znb 0 ↑x✝¹.1.fst ↑x✝.1.fst), zU 0 (↑x✝¹.1.fst) (↑x✝.1.fst) x ↑x✝¹.1.snd.2 ↑x✝.1.snd.2 * zkl (↑A) (↑x✝¹.1.fst) (↑x✝.1.fst) x ↑x✝¹.1.snd.1 ↑x✝¹.2 ↑x✝.1.snd.1 ↑x✝.2 = ten big0.U (fun l k t => …) x✝¹ x✝ -/ gsum [ten, big0, small0, enc0, zkl, zwg]
  rw [SS, stp_F, show znA 4 + 1 = 4 from rfl, sum_range]
  --> ⊢ 0.995 * ∑ i, ((zgf 4 * dotr (vec (zff 4)) (mv (KY 4 ↑i) x✝)) ^ 2 + c * Q (prj (eY 4) (vec (zff 4)) (mv (KY 4 ↑i) x✝))) = 0.995 * c * big0.look Q x✝
  simp [prj_eY, zgf, this, Big.look, cp, ← mul_sum, mul_assoc, dotr, vec, zff]

def km (x : Sp n 4 → ℝ) (p : Sp n 4) := ∑ b : Ltr, zw0 2 p.2 b * x (p.1, b)
theorem isL_km : IsL (@km n) := fun _ _ _ => by ext; /-> x✝ : Sp n 4  ⊢ km (x✝³ + x✝¹ • x✝²) x✝ = (km x✝³ + x✝¹ • km x✝²) x✝ -/ csum [km]

theorem F9 (x : Sp n 4 → ℝ) : SS (n := n) (m := 12) 9 (sqr (XI (zTT + 8) 1 d)) x =
    1.4328 * sqr (XX (zTT + 3) 1 d) (km x) + 13.62155 * sqr (XX (zTT + 4) 1 d) x + 5581.95995 * sqr (XX (zTT + 7) 1 d) x := by
  have e : zsrc (zTT + 8) 1 = zTT + 7 ∧ zsrc (zTT + 8) 2 = zTT + 4 ∧ zsrc (zTT + 8) 3 = zTT + 3 := by grind [zsrc]
  have this (A : Fin 3) (c) : dotr (C := Sp n 12) (XI (zTT + 8) 1 d c) (mv (KY 9 A) x) =
      dotr (C := Sp n 4) (XX (zsrc (zTT + 8) (A + 1)) 1 d c) fun p => ∑ b : Ltr, zkm A p.2 b * x (p.1, b) := by
    simp only [dotr, Fintype.sum_prod_type, ← (@finProdFinEquiv 3 4).sum_comp, KY, show zo 9 = 4 from rfl, op4]
    --> ⊢ ∑ x_1, ∑ x_2, ∑ y, XI (zTT + 8) 1 d c (x_1, finProdFinEquiv (x_2, y)) * ∑ x_3, ∑ x_4, zK 9 (↑A) (↑x_1.fst) (↑x_1.fst) 0 ↑x_1.snd.1 ↑(finProdFinEquiv (x_2, y)) ↑x_3 ↑x_4 * x (⟨x_1.fst, (x_3, x_1.snd.2)⟩, x_4) = ∑ x_1, ∑ x_2, XX (zsrc (zTT + 8) (↑A + 1)) 1 d c (x_1, x_2) * ∑ x_3, zkm ↑A ↑x_2 ↑x_3 * x (x_1, x_3)
    gsum [XI, XX, finProdFinEquiv_apply_val, dec_mod, dec_div, show zK 9 = fun A _ _ _ s a S b => if s = S ∧ a / 4 = A then zkm A (a % 4) b else 0 from rfl]
  rw [SS, stp_F, show znA 9 + 1 = 3 from rfl, sum_range]
  --> ⊢ 0.995 * ∑ i, ((zgf 9 * dotr (vec (zff 9)) (mv (KY 9 ↑i) x)) ^ 2 + sqr (XI (zTT + 8) 1 d) (prj (eY 9) (vec (zff 9)) (mv (KY 9 ↑i) x))) = …
  simp only [prj_eY (y := 9) (by simp), sqr, this]
  --> ⊢ 0.995 * ∑ x_1, ((zgf 9 * dotr (vec (zff 9)) (mv (KY 9 ↑x_1) x)) ^ 2 + ∑ x_2, (dotr (XX (zsrc (zTT + 8) (↑x_1 + 1)) 1 d x_2) fun p => ∑ b, zkm ↑x_1 ↑p.2 ↑b * x (p.1, b)) ^ 2) = 1.4328 * ∑ i, dotr (XX (zTT + 3) 1 d i) (km x) ^ 2 + 13.62155 * ∑ i, dotr (XX (zTT + 4) 1 d i) x ^ 2 + 5581.95995 * ∑ i, dotr (XX (zTT + 7) 1 d i) x ^ 2
  simp [Fin.sum_univ_three, e, zkm, dotr, vec, zff]; gsum [km]

def QT := red0.F^[n1 + 4] 0
def QQ := Qf (red0.up QT)
theorem quad_QT : Quad QT := red0.quad_F .zero _
theorem quad_QQ : Quad QQ := ((quad_dot _).mul (by norm_num)).add (red0.quad_up quad_QT)

theorem dof : Dof zk zb zbeta := ⟨a_rho.2.2.1.le, by rw [zbeta]; /-> ⊢ ↑zb = 2 * (↑zb / 2 - ↑zk - 1 + ↑zk + 1) -/ ring⟩
theorem beta9 : zbeta < 9 := by rw [zbeta, a_lam.2.2.1, a_lam.2.2.2]; /-> ⊢ ↑26 / 2 - ↑4 - 1 < 9 -/ norm_num
theorem Stp.sky {I J} [Fintype I] [Fintype J] (S : Stp I J) (y) : ∀ Y : Fin zb → I → ℝ, Sk zk 0 (fun d => sqr (S.app (zbet y) Y d)) (S.F (sqr Y)) := by
  rw [zbet]; split
  --> h✝ : y / 2 = 1  ⊢ ∀ (Y : Fin zb → I → ℝ), Sk zk 0 (fun d => sqr (S.app 10.44 Y d)) (S.F (sqr Y))
  · rw [a_lam.2.2.1, a_lam.2.2.2]; /-> ⊢ ∀ (Y : Fin 26 → I → ℝ), Sk 4 0 (fun d => sqr (S.app 10.44 Y d)) (S.F (sqr Y)) -/ exact (S.sk' · (by norm_num))
  --> h✝ : ¬y / 2 = 1  ⊢ ∀ (Y : Fin zb → I → ℝ), Sk zk 0 (fun d => sqr (S.app zbeta Y d)) (S.F (sqr Y))
  exact S.sk dof beta9 a_rho.2.2.1
omit [Fac] in
theorem lab_inj (h : m ≤ 12) (p q : Sp n m) : p.1.2.2.1 = q.1.2.2 → p.1.1.1 + 6 * (p.2 + 12 * p.1.2.1) = q.1.1 + 6 * (q.2 + 12 * q.1.2.1) → p = q := by
  obtain ⟨⟨j, s, i⟩, a⟩ := p; obtain ⟨⟨J, S, I⟩, b⟩ := q
  --> a : Fin m;  j : Fin 6;  s : Fin (n ↑j);  i : Fin (zm ↑j);  b : Fin m;  J : Fin 6;  S : Fin (n ↑J)
  --> I : Fin (zm ↑J)
  --> ⊢ ↑(⟨j, (s, i)⟩, a).1.snd.2 = ↑(⟨J, (S, I)⟩, b).1.snd.2 → ↑(⟨j, (s, i)⟩, a).1.fst + 6 * (↑(⟨j, (s, i)⟩, a).2 + 12 * ↑(⟨j, (s, i)⟩, a).1.snd.1) = ↑(⟨J, (S, I)⟩, b).1.fst + 6 * (↑(⟨J, (S, I)⟩, b).2 + 12 * ↑(⟨J, (S, I)⟩, b).1.snd.1) → (⟨j, (s, i)⟩, a) = (⟨J, (S, I)⟩, b)
  dsimp only; intro _ _
  --> a✝¹ : ↑i = ↑I;  a✝ : ↑j + 6 * (↑a + 12 * ↑s) = ↑J + 6 * (↑b + 12 * ↑S)
  obtain rfl : j = J := by omega
  --> ⊢ (⟨j, (s, i)⟩, a) = (⟨j, (S, I)⟩, b)
  simp; /-> ⊢ (s = S ∧ i = I) ∧ a = b -/ omega

def Rd (u y) (Q : QF (Sp n m)) (x : Sp n m → ℝ) := 0.995 * Q (av u y * sv u * x) + zsi u * nn (sv u * x)
theorem pos_Rd (u y) (h : u < zTT + 13) : Pos (@Rd n m u y) :=
  have q := (quad_nn.comp (isL_mul (sv u))).mul (a_eps u h).2.2.2.2.2.1
  have p := pos_mul (isL_mul (@av n m u y * sv u)) 0.995
  ⟨fun x => (p.1 x).add (.const (q.pos x)), fun h => (p.2 h).add q⟩

theorem le_Rd {t Q G} (s : red0.Sub Q) (l : t ≤ zTT) (g : Quad G) (h : ∀ x, (t = 0 → x = 0) → Q x ≤ 0.995 * G x + 5 * zsig * nn x) : Q ≤ Rd t 0 G := fun x => by
  --> ⊢ Q x ≤ Rd t 0 G x
  obtain ⟨a, b⟩ := a_msk t (by omega)
  --> a : 1 < zga t ^ 2
  --> b : ∀ j < 6, ∀ i < zm j, 0 < t ∧ za t 0 j i * Numerics.zs t j i = zga t ∧ zga t ^ 2 * 5 * zsig ≤ zsi t * Numerics.zs t j i ^ 2 ∨ za t 0 j i = 0 ∧ (1 + 1 / (zga t ^ 2 - 1)) * zP ≤ zsi t * Numerics.zs t j i ^ 2
  have b (p : Sp (zn 0) 1) := b _ p.1.1.2 _ p.1.2.2.2
  --> b : ∀ (p : Sp (zn 0) 1), 0 < t ∧ za t 0 ↑p.1.fst ↑p.1.snd.2 * Numerics.zs t ↑p.1.fst ↑p.1.snd.2 = zga t ∧ zga t ^ 2 * 5 * zsig ≤ zsi t * Numerics.zs t ↑p.1.fst ↑p.1.snd.2 ^ 2 ∨ za t 0 ↑p.1.fst ↑p.1.snd.2 = 0 ∧ (1 + 1 / (zga t ^ 2 - 1)) * zP ≤ zsi t * Numerics.zs t ↑p.1.fst ↑p.1.snd.2 ^ 2
  have := sub_pos.2 a
  --> this : 0 < zga t ^ 2 - 1
  let y (p : Sp _ _) := if za t 0 p.1.1 p.1.2.2 = 0 then 0 else x p
  have c := s.q.cvx y (x - y) a (q := 1 + 1 / (zga t ^ 2 - 1)) (by simp [this.ne'])
  --> c : Q (y + (x - y)) ≤ zga t ^ 2 * Q y + (1 + 1 / (zga t ^ 2 - 1)) * Q (x - y)
  grw [add_sub_cancel, s.bd (x - y), h y fun e => funext fun p => if_pos ((b p).resolve_left (by simp [e])).1] at c
  --> c : Q x ≤ zga t ^ 2 * (0.995 * G y + 5 * zsig * nn y) + (1 + 1 / (zga t ^ 2 - 1)) * (red0.C * nn (x - y))
  rw [Rd, show av t 0 * sv t * x = zga t • y by ext p; have := b p; clear * - this; simp [av, sv, y, zo]; grind, g.smul]
  --> ⊢ Q x ≤ 0.995 * (zga t ^ 2 * G y) + zsi t * nn (sv t * x)
  suffices zga t ^ 2 * 5 * zsig * nn y + (1 + 1 / (zga t ^ 2 - 1)) * red0.C * nn (x - y) ≤ zsi t * nn (sv t * x) by linarith
  simp only [nn, mul_sum, ← sum_add_distrib]
  --> ⊢ ∑ x_1, (zga t ^ 2 * 5 * zsig * y x_1 ^ 2 + (1 + 1 / (zga t ^ 2 - 1)) * red0.C * (x - y) x_1 ^ 2) ≤ ∑ i, zsi t * (sv t * x) i ^ 2
  refine ∑≤ p : _, ?_
  --> p : Sp (zn 0) 1;  x✝ : p ∈ univ
  --> ⊢ zga t ^ 2 * 5 * zsig * y p ^ 2 + (1 + 1 / (zga t ^ 2 - 1)) * red0.C * (x - y) p ^ 2 ≤ zsi t * (sv t * x) p ^ 2
  obtain ⟨-, e, b⟩ | ⟨e, b⟩ := b p <;> grw [Pi.mul_apply, mul_pow, ← mul_assoc, sv, ← b]
  --> e : za t 0 ↑p.1.fst ↑p.1.snd.2 * Numerics.zs t ↑p.1.fst ↑p.1.snd.2 = zga t
  --> b : zga t ^ 2 * 5 * zsig ≤ zsi t * Numerics.zs t ↑p.1.fst ↑p.1.snd.2 ^ 2
  --> ⊢ … ≤ zga t ^ 2 * 5 * zsig * x p ^ 2
  · simp [y, show za t 0 p.1.1 p.1.2.2 ≠ 0 from fun z => by norm_num [← e, z] at a]
  --> e : za t 0 ↑p.1.fst ↑p.1.snd.2 = 0
  --> b : (1 + 1 / (zga t ^ 2 - 1)) * zP ≤ zsi t * Numerics.zs t ↑p.1.fst ↑p.1.snd.2 ^ 2
  --> ⊢ … ≤ (1 + 1 / (zga t ^ 2 - 1)) * zP * x p ^ 2
  simp [y, e, red0]

theorem XX_eq (t w d) : @XX n m t w d = noisy (·.1.2.2) (fun p => p.1.1 + 6 * (p.2 + 12 * p.1.2.1)) (sv t) (WW t w d) (part d (4 * t + w)) := rfl
theorem XX_adq (t w k) (h : 4 * t + w < k := by omega) : AdQ k fun d => sqr (@XX n m t w d) :=
  let _ := past k; .sqr (measurable_pi_iff.2 fun _ => measurable_pi_iff.2 fun _ => XN_meas _ _ _ _ _ h)

theorem cxN (p t w) {G : Draw → QF (Sz p)} (h : ∀ d ∈ Fine, ∀ x, G d x ≤ sqr (WW t w d) (sv t * x) + zbeta ^ 2 * nn (sv t * x)) :
    Cx zk (4 * t + w) (4 * t + w + 1) Fine G fun d => sqr (XX t w d) :=
  let _ := past (4 * t + w)
  .noise (W := WW t w) dof (lab_inj (zd_le p).2) _ (measurable_pi_iff.2 fun _ => measurable_pi_iff.2 fun _ => yW_meas _ _ _ _ _ _ (by omega)) h

namespace Act
variable {y u w : ℕ} (a : Act y u w)
include a

theorem cxA : Cx zk (4 * u + w - 2) (4 * u + w - 2 + 1) Fine (fun d => Rd u y ((stp y).F (I := Sz (zp y)) (sqr (XI u w d)))) fun d => Rd u y (sqr (AP y u w d)) :=
  (Cx.draw (XI_meas a) _ (stp y).meas fun _ => (stp y).sky y _).map (pos_Rd u y a.rg.2.1)

theorem cxB : Cx zk (4 * u + w) (4 * u + w + 1) Fine (fun d => Rd u y (sqr (AP y u w d))) fun d => sqr (XX u w d) :=
  cxN _ u w fun d f x => le_of_eq_of_le (by gsum [Rd, zsi, Pi.mul_apply]) (round_le (Y := fun c => av u y * AP y u w d c) (W := WW u w d) (a_eps u a.rg.2.1).1 (f.2 y u w a) _)

theorem le (h : zTT < u) (Q : QF (Sp n m)) : @SS n n' m m' y Q ≤ Rd u y ((stp y).F Q) := fun x => by
  --> ⊢ SS y Q x ≤ Rd u y ((stp y).F Q) x
  obtain ⟨t, rfl⟩ := Nat.exists_eq_add_of_le h.le
  --> t : ℕ;  a : Act y (zTT + t) w;  h : zTT < zTT + t  ⊢ SS y Q x ≤ Rd (zTT + t) y ((stp y).F Q) x
  have := a.rg.2.1
  --> this : zTT + t < zTT + 13
  rw [Rd, show av _ y * sv _ = 1 from funext fun p => a.2.2 ▸ (a_one t (by omega) _ p.1.1.2 _ p.1.2.2.2).resolve_left (by omega), one_mul]
  --> ⊢ SS y Q x ≤ 0.995 * (stp y).F Q x + zsi (zTT + t) * nn (sv (zTT + t) * x)
  exact le_add_of_nonneg_right (mul_nonneg (a_eps _ this).2.2.2.2.2.1 (nn_nonneg _))

theorem cx (h : zTT < u := by omega) : Cx (I := Sz (zq y)) zk (4 * u + w - 2) (4 * u + w + 1) Fine (fun d => SS y (sqr (C := Sz (zp y)) (XI u w d))) fun d => sqr (XX u w d) :=
  ((Cx.mono (((AdQ.sqr (XI_meas a)).map (stp y).pos).map (pos_Rd u y a.rg.2.1)) fun _ _ => a.le h _).trans a.cxA).trans a.cxB (by have := a.rg; /-> this : 0 < u ∧ u < zTT + 13 ∧ w < 2  ⊢ 4 * u + w - 2 + 1 ≤ 4 * u + w -/ omega)
end Act

theorem act (y u w) (h : Act y u w := by grind [zact, zty]) : Act y u w := h
theorem XI_eq (m u t) (h : m ≤ 4 ∧ zsrc u 1 = t := by grind [zsrc, zd, zp]) : @XI n m u = XX t := by
  ext _ _ _ p; /-> x✝¹ : Draw;  x✝ : Fin zb;  p : Sp n m  ⊢ XI u x✝² x✝¹ x✝ p = XX t x✝² x✝¹ x✝ p -/ simp (disch := omega) [XI, XX, vec, Nat.div_eq_of_lt, Nat.mod_eq_of_lt, h]

abbrev At (n m t u) (Q Q' : QF (Sp n m)) := Pr zk (4 * u + 2) Fine (fun d => sqr (@XX n m t 0 d)) (fun d => sqr (@XX n m u 1 d)) Q Q'

theorem At.step {t} (y) {Q R} (H : At (zn (zp y)) (zd (zp y)) t t Q Q) (h : t ≤ zTT ∧ y = t + 1 - zTT) (q : Quad R) (l : R ≤ Rd (t + 1) y ((stp y).F Q)) :
    At (zn (zq y)) (zd (zq y)) (t + 1) (t + 1) R R := by
  have p := (pos_Rd (t + 1) y (by omega)).comp (@stp (zn (zp y)) (zn (zq y)) (zd (zp y)) (zd (zq y)) y).pos
  --> p : Pos fun Q => Rd (t + 1) y ((stp y).F Q)
  have a := act y (t + 1) 0; have b := act y (t + 1) 1
  --> a : Act y (t + 1) 0;  b : Act y (t + 1) 1
  rw [At, ← XI_eq _ (t + 1) t] at H
  --> H : Pr zk (4 * t + 2) Fine (fun d => sqr (XI (t + 1) 0 d)) (fun d => sqr (XI (t + 1) 1 d)) Q Q
  have H := (H.map p).symm.map p
  --> H : Pr zk (4 * t + 2) Fine (fun d => Rd (t + 1) y ((stp y).F (sqr (XI (t + 1) 1 d)))) (fun d => Rd (t + 1) y ((stp y).F (sqr (XI (t + 1) 0 d)))) (Rd (t + 1) y ((stp y).F Q)) (Rd (t + 1) y ((stp y).F Q))
  have H := (H.mono H.g q (by simp) l).symm.mono H.g' q (by simp) l
  --> H : Pr zk (4 * t + 2) Fine … (fun d => Rd (t + 1) y ((stp y).F (sqr (XI (t + 1) 1 d)))) R R
  exact ((((H.use a.cxA).symm.use b.cxA).symm.use a.cxB).symm.use b.cxB).symm

theorem at0 {Q} (s : red0.Sub Q) (t) (h : t ≤ zTT) : At (zn 0) 1 t t Q Q := by
  induction t with
  | zero =>
    --> h : 0 ≤ zTT  ⊢ At (zn 0) 1 0 0 Q Q
    have c (w) := cxN 0 0 w (G := fun _ => Q) fun d _ (x : Sp (zn 0) 1 → ℝ) => (le_Rd s h .zero (fun x e => (s.bd x).trans (by simp [e rfl, nn])) x).trans
      (add_le_add (by simp [sqr_nonneg]) (mul_le_mul_of_nonneg_right (by rw [zsi]; linarith [(a_eps 0 (by simp)).1]) (nn_nonneg _)))
    --> c : ∀ (w : ℕ), Cx zk (4 * 0 + w) (4 * 0 + w + 1) Fine (fun x => Q) fun d => sqr (XX 0 w d)
    exact (((Pr.init s.q).use (c 0)).symm.use (c 1)).symm
  --> ih : t ≤ zTT → At (zn 0) 1 t t Q Q;  h : t + 1 ≤ zTT  ⊢ At (zn 0) 1 (t + 1) (t + 1) Q Q
  | succ t ih => exact At.step 0 (ih (by omega)) (by omega) s.q (le_Rd s h ((stp 0).pos.2 s.q) fun x _ => (s.le x).trans (F0 s.q x))

theorem at1 (s : red0.Sub QT) : At (zn 1) 12 (zTT + 1) (zTT + 1) (red0.up QT) (red0.up QT) :=
  At.step 1 (at0 s _ le_rfl) (by omega) (red0.quad_up s.q) (le_trans (F1 s.q) ((act 1 (zTT + 1) 0).le (by simp) _))

theorem cxL (k) (h : k < 4 := by omega) : Cx (I := Sp (zn 1) 4) zk (4 * (zTT + (k + 4)) + 1 - 2) (4 * (zTT + (k + 4)) + 1 + 1) Fine
    (fun d => SS 4 (sqr (@XX (zn 1) 4 (zTT + (k + 3)) 1 d))) fun d => sqr (XX (zTT + (k + 4)) 1 d) := by
  rw [← XI_eq 4 (zTT + (k + 4)) (zTT + (k + 3))]; /-> ⊢ Cx zk (4 * (zTT + (k + 4)) + 1 - 2) (4 * (zTT + (k + 4)) + 1 + 1) Fine (fun d => SS 4 (sqr (XI (zTT + (k + 4)) 1 d))) … -/ exact (act 4 (zTT + (k + 4)) 1).cx

def QY (x) := 0.97 * (5629 * big0.Bq QQ small0.κ 4 x + 13.6 * big0.Bq QQ small0.κ 1 x + 1.44 * big0.Bq QQ small0.κ0 0 x)

theorem at2 (s : red0.Sub QT) : At (zn 1) 4 (zTT + 2) (zTT + 8) (cnv small0.H small0.w QQ) QY := by
  have a := (act 2 (zTT + 2) 0).cx; have b := (act 3 (zTT + 3) 1).cx
  --> a : Cx zk (4 * (zTT + 2) + 0 - 2) (4 * (zTT + 2) + 0 + 1) Fine (fun d => SS 2 (sqr (XI (zTT + 2) 0 d))) fun d => sqr (XX (zTT + 2) 0 d)
  --> b : Cx zk (4 * (zTT + 3) + 1 - 2) (4 * (zTT + 3) + 1 + 1) Fine (fun d => SS 3 (sqr (XI (zTT + 3) 1 d))) fun d => sqr (XX (zTT + 3) 1 d)
  rw [XI_eq _ _ zTT] at a b
  --> a : Cx zk (4 * (zTT + 2) + 0 - 2) (4 * (zTT + 2) + 0 + 1) Fine (fun d => SS 2 (sqr (XX zTT 0 d))) fun d => sqr (XX (zTT + 2) 0 d)
  --> b : Cx zk (4 * (zTT + 3) + 1 - 2) (4 * (zTT + 3) + 1 + 1) Fine (fun d => SS 3 (sqr (XX zTT 1 d))) fun d => sqr (XX (zTT + 3) 1 d)
  have q (κ m) := big0.quad_Bq (κ := κ) quad_QQ m
  --> q : ∀ (κ : Ltr → Ltr → ℝ) (m : ℕ), Quad (big0.Bq QQ κ m)
  have H := (((at0 s _ le_rfl).map (pos_SS 2)).use a).symm.map (pos_SS 3) |>.use b
  --> H : Pr zk (4 * (zTT + 3) + 1 + 1) Fine (fun d => sqr (XX (zTT + 3) 1 d)) (fun d => sqr (XX (zTT + 2) 0 d)) (SS 3 QT) (SS 2 QT)
  have H := (H.symm.mono H.g' (quad_QQ.cnv small0.H small0.w) (by simp) (F2 two_pos s.q)).symm.mono H.g
    ((q small0.κ 0).mul zero_le_one) (by simp) fun x => (one_mul _).trans_le (F2 one_lt_two s.q x)
  --> H : Pr zk (4 * (zTT + 3) + 1 + 1) Fine (fun d => sqr (XX (zTT + 3) 1 d)) (fun d => sqr (XX (zTT + 2) 0 d)) (fun x => 1 * big0.Bq QQ small0.κ 0 x) (cnv small0.H small0.w QQ)
  have L := @pos_SS (zn 1) (zn 1) 4 4 _ 4
  --> L : Pos (SS 4)
  have p0 := pos_mul (@isL_km (zn 1) _) 1.4328; have p1 := pos_mul (@isL_id (Sp (zn 1) 4) _) 13.62155; have p4 := pos_mul (@isL_id (Sp (zn 1) 4) _) 5581.95995
  --> p0 : Pos fun Q x => 1.4328 * Q (km x);  p1 : Pos fun Q x => 13.62155 * Q x
  --> p4 : Pos fun Q x => 5581.95995 * Q x
  have p := p1.add (p4.comp (L.comp (L.comp L)))
  --> p : Pos fun Q => (fun x => 13.62155 * Q x) + fun x => 5581.95995 * SS 4 (SS 4 (SS 4 Q)) x
  have H := (cxL 0).imp ((XX_adq (zTT + 3) 1 _).map p0) p ((H.map (p0.add (p.comp L))).wait (by omega))
  simp only [← add_assoc (G := QF _)] at H
  have H := ((((cxL 1).map L).trans (cxL 2)).map L |>.trans (cxL 3)).imp (((XX_adq (zTT + 3) 1 _).map p0).add ((XX_adq (zTT + 4) 1 _).map p1)) p4 (H.wait (by omega))
  have c := (act 9 (zTT + 8) 1).cx
  --> c : Cx zk (4 * (zTT + 8) + 1 - 2) (4 * (zTT + 8) + 1 + 1) Fine (fun d => SS 9 (sqr (XI (zTT + 8) 1 d))) fun d => sqr (XX (zTT + 8) 1 d)
  refine (Pr.use (H.mono ?_ ?_ (fun _ _ x => (F9 x).ge) fun x => ?_) c :).symm
  --> ⊢ AdQ (4 * (zTT + (3 + 4)) + 1 + 1) fun x => SS 9 (sqr (XI (zTT + 8) 1 x))
  · exact cast (congrArg _ (funext₂ fun _ x => (F9 x).symm)) H.g
  --> ⊢ Quad QY
  · exact ((((q _ _).mul (by norm_num)).add ((q _ _).mul (by norm_num))).add ((q _ _).mul (by norm_num))).mul (by norm_num)
  --> x : Sp (zn 1) 4 → ℝ
  --> ⊢ QY x ≤ (((fun x => 1.4328 * (1 * big0.Bq QQ small0.κ 0 (km x))) + fun x => 13.62155 * SS 4 (fun x => 1 * big0.Bq QQ small0.κ 0 x) x) + fun x => 5581.95995 * SS 4 (SS 4 (SS 4 (SS 4 fun x => 1 * big0.Bq QQ small0.κ 0 x))) x) x
  have e : big0.Bq QQ small0.κ 0 (km x) = big0.Bq QQ small0.κ0 0 x := by simp only [Big.Bq, cnv]; congr! 3; /-> x✝¹ : Rg × Ltr;  a✝ : x✝¹ ∈ univ;  x✝ : Ix (zn 1) × Rg  ⊢ ∑ k, kr small0.H' small0.κ x✝¹ (x✝.2, k) * km x (x✝.1, k) = ∑ k, kr small0.H' small0.κ0 x✝¹ (x✝.2, k) * x (x✝.1, k) -/ gsum [kr, km, small0, zw, Nat.reduceLT]
  simp only [F4, Pi.add_apply, ← Big.Bq.eq_2, QY, e]
  --> ⊢ 0.97 * (5629 * big0.Bq QQ small0.κ 4 x + 13.6 * big0.Bq QQ small0.κ 1 x + 1.44 * big0.Bq QQ small0.κ0 0 x) ≤ 1.4328 * (1 * big0.Bq QQ small0.κ0 0 x) + 13.62155 * (0.995 * 1 * big0.Bq QQ small0.κ (Nat.succ 0) x) + 5581.95995 * (0.995 * (0.995 * (0.995 * (0.995 * 1))) * big0.Bq QQ small0.κ (Nat.succ 0).succ.succ.succ x)
  linarith [(q small0.κ 4).pos x, (q small0.κ 1).pos x, (q small0.κ0 0).pos x]

theorem Pr.tst {I} [Fintype I] {k} {G G' : Draw → _} {Q Q' : QF I} (H : Pr zk k Fine (fun d => sqr (I := Fin zb) (G d)) (fun d => sqr (I := Fin zb) (G' d)) Q Q') {R θ} (r : Biq R) (θ0 : 0 < θ)
    (h : ∀ d ∈ Fine, zLam ^ 2 * ∑ c, ∑ e, R (G d c) (G' d e) ≤ θ) : bi R Q Q' ≤ θ := by
  have := a_lam.1
  --> this : 0 < zLam
  refine (H.test (θ := θ / zLam ^ 2) (Λ := zLam ^ 2) r fine (by positivity) (by positivity) (by convert a_lam.2.1 <;> norm_num) fun d f => ?_).trans_eq (by field)
  --> d : Draw;  f : d ∈ Fine  ⊢ bi R (sqr (G d)) (sqr (G' d)) ≤ θ / zLam ^ 2
  grw [← h d f, bi, (r.tr _).tr2_sqr]; /-> ⊢ ∑ c, tr2 (sqr (G' d)) (R (G d c)) ≤ (zLam ^ 2 * ∑ c, ∑ e, R (G d c) (G' d e)) / zLam ^ 2 -/ simp [(r.1 _).tr2_sqr, this.ne']

theorem At.one {t Q h θ} (H : At n m t t Q Q) (q : Quad h) (θ0 : 0 < θ)
    (l : ∀ d ∈ Fine, ∀ w < 2, zLam * ∑ c, h (XX t w d c) ≤ θ) : tr2 Q h ≤ θ := by
  refine le_of_sq_le_sq ?_ θ0.le
  --> ⊢ tr2 Q h ^ 2 ≤ θ ^ 2
  sumle [bi, tr2, sq] H.tst (R := (h · * h ·)) ⟨fun _ => q.mul (q.pos _), fun y => by simpa [mul_comm] using q.mul (q.pos y)⟩ (mul_pos θ0 θ0) fun d f => by
    --> d : Draw;  f : d ∈ Fine  ⊢ zLam ^ 2 * ∑ c, ∑ e, h (XX t 0 d c) * h (XX t 1 d e) ≤ θ * θ
    sumle mul_le_mul (l d f 0 two_pos) (l d f 1 one_lt_two) (mul_nonneg a_lam.1.le (sum_nonneg fun _ _ => q.pos _)) θ0.le

end Kag

end
end

section -- K.Test


/-! What the final tests of the sketches show. -/
noncomputable section
namespace Kag
open Finset Numerics Chance
set_option maxHeartbeats 400000

variable {d : Draw} {X : Type} [Fintype X]

def CC (Z : Ltr → X → X → ℝ) (x y : X × Rg → ℝ) (c : Ctr Rg) : ℝ := dotr (fun i => x (i, c.1)) (mv (Z c.2.1) fun i => y (i, c.2.2))
def XF (d : Draw) (w c : ℕ) : Sp (zn 1) 12 → ℝ := vec fun j s i a => yX d w c j s a i

theorem XF_eq {w} (h : w < 2) (c : Fin zb) : XF d w c = XX (zTT + 1) w d c := by
  ext; /-> x✝ : Sp (zn 1) 12  ⊢ XF d w (↑c) x✝ = XX (zTT + 1) w d c x✝ -/ gsum [XF, yX, h, XX, XN, yG0, yG1]

def uz (t) {n m} (x : Sp n m → ℝ) (p : Sp n m) := x p / zze t p.1.1 p.1.2.2

theorem nn_XX (p) {w} (h : w < 2) (c) : nn (I := Sz p) (uz p (XX (zTT + p) w d c)) ≤ ynn d p w c := by
  have this (s x y z : ℝ) : (s * (x + y) / z) ^ 2 ≤ (s / z) ^ 2 * (1.1 * x ^ 2 + 11 * y ^ 2) := by
    rw [mul_div_right_comm, mul_pow]; gcongr; /-> ⊢ (x + y) ^ 2 ≤ 1.1 * x ^ 2 + 11 * y ^ 2 -/ linarith [sq_nonneg (x - 10 * y)]
  unfold nn uz XX vec XN
  --> ⊢ ∑ i, (Numerics.zs (zTT + p) ↑i.1.fst ↑i.1.snd.2 * (yW d (zTT + p) w ↑c ↑i.1.fst ↑i.1.snd.1 ↑i.1.snd.2 ↑i.2 + ∑ e, yg1 d (zTT + p) w ↑i.1.fst ↑i.1.snd.1 ↑i.2 ↑c ↑e * yg0 d (zTT + p) w ↑i.1.snd.2 ↑e) / zze p ↑i.1.fst ↑i.1.snd.2) ^ 2 ≤ ynn d p w ↑c
  grw [this, sum_mul_sq_le_sq_mul_sq]
  --> ⊢ ∑ i, (… / zze p ↑i.1.fst ↑i.1.snd.2) ^ 2 * (1.1 * … ^ 2 + 11 * ((∑ i_1, yg1 d (zTT + p) w ↑i.1.fst ↑i.1.snd.1 ↑i.2 ↑c ↑i_1 ^ 2) * ∑ i_1, yg0 d (zTT + p) w ↑i.1.snd.2 ↑i_1 ^ 2)) ≤ ynn d p w ↑c
  apply le_of_eq; /-> ⊢ … = ynn d p w ↑c -/ gsum [ynn, h, yG0, yG1, ysz]

theorem dot_pert (o : X → ℝ) {x y a b : X → ℝ} (h : nn (x - a) ≤ 1) (g : nn (y - b) ≤ 1) :
    |dotr (o * x) y - dotr (o * a) b| ≤ √(nn (o * a)) + √(nn (o * b)) + √(nn o) := by
  have this {v u e : X → ℝ} (h : nn e ≤ 1) (l : nn v ≤ nn u) : |dotr v e| ≤ √(nn u) :=
    Real.abs_le_sqrt ((dotr_sq v e).trans ((mul_le_of_le_one_right (nn_nonneg _) h).trans l))
  refine le_of_eq_of_le (congrArg abs ?_) (norm_add_le_of_le (E := ℝ) (norm_add_le_of_le (this g le_rfl) (this h le_rfl))
    (this (v := o * (x - a)) g (∑≤ i : _, ?_)))
  --> ⊢ dotr (o * x) y - dotr (o * a) b = dotr (o * a) (y - b) + dotr (o * b) (x - a) + dotr (o * (x - a)) (y - b)
  · gsum [Pi.mul_apply]
  --> i : X;  x✝ : i ∈ univ  ⊢ (o * (x - a)) i ^ 2 ≤ o i ^ 2
  grw [Pi.mul_apply, mul_pow, single_le_sum (fun i _ => sq_nonneg ((x - a) i)) (mem_univ i), ← nn, h, mul_one]



variable [Fac]

theorem subs : ∀ n, red0.Sub (red0.F^[n] 0) := red0.sub fun Q s => by
  --> ⊢ tr2 Q nn < red0.C
  have := a_lam.1; have p := a_rho.2.2.2
  --> this : 0 < zLam;  p : 0 < zP
  refine ((at0 s _ le_rfl).one (θ := 0.99 * zP) quad_nn (by linarith) fun d f w l => ?_).trans_lt (mul_lt_of_lt_one_left p (by norm_num))
  --> d : Draw;  f : d ∈ Fine;  w : ℕ;  l : w < 2  ⊢ zLam * ∑ c, nn (XX zTT w d c) ≤ 0.99 * zP
  grw [← ((mainOf f.1).1.1 w l).1, sum_range, ← nn_XX 0 l]
  --> ⊢ zLam * ∑ c, nn (XX zTT w d c) ≤ zLam * ∑ i, nn (uz 0 (XX (zTT + 0) w d i))
  gcongr; refine (congrArg nn (funext fun p => ?_)).ge
  --> c : Fin zb;  a✝ : c ∈ univ;  p : Sp (zn 0) 1  ⊢ uz 0 (XX (zTT + 0) w d c) p = XX zTT w d c p
  exact (congrArg _ (a_wt _ p.1.1.2 _ p.1.2.2.2).2.1).trans (div_one _)

def zz (x y) := sqr mach0.rows (CC big0.Z x y)
theorem biq_zz : Biq zz := ⟨fun _ => (quad_sqr _).comp fun _ _ _ => by ext; csum [CC], fun _ => (quad_sqr _).comp fun _ _ _ => by ext; /-> x✝ : Ctr Rg  ⊢ CC big0.Z (x✝³ + x✝¹ • x✝²) x✝⁴ x✝ = (CC big0.Z x✝³ x✝⁴ + x✝¹ • CC big0.Z x✝² x✝⁴) x✝ -/ csum [CC]⟩

theorem XF_f : XF d 2 0 = lya0.f := by ext; /-> x✝ : Sp (zn 1) 12  ⊢ XF d 2 0 x✝ = lya0.f x✝ -/ simp [XF, yX, lya0]
theorem nn_f : nn (uz 1 (XF d 2 0)) ≤ ynn d 1 2 0 := by apply le_of_eq; /-> ⊢ nn (uz 1 (XF d 2 0)) = ynn d 1 2 0 -/ gsum [uz, XF_f, lya0, ynn, lt_irrefl]

theorem zz_le {w c W C} (h : nn (uz 1 (XF d w c)) ≤ ynn d 1 w c) (g : nn (uz 1 (XF d W C)) ≤ ynn d 1 W C) :
    sqr mach0.rows (CC big0.Z (XF d w c) (XF d W C) - c3 (yC d w c W C)) ≤ zout * ynn d 1 w c * ynn d 1 W C ∧
    zz (XF d w c) (XF d W C) ≤ yzz d w c W C := by
  refine (and_iff_left_of_imp fun h => ?_).2 ?_
  --> h : sqr mach0.rows (CC big0.Z (XF d w c) (XF d W C) - c3 (yC d w c W C)) ≤ zout * ynn d 1 w c * ynn d 1 W C
  --> ⊢ zz (XF d w c) (XF d W C) ≤ yzz d w c W C
  · grw [yzz, ← h, zz, ← add_sub_cancel (c3 (yC d w c W C)) (CC _ _ _), (quad_sqr _).cvx (p := 1.001) (q := 1001) _ _ (by norm_num) (by norm_num),
      add_sub_cancel, rows0]
    generalize sqr mach0.rows _ = z
    --> z : ℝ
    --> ⊢ 1.001 * ∑ p, ∑ q, c3 (yC d w c W C) p * c3 (zN 1 1 ↑p.1 ↑p.2.1 ↑p.2.2) q * c3 (yC d w c W C) q + 1001 * z ≤ 1.001 * ((∑ xa ∈ range 12, ∑ xk ∈ range 4, ∑ xb ∈ range 12, zf xa xk xb * cC d w c W C xa xk xb) ^ 2 + ∑ xa ∈ range 12, ∑ xk ∈ range 4, ∑ xb ∈ range 12, cC d w c W C xa xk xb * ∑ ya ∈ range 12, ∑ yk ∈ range 4, ∑ yb ∈ range 12, zG xa xk xb ya yk yb * cC d w c W C ya yk yb) + 1001 * z
    apply le_of_eq; /-> ⊢ 1.001 * ∑ p, ∑ q, c3 (yC d w c W C) p * c3 (zN 1 1 ↑p.1 ↑p.2.1 ↑p.2.2) q * c3 (yC d w c W C) q + 1001 * z = 1.001 * ((∑ xa ∈ range 12, ∑ xk ∈ range 4, ∑ xb ∈ range 12, zf xa xk xb * cC d w c W C xa xk xb) ^ 2 + ∑ xa ∈ range 12, ∑ xk ∈ range 4, ∑ xb ∈ range 12, cC d w c W C xa xk xb * ∑ ya ∈ range 12, ∑ yk ∈ range 4, ∑ yb ∈ range 12, zG xa xk xb ya yk yb * cC d w c W C ya yk yb) + 1001 * z -/ gsum [zN, cC, c3]
  --> ⊢ sqr mach0.rows (CC big0.Z (XF d w c) (XF d W C) - c3 (yC d w c W C)) ≤ zout * ynn d 1 w c * ynn d 1 W C
  let Z := site (fun j J k i I => if i < zin j ∧ I < zin J then 0 else zZb j J k i I * (zze 1 j i * zze 1 J I)) zcz
  have e (p) [Decidable p] (x : ℝ) : (if p then 0 else x) = x - if p then x else 0 := by grind
  have z : fro mach0.rows * ∑ k, fro (Z k) ≤ zout := by
    refine (mul_le_mul_of_nonneg_left (∑≤ k : _, ∑≤ p : _, ∑≤ q : _, sum_mul_sq_le_sq_mul_sq _ _ _) (by unfold fro nn; positivity)).trans_eq ?_
    --> ⊢ fro mach0.rows * ∑ i, ∑ i_1, ∑ i_2, (∑ i ∈ range (znb0 ↑i_1.fst ↑i_2.fst), (fun j J k i I => if i < zin j ∧ I < zin J then 0 else zZb j J k i I * (zze 1 j i * zze 1 J I)) (↑i_1.fst) (↑i_2.fst) i ↑i_1.snd.2 ↑i_2.snd.2 ^ 2) * ∑ i_3 ∈ range (znb0 ↑i_1.fst ↑i_2.fst), zcz (↑i) (↑i_1.fst) (↑i_2.fst) i_3 ↑i_1.snd.1 ↑i_2.snd.1 ^ 2 = zout
    simp only [ite_pow, zero_pow two_ne_zero]
    --> ⊢ fro mach0.rows * ∑ x, ∑ x_1, ∑ x_2, (∑ x ∈ range (znb0 ↑x_1.fst ↑x_2.fst), if ↑x_1.snd.2 < zin ↑x_1.fst ∧ ↑x_2.snd.2 < zin ↑x_2.fst then 0 else (zZb (↑x_1.fst) (↑x_2.fst) x ↑x_1.snd.2 ↑x_2.snd.2 * (zze 1 ↑x_1.fst ↑x_1.snd.2 * zze 1 ↑x_2.fst ↑x_2.snd.2)) ^ 2) * ∑ i ∈ range (znb0 ↑x_1.fst ↑x_2.fst), zcz (↑x) (↑x_1.fst) (↑x_2.fst) i ↑x_1.snd.1 ↑x_2.snd.1 ^ 2 = zout
    gsum [↓e, zout, zZF, fro, Fintype.sum_option, Pt.rows, Option.elim, mach0, pt0, c3, zN, zG]
  rw [show _ - c3 _ = CC Z (uz 1 (XF d w c)) (uz 1 (XF d W C)) by
    trans CC (site (fun j J k i I => if i < zin j ∧ I < zin J then 0 else zZb j J k i I) zcz) (XF d w c) (XF d W C); swap
    --> ⊢ CC (site (fun j J k i I => if i < zin j ∧ I < zin J then 0 else zZb j J k i I) zcz) (XF d w c) (XF d W C) = …
    · have n (p : Ix (zn 1)) := (a_wt _ p.1.2 _ p.2.2.2).2.2
      --> n : ∀ (p : Ix (zn 1)), zze 1 ↑p.fst ↑p.snd.2 ≠ 0
      ext; simp only [CC, dotr, mv, Z, site, uz, mul_sum, sum_mul]; congr! 3 with p _ q
      --> x✝¹ : Ctr Rg;  p : Ix (zn 1);  a✝² : p ∈ univ;  q : Ix (zn 1);  a✝¹ : q ∈ univ
      --> a✝ : x✝ ∈ range (znb0 ↑p.fst ↑q.fst)  ⊢ (long)
      have := n p; have := n q; /-> this✝ : zze 1 ↑p.fst ↑p.snd.2 ≠ 0;  this : zze 1 ↑q.fst ↑q.snd.2 ≠ 0  ⊢ (long) -/ split <;> field
    --> ⊢ … = CC (site (fun j J k i I => if i < zin j ∧ I < zin J then 0 else zZb j J k i I) zcz) (XF d w c) (XF d W C)
    ext; simp only [Pi.sub_apply, c3, yC, yZ, sum_range (n := 6), fun (j : Fin 6) => sum_lt (a_size.1 j j.2).2.2, ite_nz]
    --> x✝ : Ctr Rg  ⊢ (long)
    gsum [CC, yZb, big0, XF, ↓e,
    show ∀ p [Decidable p] (x : ℝ), (if p then if p then x else 0 else 0) = if p then x else 0 by grind]]
  --> ⊢ sqr mach0.rows (CC Z (uz 1 (XF d w c)) (uz 1 (XF d W C))) ≤ zout * ynn d 1 w c * ynn d 1 W C
  generalize uz 1 (XF d w c) = x at *; generalize uz 1 (XF d W C) = y at *
  --> x : Sp (zn 1) 12 → ℝ;  h : nn x ≤ ynn d 1 w c;  y : Sp (zn 1) 12 → ℝ;  g : nn y ≤ ynn d 1 W C
  --> ⊢ sqr mach0.rows (CC Z x y) ≤ zout * ynn d 1 w c * ynn d 1 W C
  have := nn_nonneg x; have := this.trans h; have := nn_nonneg y; have := this.trans g
  --> this✝² : 0 ≤ nn x;  this✝¹ : 0 ≤ ynn d 1 w c;  this✝ : 0 ≤ nn y;  this : 0 ≤ ynn d 1 W C
  refine (nn_mv mach0.rows _).trans ?_
  --> ⊢ fro mach0.rows * nn (CC Z x y) ≤ zout * ynn d 1 w c * ynn d 1 W C
  grw [← z, ← h, ← g, mul_assoc, mul_assoc]; gcongr
  --> ⊢ 0 ≤ fro mach0.rows
  any_goals unfold fro nn; positivity
  --> ⊢ nn (CC Z x y) ≤ (∑ k, fro (Z k)) * (nn x * nn y)
  refine (∑≤ c : _, (dotr_sq _ _).trans (mul_le_mul_of_nonneg_left (nn_mv _ _) (nn_nonneg _))).trans_eq ?_; /-> ⊢ ∑ i, (nn fun i_1 => x (i_1, i.1)) * (fro (Z i.2.1) * nn fun i_1 => y (i_1, i.2.2)) = (∑ k, fro (Z k)) * (nn x * nn y) -/ gsum [c3]

def i0 : Ix (zn 1) := ⟨0, ⟨0, one_pos⟩, ⟨0, a_size.2.1⟩⟩

theorem top_le : tr2 (red0.up QT) (fun x => zz x lya0.f + zz lya0.f x + 0.1 * sqr (fun a : Rg => Pi.single (i0, a) 1) x) ≤ 0.005 :=
  (at1 (subs _)).one (((biq_zz.2 _).add (biq_zz.1 _)).add ((quad_sqr _).mul (by norm_num))) (by norm_num) fun d f w l => by
    --> ⊢ zLam * ∑ c, (zz (XX (zTT + 1) w d c) lya0.f + zz lya0.f (XX (zTT + 1) w d c) + 0.1 * sqr (fun a => Pi.single (i0, a) 1) (XX (zTT + 1) w d c)) ≤ 5e-3
    grw [← ((mainOf f.1).1.1 w l).2, ytop, sum_range]
    --> ⊢ … ≤ zLam * ∑ i, (yzz d w (↑i) 2 0 + yzz d 2 0 w ↑i + 0.1 * ∑ a ∈ range 12, yX d w (↑i) 0 0 a 0 ^ 2)
    refine mul_le_mul_of_nonneg_left (∑≤ c : _, ?_) a_lam.1.le
    --> c : Fin zb;  x✝ : c ∈ univ
    --> ⊢ … + … ≤ yzz d w (↑c) 2 0 + yzz d 2 0 w ↑c + 0.1 * ∑ a ∈ range 12, yX d w (↑c) 0 0 a 0 ^ 2
    have n : nn (uz 1 (XF d w c)) ≤ _ := (XF_eq l c).symm ▸ nn_XX (d := d) 1 l c
    --> n : nn (uz 1 (XF d w ↑c)) ≤ ynn d 1 w ↑c
    grw [← (zz_le n nn_f).2, ← (zz_le nn_f n).2, XF_f, ← XF_eq l]
    --> ⊢ zz (XF d w ↑c) lya0.f + zz lya0.f (XF d w ↑c) + 0.1 * sqr (fun a => Pi.single (i0, a) 1) (XF d w ↑c) ≤ zz (XF d w ↑c) lya0.f + zz lya0.f (XF d w ↑c) + …
    simp [sqr, dotr, Pi.single_apply, XF, vec, i0, sum_range]

theorem hZ0 : bi zz QQ QQ ≤ 1.02 ∧ ∑ a, QQ (Pi.single (i0, a) 1) ≤ 1.26 := by
  have at1 := at1 (subs _)
  --> at1 : At (zn 1) 12 (zTT + 1) (zTT + 1) (red0.up QT) (red0.up QT)
  have a := at1.tst biq_zz (by norm_num) fun d f => le_trans (by
    --> d : Draw;  f : d ∈ Fine
    --> ⊢ zLam ^ 2 * ∑ c, ∑ e, zz (XX (zTT + 1) 0 d c) (XX (zTT + 1) 1 d e) ≤ zLam ^ 2 * ∑ c ∈ range zb, ∑ C ∈ range zb, yzz d 0 c 1 C
    simp only [sum_range]; gcongr with c _ e
    --> c : Fin zb;  a✝¹ : c ∈ univ;  e : Fin zb;  a✝ : e ∈ univ
    --> ⊢ zz (XX (zTT + 1) 0 d c) (XX (zTT + 1) 1 d e) ≤ yzz d 0 (↑c) 1 ↑e
    have n {w} (l : w < 2) (c : Fin zb) : nn (uz 1 (XF d w c)) ≤ ynn d 1 w c := (XF_eq l c).symm ▸ nn_XX 1 l c
    simpa [XF_eq] using (zz_le (n two_pos c) (n one_lt_two e)).2) (mainOf f.1).1.2.1
  --> a : bi zz (red0.up QT) (red0.up QT) ≤ 8e-3
  obtain ⟨d, f⟩ := MeasureTheory.nonempty_of_measureReal_ne_zero (fine.trans' (by norm_num)).ne'
  --> d : Draw;  f : d ∈ Fine
  have b := (zz_le nn_f nn_f).2.trans (mainOf f.1).1.2.2.1
  --> b : zz (XF d 2 0) (XF d 2 0) ≤ 1.004
  have e {h} (q : Quad h) : tr2 QQ h = 1.001 * h lya0.f + tr2 (red0.up QT) h := by
    rw [q.tr2_comm quad_QQ, q.tr2_comm at1.q]; nth_rw 2 [← q.eq]; /-> ⊢ tr2 h QQ = 1.001 * sqr (fam h) lya0.f + tr2 h (red0.up QT) -/ sumeq [tr2, QQ, Qf, sqr, dotr_comm lya0.f]
  have c := top_le
  --> c : (tr2 (red0.up QT) fun x => zz x lya0.f + zz lya0.f x + 0.1 * sqr (fun a => Pi.single (i0, a) 1) x) ≤ 5e-3
  have p {h} (q : Quad h) : 0 ≤ tr2 (red0.up QT) h := sum_nonneg fun _ _ => q.pos _
  have s := quad_sqr fun a : Rg => Pi.single (i0, a) 1
  --> s : Quad (sqr fun a => Pi.single (i0, a) 1)
  have t : sqr (fun a : Rg => Pi.single (i0, a) 1) lya0.f ≤ 1.2 := by simpa [sqr, dotr, Pi.single_apply, lya0, vec, i0, sum_range] using a_side.2.2
  rw [← quad_QQ.swap, ← tr2, e s, bi, e (biq_zz.tr _)]
  --> ⊢ (1.001 * tr2 QQ (zz lya0.f) + tr2 (red0.up QT) fun x => tr2 QQ (zz x)) ≤ 1.02 ∧ 1.001 * sqr (fun a => Pi.single (i0, a) 1) lya0.f + tr2 (red0.up QT) (sqr fun a => Pi.single (i0, a) 1) ≤ 1.26
  have p1 := p (biq_zz.1 lya0.f); have p2 := p (biq_zz.2 lya0.f); have p3 := p s
  --> p1 : 0 ≤ tr2 (red0.up QT) (zz lya0.f);  p2 : 0 ≤ tr2 (red0.up QT) fun x => zz x lya0.f
  --> p3 : 0 ≤ tr2 (red0.up QT) (sqr fun a => Pi.single (i0, a) 1)
  simp only [e (biq_zz.1 _)]
  --> ⊢ (1.001 * (1.001 * zz lya0.f lya0.f + tr2 (red0.up QT) (zz lya0.f)) + tr2 (red0.up QT) fun x => 1.001 * zz x lya0.f + tr2 (red0.up QT) (zz x)) ≤ 1.02 ∧ …
  simp only [tr2, bi, sum_add_distrib, ← mul_sum, XF_f] at a b c p1 p2 p3 ⊢
  --> a : ∑ r, ∑ r_1, zz (fam (red0.up QT) r) (fam (red0.up QT) r_1) ≤ 8e-3
  --> p1 : 0 ≤ ∑ r, zz lya0.f (fam (red0.up QT) r)
  --> p3 : 0 ≤ ∑ r, sqr (fun a => Pi.single (i0, a) 1) (fam (red0.up QT) r);  b : zz lya0.f lya0.f ≤ 1.004
  --> c : ∑ x, zz (fam (red0.up QT) x) lya0.f + ∑ x, zz lya0.f (fam (red0.up QT) x) + 0.1 * ∑ i, sqr (fun a => Pi.single (i0, a) 1) (fam (red0.up QT) i) ≤ 5e-3
  --> p2 : 0 ≤ ∑ x, zz (fam (red0.up QT) x) lya0.f
  --> ⊢ 1.001 * (1.001 * zz lya0.f lya0.f + ∑ r, zz lya0.f (fam (red0.up QT) r)) + (1.001 * ∑ i, zz (fam (red0.up QT) i) lya0.f + ∑ x, ∑ r, zz (fam (red0.up QT) x) (fam (red0.up QT) r)) ≤ 1.02 ∧ … + ∑ r, sqr (fun a => Pi.single (i0, a) 1) (fam (red0.up QT) r) ≤ 1.26
  constructor <;> linarith

def omv (t) {m} (p : Sp (zn 1) m) := yom 0 t p.1.1 p.1.2.2

def DV (m t w : ℕ) (x : Sp (zn 1) 4 → ℝ) : Sp (zn 1) m → ℝ := av (zTT + 9 + 2 * t + w) (5 + 2 * t + w) * mv (tp (KY (5 + 2 * t + w) 0)) x

theorem del_eq (x y) : dotr y (mv big0.Δ x) = zc * dotr (omv 0 * DV 4 0 0 x) (DV 4 0 1 y) - dotr (omv 1 * DV 1 1 0 x) (DV 1 1 1 y) := by
  have this (t m) (h : t < 2) : dotr (omv t * DV m t 0 x) (DV m t 1 y) =
      dotr (C := Sp (zn 1) m) (mv (tp (op (zo (5 + 2 * t)) (zK (5 + 2 * t) 0))) x) (mv (tp (op (zo (5 + 2 * t + 1)) (zK (5 + 2 * t + 1) 0))) y) := by
    refine sum_congr rfl fun p _ => ?_
    --> p : Sp (zn 1) m;  x✝ : p ∈ univ  ⊢ (omv t * DV m t 0 x) p * DV m t 1 y p = mv … x p * mv … y p
    have a (w) (l : w < 2) := (a_one (9 + 2 * t + w) (by omega) _ p.1.1.2 _ p.1.2.2.2).resolve_left (by omega)
    --> a : ∀ w < 2, za (zTT + (9 + 2 * t + w)) (zo (zty (zTT + (9 + 2 * t + w)))) ↑p.1.fst ↑p.1.snd.2 * Numerics.zs (zTT + (9 + 2 * t + w)) ↑p.1.fst ↑p.1.snd.2 = 1
    simp +contextual only [← add_assoc, fun w (l : w < 2) => (act (5 + 2 * t + w) (zTT + 9 + 2 * t + w) w).2.2] at a
    --> a : ∀ w < 2, za (zTT + 9 + 2 * t + w) (zo (5 + 2 * t + w)) ↑p.1.fst ↑p.1.snd.2 * Numerics.zs (zTT + 9 + 2 * t + w) ↑p.1.fst ↑p.1.snd.2 = 1
    have b := a 0 two_pos; have a := a 1 one_lt_two
    --> b : za (zTT + 9 + 2 * t + 0) (zo (5 + 2 * t + 0)) ↑p.1.fst ↑p.1.snd.2 * Numerics.zs (zTT + 9 + 2 * t + 0) ↑p.1.fst ↑p.1.snd.2 = 1
    --> a : za (zTT + 9 + 2 * t + 1) (zo (5 + 2 * t + 1)) ↑p.1.fst ↑p.1.snd.2 * Numerics.zs (zTT + 9 + 2 * t + 1) ↑p.1.fst ↑p.1.snd.2 = 1
    simp only [Pi.mul_apply, omv, yom, DV, KY, av, add_zero] at b ⊢
    --> b : za (zTT + 9 + 2 * t) (zo (5 + 2 * t)) ↑p.1.fst ↑p.1.snd.2 * Numerics.zs (zTT + 9 + 2 * t) ↑p.1.fst ↑p.1.snd.2 = 1
    --> ⊢ Numerics.zs (zTT + 9 + 2 * t) ↑p.1.fst ↑p.1.snd.2 * Numerics.zs (zTT + 9 + 2 * t + 1) ↑p.1.fst ↑p.1.snd.2 * (za (zTT + 9 + 2 * t) (zo (5 + 2 * t)) ↑p.1.fst ↑p.1.snd.2 * …) * (za (zTT + 9 + 2 * t + 1) (zo (5 + 2 * t + 1)) ↑p.1.fst ↑p.1.snd.2 * …) = mv (tp (op (zo (5 + 2 * t)) (zK (5 + 2 * t) 0))) x p * mv (tp (op (zo (5 + 2 * t + 1)) (zK (5 + 2 * t + 1) 0))) y p
    clear * - a b; grind
  rw [this 0 4 two_pos, this 1 1 one_lt_two]
  --> ⊢ dotr y (mv big0.Δ x) = zc * dotr (mv (tp (op (zo (5 + 2 * 0)) (zK (5 + 2 * 0) 0))) x) (mv (tp (op (zo (5 + 2 * 0 + 1)) (zK (5 + 2 * 0 + 1) 0))) y) - dotr (mv (tp (op (zo (5 + 2 * 1)) (zK (5 + 2 * 1) 0))) x) (mv (tp (op (zo (5 + 2 * 1 + 1)) (zK (5 + 2 * 1 + 1) 0))) y)
  unfold zK zo zkD; norm_num only
  gsum [Big.Δ, big0, small0, enc0, zgb, zgate, and_false, false_or]

theorem del_le : 5629 * big0.del QQ small0.κ 4 + 13.6 * big0.del QQ small0.κ 1 + 1.44 * big0.del QQ small0.κ0 0 ≤ zth 1 ^ 2 := by
  have θ := a_th 1 (by simp)
  --> θ : 0 < zth 1
  have H := at2 (subs _)
  --> H : At (zn 1) 4 (zTT + 2) (zTT + 8) (cnv small0.H small0.w QQ) QY
  have b : Biq fun x y => dotr y (mv big0.Δ x) ^ 2 := ⟨fun x => by simpa only [dotr_comm] using quad_dot (mv big0.Δ x), fun y => (quad_dot y).comp (isL_mv _)⟩
  have a := H.tst (θ := zth 1 ^ 2 / 1.227) b (by positivity) fun d f => ?_
  --> a : bi (fun x y => dotr y (mv big0.Δ x) ^ 2) (cnv small0.H small0.w QQ) QY ≤ zth 1 ^ 2 / 1.227
  · simp only [bi, tr2, fun x => show ∑ r, dotr (fam QY r) x ^ 2 = _ from congrFun H.q'.eq x] at a
    --> a : ∑ r, QY (mv big0.Δ (fam (cnv small0.H small0.w QQ) r)) ≤ zth 1 ^ 2 / 1.227
    refine le_trans ?_ (show 1.19 / 0.97 * (zth 1 ^ 2 / 1.227) ≤ zth 1 ^ 2 by field_simp; /-> ⊢ 1.19 ≤ 0.97 * 1.227 -/ norm_num)
    --> ⊢ … ≤ 1.19 / 0.97 * (zth 1 ^ 2 / 1.227)
    grw [← a]; simp only [QY, Big.del, hs, sum_add_distrib, ← mul_sum]; apply le_of_eq; ring!
  --> d : Draw;  f : d ∈ Fine
  --> ⊢ zLam ^ 2 * ∑ c, ∑ e, dotr (XX (zTT + 8) 1 d e) (mv big0.Δ (XX (zTT + 2) 0 d c)) ^ 2 ≤ zth 1 ^ 2 / 1.227
  grw [← (mainOf f.1).2.1, mul_assoc, mul_div_cancel_left₀ _ (by norm_num)]; simp only [ydel, sum_range]
  --> ⊢ … ≤ zLam ^ 2 * ∑ i, ∑ i_1, (|zc * yM d 0 ↑i ↑i_1 - yM d 1 ↑i ↑i_1| + zc * yE d 0 ↑i ↑i_1 + yE d 1 ↑i ↑i_1) ^ 2
  refine mul_le_mul_of_nonneg_left (∑≤ c : _, ∑≤ e : _, (sq_abs _).ge.trans (pow_le_pow_left₀ (abs_nonneg _) ?_ 2)) (sq_nonneg _)
  --> c : Fin zb;  x✝¹ : c ∈ univ;  e : Fin zb;  x✝ : e ∈ univ
  --> ⊢ |…| ≤ |zc * yM d 0 ↑c ↑e - yM d 1 ↑c ↑e| + zc * yE d 0 ↑c ↑e + yE d 1 ↑c ↑e
  have r (y u w c t) (a : Act y u w := by grind [zact, zty]) (h : 4 < y ∧ y < 9 ∧ zsrc u 1 = t := by grind [zsrc]) :
      nn (I := Sz (zq y)) (av u y * mv (I := Sz (zp y)) (tp (KY y 0)) (XX t w d c) - WW u w d c) ≤ 1 := by
    have r := show nn (err y u w d c) ≤ zeps u by simpa [sqr, dotr, nn, tp, Pi.single_apply] using f.2 _ _ _ a (Pi.single c 1)
    --> r : nn (err y u w d c) ≤ zeps u
    refine le_of_eq_of_le (congrArg (fun x => nn (_ * x - _)) ?_) (r.trans (a_eps u a.rg.2.1).2.2.2.2.2.2)
    --> ⊢ mv (tp (KY y 0)) (XX t w d c) = AP y u w d c
    ext
    --> x✝ : Sp (zn (zq y)) (zd (zq y))  ⊢ mv (tp (KY y 0)) (XX t w d c) x✝ = AP y u w d c x✝
    rw [AP, Stp.app, XI_eq _ u t]
    --> ⊢ mv (tp (KY y 0)) (XX t w d c) x✝ = ∑ A, (∑ c', Xi zb (zbet y) (part d (4 * u + w - 2)) ↑A ↑c' ↑c * mv (tp ((stp y).K A)) (XX t w d c') x✝ + Xi zb (zbet y) (part d (4 * u + w - 2)) (↑A) zb ↑c * (stp y).f A x✝)
    have z : znA y = 0 ∧ zff y = 0 := ⟨by grind [znA], by ext; dsimp; /-> ⊢ zff y x✝³ x✝² x✝¹ x✝ = 0 -/ grind [zff]⟩
    rw [Fintype.sum_eq_single 0 fun x h => (h (Fin.ext (by have : x.1 < znA y + 1 := x.2; simp only [Fin.val_zero]; omega))).elim]
    --> ⊢ mv (tp (KY y 0)) (XX t w d c) x✝ = ∑ c', Xi zb (zbet y) (part d (4 * u + w - 2)) ↑0 ↑c' ↑c * mv (tp ((stp y).K 0)) (XX t w d c') x✝ + Xi zb (zbet y) (part d (4 * u + w - 2)) (↑0) zb ↑c * (stp y).f 0 x✝
    simp [z, Xi, show zbet y < 9 by rw [zbet, if_neg (by omega)]; exact beta9, vec, Fin.val_inj]
  have a := dot_pert (x := DV 4 0 0 (XX _ _ _ _)) (y := DV 4 0 1 (XX _ _ _ _)) (a := WW _ _ _ _) (b := WW _ _ _ _) (omv 0) (r 5 (zTT + 9) 0 c (zTT + 2)) (r 6 (zTT + 9 + 1) 1 e (zTT + 8))
  --> a : |dotr (omv 0 * DV 4 0 0 (XX (zTT + 2) 0 d c)) (DV 4 0 1 (XX (zTT + 8) 1 d e)) - dotr (omv 0 * WW (zTT + 9) 0 d c) (WW (zTT + 9 + 1) 1 d e)| ≤ √(nn (omv 0 * WW (zTT + 9) 0 d c)) + √(nn (omv 0 * WW (zTT + 9 + 1) 1 d e)) + √(nn (omv 0))
  have b := dot_pert (x := DV 1 1 0 (XX _ _ _ _)) (y := DV 1 1 1 (XX _ _ _ _)) (a := WW _ _ _ _) (b := WW _ _ _ _) (omv 1) (r 7 (zTT + 9 + 2) 0 c (zTT + 2)) (r 8 (zTT + 9 + 2 + 1) 1 e (zTT + 8))
  --> b : |dotr (omv 1 * DV 1 1 0 (XX (zTT + 2) 0 d c)) (DV 1 1 1 (XX (zTT + 8) 1 d e)) - dotr (omv 1 * WW (zTT + 9 + 2) 0 d c) (WW (zTT + 9 + 2 + 1) 1 d e)| ≤ √(nn (omv 1 * WW (zTT + 9 + 2) 0 d c)) + √(nn (omv 1 * WW (zTT + 9 + 2 + 1) 1 d e)) + √(nn (omv 1))
  have this {x y a b p q : ℝ} (h : |x - a| ≤ p) (g : |y - b| ≤ q) : |zc * x - y| ≤ |zc * a - b| + zc * p + q := by
    have := abs_mul_le (x := zc) h; rw [abs_of_pos a_pos.1] at this; clear * - this g; /-> this : |zc * (x - a)| ≤ zc * p -/ grind
  refine (del_eq ..).symm ▸ (this a b).trans_eq ?_
  --> ⊢ |zc * dotr (omv 0 * WW (zTT + 9) 0 d c) (WW (zTT + 9 + 1) 1 d e) - dotr (omv 1 * WW (zTT + 9 + 2) 0 d c) (WW (zTT + 9 + 2 + 1) 1 d e)| + zc * (√(nn (omv 0 * WW (zTT + 9) 0 d c)) + √(nn (omv 0 * WW (zTT + 9 + 1) 1 d e)) + √(nn (omv 0))) + (√(nn (omv 1 * WW (zTT + 9 + 2) 0 d c)) + √(nn (omv 1 * WW (zTT + 9 + 2 + 1) 1 d e)) + √(nn (omv 1))) = …
  gsum [yM, yE, yE0, yE1, yD, yM1, yo2, WW, yW, omv, yom, Pi.mul_apply, Nat.reduceAdd]

theorem seq_le (n) (h : n ≤ n1 + 3) : big0.seq n ≤ QQ :=
  ((lya0.seq_mono h).trans (red0.main subs _)).trans (red0.vac_le quad_QT (subs _).bd)

theorem cert0 : big0.Cert QQ (zth 1) where
  ok := ok0 subs
  quad := quad_QQ
  le := seq_le
  δ0 := ⟨(a_th 1 (by simp)).le, a_eta.1⟩
  hδ := del_le
  hZ := by
    --> ⊢ ∑ c, hs QQ QQ (big0.Zm (small0.M.rows c)) ≤ 1.02
    refine le_of_eq_of_le ?_ hZ0.1
    --> ⊢ ∑ c, hs QQ QQ (big0.Zm (small0.M.rows c)) = bi zz QQ QQ
    nth_rw 2 [← quad_QQ.eq]; /-> ⊢ ∑ c, hs QQ (sqr (fam QQ)) (big0.Zm (small0.M.rows c)) = bi zz QQ QQ -/ gsum [hs, Big.Zm, bi, tr2, zz, CC, show small0.M = mach0 from rfl]
  one := by
    --> ⊢ |dotr big0.f (mv (big0.Zm small0.M.f) big0.f) - 1| ≤ 1e-3
    obtain ⟨d, f⟩ := MeasureTheory.nonempty_of_measureReal_ne_zero (fine.trans' (by norm_num)).ne'
    --> d : Draw;  f : d ∈ Fine
    grw [← (mainOf f.1).1.2.2.2, ← Real.abs_le_sqrt ((single_le_sum (fun _ _ => sq_nonneg _) (mem_univ none)).trans (zz_le nn_f nn_f).1), ← abs_add_le]
    --> ⊢ … ≤ |∑ xa ∈ range 12, ∑ xk ∈ range 4, ∑ xb ∈ range 12, zf xa xk xb * yC d 2 0 2 0 xa xk xb - 1 + dotr (mach0.rows none) (CC big0.Z (XF d 2 0) (XF d 2 0) - c3 (yC d 2 0 2 0))|
    apply le_of_eq; /-> ⊢ |dotr big0.f (mv (big0.Zm small0.M.f) big0.f) - 1| = |∑ xa ∈ range 12, ∑ xk ∈ range 4, ∑ xb ∈ range 12, zf xa xk xb * yC d 2 0 2 0 xa xk xb - 1 + dotr (mach0.rows none) (CC big0.Z (XF d 2 0) (XF d 2 0) - c3 (yC d 2 0 2 0))| -/ gsum [XF_f, Big.Zm, CC, c3, Pt.rows, Option.elim, big0, small0, mach0, pt0]

end Kag

end
end

section -- K.Fin


/-! The first order term, percolation, and the result. -/
noncomputable section
namespace Kag
open Finset Numerics Chance MeasureTheory ProbabilityTheory
set_option maxHeartbeats 400000

variable {d : Draw} {t : ℕ}

theorem trial_ok (h : ztrial d = 0) : ∃ s, Wlk d s s 340 1 := by
  let P s := s ≠ 0 → Wlk d (zfS s) (zfX s) (zfY s) (zfW s)
  have a {s} (h : zfresh s = 1 ∧ zfW s = 0) : P s := fun _ => by
    --> s : ℕ;  h : zfresh s = 1 ∧ zfW s = 0;  x✝ : s ≠ 0  ⊢ Wlk d (zfS s) (zfX s) (zfY s) (zfW s)
    obtain ⟨a, b, c⟩ := (of_if h.1).1; rw [a, b, h.2]; /-> a : zfX s = zfS s;  b : zfY s = 340;  c : zfS s < 680  ⊢ Wlk d (zfS s) (zfS s) 340 0 -/ exact .nil c
  have b (s t) (z : s ≠ 0) (h : P s) : P (zwalk2 d s t) := by
    unfold zwalk2; split; swap; /-> h✝ : ¬(zfresh t = 1 ∧ zfW t = 0 ∨ zfS t = zfS s ∧ zmove d (zfX s) (zfY s) (zfW s) (zfX t) (zfY t) (zfW t) = 1)  ⊢ P 0 -/ exact fun h => (h rfl).elim
    --> h✝ : zfresh t = 1 ∧ zfW t = 0 ∨ zfS t = zfS s ∧ zmove d (zfX s) (zfY s) (zfW s) (zfX t) (zfY t) (zfW t) = 1
    --> ⊢ P t
    rename_i o
    --> o : zfresh t = 1 ∧ zfW t = 0 ∨ zfS t = zfS s ∧ zmove d (zfX s) (zfY s) (zfW s) (zfX t) (zfY t) (zfW t) = 1
    exact o.elim a fun c _ => c.1 ▸ (h z).cons ((of_if c.2).1.imp_right <| .imp_right <| .imp_right <| .imp_right <| .imp_right <|
      .imp_right fun c => by have := (of_if c).1; /-> c✝ : zfS t = zfS s ∧ zmove d (zfX s) (zfY s) (zfW s) (zfX t) (zfY t) (zfW t) = 1;  x✝ : t ≠ 0;  c : zclosed d (max (zfX s) (zfX t)) (zfY s + zfY t + 1) = 1  ⊢ Shut d (max (zfX s) (zfX t)) (zfY s + zfY t + 1) -/ simpa [Shut, Nat.pair] using this)
  have c (n s) (h : P s) : P (zwalk d n s) := by
    induction n generalizing s <;> rw [zwalk] <;> clear_value P <;> grind
  have c := c 24 (zwalk0 340) (a (by norm_num [zfresh, zfW, zfX, zfY, zfS, zwalk0]))
  --> c : P (zwalk d 24 (zwalk0 340))
  rw [ztrial] at h
  --> h : (if zwalk d 24 (zwalk0 340) ≠ 0 ∧ zfresh (zwalk d 24 (zwalk0 340)) = 1 ∧ zfW (zwalk d 24 (zwalk0 340)) = 1 then 0 else 1) = 0
  generalize zwalk .. = s at *
  --> s : ℕ;  h : (if s ≠ 0 ∧ zfresh s = 1 ∧ zfW s = 1 then 0 else 1) = 0;  c : P s
  obtain ⟨z, f, w⟩ : s ≠ 0 ∧ zfresh s = 1 ∧ zfW s = 1 := by simpa using h
  exact ⟨zfS s, by simpa only [(of_if f).1, w] using c z⟩

theorem test3 {ι : Type} [Fintype ι] {m : ι → ℕ} (v : ∀ a, Fin (m a) → ℝ) {ε} (ε0 : 0 < ε) {P : Set Draw} (hP : 1 / 10 ^ 9 < law.real P)
    (h : ∀ d ∈ P, fv 3 v d ≤ ε) : ∑ a, nn (v a) ≤ 2000000 * ε := by
  by_contra! c
  --> c : 2000000 * ε < ∑ a, nn (v a)  ⊢ False
  refine hP.not_ge (ENNReal.toReal_le_of_le_ofReal (by simp) (le_trans ?_ ((small_ballR 3 v (ν := 1e-3) (by positivity) (by norm_num) c).trans (by norm_num))))
  --> ⊢ law P ≤ law {d | fv 3 v d ≤ ↑3 * 1e-3 ^ 2 * (2000000 * ε) / 5.44}
  exact measure_mono fun d p => (h d p).trans (by norm_num; /-> d : Draw;  p : d ∈ P  ⊢ ε ≤ 3 / 1000000 * (2000000 * ε) / (136 / 25) -/ linarith)

def firstOf (h : Passes d) := (of_if ((zfirst_eq d).symm.trans (p_first h))).1

variable [Fac]

theorem sub0 : Sub := fun E e => chernoff (conn_meas ..) a_law fun d h => by
  --> ⊢ ∑ i ∈ range 960, {d | Conn (Opn idx d) E (Sq 1 1019)ᶜ (Sq 340 680)}.indicator 1 (part d i) ≤ 11
  grw [← p_perc h, Nat.cast_sum]
  --> ⊢ … ≤ ∑ x ∈ range 960, ↑(ztrial (part d x))
  refine sum_le_sum fun i _ => Set.indicator_apply_le' (fun s => ?_) fun _ => Nat.cast_nonneg _
  --> i : ℕ;  x✝ : i ∈ range 960;  s : part d i ∈ {d | Conn (Opn idx d) E (Sq 1 1019)ᶜ (Sq 340 680)}
  --> ⊢ 1 (part d i) ≤ ↑(ztrial (part d i))
  exact Nat.one_le_cast_iff_ne_zero.2 fun z => (trial_ok z).elim fun _ w => w.sep e s

def ll (t) (p : Ix (zn 1)) := zlu t p.1 p.2.1 * zli p.1 p.2.2

theorem side0 (h : t < 2) : big0.Side (zsg t ·) (ll t) zeta0 := by
  refine ⟨⟨(i0, 0), (a_side.1 t h).1, fun n _ => (∑≤ a : _, seq_le n (by omg) (Pi.single (i0, a) 1)).trans hZ0.2⟩, le_trans ?_ (a_side.1 t h).2⟩
  --> ⊢ 6 / big0.σ * (∑ p, |dg (ll t) p| / 1e51 + 7000 * ∑ p, |mv (Phi big0.U fun x => zsg t ↑x) (dg (ll t)) p - dg (ll t) p|) ≤ 6 / zsig * ((∑ j ∈ range 6, ∑ s ∈ range (zn 1 j), ∑ i ∈ range (zm j), |zlu t j s * zli j i|) / 1000000000000000000000000000000000000000000000000000 + 7000 * (zcard * √(2000000 * zth 0)))
  have := a_rho.2.1; have θ := a_th 0 (by simp)
  --> this : 0 < zsig;  θ : 0 < zth 0
  set v := fun p => mv (Phi big0.U (zsg t ·)) (dg (ll t)) p - dg (ll t) p with hv
  have e (p q : Ix (zn 1)) : dg (ll t) (p, q) = if p.2.2.1 = q.2.2 ∧ p.1 = q.1 ∧ p.2.1.1 = q.2.1 then ll t q else 0 := by
    obtain ⟨j, s, i⟩ := p; obtain ⟨J, S, I⟩ := q
    --> j : Fin 6;  s : Fin (zn 1 ↑j);  i : Fin (zm ↑j);  J : Fin 6;  S : Fin (zn 1 ↑J);  I : Fin (zm ↑J)
    --> ⊢ dg (ll t) (⟨j, (s, i)⟩, ⟨J, (S, I)⟩) = if ↑⟨j, (s, i)⟩.snd.2 = ↑⟨J, (S, I)⟩.snd.2 ∧ ⟨j, (s, i)⟩.fst = ⟨J, (S, I)⟩.fst ∧ ↑⟨j, (s, i)⟩.snd.1 = ↑⟨J, (S, I)⟩.snd.1 then ll t ⟨J, (S, I)⟩ else 0
    obtain rfl | e := eq_or_ne j J <;> simp [dg, *]; /-> S : Fin (zn 1 ↑j);  I : Fin (zm ↑j)  ⊢ (if s = S ∧ i = I then ll t ⟨j, (s, i)⟩ else 0) = if ↑i = ↑I ∧ ↑s = ↑S then ll t ⟨j, (S, I)⟩ else 0 -/ grind
  have a := test3 (m := fun a => zm a.2.1) (fun (a : Ix (zn 1) × Σ j : Fin 6, Fin (zn 1 j)) i => v (⟨a.2.1, a.2.2, i⟩, a.1)) θ a_law fun d p =>
    le_of_eq_of_le ?_ (firstOf p t h).1
  --> a : (∑ a, nn fun i => v (⟨a.2.fst, (a.2.snd, i)⟩, a.1)) ≤ 2000000 * zth 0
  · skip
    refine mul_le_mul_of_nonneg_left (add_le_add (le_of_eq ?_) (mul_le_mul_of_nonneg_left ?_ (by simp))) (div_pos (by simp) this).le
    --> ⊢ ∑ p, |dg (ll t) p| / 1e51 = …
    · rw [Fintype.sum_prod_type]; simp only [dg, apply_ite abs, abs_zero, ← sum_div, Fintype.sum_ite_eq]; /-> ⊢ (∑ i, |ll t i|) / 1e51 = … -/ gsum [ll]
    --> ⊢ ∑ p, |mv (Phi big0.U fun x => zsg t ↑x) (dg (ll t)) p - dg (ll t) p| ≤ zcard * √(2000000 * zth 0)
    refine le_of_sq_le_sq (sq_sum_le_card_mul_sum_sq.trans ?_) (mul_nonneg (sum_nonneg fun _ _ => sum_nonneg fun _ _ => by simp) (Real.sqrt_nonneg _))
    --> ⊢ ↑(#univ) * ∑ i, |mv (Phi big0.U fun x => zsg t ↑x) (dg (ll t)) i - dg (ll t) i| ^ 2 ≤ (zcard * √(2000000 * zth 0)) ^ 2
    rw [mul_pow, Real.sq_sqrt (by linarith only [θ]), cast_card]
    --> ⊢ (∑ x, 1) * … ≤ zcard ^ 2 * (2000000 * zth 0)
    change _ * ∑ p, |v p| ^ 2 ≤ _
    --> ⊢ (∑ x, 1) * ∑ p, |v p| ^ 2 ≤ zcard ^ 2 * (2000000 * zth 0)
    clear hv; clear_value v
    gle [↓sq_abs, zcard] mul_le_mul_of_nonneg_left a (sq_nonneg zcard)
  --> d : Draw;  p : d ∈ {d | Passes d}  ⊢ fv 3 (fun a i => v (⟨a.2.fst, (a.2.snd, i)⟩, a.1)) d = xerr d t
  have this (r) (j : Fin 6) (u) (q : Ix (zn 1)) : ∑ i : Fin _, xi d r i.1 * dg (ll t) (⟨j, u, i⟩, q) =
      if j = q.1 ∧ u.1 = q.2.1 then xi d r q.2.2 * ll t q else 0 := by
    obtain rfl | n := eq_or_ne j q.1 <;> simp [ite_and, Fin.val_inj, *]
  --> this : ∀ (r : ℕ) (j : Fin 6) (u : Fin (zn 1 ↑j)) (q : Ix (zn 1)), ∑ i, xi d r ↑i * dg (ll t) (⟨j, (u, i)⟩, q) = if j = q.fst ∧ ↑u = ↑q.snd.1 then xi d r ↑q.snd.2 * ll t q else 0
  simp only [fv, v, mul_sub, sum_sub_distrib, this]
  --> ⊢ ∑ x, ∑ x_1, (∑ x_2, xi d ↑x ↑x_2 * mv (Phi big0.U fun x => zsg t ↑x) (dg (ll t)) (⟨x_1.2.fst, (x_1.2.snd, x_2)⟩, x_1.1) - if x_1.2.fst = x_1.1.fst ∧ ↑x_1.2.snd = ↑x_1.1.snd.1 then xi d ↑x ↑x_1.1.snd.2 * ll t x_1.1 else 0) ^ 2 = xerr d t
  simp only [mv, dotr, dg, Fintype.sum_prod_type (α₁ := Ix _), mul_ite, mul_zero, Fintype.sum_ite_eq]
  --> ⊢ ∑ x, ∑ x_1, ∑ x_2, (∑ x_3, xi d ↑x ↑x_3 * ∑ x, Phi big0.U (fun x => zsg t ↑x) (⟨x_2.fst, (x_2.snd, x_3)⟩, x_1) (x, x) * ll t x - if x_2.fst = x_1.fst ∧ ↑x_2.snd = ↑x_1.snd.1 then xi d ↑x ↑x_1.snd.2 * ll t x_1 else 0) ^ 2 = xerr d t
  simp only [xerr, xv2, xv1, or_true, true_and]
  gsum [Phi, big0, ll, xerr, xv2, xv1, zUm_eq, xr, zo1, zo2, zs0, show zxi = xi from rfl]

theorem first0 (h : t < 2) (r : Rot small0) (s : r.B.s = (zsg t ·.1)) (s' : r.B.s' = (zsg (1 - t) ·.1))
    (e : ∀ b a, r.Bm b a = zlr * if t = 0 then zmu b a 0 else zmu a b 0) : dist (cert0.good.r r.B 0 (d1 + 8)) 1 ≤
    3 * (|∑ j ∈ range 6, ∑ i ∈ range (zm j), zM j i i| + ∑ j ∈ range 6, √(zm j * (720000000000 * zth (j + 2)))) +
      (12 * zeta0 * zth 1 + zth 1 ^ 2 - 5629 * cert0.good.δ 4 ^ 2) := by
  refine (big0.first cert0 r (s ▸ side0 h) (s' ▸ side0 (by omega)) a_side.2.1).trans (add_le_add_left ?_ _)
  --> ⊢ 3 * ‖((big0.F r) (cv (dg (ll t)))) (cv (dg (ll (1 - t))))‖ ≤ …
  let N (q q' : Ix (zn 1)) := ∑ p, ∑ o, ∑ k, ∑ l, ∑ γ, ll t p * ll (1 - t) q' * big0.Δ (q, k) (p, o) * r.B.s o * r.Bm l k * big0.U o p γ * big0.Z l q' γ
  rw [show big0.F r _ _ = (∑ j, ∑ i, ∑ u, N ⟨j, u, i⟩ ⟨j, u, i⟩ : ℝ) by
    rw [← sum_congr rfl fun _ _ => Fintype.sum_prod_type_right fun p => N ⟨_, p⟩ ⟨_, p⟩, ← Fintype.sum_sigma fun p => N p p]
    --> ⊢ ((big0.F r) (cv (dg (ll t)))) (cv (dg (ll (1 - t)))) = ↑(∑ x, N x x)
    simp [Big.F_apply, cv, dg, apply_ite Complex.ofReal, Fintype.sum_prod_type, N]; exact sum_comm, Complex.norm_real, sum_range]
  --> ⊢ 3 * ‖∑ j, ∑ i, ∑ u, N ⟨j, (u, i)⟩ ⟨j, (u, i)⟩‖ ≤ 3 * (|∑ i, ∑ i_1 ∈ range (zm ↑i), zM (↑i) i_1 i_1| + …)
  gcongr
  --> ⊢ ‖∑ j, ∑ i, ∑ u, N ⟨j, (u, i)⟩ ⟨j, (u, i)⟩‖ ≤ |∑ i, ∑ i_1 ∈ range (zm ↑i), zM (↑i) i_1 i_1| + ∑ j ∈ range 6, √(↑(zm j) * (720000000000 * zth (j + 2)))
  grw [← sub_le_iff_le_add', Real.norm_eq_abs, abs_sub_abs_le_abs_sub]; simp only [sum_range, ← sum_sub_distrib]
  --> ⊢ |∑ x, ∑ x_1, (∑ u, N ⟨x, (u, x_1)⟩ ⟨x, (u, x_1)⟩ - zM ↑x ↑x_1 ↑x_1)| ≤ ∑ i, √(↑(zm ↑i) * (720000000000 * zth (↑i + 2)))
  refine abs_sum_le fun j => Real.abs_le_sqrt (sq_sum_le_card_mul_sum_sq.trans ?_)
  --> j : Fin 6
  --> ⊢ ↑(#univ) * ∑ i, (∑ u, N ⟨j, (u, i)⟩ ⟨j, (u, i)⟩ - zM ↑j ↑i ↑i) ^ 2 ≤ ↑(zm ↑j) * (720000000000 * zth (↑j + 2))
  let M (I i : Fin (zm j)) := zgw j i / zgw j I * (∑ u, N ⟨j, u, i⟩ ⟨j, u, I⟩ - zM j I i)
  have a := test2 M (a_th (j + 2) (by omega)) a_law fun d p => le_of_eq_of_le ?_ ((firstOf p t h).2 j j.2)
  --> a : ∑ a, nn (M a) ≤ 720000000000 * zth (↑j + 2)
  · grw [← a, card_fin]; gcongr with i
    --> i : Fin (zm ↑j);  a✝ : i ∈ univ  ⊢ (∑ u, N ⟨j, (u, i)⟩ ⟨j, (u, i)⟩ - zM ↑j ↑i ↑i) ^ 2 ≤ nn (M i)
    grw [nn, ← single_le_sum (fun I _ => sq_nonneg (M i I)) (mem_univ i)]; /-> ⊢ (∑ u, N ⟨j, (u, i)⟩ ⟨j, (u, i)⟩ - zM ↑j ↑i ↑i) ^ 2 ≤ M i i ^ 2 -/ simp [M, (a_wt j j.2 i i.2).1]
  --> d : Draw;  p : d ∈ {d | Passes d}
  --> ⊢ fv 2 (fun r a => ∑ i, xi (part d 0) ↑r ↑i * M a i) (part d 1) = xF d t ↑j
  simp only [fv, xF, sum_range]; congr! 3
  --> x✝¹ : Fin 2;  a✝¹ : x✝¹ ∈ univ;  x✝ : Fin 2;  a✝ : x✝ ∈ univ
  --> ⊢ ∑ x, xi (part d 1) ↑x✝¹ ↑x * ∑ i, xi (part d 0) ↑x✝ ↑i * M x i = ∑ i, (xF1 d t (↑x✝) (↑x✝¹) 1 ↑j ↑i - xF1 d t (↑x✝) (↑x✝¹) 2 ↑j ↑i) - ∑ i, zxi (part d 1) ↑x✝¹ ↑i * xM d ↑j ↑i ↑x✝
  fast simp only [xF1, xM, xv2, xv1, zUm_eq, xr, zo1, zo2, zs2, zs1, M, N, e, Nat.reduceEqDiff, Nat.reduceLT, ne_eq, not_true, not_false_iff, ↓reduceIte,
    one_ne_zero, sum_range, site, nbU, zUe, Fin.is_lt, and_self, true_or, Big.Δ, s, big0, small0, enc0, ll, show zxi = xi from rfl]
  interval_cases t <;> gsum [ll]

theorem result : |3 * value + zc.log| ≤ zeta + 3e-49 := by
  obtain ⟨K, h⟩ := sub0.loc
  --> K : ℝ;  h : Loc K
  have := norm_add_le_of_le (E := ℝ) h.value (phys0.rate (η := zeta) h (cert0.good.main rot0.B (first0 two_pos rot0 rfl rfl fun _ _ => rfl)
    (first0 one_lt_two rot0.flip rfl rfl fun _ _ => rfl) (by rw [zeta]; linarith) a_eta.2))
  --> this : ‖3 * value - K + (K + Real.log phys0.c)‖ ≤ 2e-49 + (zeta + 1e-49)
  rw [← add_assoc, sub_add_cancel] at this; /-> this : ‖3 * value + Real.log phys0.c‖ ≤ 2e-49 + (zeta + 1e-49) -/ exact this.trans (by linarith)

end Kag

end
end

theorem main : Facts → Lower (1.2842489242094416944809416302838435860130605285040825) := fun h => by
  --> ⊢ Lower 1.2842489242094416944809416302838435860130605285040825
  have : Kag.Fac := ⟨h⟩
  have a := abs_le.1 Kag.result
  --> a : -(Numerics.zeta + 3e-49) ≤ 3 * value + Real.log Numerics.zc ∧ 3 * value + Real.log Numerics.zc ≤ Numerics.zeta + 3e-49
  have b := Kag.a_lower
  --> b : 3 * 1.2842489242094416944809416302838435860130605285040825 ≤ -Real.log Numerics.zc - Numerics.zeta - 3e-49
  unfold Lower; /-> ⊢ 1.2842489242094416944809416302838435860130605285040825 ≤ value -/ linarith only [a.1, a.2, b]
```

## Numerical facts for the upper bound

The proof assumes some finite numerical facts, as the proposition `Facts`, with their definitions in the namespace `Numerics`. They were checked in ball arithmetic by a generated program, which isn't shown.

Some assertions are random. `Passes d` says that those hold for a draw `d` of independent uniform numbers, whose law is `Chance.law`. Of them, `Facts` says only that they hold with probability above 10⁻⁹.

## Proof for the upper bound

What is the same as in the lower bound's proof, or nearly so, is left out.

```lean
-- Left out here: 971 repetitive declarations (Fac, a_pos, a_sg, …, result).

theorem main : Facts → Upper (1.2842489242094416944809416302838435860130605291723569) := fun h => by
  --> ⊢ Upper 1.2842489242094416944809416302838435860130605291723569
  have : Kag.Fac := ⟨h⟩
  have a := abs_le.1 Kag.result
  --> a : -(Numerics.zeta + 3e-49) ≤ 3 * value + Real.log Numerics.zc ∧ 3 * value + Real.log Numerics.zc ≤ Numerics.zeta + 3e-49
  have b := Kag.a_upper
  --> b : Numerics.zeta + 3e-49 - Real.log Numerics.zc ≤ 3 * 1.2842489242094416944809416302838435860130605291723569
  unfold Upper; /-> ⊢ value ≤ 1.2842489242094416944809416302838435860130605291723569 -/ linarith only [a.1, a.2, b]
```
